# Entropy of matchings of the stacked triangular lattice: bounds proved in Lean

## Problem

In the stacked triangular lattice, two sites of Z³ are joined by a bond if they differ by ±(1,0,0), ±(0,1,0), ±(1,1,0) or ±(0,0,1). Let N(L) be the number of matchings of an L by L by L block: sets of its bonds, of any size, no two of which share a site. The number is the monomer-dimer entropy per site: the limit of log N(L) / L³, with the natural logarithm.

## Result

The exact value is between 0.878653781431031456744 and 0.878653781431031457701. The gap is 1.1e-18 of its size. This result is probabilistic: some of the numerical facts use random numbers, and the proof shows that the chance of a false bound passing is at most 10⁻⁹.

## The claim in Lean 4

```lean
import Mathlib

namespace Problem

noncomputable section

abbrev Site := ℤ × ℤ × ℤ

def cube (L : ℕ) : Finset Site :=
  Finset.Ico (0 : ℤ) L ×ˢ Finset.Ico (0 : ℤ) L ×ˢ Finset.Ico (0 : ℤ) L

def steps : Finset Site := {(1, 0, 0), (0, 1, 0), (1, 1, 0), (0, 0, 1)}

/-- `fromRel` makes the relation symmetric. -/
def grid (L : ℕ) : SimpleGraph (cube L) := SimpleGraph.fromRel fun x y => y.val - x.val ∈ steps

def count (L : ℕ) : ℕ :=
  Nat.card {G : SimpleGraph (cube L) // G ≤ grid L ∧ ∀ x y z, G.Adj x y → G.Adj x z → y = z}

end

end Problem

noncomputable def value : ℝ :=
  Filter.limsup (fun L : ℕ => Real.log (Problem.count L) / (L : ℝ) ^ 3) Filter.atTop

def Lower (b : ℝ) : Prop := b ≤ value

def Upper (b : ℝ) : Prop := value ≤ b
```

## Numerical facts for the lower bound

The proof assumes some finite numerical facts, as the proposition `Facts`, with their definitions in the namespace `Numerics`. They were checked in ball arithmetic by a generated program, which isn't shown.

Some assertions are random. `Passes d` says that those hold for a draw `d` of independent uniform numbers, whose law is `Chance.law`. Of them, `Facts` says only that they hold with probability above 10⁻⁹.

## Proof for the lower bound

Comments that start with `-->` or `/->` are Lean's own output: what is new in the first goal and its hypotheses before the next tactic, apart from very long entries. In them, … is a subterm that hasn't changed since that goal or hypothesis was last shown.

```lean
/-- Lets the queued proofs start, so that the kernel does not fall behind. -/
elab "#yield" : command => do for _ in [:10] do discard <| IO.wait (← BaseIO.asTask (pure ()))
section -- M.Fast


-- Settings that only make Lean faster.
namespace MD

instance instR1 : AddLeftMono ℝ := inferInstance
instance instR2 : AddRightMono ℝ := inferInstance
instance instR3 : AddLeftStrictMono ℝ := inferInstance
instance instR4 : AddRightStrictMono ℝ := inferInstance
instance instR5 : CharZero ℝ := IsStrictOrderedRing.toCharZero
instance instR6 : PosMulReflectLT ℝ := inferInstance
instance instR7 : MulPosReflectLT ℝ := inferInstance
instance instR8 : PosMulMono ℝ := inferInstance
instance instR9 : MulPosMono ℝ := inferInstance
instance instR10 : PosMulStrictMono ℝ := inferInstance
instance instR11 : OrderedSub ℝ := inferInstance
instance instR12 : AddRightReflectLE ℝ := inferInstance
instance instR13 : AddRightReflectLT ℝ := inferInstance
instance instR14 : ExistsAddOfLE ℝ := AddGroup.existsAddOfLE ℝ
instance instR15 : NeZero (1 : ℝ) := NeZero.one
instance instR16 : IsReduced ℝ := isReduced_of_noZeroDivisors
instance instE1 : MulLeftMono ENNReal := inferInstance
instance instZ1 : IsOrderedRing ℤ := IsStrictOrderedRing.toIsOrderedRing
instance instN1 : AddLeftMono ℕ := inferInstance
instance instN2 : AddRightMono ℕ := inferInstance
instance instN3 : AddLeftStrictMono ℕ := inferInstance
@[reducible] instance instQ1 : AddMonoidWithOne ℚ≥0 := inferInstance
instance instQ2 : CharZero ℚ≥0 := IsStrictOrderedRing.toCharZero

macro "omega" " using" h:(ppSpace colGt ident)* : tactic => `(tactic| (clear * - $h*; omega))

set_option hygiene false in
macro "settings" : command => `(
  set_option maxHeartbeats 1000000
  set_option linter.all false
  attribute [-instance] IsOrderedMonoid.toMulLeftMono IsOrderedMonoid.toMulRightMono CanonicallyOrderedAdd.toMulLeftMono
    CanonicallyOrderedAdd.toMulRightMono CanonicallyOrderedMul.toMulLeftMono IdemSemiring.toMulLeftMono IdemSemiring.toMulRightMono
    Quantale.instMulLeftMono Quantale.instMulRightMono instCovariantClassHSMulLeOfIsOrderedSMul instCovariantClassHVAddLeOfIsOrderedVAdd
    mulLeftStrictMono_of_mulLeftReflectLE mulRightStrictMono_of_mulRightReflectLE covariant_lt_of_contravariant_le
    IsLeftCancelMul.mulLeftStrictMono_of_mulLeftMono IsRightCancelMul.mulRightStrictMono_of_mulRightMono IdemSemiring.toCanonicallyOrderedAdd
    supSet_to_nonempty infSet_to_nonempty top_nonempty bot_nonempty ConnectedSpace.toNonempty IrreducibleSpace.toNonempty AddTorsor.nonempty
    Torsor.nonempty CategoryTheory.IsConnected.is_nonempty One.instNonempty Nontrivial.to_nonempty Group.IsPerfect.subsingleton_of_isMulCommutative
    RCLike.charZero_rclike instCharZeroOfIsSemireal FloorSemiring.instCharZero NumberField.to_charZero Rat.instStarOrderedRing Int.instStarOrderedRing)

end MD

end

section -- M.Norms


-- Euclidean, Hilbert-Schmidt and operator norms of finite arrays.
settings
namespace MD
open Finset Matrix Kronecker

variable {I J K L : Type} [Fintype I] [Fintype J] [Fintype K] [Fintype L]

noncomputable def n2 (x : I → ℝ) : ℝ := √(∑ i, x i ^ 2)
noncomputable def hs (M : Matrix I J ℝ) : ℝ := n2 fun i => n2 fun j => M i j

structure OpLe (M : Matrix I J ℝ) (c : ℝ) : Prop where
  pos : 0 ≤ c
  le : ∀ x, n2 (M *ᵥ x) ≤ c * n2 x

variable {M M' : Matrix I J ℝ} {N : Matrix J K ℝ} {c c' : ℝ}

/-- Feeds one output of `N` into one input of `M`. -/
def pcomp {A : Type} [Fintype A] (M : Matrix I (J × A) ℝ) (N : Matrix (A × K) L ℝ) : Matrix (I × K) (J × L) ℝ :=
  .of fun p q => ∑ a, M p.1 (q.1, a) * N (a, p.2) q.2

def Psd (M : Matrix I I ℝ) : Prop := ∀ x, 0 ≤ x ⬝ᵥ M *ᵥ x

end MD

end

section -- M.Maj


-- Majorants: a small matrix of bounds for the operator norms of the blocks of a large one.
settings
namespace MD
open Finset Matrix Kronecker

variable {I J K L A P Q R S B : Type} [Fintype I] [Fintype J] [Fintype K] [Fintype L] [Fintype A]
  [Fintype P] [Fintype Q] [Fintype R] [Fintype S] [Fintype B]
  [DecidableEq P] [DecidableEq Q] [DecidableEq R] [DecidableEq S] [DecidableEq B]

def blk (s : I → P) (t : J → Q) (M : Matrix I J ℝ) (p : P) (q : Q) : Matrix I J ℝ :=
  .of fun i j => if s i = p ∧ t j = q then M i j else 0

def Maj (s : I → P) (t : J → Q) (M : Matrix I J ℝ) (m : Matrix P Q ℝ) : Prop :=
  ∀ p q, OpLe (blk s t M p q) (m p q)

noncomputable def sn (s : I → P) (x : I → ℝ) (p : P) : ℝ := n2 fun i => if s i = p then x i else 0

variable {s : I → P} {t : J → Q} {u : K → R} {v : L → S} {a : A → B} {M : Matrix I J ℝ} {m : Matrix P Q ℝ}

/-- Seminorm bound that separates the vacuum `o`. -/
structure Crude (M : Matrix I J ℝ) (w : I → ℝ) (w' : J → ℝ) (o : J) (c θ : ℝ) : Prop where
  c0 : 0 ≤ c
  t0 : 0 ≤ θ
  le : ∀ x, n2 (w * M *ᵥ x) ≤ c * |x o| + θ * n2 (w' * x)

def sec [Zero I] [DecidableEq I] (i : I) : Fin 2 := if i = 0 then 0 else 1

def stack (T : A → Matrix I J ℝ) : Matrix (I × A) J ℝ := .of fun p j => T p.2 p.1 j

def thin (T : A → Matrix I J ℝ) (V : A → Matrix K L ℝ) : Matrix (I × K) (J × L) ℝ := ∑ m, T m ⊗ₖ V m

def Hat (s : I → P) (t : J → Q) (a : A → B) (T : A → Matrix I J ℝ) (h : B → Matrix P Q ℝ) : Prop :=
  Maj (Prod.map s a) t (stack T) (stack h)

def gate (t : K → L → Matrix I J ℝ) : Matrix (I × K) (J × L) ℝ := .of fun p q => t p.2 q.2 p.1 q.1

end MD

end

section -- M.Words


-- Norms of families indexed by words, and products of matrices along words.
settings
namespace MD
open Finset Matrix

variable {A I J K : Type} [Fintype A] [Fintype I] [Fintype J] [Fintype K]

noncomputable def wn (n : ℕ) (f : List A → ℝ) : ℝ := n2 fun c : Fin n → A => f (List.ofFn c)

variable {n : ℕ} {f g h : List A → ℝ} {a b c : ℝ}

noncomputable def vn (n : ℕ) (x : List A → I → ℝ) : ℝ := wn n fun w => n2 (x w)

/-- Appends a letter. -/
def ext1 (M : A → Matrix I J ℝ) (x : List A → J → ℝ) : List A → I → ℝ
  | [] => 0
  | y :: w => M y *ᵥ x w

def cat (M : A → Matrix I J ℝ) : Matrix I (J × A) ℝ := .of fun i p => M p.2 i p.1

def Ball (S : Matrix I K ℝ) (n : ℕ) (t : List A → I → ℝ) (a : ℝ) : Prop :=
  0 ≤ a ∧ ∀ e, wn n (e ⬝ᵥ t ·) ≤ a * n2 (e ᵥ* S)

variable {S : Matrix I K ℝ} {t u v : List A → I → ℝ}

variable [DecidableEq I]

def pr (M : ℕ → A → Matrix I I ℝ) : List A → Matrix I I ℝ
  | [] => 1
  | y :: w => M w.length y * pr M w

noncomputable def ringDiff (W i : ℕ) (M N : ℕ → A → Matrix I I ℝ) (Q : Matrix I I ℝ) : ℝ :=
  wn W fun w => (pr (fun n => M (n + i)) w * Q).trace - (pr (fun n => N (n + i)) w * Q).trace

def oblq (a φ : I → ℝ) : Matrix I I ℝ := 1 - vecMulVec a φ

/-- `M` contracts everything but a vacuum. -/
structure Vac (M : A → Matrix I I ℝ) (a φ : I → ℝ) (θ c x : ℝ) : Prop where
  one : φ ⬝ᵥ a = 1
  na : n2 a ≤ 1.01
  nφ : n2 φ ≤ 1.01
  q : OpLe (oblq a φ) 1.02
  pass : ∀ v, n2 (stack (oblq a φ * M ·) *ᵥ v) ≤ θ * n2 (oblq a φ *ᵥ v) + c * |φ ⬝ᵥ v|
  exit : ∀ v, φ ⬝ᵥ v = 0 → n2 (φ ⬝ᵥ M · *ᵥ v) ≤ x * n2 v

end MD

end

section -- M.Ring


-- Traces of rings of matrices.
settings
namespace MD
open Finset Matrix Kronecker

variable {W : ℕ} [NeZero W] {α β ι : Type} [Fintype α] [Fintype β] [Fintype ι]

def cyc (M : Fin W → Matrix α α ℝ) : ℝ := ∑ h : Fin W → α, ∏ i, M i (h i) (h (i + 1))

variable [DecidableEq α]

/-- The transfer matrix of one zigzag row. -/
def rowOp (W : ℕ) [NeZero W] (X Y : ι → Matrix ι ι ℝ) : Matrix (Fin W → ι) (Fin W → ι) ℝ :=
  .of fun x y => cyc fun i => X (x i) * Y (y i)

def mps (W : ℕ) [NeZero W] (A : ι → Matrix α α ℝ) (x : Fin W → ι) : ℝ := cyc fun i => A (x i)

end MD

end

section -- M.Match


-- Matchings of Cayley multigraphs with four generators, and their deletion recursion.
settings
namespace MD
open Finset Problem

abbrev Dir := Fin 4 × Bool

section general
variable {G : Type} [AddCommGroup G] [DecidableEq G] (g : Fin 4 → G)

def dir (δ : Dir) : G := if δ.2 then g δ.1 else -g δ.1

def edgeAt (v : G) (δ : Dir) : G × Fin 4 := (if δ.2 then v else v - g δ.1, δ.1)

def deg (M : Finset (G × Fin 4)) (v : G) : ℕ := ∑ δ : Dir, if edgeAt g v δ ∈ M then 1 else 0

open Classical in
noncomputable def ms (S : Finset G) : Finset (Finset (G × Fin 4)) :=
  (S ×ˢ univ).powerset.filter fun M => ∀ v, deg g M v ≤ if v ∈ S then 1 else 0

noncomputable def Zm (S : Finset G) : ℝ := (ms g S).card

/-- The probability that `v` is a monomer, or 0 outside `S`. -/
noncomputable def Pm (S : Finset G) (v : G) : ℝ := if v ∈ S then Zm g (S.erase v) / Zm g S else 0

end general

def gen : Fin 4 → Site := ![(1, 0, 0), (0, 1, 0), (1, 1, 0), (0, 0, 1)]

end MD

end

section -- M.Net



-- Honeycomb tensor networks, and the transfer matrix between layers.
settings
namespace MD
open Finset Matrix

abbrev T3 := ℕ → ℕ → ℕ → ℝ

section
variable {Γ : Type} [Fintype Γ] [DecidableEq Γ] [AddCommGroup Γ] (e₁ e₂ : Γ)

def net (d : ℕ) (X : Γ → T3) (Y : T3) : ℝ := ∑ f : Γ → Fin d × Fin d × Fin d,
  ∏ g, X g (f g).1 (f g).2.1 (f g).2.2 * Y (f g).1 (f (g + e₁)).2.1 (f (g + e₂)).2.2

def kr (d : ℕ) (X Y : T3) : T3 := fun a b c => X (a / d) (b / d) (c / d) * Y (a % d) (b % d) (c % d)

def g3 (d : ℕ) (G : ℕ → ℕ → ℝ) (X : T3) : T3 := fun a b c =>
  ∑ t : Fin d × Fin d × Fin d, X t.1 t.2.1 t.2.2 * G a t.1 * G b t.2.1 * G c t.2.2

def S1 (u v : ℕ) : T3 := fun a b c => if u + v + a + b + c ≤ 1 then 1 else 0
def D1 : T3 := fun a b c => if (a + b + c) % 2 = 0 then 1 else 0

def layerC (c : Γ → Fin 2) : Matrix (Γ → Fin 2) (Γ → Fin 2) ℝ :=
  .of fun u v => net e₁ e₂ 2 (fun g => S1 (u g + c g) (v g)) D1

def layer : Matrix (Γ → Fin 2) (Γ → Fin 2) ℝ := .of fun u v => net e₁ e₂ 2 (fun g => S1 (u g) (v g)) D1

def TS : ℕ → ℕ → ℕ → T3
  | 0, u, v => fun _ _ _ => if u = v then 1 else 0
  | j + 1, u, v => fun a b c => ∑ w ∈ range 2, kr 2 (TS j u w) (S1 w v) a b c

def TD : ℕ → T3
  | 0 => fun _ _ _ => 1
  | j + 1 => kr 2 (TD j) D1

def ringS (j : ℕ) : T3 := fun a b c => ∑ u ∈ range 2, TS j u u a b c

def sandS (D : ℕ) (S : ℕ → T3) (j : ℕ) : T3 := fun a b c =>
  ∑ u ∈ range 2, ∑ v ∈ range 2, kr D (kr (2 ^ j) (S u) (TS j u v)) (S v) a b c

def sandD (D : ℕ) (Δ : T3) (j : ℕ) : T3 := kr D (kr (2 ^ j) Δ (TD j)) Δ

end

def Sym3 {ι : Type} (X : ι → ι → ι → ℝ) : Prop := ∀ a b c, X a b c = X b a c ∧ X a b c = X a c b

def ten (d n : ℕ) (X : T3) (m : Fin d) : Matrix (Fin n) (Fin n) ℝ := .of fun a b => X m a b

end MD

end

section -- M.Second


-- The trace of a high power, to second order in the residuals of approximate eigenvectors.
settings
namespace MD
open Finset Matrix

variable {I : Type} [Fintype I] [DecidableEq I]

def Gap (E : Matrix I I ℝ) (ℓ : I → ℝ) (C θ : ℝ) : Prop :=
  0 ≤ C ∧ 0 ≤ θ ∧ ∃ N : (I → ℝ) → ℝ, (∀ v, N v ≤ C * n2 v) ∧ (∀ a b, N (a - b) ≤ N a + N b) ∧
    ∀ v, ℓ ⬝ᵥ v = 0 → n2 v ≤ N v ∧ N (E *ᵥ v) ≤ θ * N v

end MD

end

section -- M.Gate




-- Majorants for the gate `V x * V' y`, and for rings of gates.
settings
set_option autoImplicit false
namespace MD
open Finset Matrix Kronecker

variable {I J K A P Q B : Type} [Fintype I] [Fintype J] [Fintype K] [Fintype A] [Fintype P] [Fintype Q] [Fintype B]
  [DecidableEq P] [DecidableEq Q] [DecidableEq B] {M N : Matrix I J ℝ} {c : ℝ}

section
variable {s : I → P} {t : J → Q} {a : A → B} {T T' : A → Matrix I J ℝ} {h h' : B → Matrix P Q ℝ}

end

variable [DecidableEq A] [Zero A] [DecidableEq I] [Zero I]

def exc (i : I) : ℝ := if i = 0 then 0 else 1

def excT (V : A → Matrix A A ℝ) (c : A) := diagonal exc * V c * diagonal exc

def Hard (V : A → Matrix A A ℝ) (r : ℝ) : Prop :=
  ∃ Y : Matrix A A ℝ, IsUnit Y ∧ ∀ x, n2 (stack (Y * excT V ·) *ᵥ x) ≤ r * n2 (Y *ᵥ x)

variable {V V' : A → Matrix A A ℝ}

abbrev sec2 {I J : Type} [Zero I] [Zero J] [DecidableEq I] [DecidableEq J] : I × J → Fin 2 × Fin 2 := Prod.map sec sec

def gateHat {R : Type} (b b' : Fin 2 → Fin 2 → Fin 2 → R) (h : R) (y x i k : Fin 2) : R :=
  if x = 0 then b y i k else if i = 0 then b k x y else if k = 0 then b' i y x else if y = 0 then b' x k i else h

def GateLe (G : A → A → Matrix A A ℝ) (g : Fin 2 → Fin 2 → Matrix (Fin 2) (Fin 2) ℝ) : Prop :=
  Maj sec2 sec2 (gate G) (gate g)

def mpo {W : ℕ} [NeZero W] {A H : Type} [Fintype H] (G : Fin W → A → A → Matrix H H ℝ) : Matrix (Fin W → A) (Fin W → A) ℝ :=
  .of fun y x => cyc fun i => G i (y i) (x i)

variable {W : ℕ} [NeZero W]

def seg (M : ℕ → Matrix I I ℝ) (s : ℕ) : ℕ → Matrix I I ℝ
  | 0 => 1
  | a + 1 => seg M s a * M (s + a)

def alter (E : Matrix I I ℝ) (s : ℕ) := if s % 2 = 0 then E else Eᵀ

end MD

end

section -- M.Hats


-- Fixed majorants, and the contraction that they imply along a row.
settings
set_option autoImplicit false
namespace MD
open Finset Matrix Kronecker

variable {I J K A P Q : Type} [Fintype I] [Fintype J] [Fintype K] [Fintype A] [Fintype P] [Fintype Q]
  [DecidableEq P] [DecidableEq Q] [DecidableEq A] [Zero A] [DecidableEq I] [Zero I]

def rat (m : Matrix P Q ℚ) : Matrix P Q ℝ := m.map (↑)

abbrev Schur (m : Matrix J K ℚ) (w : K → ℚ) (c : ℚ) : Prop :=
  0 ≤ c ∧ ∀ j, 0 < w j ∧ ∑ i, |m i j| * ∑ k, |m i k| * w k ≤ c ^ 2 * w j

abbrev Short (v : J → ℚ) (c : ℚ) : Prop := 0 ≤ c ∧ ∑ i, v i ^ 2 ≤ c ^ 2

variable [Zero P]

def after (q : Matrix Q P ℚ) (m : Fin 2 → Matrix P P ℚ) : Matrix (Q × Fin 2) P ℚ := .of fun p => (q * m p.2) p.1

def lift0 (f : P → ℚ) : Matrix P P ℚ := .of fun p q => if p = 0 then (if q = 0 then 0 else |f q|) else if p = q then 1 else 0
def qHat (a f : P → ℚ) : Matrix P P ℚ := lift0 f * .of fun p q => (if p = q then 1 else 0) + |a p| * |f q|

abbrev MixQ (m : Matrix P P ℚ) (w : P → ℚ) : Prop := (∀ v ∈ [m 0, mᵀ 0], Short (fun p => if p = 0 then 0 else v p) 0.155) ∧
  Schur (.of fun p q => if p = 0 ∨ q = 0 then 0 else m p q) w 0.37

def Mix (F : Matrix I I ℝ) : Prop := Crude F exc exc 0 0.155 0.37 ∧ Crude Fᵀ exc exc 0 0.155 0.37

def thinQ (x : Fin 2 → Matrix P P ℚ) (y : Fin 2 → Matrix Q Q ℚ) : Matrix (P × Q) (P × Q) ℚ :=
  .of fun p q => ∑ m, x m p.1 q.1 * y m p.2 q.2

abbrev Hat3 := Fin 2 → Matrix (Fin 2) (Fin 2) ℚ

def hatR : Hat3 := ![!![1.003, 0.003; 0.003, 0.18], !![0.003, 0.192; 0.43, 0.27]]
def hatb : Hat3 := ![!![1.005, 0.001; 0.001, 0.103], !![0.001, 0.34; 0.218, 0.15]]
def hatB (y : Fin 2) := thinQ hatR (gateHat hatb hatb (0.557 * 0.557) y)
def hata (p : Fin 2 × Fin 2) : ℚ := !![1.001, 0.002; 0.001, 0.126] p.1 p.2
def hatφ (p : Fin 2 × Fin 2) : ℚ := !![1.005, 0.001; 0.001, 0.04] p.1 p.2
def hatω : Fin 2 → ℚ := ![1.003, 0.003]

abbrev HatR (R : A → Matrix I I ℝ) := Hat sec sec sec R (rat <| hatR ·)
abbrev Hatb (R : A → Matrix I I ℝ) := Hat sec sec sec R (rat <| hatb ·)
abbrev HatB (R : A → Matrix (I × A) (I × A) ℝ) := Hat sec2 sec2 sec R (rat <| hatB ·)

variable [Zero J] [DecidableEq J] {R : A → Matrix I I ℝ} {R' : A → Matrix J J ℝ} {B : A → Matrix (I × A) (I × A) ℝ}

end MD

end

section -- M.Level1


-- Traces of powers of mixing channels.
settings
set_option autoImplicit false
namespace MD
open Finset Matrix Kronecker

variable {I J : Type} [Fintype I] [DecidableEq I] [Zero I] [Fintype J] [DecidableEq J] [Zero J]
  {F : Matrix I I ℝ} {ρ ℓ : I → ℝ} {W : ℕ} {x er el e1 hE : ℝ}

variable (hW : 56 ≤ W ∧ W ≤ 60)
structure Chan (F : Matrix I I ℝ) (ρ ℓ : I → ℝ) (er el : ℝ) : Prop where
  mix : Mix F
  hs : hs F ≤ 4.1
  hρ : |ρ 0 - 1| ≤ 0.01
  hℓ : |ℓ 0 - 1| ≤ 0.01
  hr : n2 (F *ᵥ ρ - ρ) ≤ er
  hl : n2 (Fᵀ *ᵥ ℓ - ℓ) ≤ el
  sr : er ≤ 1e-5
  sl : el ≤ 8e-4

noncomputable def chanErr (W : ℕ) (e1 er el δ : ℝ) : ℝ :=
  W * (1.11 * e1 + 1.99 * ((el + 1.05 * δ) * (er + 1.05 * δ))) + 8e-21 * 4.1 ^ 2 * 0.412 ^ (W - 56)

noncomputable def pairErr (W : ℕ) (eN er el r : ℝ) : ℝ :=
  1.001 * (chanErr W (eN + 1.15 * r * (1.05 * r)) er el (1.15 * r) + chanErr W 0 r r (1.15 * r))

end MD

end

section -- M.Obs



-- An approximate zipper `B U ≈ U T` makes the rings of `B` and `T` close. The chain of `B` is run together with an observer that reconstructs the state of the chain of `T`.
settings
namespace MD
open Finset Matrix

variable {A I X L N : Type} [Fintype A] [Fintype I] [Fintype X] [Fintype L] [Fintype N] [DecidableEq I] [DecidableEq X]

section
variable {M : A → Matrix I I ℝ} {a φ : I → ℝ} {θ c e : ℝ} (V : Vac M a φ θ c e) {n : ℕ} {x u z : List A → I → ℝ}
end

structure Zip (A I X L N : Type) [Fintype A] [Fintype I] [Fintype X] [Fintype L] [Fintype N] [DecidableEq I]
    [DecidableEq X] (t0 t1 e2 e6 τ : ℝ) where
  B : A → Matrix I I ℝ
  T : A → Matrix X X ℝ
  Z : A → Matrix I X ℝ
  U : Matrix I X ℝ
  K : Matrix L I ℝ
  S : Matrix X N ℝ
  T' : Matrix N (N × A) ℝ
  (a φ : I → ℝ)
  (j ω : X → ℝ)
  zip : ∀ y, Z y = B y * U - U * T y
  vB : Vac B a φ 0.395 0.38 0.355
  vT : Vac T j ω 0.33 0.435 1
  ha : U *ᵥ j = a
  hω : φ ᵥ* U = ω
  φK : ∀ v, |φ ⬝ᵥ v| ≤ n2 (K *ᵥ v)
  hK : ∀ v, n2 (stack (K * B ·) *ᵥ v) ≤ (1 - 1.7 * τ) * n2 (K *ᵥ v) + τ * n2 v
  ωS : n2 (ω ᵥ* S) ≤ 1.01
  jS : ∀ e, |e ⬝ᵥ j| ≤ n2 (e ᵥ* S)
  QS : ∀ e, n2 (e ᵥ* oblq j ω ᵥ* S) ≤ n2 (e ᵥ* S)
  TS : cat (T · * S) = S * T'
  nT : OpLe T' 1
  z0 : OpLe (stack Z) t0
  z1 : hs (cat (Z · * S)) ≤ t1
  z2 : hs (K * cat (Z · * S)) + 1.7 * τ * t1 ≤ e2
  z6 : hs (K * (cat (Z · * S) * T'ᵀ)) + 1.7 * τ * t1 ≤ e6
  τ0 : 0 ≤ τ
  small : t1 ≤ 1e-3

noncomputable def decay (f z z' : ℝ) : ℕ → ℝ
  | 0 => f
  | i + 1 => 0.395 * decay f z z' i + 1.13 * min z (z' * 0.33 ^ i)

noncomputable def grow (e2 e6 h : ℝ) : ℝ := √(h ^ 2 + 2 * h * e6 + e2 ^ 2)

namespace Zip
variable {t0 t1 e2 e6 τ : ℝ} (z : Zip A I X L N t0 t1 e2 e6 τ) {n : ℕ} {t t' : List A → X → ℝ}
  {x x' : List A → I → ℝ} {d : ℝ}

namespace Syntax443
set_option hygiene false
set_option quotPrecheck false
scoped notation "QB" => oblq z.a z.φ
end Syntax443
open scoped Syntax443
namespace Syntax444
set_option hygiene false
set_option quotPrecheck false
scoped notation "QT" => oblq z.j z.ω

end Syntax444
open scoped Syntax444
noncomputable def fine (v : I → ℝ) : ℝ := n2 (z.K *ᵥ v) + 1.66 * τ * n2 (QB *ᵥ v)

structure Traj (s : ℕ → ℝ) (q : ℕ) (t : List A → X → ℝ) (x : List A → I → ℝ) : Prop where
  flag : ∀ n, s n = 0 ∨ s n = 1
  hx : ∀ y w, x (y :: w) = z.B y *ᵥ (if w.length < q then x w else QB *ᵥ x w) -
    s w.length • z.Z y *ᵥ (if w.length < q then t w else QT *ᵥ t w)
  ht : ∀ y w, t (y :: w) = QT *ᵥ z.T y *ᵥ (if w.length < q then t w else QT *ᵥ t w) + (z.φ ⬝ᵥ x (y :: w)) • z.j

variable {z} {s s' : ℕ → ℝ} {q : ℕ}

variable (z) in
structure Run (s : ℕ → ℝ) (q : ℕ) (t : List A → X → ℝ) (x : List A → I → ℝ) : Prop extends z.Traj s q t x where
  tnil : t [] = z.j
  xnil : x [] = z.a
  le : q ≤ 60

variable (z)

def mat (s : ℝ) (y : A) : Matrix (X ⊕ I) (X ⊕ I) ℝ :=
  fromBlocks (QT * z.T y - s • (vecMulVec z.j z.φ * z.Z y)) (vecMulVec z.j z.φ * z.B y) (-(s • z.Z y)) (z.B y)

def chain (W : ℕ) (Q : Matrix (X ⊕ I) (X ⊕ I) ℝ) (s : ℕ → ℝ) (n : ℕ) (y : A) :=
  z.mat (s n) y * if n < W then 1 else Q

namespace Syntax479
set_option hygiene false
set_option quotPrecheck false
scoped notation "QQ" => fromBlocks QT 0 0 QB

end Syntax479
open scoped Syntax479
def st (W : ℕ) (s : ℕ → ℝ) (i : ℕ) (v : X ⊕ I → ℝ) (w : List A) := pr (fun n => z.chain W QQ s (n + i)) w *ᵥ v

def flags (W k p n : ℕ) : ℝ :=
  if p ≤ n + k ∧ n < p ∨ p + W ≤ n + k ∧ n < p + W ∨ p + 2 * W ≤ n + k then 1 else 0

noncomputable def blockErr (W p l : ℕ) (t0 t1 m : ℝ) : ℝ :=
  ∑ i ∈ range W, if p < i then 1.8 * decay 0.75 (1.12 * t1) (t0 * 0.75) i else if i = 0 then m else
    0.9 * decay ((0.63 + 102 * t1) * m + 1.9 * t1 * 0.395 ^ (W - (p + l))) (60 * m * t1) (t0 * (0.65 * m)) i

def BlockOK (W p l : ℕ) (t1 e2 e6 τ m : ℝ) : Prop := p + l ≤ W ∧ 0 ≤ m ∧
  (1 + 120 * t1) * (grow e2 e6)^[l] 0 + 1.66 * τ * (m + 1.9 * t1) + 3600 * m * e2 ≤ m

def hyb (k : ℕ) (w : List A) : ℝ := (pr (fun n => z.mat (if n < k then 1 else 0)) w).trace

variable {W : ℕ} (hW : 56 ≤ W ∧ W ≤ 60 ∧ Fintype.card X + Fintype.card I ≤ 10 ^ 6) (ht0 : t0 ≤ 100)
end Zip
end MD

end

section -- M.Side



-- From norms of explicit matrices to the trace of a power of the row operator.
settings
set_option autoImplicit false
namespace MD
open Finset Matrix Kronecker

section
variable {I J K L A : Type} [Fintype I] [Fintype J] [Fintype K] [Fintype L] [Fintype A] [DecidableEq A]

def up (N : Matrix I J ℝ) : Matrix (I × A) (J × A) ℝ := N ⊗ₖ 1

def vect (M : Matrix I J ℝ) (p : I × J) : ℝ := M p.1 p.2

end

variable {A X : Type} [Fintype A] [DecidableEq A] [Zero A] [Fintype X] [DecidableEq X] [Zero X]

variable (A X) in
structure Side where
  R : A → Matrix X X ℝ
  sg : X → ℝ
  (V V' : A → Matrix A A ℝ)
  sym : ∀ m, (R m)ᵀ = R m
  sign : ∀ i, |sg i| = 1
  hat : HatR R
  hsR : hs (stack R) ≤ 1.45
  sV : Sym3 V
  sV' : Sym3 V'
  oV : OpLe (stack V) 1.38
  oV' : OpLe (stack V') 1.38
  gate : GateLe (fun y x => V' x * V y) fun y x => rat (gateHat hatb hatb (0.557 * 0.557) y x)
  cA : Fintype.card A ≤ 225
  cX : Fintype.card X ≤ 4096

namespace Side
variable (s : Side A X) {W : ℕ} [NeZero W]

def σ := diagonal s.sg
def T (y : A) := s.σ * s.R y
def D (y : A) := s.σ ⊗ₖ s.V y
def Θ := thin s.R s.V'
def B (y : A) := s.Θ * s.D y

variable (U : A → Matrix X X ℝ) (S : Matrix X X ℝ)

def K := thin (s.σ * U ·) s.V
def Z := s.Θ * s.K U - stack U * cat s.T

namespace Syntax563
set_option hygiene false
set_option quotPrecheck false
scoped notation "S1" => up (A := A) S

end Syntax563
open scoped Syntax563
structure Vacuum (φ : X × A → ℝ) (ω ν : X → ℝ) : Prop where
  eφ : φ = (s.K U * S1)ᵀ 0
  eω : ω = (stack U)ᵀ *ᵥ φ
  eν : ν = Sᵀ *ᵥ ω
  φ0 : 1 ≤ φ 0
  ω0 : 1 ≤ ω 0
  ν0 : 1 ≤ n2 ν
  ν1 : n2 ν ≤ 1.01
  hφ : ∀ p, sn sec2 φ p ≤ hatφ p
  hω : ∀ p, sn sec ω p ≤ hatω p
  hj : ∀ p, sn sec (S *ᵥ ((n2 ν ^ 2)⁻¹ • ν)) p ≤ hatω p
  ha : ∀ p, sn sec2 (stack U *ᵥ S *ᵥ ((n2 ν ^ 2)⁻¹ • ν)) p ≤ hata p

def res (x η : ℝ) := cat s.T * up (A := A) (S * Sᵀ - η • 1) * (cat s.T)ᵀ - x • (S * Sᵀ - η • 1)

variable {s U S} {φ : X × A → ℝ} {ω ν : X → ℝ} {x η : ℝ}

namespace Syntax567
set_option hygiene false
set_option quotPrecheck false
scoped notation "jj" => S *ᵥ ((n2 ν ^ 2)⁻¹ • ν)

end Syntax567
open scoped Syntax567
variable (hW : 56 ≤ W ∧ W ≤ 60)
variable (s) (o : Side A X) (C : Matrix X X ℝ)

def g := C * o.σ * Cᵀ * s.σ * C
def M (a : A) := s.σ * C * o.R a * (Cᵀ * s.σ * C)
def P := stack (C * o.σ * Cᵀ * s.R · * C)
def half := s.K (s.M o C) * (cat o.T)ᵀ
def res3 := s.Θ * s.half o C - stack (s.M o C)
def res2 := cat s.T * up (A := A) (s.g o C) * (cat o.T)ᵀ - s.g o C

end Side
end MD

end

section -- M.Gen


-- Written by gen/gen.py.
set_option maxHeartbeats 2000000
set_option maxRecDepth 10000
namespace MD

class HF : Prop where
  out : Facts

/-- The form that sums take inside a recursive definition. -/
def finSum (n : ℕ) (f : ℕ → ℕ) := ∑ k : Fin n, f k
macro "∑ⁿ " i:ident " : " n:term ", " b:term:67 : term => `(finSum $n fun $i => $b)

/-- `H` has the local definitions of `job`, and `J` the same without their dead branches. -/
macro "clean" "[" l:Lean.Parser.Tactic.simpLemma,* "]" : tactic => `(tactic| first
  | with_reducible rfl
  | simp only [↓dite_eq_ite, Nat.mod_one, gt_iff_lt, Nat.not_lt_zero, false_and, ↓reduceIte, Nat.zero_div, Nat.zero_mod, Nat.zero_le, and_true, $[$l:simpLemma],*])

-- Left out here: 108 repetitive declarations (TB, B, TS, …, job).
open Finset Matrix Kronecker Numerics
noncomputable section

abbrev AA (z : ℕ) := Fin (nA z)
abbrev XX (z : ℕ) := Fin (nX z)
instance nzA (z : ℕ) : NeZero (nA z) := ⟨Nat.succ_ne_zero _⟩
instance nzX (z : ℕ) : NeZero (nX z) := ⟨Nat.succ_ne_zero _⟩
instance nzW : NeZero nW := ⟨by simp [nW]⟩

def Vm (z s : ℕ) := ten (nA z) (nA z) (VV z s)
def sqM (n : ℕ) (f : ℕ → ℕ → ℝ) : Matrix (Fin n) (Fin n) ℝ := .of fun i j => f i j

def sorted (g : T3) (a b c : ℕ) := g (max (max a b) (max (min a b) c)) (min (max a b) (max (min a b) c)) (min (min a b) c)
variable {I J K L : Type} [Fintype I] [Fintype J] [Fintype K] [Fintype L] {n z s : ℕ}

def Enum {P : Type} (s : I → P) (p : P) (e : K → I) : Prop := e.Injective ∧ ∀ i, s i = p ↔ ∃ k, e k = i

def mpoN (n : ℕ) (t : ℕ → T3) := mpo fun (_ : Fin nW) (y x : Fin 2) => sqM n (t y x)

def Rounds (u : ℕ) (x y : ℝ) := if u = 0 then x ≤ y else y ≤ x

variable [HF]

def raw1 (z s) := g3 (nA z) (Gp z s) (raw z s)
def Gam (z s : ℕ) := diagonal fun a : AA z => dGam z s a

variable (hz : z < nI)
def Gr (z a b : ℕ) (f : ℕ → ℝ) := ∀ c < nA z, (dOr z a + dOr z b + dOr z c) % 2 = 0 ∨ f c = 0

set_option hygiene false in
set_option hygiene false in
macro "gr2" a:term:max : term => `(fun c' hc => (F_grade2 z hz _ hs _ (Fin.is_lt $a) c' hc).imp_right fun ⟨_, _, _, _⟩ => by with_reducible assumption)
set_option hygiene false in
set_option hygiene false in
macro "gr3" a:term:max b:term:max : term => `(fun c' hc => (F_grade3 z hz _ hs _ (Fin.is_lt $a) _ (Fin.is_lt $b) c' hc).imp_right
  fun ⟨_, _, _, _, _, _, _⟩ => by with_reducible assumption)

end
end MD

end

section -- M.Sparse


-- The families of matrices of the program, and their sparse lists.
settings
set_option autoImplicit false
namespace MD
open Finset Matrix Kronecker Numerics
noncomputable section

def Rm (z s : ℕ) (m : AA z) := sqM (nX z) (ent z s 0 · m)
def Fm (z s f : ℕ) := sqM (nX z) (ent z s f · 0)

variable {z s f i m e : ℕ}

variable [HF] (hz : z < nI) (hs : s < 2)
section
variable (hf : f < 14) (hi : i < nR z f) (hm : m < nM z f) (he : e < 2)
namespace Syntax893
set_option hygiene false
set_option quotPrecheck false
scoped notation "rw'" => Numerics.row z s f i m

end Syntax893
open scoped Syntax893
end

end
end MD

end

section -- M.Fix


-- Fixed-point arithmetic: the error of the sum over one list.
settings
set_option autoImplicit false
namespace MD
open Finset Numerics
noncomputable section

def Floor (a : ℕ) (x : ℝ) : Prop := a ≤ x ∧ x ≤ a + 1

def lsum (r : ℕ) (F : ℕ → ℕ → ℝ) := ∑ t ∈ range (4 * Ln r), F (Pt r + t / 4) (t % 4)

def dots (z s t M e l c) := ∑ b ∈ range (l % 4096), J.long1 z s t M e c (l / 4096 + 5 * b)

variable {z s t e c f l r : ℕ} {a a' : ℕ → ℕ → ℕ} (M : ℕ → ℕ)

/-- The pointer `l` leads to the coefficients `a` of list `r`. -/
structure Seg (z s t l r : ℕ) (a : ℕ → ℕ → ℕ) : Prop where
  le : l % 4096 ≤ Ln r ∧ ∀ b < Ln r, l % 4096 ≤ b → ∀ k < 4, a (Pt r + b) k = 0
  pos : 4 ≤ l / 4096
  get : ∀ b < Ln r, J.A z s t (l / 4096 + 5 * b) = Qd (Pt r + b) ∧ ∀ k < 4, J.A z s t (l / 4096 + 5 * b - (4 - k)) = a (Pt r + b) k
  lt : J.total z s t l < 2 ^ 64

namespace Seg
variable (h : Seg z s t l r a)
end Seg
end
end MD

end

section -- M.Machine


-- The memory of a job that passes: each entry is close to the sum that defines it.
settings
set_option autoImplicit false
namespace MD
open Finset Numerics
noncomputable section

structure Run (d : Chance.Draw) (z s t K : ℕ) where
  M : ℕ → ℕ
  (rad sol : ℕ → ℕ → ℝ)
  solR : ℕ → ℝ
  ok : J.job d z s t M rad sol solR ≠ 0
  eM : ∀ e, M e = J.Mem d z s t M e
  eR : ∀ a i, rad a i = J.rad z s t rad a i
  eSol : ∀ k i, sol k i = J.sol z s t M sol k i
  eSolR : ∀ i, solR i = J.solR z s t rad solR i
  hz : z < nI
  hs : s < 2
  eK : nK z t = K

variable {d : Chance.Draw} {z s t K c a u lo y k i b p e e' : ℕ}

/-- Leaves the check to the kernel, which is much faster at it than the elaborator. -/
elab "kernel_rfl" : tactic => Lean.Elab.Tactic.closeMainGoalUsing `rfl fun t _ => do
  Lean.Meta.mkEqRefl (← Lean.instantiateMVars t).cleanupAnnotations.appArg!

def memory (d z s t) := job.Mem d z s t (J.TB z s t) (J.B z s t) (J.TS z s t) (J.sz z s t) (J.Pg z s t) (J.XG z s t) (J.XE z s t) (J.XL z s t) (H.A z s t)
  (H.Ls z s t) (H.Of z s t) (H.Lg z s t) (J.LB z s t) (J.Nh z s t) (J.Li z t) (J.LR z s t) (J.SC z t) (J.SB z s t) (J.SF z s t) (J.NP z t) (J.Md t)

open Lean in
/-- The unfolding equation of a recursive definition, without the large proof that Lean would make. -/
elab "kernel_fix" : tactic => Elab.Tactic.closeMainGoalUsing `fix fun t _ => do
  let step (e : Expr) : MetaM Expr := return ((← getConstInfo e.getAppFn.constName!).value!).beta e.getAppArgs
  let e ← step (← step (← instantiateMVars t).cleanupAnnotations.appFn!.appArg!)
  return mkAppN (.const (e.getAppFn.constName!.appendAfter "_eq") e.getAppFn.constLevels!) e.getAppArgs

def pos (z t a i b : ℕ) := (if mode t a = 5 then i else b) * J.Li z t a + (J.Li z t a - 1 - if mode t a = 5 then b else i)

namespace Run
variable (R : Run d z s t K)
namespace Syntax972
set_option hygiene false
set_option quotPrecheck false
scoped notation "B" => J.B z s t
end Syntax972
open scoped Syntax972
namespace Syntax973
set_option hygiene false
set_option quotPrecheck false
scoped notation "md" => mode t a
end Syntax973
open scoped Syntax973
namespace Syntax974
set_option hygiene false
set_option quotPrecheck false
scoped notation "sz" => J.sz z s t
end Syntax974
open scoped Syntax974
namespace Syntax975
set_option hygiene false
set_option quotPrecheck false
scoped notation "OK" => And.left (ite_ne_right_iff.mp (Run.ok R))

end Syntax975
open scoped Syntax975
def adr (_ : Run d z s t K) (k a i b v : ℕ) := k * sz + pos z t a i b + B 0 (4 * a + v)

section
variable (hk : k < K) (ha : a < nAr t) (hi : i < nX z) (hb : b < wid z t a)
def part (k a i b p : ℕ) : ℝ := ∑ j ∈ range (nC z (fam t a (pU (mode t a) p))),
  ent z (sid s t a (pU (mode t a) p)) (fam t a (pU (mode t a) p)) (if mode t a = 6 then 0 else i) (pL (mode t a) b p (pM b) (pB b)) j *
    J.val z s t R.M k (src t a (pU (mode t a) p)) (if mode t a = 6 then i else j) (if mode t a = 6 then j else pC (mode t a) i b p (pM b) (pB b))

variable [HF]

end
end Run
end
end MD

end

section -- M.Gauss



-- A matrix that maps a few Gaussian vectors to a matrix of small operator norm has small Hilbert-Schmidt norm.
settings
set_option autoImplicit false
namespace MD
open Finset Matrix MeasureTheory ProbabilityTheory Chance Real

noncomputable def gauss (d : Draw) : ℝ := √(-2 * log (uniform d 0)) * cos (2 * π * uniform d 1 - π)

/-- The facts about the normal law are proved here, since Mathlib's take the kernels much longer to replay. -/
noncomputable def normalLaw := law.map gauss

namespace Syntax1007
set_option hygiene false
set_option quotPrecheck false
scoped notation "γ" => normalLaw
end Syntax1007
open scoped Syntax1007
namespace Syntax1008
set_option hygiene false
set_option quotPrecheck false
scoped notation "E[" x "]" => ENNReal.ofReal (Real.exp (-x / 2))

end Syntax1008
open scoped Syntax1008
instance normalProb : IsProbabilityMeasure γ := Measure.isProbabilityMeasure_map (by unfold gauss; /-> ⊢ AEMeasurable (fun d => √(-2 * log (uniform d 0)) * cos (2 * π * uniform d 1 - π)) law -/ fun_prop)

noncomputable abbrev gs (J : Type) [Fintype J] := Measure.pi fun _ : J => γ

variable {I J L : Type} [Fintype I] [Fintype J] [Fintype L] {h : ℕ} {t : ℝ}

noncomputable def mom (h : ℕ) := ∫⁻ s in .Ioi 0, .ofReal (s ^ h) * E[s]

noncomputable def ballC (h : ℕ) : ℝ := 1.9999998 ^ (h / 2) * (h / 2).factorial * √(1.9999998 * (h / 2 : ℕ)) ^ (h % 2)

noncomputable abbrev plane : Measure (Fin 2 → ℝ) := volume.withDensity fun v => E[n2 v ^ 2]

def Factor (h : ℕ) (ℓ q b s m c : ℝ) : Prop := 0 < h ∧ 0 < q ∧ 0 < b ∧ 0 < s ∧ 0 < m ∧ 0 < c ∧
  √q ^ h ≤ ballC h * √0.9999999 ^ h ∧ exp (2 * b * m) ≤ 1 + 2 * s * m ∧ exp (2 * b * m) ≤ q * m ∧ exp (2 * b * c) ≤ q * c ∧
  exp ℓ ≤ √(q * c) ^ h

variable {ℓ q b s m c : ℝ}

def Likely (ℓ : ℝ) (P : Draw → Prop) : Prop := (exp ℓ)⁻¹ < law.real {d | P d}

noncomputable def level (P : Draw → Prop) : ℕ := ⌊-log (law.real {d | P d}) / 0.2073⌋₊

def Small (M : Matrix I J ℝ) (a t : ℝ) : Prop := OpLe M a ∧ hs M ≤ t

end MD

end

section -- M.Run



-- Each array of a job is close to a product of matrices, and what its observations say.
settings
set_option autoImplicit false
namespace MD
open Finset Matrix Kronecker Numerics
noncomputable section

section
variable {I J : Type} [Fintype I] [Fintype J]

end

variable {d : Chance.Draw} {z s t K c c' w : ℕ} [HF]

/-- Drops a leg of width one. -/
def ρ (z : ℕ) : Matrix (XX z) (XX z × Fin 1) ℝ := cat fun _ => 1

def Sees {I : Type} [Fintype I] (z s t o : ℕ) (e : ℝ) (M : Matrix I (Fin K) ℝ) := Small M (dThr z s t o 0 + e) (dThr z s t o 1 + e)

namespace Run
variable (R : Run d z s t K)

namespace Syntax1072
set_option hygiene false
set_option quotPrecheck false
scoped notation "val" => J.val z s t (Run.M R)
end Syntax1072
open scoped Syntax1072
namespace Syntax1073
set_option hygiene false
set_option quotPrecheck false
scoped notation "prev" => J.prev t (Run.rad R)
end Syntax1073
open scoped Syntax1073
namespace Syntax1074
set_option hygiene false
set_option quotPrecheck false
scoped notation "OK" => And.left (ite_ne_right_iff.mp (Run.ok R))

end Syntax1074
open scoped Syntax1074
def arr (w a : ℕ) : Matrix (XX z × Fin w) (Fin K) ℝ := .of fun p k => val k a p.1 p.2

/-- With `n = 0`, array `a` is within its radii of `X`; otherwise it equals `X`. -/
def Holds (n a : ℕ) (X : Matrix (XX z × Fin w) (Fin K) ℝ) : Prop :=
  ∀ (k : Fin K) (i : XX z), (n2 fun b : Fin w => val k a i b - X (i, b) k) ≤ if n = 0 then R.rad a i else 0

def Is (_ : Run d z s t K) (a md w : ℕ) := (decide (a < nAr t), mode t a, wid z t a) = (true, md, w)
def Uses (_ : Run d z s t K) (a u c o f : ℕ) := (decide (c < a), src t a u, sid s t a u, fam t a u) = (true, c, o, f)

namespace Syntax1085
set_option hygiene false
set_option quotPrecheck false
scoped macro "decode" : tactic => `(tactic| simp only [Is, Uses, Prod.mk.injEq, decide_eq_true_eq] at *)

end Syntax1085
open scoped Syntax1085
variable {R} {X Y : Matrix (XX z × Fin w) (Fin K) ℝ}

def Obs (_ : Run d z s t K) (o a c w : ℕ) := (decide (o < nOb t), obs t o % 100, obs t o / 100, wid z t a) = (true, a, c, w)

end Run
end
end MD

end

section -- M.Prog


-- Written by gen/gen.py: the effect of each program.
namespace MD

set_option hygiene false in
macro "run0" : tactic => `(tactic| (
  have a0 := R.input 0 (nA z) rfl
  have a1 := (R.restart (nA z) 0).lin 1 s 1 rfl rfl (by decide)
  have a2 := a1.lin 2 s 4 rfl rfl (by decide)
  have a3 := a2.lin 3 s 6 rfl rfl (by decide)
  have a5 := a3.thin 4 5 (1 - s) s rfl rfl rfl rfl rfl rfl
  have a6 := a5.lin 6 s 3 rfl rfl (by decide)
  have a8 := (R.restart (nA z) 6).thin 7 8 s (1 - s) rfl rfl rfl rfl rfl rfl
  have a9 := a1.shut 9 s rfl rfl
  have a10 := a9.lin 10 s 7 rfl rfl (by decide)
  have a11 := a10.lin 11 s 4 rfl rfl (by decide)
  have a12 := a11.lin 12 s 6 rfl rfl (by decide)
  have a13 := a12.out 13 (1 - s) rfl rfl
  have a14 := a13.lin 14 s 3 rfl rfl (by decide)
  have a15 := a8.sub a14 15 s 8 s 7 rfl rfl rfl (by decide)
  have a16 := a8.lin 16 (1 - s) 3 rfl rfl (by decide)
  have a18 := a16.thin 17 18 (1 - s) s rfl rfl rfl rfl rfl rfl
  have a19 := a18.lin 19 s 6 rfl rfl (by decide)
  have a20 := (R.restart (nA z) 6).lin 20 s 7 rfl rfl (by decide)
  have a21 := a20.lin 21 (1 - s) 3 rfl rfl (by decide)
  have a22 := a21.shut 22 (1 - s) rfl rfl
  have a23 := a22.lin 23 s 6 rfl rfl (by decide)
  have a24 := a23.lin 24 (1 - s) 4 rfl rfl (by decide)
  have a25 := a24.lin 25 s 7 rfl rfl (by decide)
  have a26 := a25.out 26 s rfl rfl
  have a27 := a19.sub a26 27 (1 - s) 4 s 8 rfl rfl rfl (by decide)
  have a28 := a27.lin 28 s 2 rfl rfl (by decide)
  have a29 := (R.restart (nA z) 28).lin 29 s 1 rfl rfl (by decide)
  have a30 := a29.shut 30 s rfl rfl
  have a31 := a30.lin 31 s 7 rfl rfl (by decide)
  have o0 := a15
  have g0 := a15.see 0 0 rfl (by simp)
  have o1 := a15
  have g1 := a15.see 1 1 rfl (by simp)
  have o2 := a28
  have g2 := a28.see 2 0 rfl (by simp)
  have o3 := a31
  have g3 := a31.solve 3 rfl))

set_option hygiene false in
macro "run1" : tactic => `(tactic| (
  have a0 := R.input 0 1 rfl
  have a1 := (R.restart 1 0).lin 1 s 4 rfl rfl (by decide)
  have a2 := a1.lin 2 s 6 rfl rfl (by decide)
  have a3 := a2.out 3 (1 - s) rfl rfl
  have a4 := a3.lin 4 s 3 rfl rfl (by decide)
  have a5 := a4.lin 5 s 7 rfl rfl (by decide)
  have a6 := (R.restart 1 0).lin 6 s 7 rfl rfl (by decide)
  have a7 := a6.out 7 s rfl rfl
  have a8 := a7.lin 8 s 2 rfl rfl (by decide)
  have a9 := a8.sub a7 9 s 1 s 9 rfl rfl rfl (by decide)
  have a10 := (R.restart 1 0).lin 10 s 2 rfl rfl (by decide)
  have a11 := a10.sub (R.restart 1 0) 11 s 1 s 9 rfl rfl rfl (by decide)
  have a12 := a9.shut 12 s rfl rfl
  have a13 := a12.sub a11 13 s 7 s 10 rfl rfl rfl (by decide)
  have o0 := a5
  have g0 := a5.see 0 0 rfl (by simp)
  have o1 := a13
  have g1 := a13.see 1 0 rfl (by simp)))

set_option hygiene false in
macro "run2" : tactic => `(tactic| (
  have a0 := R.input 0 1 rfl
  have a1 := (R.restart 1 0).lin 1 (1 - 0) 7 rfl rfl (by decide)
  have a2 := a1.out 2 (1 - 0) rfl rfl
  have a3 := a2.lin 3 0 3 rfl rfl (by decide)
  have a4 := a3.lin 4 0 7 rfl rfl (by decide)
  have a5 := a4.lin 5 (1 - 0) 3 rfl rfl (by decide)
  have a7 := a5.thin 6 7 (1 - 0) 0 rfl rfl rfl rfl rfl rfl
  have a8 := a7.lin 8 0 3 rfl rfl (by decide)
  have a9 := (R.restart 1 0).lin 9 0 3 rfl rfl (by decide)
  have a10 := a9.lin 10 0 7 rfl rfl (by decide)
  have a11 := a10.lin 11 (1 - 0) 3 rfl rfl (by decide)
  have a13 := a8.thin 12 13 0 (1 - 0) rfl rfl rfl rfl rfl rfl
  have a14 := a11.out 14 (1 - 0) rfl rfl
  have a15 := a14.lin 15 0 3 rfl rfl (by decide)
  have a16 := a13.sub a15 16 0 8 0 7 rfl rfl rfl (by decide)
  have a17 := a9.out 17 0 rfl rfl
  have a18 := a17.lin 18 (1 - 0) 3 rfl rfl (by decide)
  have a19 := a18.lin 19 (1 - 0) 7 rfl rfl (by decide)
  have a20 := a8.sub a19 20 0 8 0 3 rfl rfl rfl (by decide)
  have a21 := a5.lin 21 (1 - 0) 7 rfl rfl (by decide)
  have a22 := a21.lin 22 0 3 rfl rfl (by decide)
  have a23 := a22.shut 23 0 rfl rfl
  have a24 := a11.lin 24 (1 - 0) 7 rfl rfl (by decide)
  have a25 := a23.sub a24 25 0 7 0 3 rfl rfl rfl (by decide)
  have a26 := a16.lin 26 (1 - 0) 3 rfl rfl (by decide)
  have a27 := a26.lin 27 (1 - 0) 7 rfl rfl (by decide)
  have a28 := a27.lin 28 0 3 rfl rfl (by decide)
  have a29 := a28.shut 29 0 rfl rfl
  have a30 := a25.lin 30 0 7 rfl rfl (by decide)
  have a31 := a30.lin 31 (1 - 0) 3 rfl rfl (by decide)
  have a32 := a31.lin 32 (1 - 0) 7 rfl rfl (by decide)
  have a33 := a32.lin 33 0 3 rfl rfl (by decide)
  have a34 := a29.sub a33 34 0 8 0 7 rfl rfl rfl (by decide)
  have a35 := a34.sub (R.restart 1 0) 35 (1 - 0) 3 0 5 rfl rfl rfl (by decide)
  have o0 := a16
  have g0 := a16.see 0 0 rfl (by simp)
  have o1 := a20
  have g1 := a20.see 1 0 rfl (by simp)
  have o2 := a25
  have g2 := a25.see 2 0 rfl (by simp)
  have o3 := a35
  have g3 := a35.see 3 0 rfl (by simp)))

set_option hygiene false in
macro "run3" : tactic => `(tactic| (
  have a0 := R.input 0 (nA z) rfl
  have a1 := a0.lin 1 s 1 rfl rfl (by decide)
  have a2 := a1.lin 2 s 4 rfl rfl (by decide)
  have a3 := a2.lin 3 s 6 rfl rfl (by decide)
  have a5 := a3.thin 4 5 (1 - s) s rfl rfl rfl rfl rfl rfl
  have a6 := a5.lin 6 s 3 rfl rfl (by decide)
  have a7 := a6.lin 7 s 7 rfl rfl (by decide)
  have a8 := a7.lin 8 (1 - s) 3 rfl rfl (by decide)
  have a9 := a8.shut 9 (1 - s) rfl rfl
  have a10 := a9.lin 10 s 6 rfl rfl (by decide)
  have a11 := a10.lin 11 (1 - s) 4 rfl rfl (by decide)
  have a12 := a11.lin 12 s 2 rfl rfl (by decide)
  have a13 := a12.lin 13 s 1 rfl rfl (by decide)
  have a14 := a13.lin 14 s 4 rfl rfl (by decide)
  have a15 := a14.lin 15 s 6 rfl rfl (by decide)
  have a16 := a15.out 16 (1 - s) rfl rfl
  have a17 := a16.lin 17 s 3 rfl rfl (by decide)
  have a18 := a17.lin 18 s 7 rfl rfl (by decide)
  have o0 := a6
  have g0 := a6.see 0 4 rfl (by simp)
  have o1 := a6
  have g1 := a6.see 1 5 rfl (by simp)
  have o2 := a6
  have g2 := a6.see 2 6 rfl (by simp)
  have o3 := a6
  have g3 := a6.see 3 7 rfl (by simp)
  have o4 := a11
  … (15 more lines like those above)
  have o12 := a18
  have g12 := a18.see 12 7 rfl (by simp)))

set_option hygiene false in
macro "run4" : tactic => `(tactic| (
  have a0 := R.input 0 (nA z) rfl
  have a1 := R.input 1 (nA z) rfl
  have a3 := a1.thin 2 3 0 0 rfl rfl rfl rfl rfl rfl
  have a4 := a3.sub a0 4 0 8 0 11 rfl rfl rfl (by decide)
  have o0 := a4
  have g0 := a4.see 0 0 rfl (by simp)))

end MD

end

section -- M.Glue


-- What each job says.
settings
set_option autoImplicit false
namespace MD
open Finset Matrix Kronecker Numerics
noncomputable section

def Ue (z s : ℕ) (E : Matrix (XX z) (XX z) ℝ) (a : AA z) := Fm z s 7 * Fm z s 3 * Rm z (1 - s) a * E
def Um (z s : ℕ) := Ue z s (Fm z s 6 * Fm z s 4)
def lv (z s t : ℕ) := level (task · z s t ≠ 0)

variable {z s t o v K : ℕ} {d : Chance.Draw} {I : Type} [Fintype I] {e : ℝ}

variable [HF]

variable (hz : z < nI) (hs : s < 2)
set_option hygiene false in
macro "expand" h:term : tactic => `(tactic| simp only [ZS, KS, TS', Um, Side.Z, Side.res, side_K, side_T, side_Θ, side_σ, stack_Ue,
  transpose_mul, transpose_sub, transpose_transpose, up_slim, ρρ, up_T, up_mul, up_sub, up_smul, up_one, thinT, stack_RT,
  Fm_2, Fm_6, Fm_7, Fm_8, Fm_sca 9 (by decide), Fm_sca 10 (by decide), Fm_sca 11 (by decide), ↓Fm_T $h 3 (by decide), ↓Fm_T $h 4 (by decide), Matrix.mul_assoc, Matrix.mul_sub,
  Matrix.sub_mul, Matrix.smul_mul, Matrix.mul_smul, Matrix.one_mul, smul_sub, Nat.sub_zero, Nat.sub_self])

namespace Syntax1161
set_option hygiene false
set_option quotPrecheck false
scoped notation "S0" => side hz two_pos
end Syntax1161
open scoped Syntax1161
namespace Syntax1162
set_option hygiene false
set_option quotPrecheck false
scoped notation "S1" => side hz one_lt_two

end Syntax1162
open scoped Syntax1162
end
end MD

end

section -- M.Decay


-- Correlation decay: monomer probabilities on ℤ³ and on a torus are close.
settings
namespace MD
open Finset Problem

def Close (e p q : ℝ) : Prop := ∀ t > 0, 2 * |p - q| ≤ e * (t * (p * (2 - p)) + q * (2 - q) / t)

def Adm (w : Dir → ℝ) (e : ℝ) : Prop :=
  ∀ q : Dir → ℝ, (∀ δ, 0 ≤ q δ) → ∑ δ, w δ * (q δ * (2 - q δ)) ≤ e * (1 + 2 * ∑ δ, q δ)

noncomputable def tilt (w : Site) : ℝ := 1.492 ^ (2 * w.1 - w.2.1)

def Near (R : ℕ) (w : Site) : Prop := w.1.natAbs ≤ R ∧ w.2.1.natAbs ≤ R ∧ w.2.2.natAbs ≤ R

variable {G : Type} [AddCommGroup G] [DecidableEq G] (pr : Site →+ G) {W : ℕ}

end MD

end

section -- M.GapZ



-- The transfer matrix between layers has a spectral gap.
settings
namespace MD
open Finset Matrix

variable {Γ : Type} [Fintype Γ] [DecidableEq Γ] [AddCommGroup Γ] (e₁ e₂ : Γ)

def gens (l : ℕ) [NeZero l] : Fin 4 → Γ × Fin l := ![(e₁, 0), (-e₂, 0), (e₁ - e₂, 0), (0, 1)]

variable (inj : ∀ l, (dir (gens e₁ e₂ (l + 3))).Injective)

/-- A bound on the monomer probability just above height `h`, when at most `k` sites are missing there. -/
def Fresh (l h k : ℕ) (U : ℝ) := ∀ S M : Finset (Γ × Fin (l + 3)), (∀ u, h < u.2 → u.2 < l + 2 → u ∉ M → u ∈ S) → #M ≤ k →
  ∀ v : Γ × Fin (l + 3), h < v.2 → v.2 ≤ h + 1 + k → Pm (gens e₁ e₂ _) S v ≤ U

def slab (l : ℕ) (A B : Finset Γ) : Finset (Γ × Fin (l + 3)) :=
  {p | p.2.1 ≠ 0 ∧ (p.2.1 = 1 → p.1 ∉ A) ∧ (p.2.1 = l + 2 → p.1 ∉ B)}

end MD

end

section -- M.Apriori


-- The entropy per site of a torus is close to `value`.
settings
namespace MD
open Finset Problem Filter Topology

def Dens (p : ℤ → Prop) [DecidablePred p] (c : ℝ) : Prop :=
  Tendsto (fun L : ℕ => (#{x ∈ Ico (0 : ℤ) L | p x} : ℝ) / L) atTop (𝓝 c)

noncomputable def core (L : ℕ) : Finset Site := Ico (200 : ℤ) (L - 200) ×ˢ Ico (200 : ℤ) (L - 200) ×ˢ Ico (200 : ℤ) (L - 200)

variable {G : Type} [AddCommGroup G] [DecidableEq G] (pr : Site →+ G) {W n l : ℕ}

noncomputable def lift (L : ℕ) (S : Finset G) : Finset Site := {v ∈ cube L | pr v ∈ S}

noncomputable def siteErr (W L : ℕ) (v : Site) : ℝ :=
  63 * (if (W : ℤ) ∣ v.1 then 1 / 1.492 ^ (2 * W) else 0) + 1e-28 + (4 - if v ∈ core L then 4 else 0)

variable (hW : 0 < W) (hn : 200 < n) (hl : 200 < l)
  (hker : ∀ w, pr w = 0 ↔ (W : ℤ) ∣ w.1 ∧ (n : ℤ) ∣ w.2.1 ∧ (l : ℤ) ∣ w.2.2)
end MD

end

section -- M.Temple




-- Temple's inequality, and the bounds on `value` that it gives.
settings
namespace MD
open Finset Matrix Problem

variable (W n : ℕ) [NeZero W] [NeZero n]

abbrev layerT := layer (Γ := Fin n × Fin W) (0, 1) (1, 0)

end MD

end

section -- M.Final



-- The two bounds.
settings
set_option autoImplicit false
namespace MD
open Finset Matrix Numerics

instance nzN : NeZero nN := ⟨by simp [nN]⟩

variable {z s v : ℕ} [HF]

noncomputable def spent (z : ℕ) := ∑ s : Fin 2, ∑ t : Fin 5, lv z s t

section
variable (hz : z < nI)
namespace Syntax1265
set_option hygiene false
set_option quotPrecheck false
scoped notation "S0" => side hz two_pos
end Syntax1265
open scoped Syntax1265
namespace Syntax1266
set_option hygiene false
set_option quotPrecheck false
scoped notation "S1" => side hz one_lt_two

end Syntax1266
open scoped Syntax1266
end

end MD

end
section -- M.Fast


-- Settings that only make Lean faster.
namespace MD

end MD

end

section -- M.Norms


-- Euclidean, Hilbert-Schmidt and operator norms of finite arrays.
settings
namespace MD
open Finset Matrix Kronecker

variable {I J K L : Type} [Fintype I] [Fintype J] [Fintype K] [Fintype L]

#yield
lemma n2_nonneg (x : I → ℝ) : 0 ≤ n2 x := Real.sqrt_nonneg _
#yield
lemma hs_nonneg (M : Matrix I J ℝ) : 0 ≤ hs M := n2_nonneg _

#yield
open Lean Meta Qq Mathlib.Meta.Positivity in
@[positivity n2 _, hs _] meta def evalN2 : PositivityExt where eval {u α} _ pα? e :=
  match pα? with
  | none => pure .none
  | some _ => do
    let e' ← whnfR e
    pure (.nonnegative (mkAppN (.const (if e'.isAppOf ``n2 then ``n2_nonneg else ``hs_nonneg) []) e'.getAppArgs))

#yield
lemma n2_sq (x : I → ℝ) : n2 x ^ 2 = ∑ i, x i ^ 2 := Real.sq_sqrt (by positivity)
#yield
lemma n2_sq' (x : I → ℝ) : n2 x ^ 2 = x ⬝ᵥ x := by simp only [n2_sq, dotProduct, ← sq]
#yield
lemma hs_sq (M : Matrix I J ℝ) : hs M ^ 2 = ∑ i, ∑ j, M i j ^ 2 := by simp only [hs, n2_sq]
#yield
@[simp] lemma abs_n2 (x : I → ℝ) : |n2 x| = n2 x := abs_of_nonneg (by positivity)
#yield
@[simp] lemma n2_zero : n2 (0 : I → ℝ) = 0 := by simp [n2]
#yield
@[simp] lemma n2_zero' : n2 (fun _ : I => 0) = 0 := by simp [n2]
#yield
lemma n2_eq_zero (x : I → ℝ) : n2 x = 0 ↔ x = 0 := by rw [← sq_eq_zero_iff, n2_sq', dotProduct_self_eq_zero]
#yield
lemma dot_le (x y : I → ℝ) : x ⬝ᵥ y ≤ n2 x * n2 y := Real.sum_mul_le_sqrt_mul_sqrt _ _ _
#yield
lemma n2_add (x y : I → ℝ) : n2 (x + y) ≤ n2 x + n2 y := le_of_sq_le_sq (by
  simp only [add_sq, n2_sq', add_dotProduct, dotProduct_add]
  linear_combination dot_le x y + dot_le y x) (by positivity)
#yield
lemma n2_neg (x : I → ℝ) : n2 (-x) = n2 x := by simp [n2]
#yield
lemma n2_sub (x y : I → ℝ) : n2 (x - y) ≤ n2 x + n2 y := n2_neg y ▸ n2_add x (-y)
#yield
lemma n2_smul (c : ℝ) (x : I → ℝ) : n2 (c • x) = |c| * n2 x := by simp [n2, mul_pow, ← mul_sum, sq_nonneg, Real.sqrt_sq_eq_abs]
#yield
lemma n2_mul {c : ℝ} (h : 0 ≤ c) (x : I → ℝ) : n2 (fun i => c * x i) = c * n2 x :=
  (n2_smul c x).trans (by rw [abs_of_nonneg h])
#yield
lemma n2_sum {J : Type} (s : Finset J) (x : J → I → ℝ) : n2 (∑ j ∈ s, x j) ≤ ∑ j ∈ s, n2 (x j) :=
  le_sum_of_subadditive n2 n2_zero.le n2_add s x
#yield
lemma n2_mono {x y : I → ℝ} (h : ∀ i, |x i| ≤ y i) : n2 x ≤ n2 y :=
  Real.sqrt_le_sqrt (sum_le_sum fun i _ => sq_le_sq.2 ((h i).trans (le_abs_self _)))
#yield
lemma n2_abs (x : I → ℝ) : n2 (fun i => |x i|) = n2 x := by simp [n2]
#yield
lemma n2_le_mul {x y : I → ℝ} {c : ℝ} (hc : 0 ≤ c) (h : ∀ i, |x i| ≤ c * |y i|) : n2 x ≤ c * n2 y := by
  grw [n2_mono h, n2_mul hc, n2_abs]
#yield
lemma n2_le_add {x y z : I → ℝ} {a b : ℝ} (ha : 0 ≤ a) (hb : 0 ≤ b) (h : ∀ i, |x i| ≤ a * y i + b * z i) :
    n2 x ≤ a * n2 y + b * n2 z := by
  rw [← n2_mul ha, ← n2_mul hb]
  --> ⊢ n2 x ≤ (n2 fun i => a * y i) + n2 fun i => b * z i
  exact (n2_mono h).trans (n2_add _ _)
#yield
lemma abs_le_n2 (x : I → ℝ) (i : I) : |x i| ≤ n2 x :=
  Real.abs_le_sqrt (single_le_sum (fun i _ => sq_nonneg (x i)) (mem_univ i))
#yield
lemma abs_dot_le (x y : I → ℝ) : |x ⬝ᵥ y| ≤ n2 x * n2 y :=
  abs_le'.2 ⟨dot_le x y, by simpa [n2_neg] using dot_le (-x) y⟩
#yield
lemma n2_prod (x : I × J → ℝ) : n2 x = n2 fun i => n2 fun j => x (i, j) :=
  congrArg Real.sqrt (by simp only [n2_sq, Fintype.sum_prod_type])
#yield
lemma n2_prod' (x : I × J → ℝ) : n2 x = n2 fun j => n2 fun i => x (i, j) :=
  congrArg Real.sqrt (by simp only [n2_sq, Fintype.sum_prod_type_right])
#yield
lemma n2_comm (x : I → J → ℝ) : (n2 fun i => n2 fun j => x i j) = n2 fun j => n2 fun i => x i j :=
  (n2_prod x.uncurry).symm.trans (n2_prod' _)
#yield
lemma n2_inj {e : J → I} (h : e.Injective) (x : I → ℝ) : n2 (fun j => x (e j)) ≤ n2 x :=
  Real.sqrt_le_sqrt ((sum_map univ ⟨e, h⟩ (x · ^ 2)).ge.trans (sum_le_univ_sum_of_nonneg fun _ => sq_nonneg _))
#yield
lemma n2_equiv (e : J ≃ I) (x : I → ℝ) : n2 (fun j => x (e j)) = n2 x := congrArg _ (e.sum_comp (x · ^ 2))
#yield
lemma le_of_sq {a b : ℝ} (hb : 0 ≤ b) (h : a ^ 2 ≤ b ^ 2) : a ≤ b := le_of_abs_le (abs_le_of_sq_le_sq h hb)

#yield
lemma hs_transpose (M : Matrix I J ℝ) : hs Mᵀ = hs M := n2_comm _
#yield
lemma hs_eq (M : Matrix I J ℝ) : hs M = n2 fun p : I × J => M p.1 p.2 := by rw [n2_prod]; /-> ⊢ hs M = n2 fun i => n2 fun j => M (i, j).1 (i, j).2 -/ rfl
#yield
lemma hs_add (M N : Matrix I J ℝ) : hs (M + N) ≤ hs M + hs N := by simp only [hs_eq]; /-> ⊢ (n2 fun p => (M + N) p.1 p.2) ≤ (n2 fun p => M p.1 p.2) + n2 fun p => N p.1 p.2 -/ exact n2_add _ _
#yield
lemma hs_sub (M N : Matrix I J ℝ) : hs (M - N) ≤ hs M + hs N := by simp only [hs_eq]; /-> ⊢ (n2 fun p => (M - N) p.1 p.2) ≤ (n2 fun p => M p.1 p.2) + n2 fun p => N p.1 p.2 -/ exact n2_sub _ _
#yield
lemma hs_le_sub (M N : Matrix I J ℝ) : hs M ≤ hs (M - N) + hs N := by simpa using hs_add (M - N) N
#yield
lemma abs_trace_le (M : Matrix I J ℝ) (N : Matrix J I ℝ) : |(M * N).trace| ≤ hs M * hs N := by
  rw [← hs_transpose N, hs_eq, hs_eq]
  --> ⊢ |(M * N).trace| ≤ (n2 fun p => M p.1 p.2) * n2 fun p => Nᵀ p.1 p.2
  refine le_of_eq_of_le ?_ (abs_dot_le _ _)
  --> ⊢ |(M * N).trace| = |(fun p => M p.1 p.2) ⬝ᵥ fun p => Nᵀ p.1 p.2|
  simp [trace, mul_apply, dotProduct, Fintype.sum_prod_type]

variable {M M' : Matrix I J ℝ} {N : Matrix J K ℝ} {c c' : ℝ}

#yield
lemma OpLe.mono (h : OpLe M c) (h' : c ≤ c') : OpLe M c' := ⟨h.1.trans h', fun x => by grw [h.2, h']⟩

#yield
lemma OpLe.of_hs (h : hs M ≤ c) : OpLe M c := .mono (h' := h) ⟨hs_nonneg _, fun x => by
  --> ⊢ n2 (M *ᵥ x) ≤ hs M * n2 x
  rw [mul_comm]
  --> ⊢ n2 (M *ᵥ x) ≤ n2 x * hs M
  exact n2_le_mul (n2_nonneg _) fun i => by rw [abs_n2, mul_comm]; /-> i : I  ⊢ |(M *ᵥ x) i| ≤ (n2 fun j => M i j) * n2 x -/ exact abs_dot_le _ _⟩

#yield
lemma OpLe.dot (h : OpLe M c) (y x) : y ⬝ᵥ M *ᵥ x ≤ n2 y * (c * n2 x) := by grw [dot_le, h.2]

#yield
lemma n2_le_of_dot {x : I → ℝ} (hc : 0 ≤ c) (h : x ⬝ᵥ x ≤ n2 x * c) : n2 x ≤ c := by
  rw [← n2_sq'] at h
  --> h : n2 x ^ 2 ≤ n2 x * c
  nlinarith

#yield
lemma OpLe.of_dot (hc : 0 ≤ c) (h : ∀ y x, y ⬝ᵥ M *ᵥ x ≤ n2 y * (c * n2 x)) : OpLe M c :=
  ⟨hc, fun x => n2_le_of_dot (by positivity) (h _ x)⟩

#yield
lemma dot_T (M : Matrix I J ℝ) (x y) : x ⬝ᵥ Mᵀ *ᵥ y = y ⬝ᵥ M *ᵥ x := by
  rw [mulVec_transpose, dotProduct_mulVec, dotProduct_comm]

#yield
lemma OpLe.T (h : OpLe M c) : OpLe Mᵀ c := .of_dot h.1 fun y x => by linarith [h.dot x y, dot_T M y x]

#yield
lemma OpLe.mul (h : OpLe M c) (h' : OpLe N c') : OpLe (M * N) (c * c') :=
  ⟨mul_nonneg h.1 h'.1, fun x => by have := h.1; /-> this : 0 ≤ c  ⊢ n2 ((M * N) *ᵥ x) ≤ c * c' * n2 x -/ grw [← mulVec_mulVec, h.2, h'.2, mul_assoc]⟩

#yield
lemma OpLe.add (h : OpLe M c) (h' : OpLe M' c') : OpLe (M + M') (c + c') :=
  ⟨add_nonneg h.1 h'.1, fun x => by grw [add_mulVec, n2_add, h.2, h'.2, add_mul]⟩

#yield
lemma OpLe.sub (h : OpLe M c) (h' : OpLe M' c') : OpLe (M - M') (c + c') :=
  ⟨add_nonneg h.1 h'.1, fun x => by grw [sub_mulVec, n2_sub, h.2, h'.2, add_mul]⟩

#yield
lemma OpLe.sum {M : K → Matrix I J ℝ} {c : K → ℝ} (h : ∀ k, OpLe (M k) (c k)) : OpLe (∑ k, M k) (∑ k, c k) :=
  ⟨sum_nonneg fun k _ => (h k).1, fun x => by
    --> ⊢ n2 ((∑ k, M k) *ᵥ x) ≤ (∑ k, c k) * n2 x
    grw [sum_mulVec, n2_sum, sum_mul]
    --> ⊢ ∑ j, n2 (M j *ᵥ x) ≤ ∑ i, c i * n2 x
    exact sum_le_sum fun k _ => (h k).2 x⟩

#yield
lemma OpLe.hsL (h : OpLe M c) (N : Matrix J K ℝ) : hs (M * N) ≤ c * hs N := by
  rw [← hs_transpose, ← hs_transpose N]
  --> ⊢ hs (M * N)ᵀ ≤ c * hs Nᵀ
  exact n2_le_mul h.1 fun k => by rw [abs_n2, abs_n2]; /-> k : K  ⊢ (n2 fun j => (M * N)ᵀ k j) ≤ c * n2 fun j => Nᵀ k j -/ exact h.2 _

#yield
lemma OpLe.hsR (h : OpLe N c) (M : Matrix I J ℝ) : hs (M * N) ≤ c * hs M := by
  simpa only [← transpose_mul, hs_transpose] using h.T.hsL Mᵀ

#yield
lemma hs_mul (M : Matrix I J ℝ) (N : Matrix J K ℝ) : hs (M * N) ≤ hs M * hs N := (OpLe.of_hs le_rfl).hsL N

#yield
lemma OpLe.hsL' (h : OpLe M c) (h' : hs N ≤ c') : hs (M * N) ≤ c * c' := by have := h.1; /-> this : 0 ≤ c -/ grw [h.hsL, h']
#yield
lemma OpLe.hsR' (h : OpLe N c) (h' : hs M ≤ c') : hs (M * N) ≤ c * c' := by have := h.1; grw [h.hsR, h']

#yield
lemma OpLe.rows (h : OpLe M c) {e : K → I} (he : e.Injective) : OpLe (M.submatrix e id) c :=
  ⟨h.1, fun x => (n2_inj he (M *ᵥ x)).trans (h.2 x)⟩

#yield
lemma OpLe.submatrix (h : OpLe M c) {e : K → I} {f : L → J} (he : e.Injective) (hf : f.Injective) :
    OpLe (M.submatrix e f) c := ((h.rows he).T.rows hf).T

#yield
lemma OpLe.congr (h : OpLe M c) (e : ∀ i j, M i j = M' i j) : OpLe M' c := Matrix.ext e ▸ h

#yield
lemma OpLe.diagonal [DecidableEq I] {w : I → ℝ} (hc : 0 ≤ c) (h : ∀ i, |w i| ≤ c) : OpLe (diagonal w) c :=
  ⟨hc, fun x => n2_le_mul hc fun i => by grw [mulVec_diagonal, abs_mul, h i]⟩

#yield
lemma OpLe.kronR [DecidableEq K] (h : OpLe M c) : OpLe (M ⊗ₖ (1 : Matrix K K ℝ)) c := ⟨h.1, fun x => by
  --> ⊢ n2 (kroneckerMap (fun x1 x2 => x1 * x2) M 1 *ᵥ x) ≤ c * n2 x
  rw [n2_prod', n2_prod']
  --> ⊢ (n2 fun j => n2 fun i => … (i, j)) ≤ c * n2 fun j => n2 fun i => x (i, j)
  exact n2_le_mul h.1 fun k => by
    --> k : K
    --> ⊢ |n2 fun i => (kroneckerMap (fun x1 x2 => x1 * x2) M 1 *ᵥ x) (i, k)| ≤ c * |n2 fun i => x (i, k)|
    rw [abs_n2, abs_n2]
    --> ⊢ (n2 fun i => (kroneckerMap (fun x1 x2 => x1 * x2) M 1 *ᵥ x) (i, k)) ≤ c * n2 fun i => x (i, k)
    convert h.2 _ using 3
    --> x✝ : I  ⊢ (kroneckerMap (fun x1 x2 => x1 * x2) M 1 *ᵥ x) (x✝, k) = (M *ᵥ fun i => x (i, k)) x✝
    simp [mulVec, dotProduct, Fintype.sum_prod_type, one_apply]⟩

#yield
lemma OpLe.kronL [DecidableEq K] (h : OpLe M c) : OpLe ((1 : Matrix K K ℝ) ⊗ₖ M) c :=
  (h.kronR.submatrix Prod.swap_injective Prod.swap_injective).congr fun _ _ => mul_comm _ _

#yield
lemma OpLe.kron {N : Matrix K L ℝ} (h : OpLe M c) (h' : OpLe N c') : OpLe (M ⊗ₖ N) (c * c') := by
  classical
  simpa [← mul_kronecker_mul] using h.kronR.mul h'.kronL

#yield
lemma OpLe.pcomp {A : Type} [Fintype A] {M : Matrix I (J × A) ℝ} {N : Matrix (A × K) L ℝ}
    (h : OpLe M c) (h' : OpLe N c') : OpLe (pcomp M N) (c * c') := by
  classical
  refine (h.kronR.mul (h'.kronL.rows (Equiv.prodAssoc J A K).injective)).congr fun p q => ?_
  --> p : I × K;  q : J × L
  --> ⊢ (kroneckerMap (fun x1 x2 => x1 * x2) M 1 * (kroneckerMap (fun x1 x2 => x1 * x2) 1 N).submatrix (⇑(Equiv.prodAssoc J A K)) id) p q = MD.pcomp M N p q
  simp [MD.pcomp, mul_apply, Fintype.sum_prod_type, one_apply]

#yield
lemma gram_dot (M : Matrix I J ℝ) (x) : x ⬝ᵥ (Mᵀ * M) *ᵥ x = n2 (M *ᵥ x) ^ 2 := by
  rw [← mulVec_mulVec, dot_T, n2_sq']

#yield
lemma le_of_hint [DecidableEq J] {Y : Matrix K J ℝ} {H : Matrix J J ℝ} {e : ℝ} (hc : 0 ≤ c)
    (h : hs (Mᵀ * M - H) ≤ e) (h' : Psd (c ^ 2 • (Yᵀ * Y) - H - e • 1)) (x) : n2 (M *ᵥ x) ≤ c * n2 (Y *ᵥ x) := by
  have h1 := (OpLe.of_hs h).dot x x
  --> h1 : x ⬝ᵥ (Mᵀ * M - H) *ᵥ x ≤ n2 x * (e * n2 x)
  have h2 := h' x
  --> h2 : 0 ≤ x ⬝ᵥ (c ^ 2 • (Yᵀ * Y) - H - e • 1) *ᵥ x
  simp only [sub_mulVec, dotProduct_sub, smul_mulVec, dotProduct_smul, gram_dot, one_mulVec, ← n2_sq',
    smul_eq_mul] at h1 h2
  --> h1 : n2 (M *ᵥ x) ^ 2 - x ⬝ᵥ H *ᵥ x ≤ n2 x * (e * n2 x)
  --> h2 : 0 ≤ c ^ 2 * n2 (Y *ᵥ x) ^ 2 - x ⬝ᵥ H *ᵥ x - e * n2 x ^ 2
  exact le_of_sq (by positivity) (by linarith)

#yield
lemma OpLe.of_hint [DecidableEq J] {H : Matrix J J ℝ} {e : ℝ} (hc : 0 ≤ c)
    (h : hs (Mᵀ * M - H) ≤ e) (h' : Psd (c ^ 2 • 1 - H - e • 1)) : OpLe M c :=
  ⟨hc, by simpa using le_of_hint (Y := (1 : Matrix J J ℝ)) hc h (by simpa using h')⟩

#yield
lemma OpLe.of_psd [DecidableEq J] (hc : 0 ≤ c) (h : Psd (c ^ 2 • 1 - Mᵀ * M)) : OpLe M c :=
  .of_hint (H := Mᵀ * M) (e := 0) hc (by simp [hs]) (by simpa using h)

#yield
lemma diag_of_reflections [DecidableEq I] {A : Matrix I I ℝ} (h : Aᵀ = A) {c : I → ℝ} (hc : c.Injective)
    (H : ∀ v, v ⬝ᵥ A *ᵥ v * v ⬝ᵥ diagonal c *ᵥ v ≤ v ⬝ᵥ v * (A *ᵥ v) ⬝ᵥ diagonal c *ᵥ v) : A.IsDiag := fun i j ij => by
  --> ⊢ (fun i j => A i j = 0) i j
  by_contra b0
  --> b0 : ¬(fun i j => A i j = 0) i j  ⊢ False
  have b := sq_pos_of_ne_zero (mul_ne_zero (sub_ne_zero.2 (hc.ne ij)) b0)
  --> b : 0 < ((c i - c j) * A i j) ^ 2
  refine absurd (ge_of_tendsto (b := 1) (Continuous.continuousWithinAt (x := 0) (s := .Ioi 0)
    (f := fun t => ((c i - c j) * A i j * t) ^ 2 + (c i - c j) * (A i i - A j j) * t) (by fun_prop))
    (eventually_nhdsWithin_of_forall fun t (t0 : 0 < t) => le_of_mul_le_mul_left ?_ (mul_pos b t0))) (by simp)
  --> t : ℝ;  t0 : 0 < t
  --> ⊢ ((c i - c j) * A i j) ^ 2 * t * 1 ≤ ((c i - c j) * A i j) ^ 2 * t * (((c i - c j) * A i j * t) ^ 2 + (c i - c j) * (A i i - A j j) * t)
  generalize e : (c i - c j) * A i j * t = s
  --> s : ℝ;  e : (c i - c j) * A i j * t = s
  --> ⊢ ((c i - c j) * A i j) ^ 2 * t * 1 ≤ ((c i - c j) * A i j) ^ 2 * t * (s ^ 2 + (c i - c j) * (A i i - A j j) * t)
  have := H (Pi.single i 1 + Pi.single j s)
  --> this : (Pi.single i 1 + Pi.single j s) ⬝ᵥ A *ᵥ (Pi.single i 1 + Pi.single j s) * (Pi.single i 1 + Pi.single j s) ⬝ᵥ diagonal c *ᵥ (Pi.single i 1 + Pi.single j s) ≤ (Pi.single i 1 + Pi.single j s) ⬝ᵥ (Pi.single i 1 + Pi.single j s) * A *ᵥ (Pi.single i 1 + Pi.single j s) ⬝ᵥ diagonal c *ᵥ (Pi.single i 1 + Pi.single j s)
  simp [mulVec_add, ij, ij.symm, show A j i = A i j from congrFun₂ h i j] at this
  --> this : (A i i + s * A i j + s * (A i j + s * A j j)) * (c i + s * (s * c j)) ≤ (1 + s * s) * ((A i i + s * A i j) * c i + s * ((A i j + s * A j j) * c j))
  subst e
  --> this : (A i i + (c i - c j) * A i j * t * A i j + (c i - c j) * A i j * t * (A i j + (c i - c j) * A i j * t * A j j)) * (c i + (c i - c j) * A i j * t * ((c i - c j) * A i j * t * c j)) ≤ (1 + (c i - c j) * A i j * t * ((c i - c j) * A i j * t)) * ((A i i + (c i - c j) * A i j * t * A i j) * c i + (c i - c j) * A i j * t * ((A i j + (c i - c j) * A i j * t * A j j) * c j))
  --> ⊢ ((c i - c j) * A i j) ^ 2 * t * 1 ≤ ((c i - c j) * A i j) ^ 2 * t * (((c i - c j) * A i j * t) ^ 2 + (c i - c j) * (A i i - A j j) * t)
  linear_combination this

#yield
/-- An orthogonal matrix that maximises a weighted trace diagonalises. Mathlib's proof takes the kernels much longer to replay. -/
lemma jacobi [DecidableEq I] {T : Matrix I I ℝ} (h : Tᵀ = T) : ∃ U : Matrix I I ℝ, (U * Uᵀ = 1 ∧ Uᵀ * U = 1) ∧ (U * T * Uᵀ).IsDiag := by
  obtain ⟨c, hc⟩ : ∃ c : I → ℝ, c.Injective := ⟨_, Nat.cast_injective.comp (Fin.val_injective.comp (Fintype.equivFin I).injective)⟩
  have K : IsCompact {U : Matrix I I ℝ | U * Uᵀ = 1 ∧ Uᵀ * U = 1} := (isCompact_Icc (a := -1) (b := 1)).matrix.of_isClosed_subset
    (.and (isClosed_eq (by fun_prop) (by fun_prop)) (isClosed_eq (by fun_prop) (by fun_prop))) fun U e i j =>
      abs_le.1 <| (abs_le_n2 (U i) j).trans <| (sq_le_one_iff₀ (n2_nonneg _)).1 ((n2_sq' _).trans ((congrFun₂ e.1 i i).trans (one_apply_eq i))).le
  obtain ⟨U, e, m⟩ := K.exists_isMaxOn (f := fun U => trace (U * T * Uᵀ * diagonal c)) ⟨1, by simp⟩ (Continuous.continuousOn (by fun_prop))
  --> U : Matrix I I ℝ;  e : U ∈ {U | U * Uᵀ = 1 ∧ Uᵀ * U = 1}
  --> m : IsMaxOn (fun U => (U * T * Uᵀ * diagonal c).trace) {U | U * Uᵀ = 1 ∧ Uᵀ * U = 1} U
  replace m (H : Matrix I I ℝ) (a : Hᵀ = H) (b : H * H = 1) : trace (H * (U * T * Uᵀ) * H * diagonal c) ≤ trace (U * T * Uᵀ * diagonal c) := by
    simpa [a, mul_assoc] using @m (H * U) (by simp [a, mul_assoc _ U, mul_assoc Uᵀ, ← mul_assoc U, ← mul_assoc H H, b, e.1, e.2])
  have s : (U * T * Uᵀ)ᵀ = U * T * Uᵀ := by simp [h, mul_assoc]
  refine ⟨U, e, diag_of_reflections s hc fun v => ?_⟩
  --> v : I → ℝ
  --> ⊢ v ⬝ᵥ (U * T * Uᵀ) *ᵥ v * v ⬝ᵥ diagonal c *ᵥ v ≤ v ⬝ᵥ v * (U * T * Uᵀ) *ᵥ v ⬝ᵥ diagonal c *ᵥ v
  generalize U * T * Uᵀ = A at m s
  --> A : Matrix I I ℝ
  --> m : ∀ (H : Matrix I I ℝ), Hᵀ = H → H * H = 1 → (H * A * H * diagonal c).trace ≤ (A * diagonal c).trace
  --> s : Aᵀ = A  ⊢ v ⬝ᵥ A *ᵥ v * v ⬝ᵥ diagonal c *ᵥ v ≤ v ⬝ᵥ v * A *ᵥ v ⬝ᵥ diagonal c *ᵥ v
  obtain z | z := (n2_sq' v ▸ sq_nonneg _).eq_or_lt'
  --> z : v ⬝ᵥ v = 0
  · simp [dotProduct_self_eq_zero.1 z]
  --> z : 0 < v ⬝ᵥ v
  have := m (1 - (2 / v ⬝ᵥ v) • vecMulVec v v) (by simp) (by simp [mul_sub, sub_mul, vecMulVec_mul_vecMulVec, smul_smul, z.ne', two_smul])
  --> this : ((1 - (2 / v ⬝ᵥ v) • vecMulVec v v) * A * (1 - (2 / v ⬝ᵥ v) • vecMulVec v v) * diagonal c).trace ≤ (A * diagonal c).trace
  simp only [mul_sub, sub_mul, one_mul, mul_one, Matrix.smul_mul, Matrix.mul_smul, vecMulVec_mul_vecMulVec, vecMulVec_mul _ _ A, mul_vecMulVec A,
    trace_sub, trace_smul, vecMulVec_mul _ _ (diagonal c), trace_vecMulVec, ← mulVec_transpose, s, diagonal_transpose, mulVec_smul, dotProduct_smul, smul_eq_mul] at this
  --> this : (A * diagonal c).trace - 2 / v ⬝ᵥ v * v ⬝ᵥ diagonal c *ᵥ A *ᵥ v - (2 / v ⬝ᵥ v * A *ᵥ v ⬝ᵥ diagonal c *ᵥ v - 2 / v ⬝ᵥ v * (2 / v ⬝ᵥ v * (A *ᵥ v ⬝ᵥ v * v ⬝ᵥ diagonal c *ᵥ v))) ≤ (A * diagonal c).trace
  rw [dotProduct_mulVec v _ (A *ᵥ v), ← mulVec_transpose, diagonal_transpose, dotProduct_comm _ (A *ᵥ v), dotProduct_comm (A *ᵥ v) v] at this
  --> this : (A * diagonal c).trace - … - (2 / v ⬝ᵥ v * A *ᵥ v ⬝ᵥ diagonal c *ᵥ v - 2 / v ⬝ᵥ v * (2 / v ⬝ᵥ v * (v ⬝ᵥ A *ᵥ v * v ⬝ᵥ diagonal c *ᵥ v))) ≤ (A * diagonal c).trace
  field_simp at this
  --> this : v ⬝ᵥ v * ((A * diagonal c).trace * v ⬝ᵥ v - 2 * A *ᵥ v ⬝ᵥ diagonal c *ᵥ v) - 2 * (v ⬝ᵥ v * A *ᵥ v ⬝ᵥ diagonal c *ᵥ v - 2 * v ⬝ᵥ A *ᵥ v * v ⬝ᵥ diagonal c *ᵥ v) ≤ (A * diagonal c).trace * (v ⬝ᵥ v) ^ 2
  linarith

#yield
/-- The spectral theorem, as weights of the moments. -/
lemma spectral [DecidableEq I] {T : Matrix I I ℝ} (h : Tᵀ = T) : ∃ (x : I → ℝ) (u : I → I → ℝ),
    (∀ i, n2 (u i) = 1 ∧ T *ᵥ u i = x i • u i) ∧ (∀ j : ℕ, (T ^ j).trace = ∑ i, x i ^ j) ∧
    ∀ (ψ : I → ℝ) (j : ℕ), ψ ⬝ᵥ T ^ j *ᵥ ψ = ∑ i, (u i ⬝ᵥ ψ) ^ 2 * x i ^ j := by
  obtain ⟨U, ⟨a, b⟩, d⟩ := jacobi h
  --> U : Matrix I I ℝ;  d : (U * T * Uᵀ).IsDiag;  a : U * Uᵀ = 1;  b : Uᵀ * U = 1
  obtain ⟨x, d⟩ : ∃ x, diagonal x * U = U * T := ⟨_, by rw [d.diagonal_diag, mul_assoc, b, mul_one]⟩
  have h1 (i) : n2 (U i) = 1 := Real.sqrt_eq_one.2 (by simpa [mul_apply, sq] using congrFun₂ a i i)
  have h0 (i) : T *ᵥ U i = x i • U i := by rw [← h, mulVec_transpose]; /-> ⊢ U i ᵥ* T = x i • U i -/ exact funext fun j => (congrFun₂ d i j).symm.trans (diagonal_mul ..)
  have h3 (ψ) (j : ℕ) : ψ ⬝ᵥ T ^ j *ᵥ ψ = ∑ i, (U i ⬝ᵥ ψ) ^ 2 * x i ^ j := by
    rw [← one_mul (T ^ j), ← b, mul_assoc, SemiconjBy.pow_right d.symm, ← mulVec_mulVec, dotProduct_mulVec, vecMul_transpose, ← mulVec_mulVec, diagonal_pow]
    --> ⊢ U *ᵥ ψ ⬝ᵥ diagonal (x ^ j) *ᵥ U *ᵥ ψ = ∑ i, (U i ⬝ᵥ ψ) ^ 2 * x i ^ j
    exact sum_congr rfl fun i _ => by rw [mulVec_diagonal, Pi.pow_apply, mulVec]; /-> i : I;  x✝ : i ∈ univ  ⊢ (fun j => U i j) ⬝ᵥ ψ * (x i ^ j * (fun j => U i j) ⬝ᵥ ψ) = (U i ⬝ᵥ ψ) ^ 2 * x i ^ j -/ ring
  refine ⟨_, _, fun i => ⟨h1 i, h0 i⟩, fun j => ?_, h3⟩
  --> j : ℕ  ⊢ (T ^ j).trace = ∑ i, x i ^ j
  have this (k) := h3 (Pi.single k 1) j
  --> this : ∀ (k : I), Pi.single k 1 ⬝ᵥ T ^ j *ᵥ Pi.single k 1 = ∑ i, (U i ⬝ᵥ Pi.single k 1) ^ 2 * x i ^ j
  simp at this
  --> this : ∀ (k : I), (T ^ j) k k = ∑ x_1, U x_1 k ^ 2 * x x_1 ^ j
  simp only [trace, diag_apply, this]
  --> ⊢ ∑ i, ∑ x_1, U x_1 i ^ 2 * x x_1 ^ j = ∑ i, x i ^ j
  rw [sum_comm]
  --> ⊢ ∑ y, ∑ x_1, U y x_1 ^ 2 * x y ^ j = ∑ i, x i ^ j
  simp [← sum_mul, ← n2_sq, h1]

#yield
lemma OpLe.of_eigen [DecidableEq I] {T : Matrix I I ℝ} (h : Tᵀ = T) (hc : 0 ≤ c)
    (he : ∀ (x : ℝ) u, n2 u = 1 → T *ᵥ u = x • u → |x| ≤ c) : OpLe T c := by
  obtain ⟨x, u, h1, -, h2⟩ := spectral h
  --> x : I → ℝ;  u : I → I → ℝ;  h1 : ∀ (i : I), n2 (u i) = 1 ∧ T *ᵥ u i = x i • u i
  --> h2 : ∀ (ψ : I → ℝ) (j : ℕ), ψ ⬝ᵥ T ^ j *ᵥ ψ = ∑ i, (u i ⬝ᵥ ψ) ^ 2 * x i ^ j
  refine ⟨hc, fun ψ => le_of_sq (by positivity) ?_⟩
  --> ψ : I → ℝ  ⊢ n2 (T *ᵥ ψ) ^ 2 ≤ (c * n2 ψ) ^ 2
  have := h2 ψ 0
  --> this : ψ ⬝ᵥ T ^ 0 *ᵥ ψ = ∑ i, (u i ⬝ᵥ ψ) ^ 2 * x i ^ 0
  simp only [pow_zero, one_mulVec, mul_one] at this
  --> this : ψ ⬝ᵥ ψ = ∑ x, (u x ⬝ᵥ ψ) ^ 2
  rw [← gram_dot, h, ← sq, h2, mul_pow, n2_sq', this, mul_comm, sum_mul]
  --> ⊢ ∑ i, (u i ⬝ᵥ ψ) ^ 2 * x i ^ 2 ≤ ∑ i, (u i ⬝ᵥ ψ) ^ 2 * c ^ 2
  refine sum_le_sum fun i _ => ?_
  --> i : I;  x✝ : i ∈ univ  ⊢ (u i ⬝ᵥ ψ) ^ 2 * x i ^ 2 ≤ (u i ⬝ᵥ ψ) ^ 2 * c ^ 2
  grw [← he _ _ (h1 i).1 (h1 i).2, sq_abs]

#yield
lemma OpLe.of_psd2 [DecidableEq I] {T : Matrix I I ℝ} (h : Tᵀ = T) (hc : 0 ≤ c)
    (h1 : Psd (c • 1 - T)) (h2 : Psd (c • 1 + T)) : OpLe T c := .of_eigen h hc fun x u hu e => by
  --> ⊢ |x| ≤ c
  have h1 := h1 u
  --> h1 : 0 ≤ u ⬝ᵥ (c • 1 - T) *ᵥ u
  have h2 := h2 u
  --> h2 : 0 ≤ u ⬝ᵥ (c • 1 + T) *ᵥ u
  simp [sub_mulVec, add_mulVec, smul_mulVec, e, ← n2_sq', hu] at h1 h2
  --> h1 : x ≤ c;  h2 : 0 ≤ c + x
  exact abs_le.2 ⟨by linarith, h1⟩

end MD

end

section -- M.Maj


-- Majorants: a small matrix of bounds for the operator norms of the blocks of a large one.
settings
namespace MD
open Finset Matrix Kronecker

variable {I J K L A P Q R S B : Type} [Fintype I] [Fintype J] [Fintype K] [Fintype L] [Fintype A]
  [Fintype P] [Fintype Q] [Fintype R] [Fintype S] [Fintype B]
  [DecidableEq P] [DecidableEq Q] [DecidableEq R] [DecidableEq S] [DecidableEq B]

#yield
lemma n2_sn (s : I → P) (x : I → ℝ) (w : P → ℝ) : n2 (w * sn s x) = n2 (w ∘ s * x) := congrArg Real.sqrt <| by
  --> ⊢ ∑ i, (w * sn s x) i ^ 2 = ∑ i, (w ∘ s * x) i ^ 2
  simp only [Pi.mul_apply, mul_pow, sn, n2_sq, mul_sum]
  --> ⊢ ∑ i, ∑ i_1, w i ^ 2 * (if s i_1 = i then x i_1 else 0) ^ 2 = ∑ x_1, (w ∘ s) x_1 ^ 2 * x x_1 ^ 2
  rw [sum_comm]
  --> ⊢ ∑ y, ∑ x_1, w x_1 ^ 2 * (if s y = x_1 then x y else 0) ^ 2 = ∑ x_1, (w ∘ s) x_1 ^ 2 * x x_1 ^ 2
  simp

variable {s : I → P} {t : J → Q} {u : K → R} {v : L → S} {a : A → B} {M : Matrix I J ℝ} {m : Matrix P Q ℝ}

#yield
lemma Maj.sn_le (h : Maj s t M m) (x p) : sn s (M *ᵥ x) p ≤ (m *ᵥ sn t x) p := by
  refine le_trans ?_ (sum_le_sum fun q _ => (h p q).2 _)
  --> ⊢ sn s (M *ᵥ x) p ≤ ∑ i, n2 (blk s t M p i *ᵥ fun i_1 => if t i_1 = i then x i_1 else 0)
  refine le_of_eq_of_le (congrArg n2 ?_) (n2_sum _ _)
  --> ⊢ (fun i => if s i = p then (M *ᵥ x) i else 0) = ∑ j, blk s t M p j *ᵥ fun i => if t i = j then x i else 0
  ext i
  --> i : I
  --> ⊢ (if s i = p then (M *ᵥ x) i else 0) = (∑ j, blk s t M p j *ᵥ fun i => if t i = j then x i else 0) i
  simp only [Finset.sum_apply, mulVec, dotProduct]
  --> ⊢ (if s i = p then ∑ x_1, M i x_1 * x x_1 else 0) = ∑ c, ∑ x_1, blk s t M p c i x_1 * if t x_1 = c then x x_1 else 0
  rw [sum_comm]
  --> ⊢ … = ∑ y, ∑ x_1, blk s t M p x_1 i y * if t y = x_1 then x y else 0
  simp [blk]

#yield
lemma Maj.le (h : Maj s t M m) (x) (w : P → ℝ) : n2 (w ∘ s * M *ᵥ x) ≤ n2 (w * m *ᵥ sn t x) := by
  rw [← n2_sn, ← n2_abs (w * m *ᵥ _)]
  --> ⊢ n2 (w * sn s (M *ᵥ x)) ≤ n2 fun i => |(w * m *ᵥ sn t x) i|
  refine n2_mono fun p => ?_
  --> p : P  ⊢ |(w * sn s (M *ᵥ x)) p| ≤ |(w * m *ᵥ sn t x) p|
  simp only [Pi.mul_apply, abs_mul]
  --> ⊢ |w p| * |sn s (M *ᵥ x) p| ≤ |w p| * |(m *ᵥ sn t x) p|
  gcongr
  --> ⊢ 0 ≤ sn s (M *ᵥ x) p
  exacts [n2_nonneg _, h.sn_le x p]

#yield
lemma Maj.opLe (h : Maj s t M m) {c : ℝ} (h' : OpLe m c) : OpLe M c := ⟨h'.1, fun x => by
  --> ⊢ n2 (M *ᵥ x) ≤ c * n2 x
  have h1 := h.le x 1
  --> h1 : n2 (1 ∘ s * M *ᵥ x) ≤ n2 (1 * m *ᵥ sn t x)
  have h2 := n2_sn t x 1
  --> h2 : n2 (1 * sn t x) = n2 (1 ∘ t * x)
  simp only [Pi.one_comp, one_mul] at h1 h2
  --> h1 : n2 (M *ᵥ x) ≤ n2 (m *ᵥ sn t x);  h2 : n2 (sn t x) = n2 x
  grw [h1, h'.2, h2]⟩

#yield
lemma Maj.T (h : Maj s t M m) : Maj t s Mᵀ mᵀ := fun q p => (h p q).T.congr fun i j => by simp [blk, and_comm]

#yield
lemma Maj.comap (h : Maj s t M m) {N : Matrix K L ℝ} {n : Matrix R S ℝ} (e : K ≃ I) (f : L ≃ J) (e' : R ≃ P)
    (f' : S ≃ Q) (h1 : ∀ k, s (e k) = e' (u k)) (h2 : ∀ l, t (f l) = f' (v l))
    (h3 : ∀ k l, M (e k) (f l) = N k l) (h4 : ∀ k l, m (e' k) (f' l) = n k l) : Maj u v N n := fun p q =>
  h4 p q ▸ ((h _ _).submatrix e.injective f.injective).congr fun k l => by simp [blk, h1, h2, h3]

#yield
lemma Maj.pcomp {M : Matrix I (J × A) ℝ} {N : Matrix (A × K) L ℝ} {m n} (h : Maj s (Prod.map t a) M m)
    (h' : Maj (Prod.map a u) v N n) : Maj (Prod.map s u) (Prod.map t v) (pcomp M N) (pcomp m n) := by
  intro p q
  --> p : P × R;  q : Q × S
  --> ⊢ OpLe (blk (Prod.map s u) (Prod.map t v) (MD.pcomp M N) p q) (MD.pcomp m n p q)
  refine (OpLe.sum fun b => (h p.1 (q.1, b)).pcomp (h' (b, p.2) q.2)).congr fun i j => ?_
  --> i : I × K;  j : J × L
  --> ⊢ (∑ k, MD.pcomp (blk s (Prod.map t a) M p.1 (q.1, k)) (blk (Prod.map a u) v N (k, p.2) q.2)) i j = blk (Prod.map s u) (Prod.map t v) (MD.pcomp M N) p q i j
  simp only [Matrix.sum_apply, MD.pcomp, blk, of_apply]
  --> ⊢ (∑ c, ∑ a_1, (if s i.1 = p.1 ∧ Prod.map t a (j.1, a_1) = (q.1, c) then M i.1 (j.1, a_1) else 0) * if Prod.map a u (a_1, i.2) = (c, p.2) ∧ v j.2 = q.2 then N (a_1, i.2) j.2 else 0) = if Prod.map s u i = p ∧ Prod.map t v j = q then ∑ a, M i.1 (j.1, a) * N (a, i.2) j.2 else 0
  rw [sum_comm]
  --> ⊢ (∑ y, ∑ x, (if s i.1 = p.1 ∧ Prod.map t a (j.1, y) = (q.1, x) then M i.1 (j.1, y) else 0) * if Prod.map a u (y, i.2) = (x, p.2) ∧ v j.2 = q.2 then N (y, i.2) j.2 else 0) = …
  simp [Prod.ext_iff, ite_and]
  --> ⊢ (if u i.2 = p.2 then if v j.2 = q.2 then if s i.1 = p.1 then if t j.1 = q.1 then ∑ x, M i.1 (j.1, x) * N (x, i.2) j.2 else 0 else 0 else 0 else 0) = if s i.1 = p.1 then if u i.2 = p.2 then if t j.1 = q.1 then if v j.2 = q.2 then ∑ x, M i.1 (j.1, x) * N (x, i.2) j.2 else 0 else 0 else 0 else 0
  split_ifs <;> rfl

#yield
lemma Maj.crude (h : Maj s t M m) {w w' o o' c θ} (ho : ∀ j, t j = o' ↔ j = o) (h' : Crude m w w' o' c θ) :
    Crude M (w ∘ s) (w' ∘ t) o c θ := ⟨h'.1, h'.2, fun x => by
  --> ⊢ n2 (w ∘ s * M *ᵥ x) ≤ c * |x o| + θ * n2 (w' ∘ t * x)
  classical
  grw [h.le, h'.3, n2_sn]
  --> ⊢ c * |sn t x o'| + θ * n2 (w' ∘ t * x) ≤ c * |x o| + θ * n2 (w' ∘ t * x)
  simp [sn, ho, n2, Real.sqrt_sq_eq_abs]⟩

#yield
lemma Crude.of_op [DecidableEq J] {w : I → ℝ} {w' : J → ℝ} {o c θ} (hw : ∀ j ≠ o, w' j ≠ 0)
    (h1 : n2 (fun i => w i * M i o) ≤ c)
    (h2 : OpLe (.of fun i j => if j = o then 0 else w i * M i j / w' j) θ) : Crude M w w' o c θ := by
  refine ⟨(n2_nonneg _).trans h1, h2.1, fun x => ?_⟩
  --> x : J → ℝ  ⊢ n2 (w * M *ᵥ x) ≤ c * |x o| + θ * n2 (w' * x)
  grw [← h2.2, ← h1, mul_comm _ |_|, ← n2_smul, ← n2_add]
  --> ⊢ n2 (w * M *ᵥ x) ≤ n2 ((x o • fun i => w i * M i o) + (of fun i j => if j = o then 0 else w i * M i j / w' j) *ᵥ (w' * x))
  refine (congrArg n2 (funext fun i => ?_)).le
  --> i : I  ⊢ (w * M *ᵥ x) i = … i
  simp only [Pi.mul_apply, Pi.add_apply, Pi.smul_apply, mulVec, dotProduct, of_apply, mul_sum]
  --> ⊢ ∑ i_1, w i * (M i i_1 * x i_1) = x o • (w i * M i o) + ∑ i_1, (if i_1 = o then 0 else w i * M i i_1 / w' i_1) * (w' i_1 * x i_1)
  rw [← Fintype.sum_ite_eq' o fun j => x j • (w i * M i j), ← sum_add_distrib]
  --> ⊢ ∑ i_1, w i * (M i i_1 * x i_1) = ∑ x_1, ((if x_1 = o then x x_1 • (w i * M i x_1) else 0) + (if x_1 = o then 0 else w i * M i x_1 / w' x_1) * (w' x_1 * x x_1))
  refine sum_congr rfl fun j _ => ?_
  --> j : J;  x✝ : j ∈ univ
  --> ⊢ w i * (M i j * x j) = (if j = o then x j • (w i * M i j) else 0) + (if j = o then 0 else w i * M i j / w' j) * (w' j * x j)
  split_ifs with h
  --> h : j = o  ⊢ w i * (M i j * x j) = x j • (w i * M i j) + 0 * (w' j * x j)
  · simp; /-> ⊢ w i * (M i j * x j) = x j * (w i * M i j) -/ ring
  --> h : ¬j = o  ⊢ w i * (M i j * x j) = 0 + w i * M i j / w' j * (w' j * x j)
  · field_simp [hw j h]; /-> ⊢ w i * M i j * x j = 0 + w i * M i j * x j -/ ring

#yield
@[simp] lemma sec_eq_zero [Zero I] [DecidableEq I] (i : I) : sec i = 0 ↔ i = 0 := by simp [sec]
#yield
@[simp] lemma sec_eq_one [Zero I] [DecidableEq I] (i : I) : sec i = 1 ↔ i ≠ 0 := by simp [sec]

#yield
lemma thin_apply (T : A → Matrix I J ℝ) (V : A → Matrix K L ℝ) (p q) :
    thin T V p q = ∑ m, T m p.1 q.1 * V m p.2 q.2 := by simp [thin, Matrix.sum_apply]

#yield
lemma Hat.thin {T V h h'} (H : Hat s t a T h) (H' : Hat v u a V h') :
    Maj (Prod.map s u) (Prod.map t v) (thin T fun m => (V m)ᵀ) (thin h fun m => (h' m)ᵀ) := by
  have h1 : Maj (Prod.map a s) t _ _ := Maj.comap H (.prodComm _ _) (.refl _) (.prodComm _ _) (.refl _)
    (fun _ => rfl) (fun _ => rfl) (fun _ _ => rfl) (fun _ _ => rfl)
  --> h1 : Maj (Prod.map a s) t (fun x x_1 => stack T ((Equiv.prodComm A I) x) ((Equiv.refl J) x_1)) fun x x_1 => stack h ((Equiv.prodComm B P) x) ((Equiv.refl Q) x_1)
  refine ((Maj.T H').pcomp h1).comap (.prodComm _ _) (.prodComm _ _) (.prodComm _ _) (.prodComm _ _)
    (fun _ => rfl) (fun _ => rfl) ?_ ?_ <;>
  exact fun _ _ => .symm ((thin_apply ..).trans (by exact sum_congr rfl fun _ _ => mul_comm _ _))

#yield
lemma Hat.apply {C D : Type} [Fintype C] [Fintype D] [DecidableEq D] {c : C → D} {T G h g} (H : Hat s t a T h)
    (H' : Maj (Prod.map u c) (Prod.map v a) (gate G) (gate g)) :
    Hat (Prod.map s u) (Prod.map t v) c (fun y => MD.thin T (G y)) fun y => MD.thin h (g y) := by
  have h1 : Maj (Prod.map a s) t _ _ := Maj.comap H (.prodComm _ _) (.refl _) (.prodComm _ _) (.refl _)
    (fun _ => rfl) (fun _ => rfl) (fun _ _ => rfl) (fun _ _ => rfl)
  --> h1 : Maj (Prod.map a s) t (fun x x_1 => stack T ((Equiv.prodComm A I) x) ((Equiv.refl J) x_1)) fun x x_1 => stack h ((Equiv.prodComm B P) x) ((Equiv.refl Q) x_1)
  refine (H'.pcomp h1).comap ((Equiv.prodAssoc ..).trans (.prodComm _ _)) (.prodComm _ _)
    ((Equiv.prodAssoc ..).trans (.prodComm _ _)) (.prodComm _ _) (fun _ => rfl) (fun _ => rfl) ?_ ?_ <;>
  exact fun _ _ => .symm ((thin_apply ..).trans (by exact sum_congr rfl fun _ _ => mul_comm _ _))

#yield
lemma OpLe.thin {T : A → Matrix I J ℝ} {V : A → Matrix K L ℝ} {c c'} (h : OpLe (stack T) c)
    (h' : OpLe (stack fun m => (V m)ᵀ) c') : OpLe (thin T V) (c' * c) :=
  ((h'.T.pcomp (h.rows Prod.swap_injective)).submatrix Prod.swap_injective Prod.swap_injective).congr
    fun _ _ => .symm ((thin_apply ..).trans (by exact sum_congr rfl fun _ _ => mul_comm _ _))

#yield
lemma OpLe.hs_thin {T : A → Matrix I J ℝ} {V : A → Matrix K L ℝ} {c c'}
    (h' : OpLe (.of fun (p : K × L) m => V m p.1 p.2) c') (h : hs (stack T) ≤ c) : hs (MD.thin T V) ≤ c' * c := by
  refine le_of_eq_of_le ?_ (h'.T.hsR' (M := .of fun (p : I × J) m => T m p.1 p.2) (le_of_eq_of_le ?_ h))
  --> ⊢ hs (MD.thin T V) = hs ((of fun p m => T m p.1 p.2) * (of fun p m => V m p.1 p.2)ᵀ)
  all_goals
    refine congrArg Real.sqrt ?_
    simp only [n2_sq, Fintype.sum_prod_type, thin_apply]
    exact sum_congr rfl fun _ _ => sum_comm

end MD

end

section -- M.Words


-- Norms of families indexed by words, and products of matrices along words.
settings
namespace MD
open Finset Matrix

variable {A I J K : Type} [Fintype A] [Fintype I] [Fintype J] [Fintype K]

variable {n : ℕ} {f g h : List A → ℝ} {a b c : ℝ}

#yield
lemma wn_nonneg : 0 ≤ wn n f := n2_nonneg _
#yield
@[simp] lemma wn_zero : wn 0 f = |f []| := by simp [wn, n2, Real.sqrt_sq_eq_abs]
#yield
lemma wn_abs : wn n (fun w => |f w|) = wn n f := n2_abs _

#yield
lemma wn_succ : wn (n + 1) f = wn n fun w => n2 fun y => f (y :: w) := by
  rw [wn, ← n2_equiv (Fin.consEquiv _), n2_prod']
  --> ⊢ (n2 fun j => n2 fun i => f (List.ofFn ((Fin.consEquiv fun i => A) (i, j)))) = …
  simp [wn]

#yield
lemma wn_snoc : wn (n + 1) f = wn n fun w => n2 fun y => f (w ++ [y]) := by
  rw [wn, ← n2_equiv (Fin.snocEquiv _), n2_prod']
  --> ⊢ (n2 fun j => n2 fun i => f (List.ofFn ((Fin.snocEquiv fun i => A) (i, j)))) = …
  simp only [List.ofFn_succ']
  --> ⊢ (n2 fun j => n2 fun i => f ((List.ofFn fun i_1 => (Fin.snocEquiv fun i => A) (i, j) i_1.castSucc).concat ((Fin.snocEquiv fun i => A) (i, j) (Fin.last n)))) = …
  simp [wn]

#yield
lemma wn_congr (H : ∀ w, w.length = n → f w = g w) : wn n f = wn n g := congrArg n2 (funext fun _ => H _ (by simp))

#yield
lemma wn_le (ha : 0 ≤ a) (hb : 0 ≤ b) (H : ∀ w, w.length = n → |f w| ≤ a * g w + b * h w) :
    wn n f ≤ a * wn n g + b * wn n h := n2_le_add ha hb fun _ => H _ (by simp)

#yield
lemma wn_le1 (ha : 0 ≤ a) (H : ∀ w, |f w| ≤ a * g w) : wn n f ≤ a * wn n g := by
  simpa using wn_le (h := g) ha le_rfl fun w _ => by simpa using H w

#yield
lemma wn_add (H : ∀ w, w.length = n → |f w| ≤ |g w| + |h w|) : wn n f ≤ wn n g + wn n h := by
  simpa [wn_abs] using wn_le (g := (|g ·|)) (h := (|h ·|)) zero_le_one zero_le_one (by simpa using H)

#yield
lemma vn_nonneg {x : List A → I → ℝ} : 0 ≤ vn n x := wn_nonneg

#yield
lemma n2_stack (M : A → Matrix I J ℝ) (v) : n2 (stack M *ᵥ v) = n2 fun y => n2 (M y *ᵥ v) := n2_prod' _

#yield
lemma vn_ext1 (F : Matrix K I ℝ) (M : A → Matrix I J ℝ) (x) :
    vn (n + 1) (F *ᵥ ext1 M x ·) = vn n (stack (F * M ·) *ᵥ x ·) := by
  simp [vn, wn_succ, ext1, n2_stack]

#yield
lemma OpLe.vn {F : Matrix K I ℝ} (H : OpLe F c) (x : List A → I → ℝ) : vn n (F *ᵥ x ·) ≤ c * vn n x :=
  wn_le1 H.1 fun w => by simpa using H.2 _

#yield
lemma vn_add {x u v : List A → I → ℝ} (H : ∀ w, w.length = n → x w = u w + v w) : vn n x ≤ vn n u + vn n v :=
  wn_add fun w e => by simpa [H w e] using n2_add _ _

#yield
lemma hs_cat (M : A → Matrix I J ℝ) : hs (cat M) = hs (stack M) := by
  rw [hs, hs, n2_prod]
  --> ⊢ (n2 fun i => n2 fun j => cat M i j) = n2 fun i => n2 fun j => n2 fun j_1 => stack M (i, j) j_1
  exact congrArg n2 (funext fun i => n2_prod' _)

variable {S : Matrix I K ℝ} {t u v : List A → I → ℝ}

#yield
lemma Ball.mono (H : Ball S n t a) (h : a ≤ b) : Ball S n t b := ⟨H.1.trans h, fun e => by grw [H.2, h]⟩

#yield
lemma Ball.vn (H : Ball S n t a) (F : Matrix J I ℝ) : vn n (F *ᵥ t ·) ≤ a * hs (F * S) := by
  refine (n2_comm _).trans_le (n2_le_mul H.1 fun i => ?_)
  --> i : J  ⊢ |n2 fun i_1 => (F *ᵥ t (List.ofFn i_1)) i| ≤ a * |n2 fun j => (F * S) i j|
  rw [abs_n2, abs_n2]
  --> ⊢ (n2 fun i_1 => (F *ᵥ t (List.ofFn i_1)) i) ≤ a * n2 fun j => (F * S) i j
  exact H.2 (F i)

#yield
lemma Ball.add (H : Ball S n u a) (H' : Ball S n v b) (h : ∀ w, w.length = n → t w = u w + v w) :
    Ball S n t (a + b) := ⟨add_nonneg H.1 H'.1, fun e => by
  --> ⊢ (wn n fun x => e ⬝ᵥ t x) ≤ (a + b) * n2 (e ᵥ* S)
  grw [add_mul, ← H.2, ← H'.2]
  --> ⊢ (wn n fun x => e ⬝ᵥ t x) ≤ (wn n fun x => e ⬝ᵥ u x) + wn n fun x => e ⬝ᵥ v x
  exact wn_add fun w l => by simpa [h w l] using abs_add_le _ _⟩

#yield
lemma Ball.map (H : Ball S n t a) {F : Matrix I I ℝ} (h : ∀ e, n2 (e ᵥ* F ᵥ* S) ≤ n2 (e ᵥ* S)) :
    Ball S n (F *ᵥ t ·) a := ⟨H.1, fun e => by
  --> ⊢ (wn n fun x => e ⬝ᵥ (fun x => F *ᵥ t x) x) ≤ a * n2 (e ᵥ* S)
  have := H.1
  --> this : 0 ≤ a
  simp only [dotProduct_mulVec]
  --> ⊢ (wn n fun x => e ᵥ* F ⬝ᵥ t x) ≤ a * n2 (e ᵥ* S)
  grw [H.2, h]⟩

#yield
lemma Ball.ext1 (H : Ball S n t a) {T : A → Matrix I I ℝ} {T' : Matrix K (K × A) ℝ} (h : cat (T · * S) = S * T') (h' : OpLe T' 1) :
    Ball S (n + 1) (ext1 T t) a := ⟨H.1, fun e => by
  --> ⊢ (wn (n + 1) fun x => e ⬝ᵥ MD.ext1 T t x) ≤ a * n2 (e ᵥ* S)
  have := H.1
  --> this : 0 ≤ a
  rw [wn_succ]
  --> ⊢ (wn n fun w => n2 fun y => e ⬝ᵥ MD.ext1 T t (y :: w)) ≤ a * n2 (e ᵥ* S)
  simp only [MD.ext1, dotProduct_mulVec]
  --> ⊢ (wn n fun w => n2 fun y => e ᵥ* T y ⬝ᵥ t w) ≤ a * n2 (e ᵥ* S)
  refine (H.vn (.of fun y => e ᵥ* T y)).trans ?_
  --> ⊢ a * hs ((of fun y => e ᵥ* T y) * S) ≤ a * n2 (e ᵥ* S)
  grw [← one_mul (n2 _), ← h'.T.2, mulVec_transpose, vecMul_vecMul, ← h, n2_prod']
  --> ⊢ a * hs ((of fun y => e ᵥ* T y) * S) ≤ a * n2 fun j => n2 fun i => (e ᵥ* cat fun x => T x * S) (i, j)
  exact le_of_eq (congrArg (a * n2 ·) (funext fun y => congrArg n2 (vecMul_vecMul ..)))⟩

variable [DecidableEq I]

#yield
lemma pr_snoc (M : ℕ → A → Matrix I I ℝ) (w y) : pr M (w ++ [y]) = pr (fun n => M (n + 1)) w * M 0 y := by
  induction w <;> simp [pr, *, mul_assoc]

#yield
lemma ringDiff_rot {W i : ℕ} (hW : W ≠ 0) {M N : ℕ → A → Matrix I I ℝ} {Q : Matrix I I ℝ}
    (hM : ∀ y, M (W + i) y = M i y * Q) (hN : ∀ y, N (W + i) y = N i y * Q) :
    ringDiff W i M N Q = ringDiff W (i + 1) M N 1 := by
  obtain ⟨n, rfl⟩ := Nat.exists_eq_add_one_of_ne_zero hW
  --> n : ℕ;  hW : n + 1 ≠ 0;  hM : ∀ (y : A), M (n + 1 + i) y = M i y * Q
  --> hN : ∀ (y : A), N (n + 1 + i) y = N i y * Q
  --> ⊢ ringDiff (n + 1) i M N Q = ringDiff (n + 1) (i + 1) M N 1
  rw [ringDiff, wn_snoc, ringDiff, wn_succ]
  --> ⊢ (wn n fun w => n2 fun y => (pr (fun n => M (n + i)) (w ++ [y]) * Q).trace - (pr (fun n => N (n + i)) (w ++ [y]) * Q).trace) = wn n fun w => n2 fun y => (pr (fun n => M (n + (i + 1))) (y :: w) * 1).trace - (pr (fun n => N (n + (i + 1))) (y :: w) * 1).trace
  refine wn_congr fun w e => ?_
  --> w : List A;  e : w.length = n
  --> ⊢ (n2 fun y => (pr (fun n => M (n + i)) (w ++ [y]) * Q).trace - (pr (fun n => N (n + i)) (w ++ [y]) * Q).trace) = n2 fun y => (pr (fun n => M (n + (i + 1))) (y :: w) * 1).trace - (pr (fun n => N (n + (i + 1))) (y :: w) * 1).trace
  simp only [pr_snoc, pr, e, add_comm i, ← add_assoc, hM, hN, zero_add, mul_one, mul_assoc (pr _ _),
    trace_mul_comm (pr _ _)]

#yield
lemma oblq_apply (a φ v : I → ℝ) : oblq a φ *ᵥ v = v - (φ ⬝ᵥ v) • a := by
  simp [oblq, sub_mulVec, vecMulVec_mulVec]

end MD

end

section -- M.Ring


-- Traces of rings of matrices.
settings
namespace MD
open Finset Matrix Kronecker

variable {W : ℕ} [NeZero W] {α β ι : Type} [Fintype α] [Fintype β] [Fintype ι]

#yield
lemma sum_pair {Γ : Type} [Fintype Γ] [DecidableEq Γ] (f : (Γ → α × β) → ℝ) :
    ∑ h, f h = ∑ a : Γ → α, ∑ b : Γ → β, f fun i => (a i, b i) := by
  rw [← Fintype.sum_prod_type']
  exact Fintype.sum_equiv (Equiv.arrowProdEquivProdArrow _ _ _) _ _ fun _ => rfl

#yield
lemma sum_shift {Γ : Type} [Fintype Γ] [DecidableEq Γ] [AddCommGroup Γ] (k : Γ) (f : (Γ → α) → ℝ) :
    ∑ h, f h = ∑ h : Γ → α, f fun i => h (i + k) :=
  (((Equiv.addRight k).symm.arrowCongr (Equiv.refl α)).sum_comp f).symm

#yield
lemma cyc_sum (A : Fin W → ι → Matrix α α ℝ) :
    (cyc fun i => ∑ m, A i m) = ∑ x : Fin W → ι, cyc fun i => A i (x i) := by
  simp only [cyc, Matrix.sum_apply, Fintype.prod_sum]
  --> ⊢ ∑ x, ∑ x_1, ∏ i, A i (x_1 i) (x i) (x (i + 1)) = ∑ x, ∑ x_1, ∏ x_2, A x_2 (x x_2) (x_1 x_2) (x_1 (x_2 + 1))
  exact sum_comm

#yield
lemma cyc_kron (A : Fin W → Matrix α α ℝ) (B : Fin W → Matrix β β ℝ) :
    (cyc fun i => A i ⊗ₖ B i) = cyc A * cyc B := by
  simp only [cyc, sum_pair, sum_mul_sum, kroneckerMap_apply, prod_mul_distrib]

#yield
lemma cyc_fuse (A : Fin W → ι → Matrix α α ℝ) (B : Fin W → ι → Matrix β β ℝ) :
    (cyc fun i => ∑ m, A i m ⊗ₖ B i m) = ∑ x : Fin W → ι, (cyc fun i => A i (x i)) * cyc fun i => B i (x i) := by
  simp only [cyc_sum, cyc_kron]

#yield
lemma cyc_rot (M : Fin W → Matrix α α ℝ) (k : Fin W) : (cyc fun i => M (i + k)) = cyc M := by
  rw [cyc, sum_shift k]
  --> ⊢ ∑ h, ∏ i, M (i + k) ((fun i => h (i + k)) i) ((fun i => h (i + k)) (i + 1)) = cyc M
  exact sum_congr rfl fun h _ => Fintype.prod_equiv (Equiv.addRight k) _ _ fun i => by simp [add_right_comm]

#yield
lemma cyc_mul (A : Fin W → Matrix α β ℝ) (B : Fin W → Matrix β α ℝ) : (cyc fun i => A i * B i) =
    ∑ h : Fin W → α, ∑ k : Fin W → β, ∏ i, A i (h i) (k i) * B i (k i) (h (i + 1)) := by
  simp only [cyc, mul_apply, Fintype.prod_sum]

#yield
lemma cyc_comm (A : Fin W → Matrix α β ℝ) (B : Fin W → Matrix β α ℝ) :
    (cyc fun i => A i * B i) = cyc fun i => B i * A (i + 1) := by
  rw [cyc_mul, cyc_mul, sum_comm]
  --> ⊢ ∑ y, ∑ x, ∏ i, A i (x i) (y i) * B i (y i) (x (i + 1)) = ∑ h, ∑ k, ∏ i, B i (h i) (k i) * A (i + 1) (k i) (h (i + 1))
  refine sum_congr rfl fun k _ => .trans (sum_congr rfl fun h _ => ?_) (sum_shift 1 _).symm
  --> k : Fin W → β;  x✝¹ : k ∈ univ;  h : Fin W → α;  x✝ : h ∈ univ
  --> ⊢ ∏ i, A i (h i) (k i) * B i (k i) (h (i + 1)) = ∏ i, B i (k i) ((fun i => h (i + 1)) i) * A (i + 1) ((fun i => h (i + 1)) i) (k (i + 1))
  rw [prod_mul_distrib, prod_mul_distrib, ← Equiv.prod_comp (Equiv.addRight (1 : Fin W)), mul_comm]
  --> ⊢ (∏ x, B x (k x) (h (x + 1))) * ∏ i, A ((Equiv.addRight 1) i) (h ((Equiv.addRight 1) i)) (k ((Equiv.addRight 1) i)) = (∏ x, B x (k x) ((fun i => h (i + 1)) x)) * ∏ x, A (x + 1) ((fun i => h (i + 1)) x) (k (x + 1))
  rfl

#yield
lemma sum_tuple {R : Type} [AddCommMonoid R] {n : ℕ} (f : (Fin (n + 1) → α) → R) :
    ∑ h, f h = ∑ a, ∑ h : Fin n → α, f (Fin.cons a h) := by
  rw [← Fintype.sum_prod_type']
  exact ((Fin.consEquiv fun _ => α).sum_comp f).symm

variable [DecidableEq α]

#yield
lemma cyc_eq_trace (M : Fin W → Matrix α α ℝ) : cyc M = (List.ofFn M).prod.trace := by
  have key (n) (M : Fin n → Matrix α α ℝ) (N : Matrix α α ℝ) : ((List.ofFn M).prod * N).trace =
      ∑ h : Fin (n + 1) → α, (∏ i, M i (h i.castSucc) (h i.succ)) * N (h (Fin.last n)) (h 0) := by
    induction n generalizing N with
    --> M : Fin 0 → Matrix α α ℝ
    --> ⊢ ((List.ofFn M).prod * N).trace = ∑ h, (∏ i, M i (h i.castSucc) (h i.succ)) * N (h (Fin.last 0)) (h 0)
    | zero => rw [sum_tuple]; /-> ⊢ ((List.ofFn M).prod * N).trace = ∑ a, ∑ h, (∏ i, M i (Fin.cons a h i.castSucc) (Fin.cons a h i.succ)) * N (Fin.cons a h (Fin.last 0)) (Fin.cons a h 0) -/ simp [trace]
    | succ n ih =>
      --> ih : ∀ (M : Fin n → Matrix α α ℝ) (N : Matrix α α ℝ), ((List.ofFn M).prod * N).trace = ∑ h, (∏ i, M i (h i.castSucc) (h i.succ)) * N (h (Fin.last n)) (h 0)
      --> M : Fin (n + 1) → Matrix α α ℝ
      --> ⊢ ((List.ofFn M).prod * N).trace = ∑ h, (∏ i, M i (h i.castSucc) (h i.succ)) * N (h (Fin.last (n + 1))) (h 0)
      rw [List.ofFn_succ, List.prod_cons, mul_assoc, trace_mul_comm, mul_assoc, ih, sum_tuple (n := n + 1), sum_comm]
      --> ⊢ ∑ h, (∏ i, M i.succ (h i.castSucc) (h i.succ)) * (N * M 0) (h (Fin.last n)) (h 0) = ∑ y, ∑ x, (∏ i, M i (Fin.cons x y i.castSucc) (Fin.cons x y i.succ)) * N (Fin.cons x y (Fin.last (n + 1))) (Fin.cons x y 0)
      simp only [mul_apply, mul_sum]
      --> ⊢ ∑ x, ∑ i, (∏ i, M i.succ (x i.castSucc) (x i.succ)) * (N (x (Fin.last n)) i * M 0 i (x 0)) = …
      refine sum_congr rfl fun h _ => sum_congr rfl fun a _ => ?_
      --> h : Fin (n + 1) → α;  x✝¹ : h ∈ univ;  a : α;  x✝ : a ∈ univ
      --> ⊢ (∏ i, M i.succ (h i.castSucc) (h i.succ)) * (N (h (Fin.last n)) a * M 0 a (h 0)) = (∏ i, M i (Fin.cons a h i.castSucc) (Fin.cons a h i.succ)) * N (Fin.cons a h (Fin.last (n + 1))) (Fin.cons a h 0)
      simp [Fin.prod_univ_succ]
      --> ⊢ … = (M 0 a (h 0) * ∏ i, M i.succ (h i.castSucc) (h i.succ)) * N (h (Fin.last n)) a
      ring
  obtain ⟨n, rfl⟩ := Nat.exists_eq_add_one_of_ne_zero (NeZero.ne W)
  --> n : ℕ;  M : Fin (n + 1) → Matrix α α ℝ
  rw [List.ofFn_succ', List.prod_concat, key, cyc]
  --> ⊢ ∑ h, ∏ i, M i (h i) (h (i + 1)) = ∑ h, (∏ i, M i.castSucc (h i.castSucc) (h i.succ)) * M (Fin.last n) (h (Fin.last n)) (h 0)
  simp [Fin.prod_univ_castSucc]

#yield
lemma cyc_const (M : Matrix α α ℝ) : (cyc fun _ : Fin W => M) = (M ^ W).trace := by
  simp [cyc_eq_trace]

#yield
lemma mps_dot [DecidableEq β] (A : ι → Matrix α α ℝ) (B : ι → Matrix β β ℝ) :
    mps W A ⬝ᵥ mps W B = ((∑ m, A m ⊗ₖ B m) ^ W).trace := by
  rw [← cyc_const, cyc_fuse]
  --> ⊢ mps W A ⬝ᵥ mps W B = ∑ x, (cyc fun i => A (x i)) * cyc fun i => B (x i)
  rfl

omit [DecidableEq α]

#yield
lemma mps_vecMul (A : ι → Matrix α α ℝ) (X Y : ι → Matrix ι ι ℝ) :
    mps W A ᵥ* rowOp W X Y = mps W fun y => ∑ m, A m ⊗ₖ (X m * Y y) := by
  ext y
  --> y : Fin W → ι
  --> ⊢ (mps W A ᵥ* rowOp W X Y) y = mps W (fun y => ∑ m, kroneckerMap (fun x1 x2 => x1 * x2) (A m) (X m * Y y)) y
  rw [mps, cyc_fuse]
  --> ⊢ (mps W A ᵥ* rowOp W X Y) y = ∑ x, (cyc fun i => A (x i)) * cyc fun i => X (x i) * Y (y i)
  rfl

#yield
lemma mulVec_mps (A : ι → Matrix α α ℝ) (X Y : ι → Matrix ι ι ℝ) :
    rowOp W X Y *ᵥ mps W A = mps W A ᵥ* rowOp W Y X := by
  ext x
  --> x : Fin W → ι  ⊢ (rowOp W X Y *ᵥ mps W A) x = (mps W A ᵥ* rowOp W Y X) x
  rw [mps_vecMul, mps, ← cyc_rot _ 1, cyc_fuse]
  --> ⊢ (rowOp W X Y *ᵥ mps W A) x = ∑ x_1, (cyc fun i => A (x_1 i)) * cyc fun i => Y (x_1 i) * X (x (i + 1))
  refine sum_congr rfl fun y _ => ?_
  --> y : Fin W → ι;  x✝ : y ∈ univ
  --> ⊢ (fun j => rowOp W X Y x j) y * mps W A y = (cyc fun i => A (y i)) * cyc fun i => Y (y i) * X (x (i + 1))
  rw [← cyc_comm (fun i => X (x i))]
  --> ⊢ (fun j => rowOp W X Y x j) y * mps W A y = (cyc fun i => A (y i)) * cyc fun i => X (x i) * Y (y i)
  exact mul_comm _ _

end MD

end

section -- M.Match


-- Matchings of Cayley multigraphs with four generators, and their deletion recursion.
settings
namespace MD
open Finset Problem

section general
variable {G : Type} [AddCommGroup G] [DecidableEq G] (g : Fin 4 → G)

#yield
lemma deg_pos {M : Finset (G × Fin 4)} {v : G} {δ : Dir} (h : edgeAt g v δ ∈ M) : 0 < deg g M v :=
  sum_pos' (fun _ _ => Nat.zero_le _) ⟨δ, mem_univ _, by simp [h]⟩

#yield
lemma mem_of_deg {S : Finset G} {M : Finset (G × Fin 4)}
    (h : ∀ v, deg g M v ≤ if v ∈ S then 1 else 0) {v : G} {δ : Dir} (he : edgeAt g v δ ∈ M) : v ∈ S := by
  have h1 := deg_pos g he
  --> h1 : 0 < deg g M v
  have h2 := h v
  --> h2 : deg g M v ≤ if v ∈ S then 1 else 0
  grind

#yield
lemma mem_ms {S : Finset G} {M : Finset (G × Fin 4)} :
    M ∈ ms g S ↔ ∀ v, deg g M v ≤ if v ∈ S then 1 else 0 := by
  simp only [ms, mem_filter, mem_powerset, and_iff_right_iff_imp]
  --> ⊢ (∀ (v : G), deg g M v ≤ if v ∈ S then 1 else 0) → M ⊆ S ×ˢ univ
  intro h e he
  --> h : ∀ (v : G), deg g M v ≤ if v ∈ S then 1 else 0;  e : G × Fin 4;  he : e ∈ M  ⊢ e ∈ S ×ˢ univ
  simpa using mem_of_deg g h (v := e.1) (δ := (e.2, true)) he

#yield
lemma Zm_pos (S : Finset G) : 0 < Zm g S :=
  Nat.cast_pos.2 (card_pos.2 ⟨∅, by simp [mem_ms, deg]⟩)

#yield
lemma Zm_empty : Zm g ∅ = 1 := by
  rw [Zm, ms, @filter_true_of_mem _ _ (_)] <;> simp [deg]

#yield
lemma deg_insert {M : Finset (G × Fin 4)} {v : G} {δ : Dir} (h : edgeAt g v δ ∉ M) (u : G) :
    deg g (insert (edgeAt g v δ) M) u =
      deg g M u + ((if u = v then 1 else 0) + if u = v + dir g δ then 1 else 0) := by
  have : deg g (insert (edgeAt g v δ) M) u =
      deg g M u + ∑ ε : Dir, if edgeAt g u ε = edgeAt g v δ then 1 else 0 := by
    rw [deg, deg, ← sum_add_distrib]
    --> ⊢ (∑ δ_1, if edgeAt g u δ_1 ∈ insert (edgeAt g v δ) M then 1 else 0) = ∑ x, ((if edgeAt g u x ∈ M then 1 else 0) + if edgeAt g u x = edgeAt g v δ then 1 else 0)
    exact sum_congr rfl fun ε _ => by grind
  rw [this, Fintype.sum_prod_type, sum_eq_single δ.1 (by intro k _ hk; simp [edgeAt, hk]) (by simp),
    Fintype.sum_bool]
  --> ⊢ deg g M u + ((if edgeAt g u (δ.1, true) = edgeAt g v δ then 1 else 0) + if edgeAt g u (δ.1, false) = edgeAt g v δ then 1 else 0) = …
  obtain ⟨k, _ | _⟩ := δ
  --> k : Fin 4;  h : edgeAt g v (k, false) ∉ M
  --> this : deg g (insert (edgeAt g v (k, false)) M) u = deg g M u + ∑ ε, if edgeAt g u ε = edgeAt g v (k, false) then 1 else 0
  --> ⊢ deg g M u + ((if edgeAt g u ((k, false).1, true) = edgeAt g v (k, false) then 1 else 0) + if edgeAt g u ((k, false).1, false) = edgeAt g v (k, false) then 1 else 0) = deg g M u + ((if u = v then 1 else 0) + if u = v + dir g (k, false) then 1 else 0)
  · simp [edgeAt, dir, sub_eq_add_neg, add_comm]
  --> k : Fin 4;  h : edgeAt g v (k, true) ∉ M
  --> this : deg g (insert (edgeAt g v (k, true)) M) u = deg g M u + ∑ ε, if edgeAt g u ε = edgeAt g v (k, true) then 1 else 0
  --> ⊢ deg g M u + ((if edgeAt g u ((k, true).1, true) = edgeAt g v (k, true) then 1 else 0) + if edgeAt g u ((k, true).1, false) = edgeAt g v (k, true) then 1 else 0) = deg g M u + ((if u = v then 1 else 0) + if u = v + dir g (k, true) then 1 else 0)
  · simp [edgeAt, dir, sub_eq_iff_eq_add]

#yield
lemma card_with {S : Finset G} {v : G} (hv : v ∈ S) (δ : Dir) :
    #{M ∈ ms g S | edgeAt g v δ ∈ M} =
      if v + dir g δ ∈ S.erase v then #(ms g ((S.erase v).erase (v + dir g δ))) else 0 := by
  have key (M) (h : M ∈ {M ∈ ms g S | edgeAt g v δ ∈ M}) (u) : deg g (M.erase (edgeAt g v δ)) u +
      ((if u = v then 1 else 0) + if u = v + dir g δ then 1 else 0) ≤ if u ∈ S then 1 else 0 := by
    rw [mem_filter, mem_ms] at h
    --> h : (∀ (v : G), deg g M v ≤ if v ∈ S then 1 else 0) ∧ edgeAt g v δ ∈ M
    rw [← deg_insert g (notMem_erase _ _), insert_erase h.2]
    --> ⊢ deg g M u ≤ if u ∈ S then 1 else 0
    exact h.1 u
  have out (M) (h : M ∈ ms g ((S.erase v).erase (v + dir g δ))) : edgeAt g v δ ∉ M := fun he => by
    --> M : Finset (G × Fin 4);  h : M ∈ ms g ((S.erase v).erase (v + dir g δ));  he : edgeAt g v δ ∈ M
    --> ⊢ False
    simpa using mem_of_deg g ((mem_ms g).1 h) he
  split_ifs with h
  --> h : v + dir g δ ∈ S.erase v
  --> ⊢ #({M ∈ ms g S | edgeAt g v δ ∈ M}) = #(ms g ((S.erase v).erase (v + dir g δ)))
  · refine card_bij' (fun M _ => M.erase (edgeAt g v δ)) (fun M _ => insert (edgeAt g v δ) M) ?_ ?_
      (fun M hM => insert_erase (mem_filter.1 hM).2) (fun M hM => erase_insert (out M hM))
    --> ⊢ ∀ a ∈ {M ∈ ms g S | edgeAt g v δ ∈ M}, a.erase (edgeAt g v δ) ∈ ms g ((S.erase v).erase (v + dir g δ))
    · intro M hM
      --> M : Finset (G × Fin 4);  hM : M ∈ {M ∈ ms g S | edgeAt g v δ ∈ M}
      --> ⊢ M.erase (edgeAt g v δ) ∈ ms g ((S.erase v).erase (v + dir g δ))
      rw [mem_ms]
      --> ⊢ ∀ (v_1 : G), deg g (M.erase (edgeAt g v δ)) v_1 ≤ if v_1 ∈ (S.erase v).erase (v + dir g δ) then 1 else 0
      intro u
      --> u : G  ⊢ deg g (M.erase (edgeAt g v δ)) u ≤ if u ∈ (S.erase v).erase (v + dir g δ) then 1 else 0
      have := key M hM u
      --> this : deg g (M.erase (edgeAt g v δ)) u + ((if u = v then 1 else 0) + if u = v + dir g δ then 1 else 0) ≤ if u ∈ S then 1 else 0
      clear key out hM
      grind
    --> ⊢ ∀ a ∈ ms g ((S.erase v).erase (v + dir g δ)), insert (edgeAt g v δ) a ∈ {M ∈ ms g S | edgeAt g v δ ∈ M}
    · intro M hM
      --> M : Finset (G × Fin 4);  hM : M ∈ ms g ((S.erase v).erase (v + dir g δ))
      --> ⊢ insert (edgeAt g v δ) M ∈ {M ∈ ms g S | edgeAt g v δ ∈ M}
      refine mem_filter.2 ⟨(mem_ms g).2 fun u => ?_, by simp⟩
      --> u : G  ⊢ deg g (insert (edgeAt g v δ) M) u ≤ if u ∈ S then 1 else 0
      rw [deg_insert g (out M hM)]
      --> ⊢ deg g M u + ((if u = v then 1 else 0) + if u = v + dir g δ then 1 else 0) ≤ if u ∈ S then 1 else 0
      have := (mem_ms g).1 hM u
      --> this : deg g M u ≤ if u ∈ (S.erase v).erase (v + dir g δ) then 1 else 0
      clear key out hM
      grind
  --> h : v + dir g δ ∉ S.erase v  ⊢ #({M ∈ ms g S | edgeAt g v δ ∈ M}) = 0
  · rw [card_eq_zero, eq_empty_iff_forall_notMem]
    --> ⊢ ∀ (x : Finset (G × Fin 4)), x ∉ {M ∈ ms g S | edgeAt g v δ ∈ M}
    intro M hM
    --> M : Finset (G × Fin 4);  hM : M ∈ {M ∈ ms g S | edgeAt g v δ ∈ M}  ⊢ False
    have := key M hM (v + dir g δ)
    --> this : deg g (M.erase (edgeAt g v δ)) (v + dir g δ) + ((if v + dir g δ = v then 1 else 0) + if v + dir g δ = v + dir g δ then 1 else 0) ≤ if v + dir g δ ∈ S then 1 else 0
    clear key out hM
    grind

#yield
lemma Zm_rec {S : Finset G} {v : G} (hv : v ∈ S) : Zm g S = Zm g (S.erase v) +
    ∑ δ : Dir, if v + dir g δ ∈ S.erase v then Zm g ((S.erase v).erase (v + dir g δ)) else 0 := by
  have h0 : ms g (S.erase v) = {M ∈ ms g S | deg g M v = 0} := by
    ext M
    --> M : Finset (G × Fin 4)  ⊢ M ∈ ms g (S.erase v) ↔ M ∈ {M ∈ ms g S | deg g M v = 0}
    simp only [mem_ms, mem_filter]
    --> ⊢ (∀ (v_1 : G), deg g M v_1 ≤ if v_1 ∈ S.erase v then 1 else 0) ↔ (∀ (v : G), deg g M v ≤ if v ∈ S then 1 else 0) ∧ deg g M v = 0
    grind
  have : #(ms g S) = #(ms g (S.erase v)) + ∑ δ : Dir, #{M ∈ ms g S | edgeAt g v δ ∈ M} := by
    simp only [h0, card_filter]
    --> ⊢ #(ms g S) = (∑ i ∈ ms g S, if deg g i v = 0 then 1 else 0) + ∑ x, ∑ i ∈ ms g S, if edgeAt g v x ∈ i then 1 else 0
    rw [sum_comm, ← sum_add_distrib, card_eq_sum_ones]
    --> ⊢ ∑ x ∈ ms g S, 1 = ∑ x ∈ ms g S, ((if deg g x v = 0 then 1 else 0) + ∑ x_1, if edgeAt g v x_1 ∈ x then 1 else 0)
    refine sum_congr rfl fun M hM => ?_
    --> M : Finset (G × Fin 4);  hM : M ∈ ms g S
    --> ⊢ 1 = (if deg g M v = 0 then 1 else 0) + ∑ x, if edgeAt g v x ∈ M then 1 else 0
    have := (mem_ms g).1 hM v
    --> this : deg g M v ≤ if v ∈ S then 1 else 0
    change 1 = _ + deg g M v
    --> ⊢ 1 = (if deg g M v = 0 then 1 else 0) + deg g M v
    grind
  simp only [card_with g hv] at this
  --> this : #(ms g S) = #(ms g (S.erase v)) + ∑ x, if v + dir g x ∈ S.erase v then #(ms g ((S.erase v).erase (v + dir g x))) else 0
  unfold Zm
  --> ⊢ ↑(#(ms g S)) = ↑(#(ms g (S.erase v))) + ∑ δ, if v + dir g δ ∈ S.erase v then ↑(#(ms g ((S.erase v).erase (v + dir g δ)))) else 0
  exact_mod_cast this

#yield
lemma Pm_nonneg (S : Finset G) (v : G) : 0 ≤ Pm g S v := by
  have := Zm_pos g S
  --> this : 0 < Zm g S
  have := Zm_pos g (S.erase v)
  --> this : 0 < Zm g (S.erase v)
  unfold Pm
  --> ⊢ 0 ≤ if v ∈ S then Zm g (S.erase v) / Zm g S else 0
  positivity

#yield
lemma Pm_rec {S : Finset G} {v : G} (hv : v ∈ S) :
    Pm g S v * (1 + ∑ δ : Dir, Pm g (S.erase v) (v + dir g δ)) = 1 := by
  rw [Pm, if_pos hv, div_mul_eq_mul_div, div_eq_one_iff_eq (Zm_pos g S).ne', Zm_rec g hv, mul_add, mul_one,
    mul_sum]
  --> ⊢ Zm g (S.erase v) + ∑ i, Zm g (S.erase v) * Pm g (S.erase v) (v + dir g i) = Zm g (S.erase v) + ∑ δ, if v + dir g δ ∈ S.erase v then Zm g ((S.erase v).erase (v + dir g δ)) else 0
  simp only [Pm, mul_ite, mul_zero, mul_div_cancel₀ _ (Zm_pos g _).ne']

#yield
lemma Pm_le (S : Finset G) (v : G) : Pm g S v ≤ 1 := by
  by_cases hv : v ∈ S
  --> hv : v ∈ S
  · nlinarith [Pm_rec g hv, Pm_nonneg g S v,
      sum_nonneg fun δ (_ : δ ∈ univ) => Pm_nonneg g (S.erase v) (v + dir g δ)]
  --> hv : v ∉ S
  · simp [Pm, hv]

#yield
lemma Pm_ge {S : Finset G} {v : G} (hv : v ∈ S) : 1 / 9 ≤ Pm g S v := by
  have : ∑ δ : Dir, Pm g (S.erase v) (v + dir g δ) ≤ 8 :=
    (sum_le_sum fun δ _ => Pm_le g _ _).trans (by simp)
  nlinarith [Pm_rec g hv, Pm_nonneg g S v]

#yield
lemma mem_ms' {S : Finset G} {M : Finset (G × Fin 4)} :
    M ∈ ms g S ↔ ∀ v δ ε, edgeAt g v δ ∈ M → edgeAt g v ε ∈ M → v ∈ S ∧ δ = ε := by
  rw [mem_ms]
  --> ⊢ (∀ (v : G), deg g M v ≤ if v ∈ S then 1 else 0) ↔ …
  refine forall_congr' fun v => ?_
  --> v : G
  --> ⊢ (deg g M v ≤ if v ∈ S then 1 else 0) ↔ ∀ (δ ε : Dir), edgeAt g v δ ∈ M → edgeAt g v ε ∈ M → v ∈ S ∧ δ = ε
  rw [deg, ← card_filter]
  --> ⊢ (#{i | edgeAt g v i ∈ M} ≤ if v ∈ S then 1 else 0) ↔ …
  split_ifs with h
  --> h : v ∈ S
  --> ⊢ #{i | edgeAt g v i ∈ M} ≤ 1 ↔ ∀ (δ ε : Dir), edgeAt g v δ ∈ M → edgeAt g v ε ∈ M → v ∈ S ∧ δ = ε
  · simp only [card_le_one, mem_filter_univ]
    --> ⊢ (∀ (a : Dir), edgeAt g v a ∈ M → ∀ (b : Dir), edgeAt g v b ∈ M → a = b) ↔ …
    grind
  --> h : v ∉ S
  --> ⊢ #{i | edgeAt g v i ∈ M} ≤ 0 ↔ ∀ (δ ε : Dir), edgeAt g v δ ∈ M → edgeAt g v ε ∈ M → v ∈ S ∧ δ = ε
  · rw [Nat.le_zero, card_eq_zero, filter_eq_empty_iff]
    --> ⊢ (∀ ⦃x : Dir⦄, x ∈ univ → edgeAt g v x ∉ M) ↔ …
    grind

end general

#yield
lemma dir_inj : ∀ δ ε : Dir, dir gen δ = dir gen ε → δ = ε := by decide

#yield
lemma count_eq (L : ℕ) : (count L : ℝ) = Zm gen (cube L) := by
  classical
  have hs : steps = univ.image gen := by decide
  have hne : ∀ k, gen k ≠ 0 := by decide
  let f (H : SimpleGraph (cube L)) : Finset (Site × Fin 4) :=
    {e ∈ cube L ×ˢ univ | ∃ x y, H.Adj x y ∧ x.1 = e.1 ∧ y.1 = e.1 + gen e.2}
  have hf0 (H e) : e ∈ f H ↔ ∃ x y, H.Adj x y ∧ x.1 = e.1 ∧ y.1 = e.1 + gen e.2 := by
    simp only [f, mem_filter, and_iff_right_iff_imp]
    --> ⊢ (∃ x y, H.Adj x y ∧ ↑x = e.1 ∧ ↑y = e.1 + gen e.2) → e ∈ cube L ×ˢ univ
    rintro ⟨x, y, -, h, -⟩
    --> x y : ↥(cube L);  h : ↑x = e.1
    simp [← h]
  have hf (H v δ) : edgeAt gen v δ ∈ f H ↔ ∃ x y, H.Adj x y ∧ x.1 = v ∧ y.1 = v + dir gen δ := by
    rw [hf0]
    --> ⊢ (∃ x y, H.Adj x y ∧ ↑x = (edgeAt gen v δ).1 ∧ ↑y = (edgeAt gen v δ).1 + gen (edgeAt gen v δ).2) ↔ …
    obtain ⟨k, _ | _⟩ := δ
    --> k : Fin 4
    --> ⊢ (∃ x y, H.Adj x y ∧ ↑x = (edgeAt gen v (k, false)).1 ∧ ↑y = (edgeAt gen v (k, false)).1 + gen (edgeAt gen v (k, false)).2) ↔ ∃ x y, H.Adj x y ∧ ↑x = v ∧ ↑y = v + dir gen (k, false)
    · constructor <;> rintro ⟨x, y, h, h1, h2⟩ <;>
        exact ⟨y, x, h.symm, by simp [h1, h2, edgeAt, dir, sub_eq_add_neg]⟩
    --> k : Fin 4
    --> ⊢ (∃ x y, H.Adj x y ∧ ↑x = (edgeAt gen v (k, true)).1 ∧ ↑y = (edgeAt gen v (k, true)).1 + gen (edgeAt gen v (k, true)).2) ↔ ∃ x y, H.Adj x y ∧ ↑x = v ∧ ↑y = v + dir gen (k, true)
    · rfl
  have hd (x y) (h : (grid L).Adj x y) : ∃ δ, y.1 = x.1 + dir gen δ := by
    simp only [grid, SimpleGraph.fromRel_adj, hs, mem_image] at h
    --> h : x ≠ y ∧ ((∃ a ∈ univ, gen a = ↑y - ↑x) ∨ ∃ a ∈ univ, gen a = ↑x - ↑y)
    obtain ⟨-, ⟨k, -, h⟩ | ⟨k, -, h⟩⟩ := h
    --> k : Fin 4;  h : gen k = ↑y - ↑x
    · exact ⟨(k, true), by simp [dir, h]⟩
    --> k : Fin 4;  h : gen k = ↑x - ↑y
    · exact ⟨(k, false), by simp [dir, h]⟩
  have inj (H H') (h : H ≤ grid L) (e : f H = f H') : H ≤ H' := by
    intro x y hxy
    --> x y : ↥(cube L);  hxy : H.Adj x y  ⊢ H'.Adj x y
    obtain ⟨δ, hδ⟩ := hd x y (h hxy)
    --> δ : Dir;  hδ : ↑y = ↑x + dir gen δ
    obtain ⟨x', y', h', h1, h2⟩ := (hf _ _ _).1 (e ▸ (hf H x δ).2 ⟨x, y, hxy, rfl, hδ⟩)
    --> x' y' : ↥(cube L);  h' : H'.Adj x' y';  h1 : ↑x' = ↑x;  h2 : ↑y' = ↑x + dir gen δ
    rwa [Subtype.ext h1, Subtype.ext (h2.trans hδ.symm)] at h'
  have ok (H) (h : H ≤ grid L) : f H ∈ ms gen (cube L) ↔ ∀ x y z, H.Adj x y → H.Adj x z → y = z := by
    simp only [mem_ms', hf]
    --> ⊢ (∀ (v : Site) (δ ε : Dir), (∃ x y, H.Adj x y ∧ ↑x = v ∧ ↑y = v + dir gen δ) → (∃ x y, H.Adj x y ∧ ↑x = v ∧ ↑y = v + dir gen ε) → v ∈ cube L ∧ δ = ε) ↔ …
    constructor
    --> ⊢ (∀ (v : Site) (δ ε : Dir), (∃ x y, H.Adj x y ∧ ↑x = v ∧ ↑y = v + dir gen δ) → (∃ x y, H.Adj x y ∧ ↑x = v ∧ ↑y = v + dir gen ε) → v ∈ cube L ∧ δ = ε) → ∀ (x y z : ↥(cube L)), H.Adj x y → H.Adj x z → y = z
    · intro hM x y z hy hz
      --> hM : ∀ (v : Site) (δ ε : Dir), (∃ x y, H.Adj x y ∧ ↑x = v ∧ ↑y = v + dir gen δ) → (∃ x y, H.Adj x y ∧ ↑x = v ∧ ↑y = v + dir gen ε) → v ∈ cube L ∧ δ = ε
      --> x y z : ↥(cube L);  hy : H.Adj x y;  hz : H.Adj x z
      obtain ⟨δ, hδ⟩ := hd x y (h hy)
      --> δ : Dir;  hδ : ↑y = ↑x + dir gen δ
      obtain ⟨ε, hε⟩ := hd x z (h hz)
      --> ε : Dir;  hε : ↑z = ↑x + dir gen ε
      rw [Subtype.ext_iff, hδ, hε, (hM x δ ε ⟨x, y, hy, rfl, hδ⟩ ⟨x, z, hz, rfl, hε⟩).2]
    --> ⊢ (∀ (x y z : ↥(cube L)), H.Adj x y → H.Adj x z → y = z) → ∀ (v : Site) (δ ε : Dir), …
    · rintro hM v δ ε ⟨x, y, hy, rfl, hδ⟩ ⟨x', z, hz, hx, hε⟩
      --> hM : ∀ (x y z : ↥(cube L)), H.Adj x y → H.Adj x z → y = z;  δ ε : Dir;  x y : ↥(cube L)
      --> hy : H.Adj x y;  hδ : ↑y = ↑x + dir gen δ;  x' z : ↥(cube L);  hz : H.Adj x' z;  hx : ↑x' = ↑x
      --> hε : ↑z = ↑x + dir gen ε  ⊢ ↑x ∈ cube L ∧ δ = ε
      rw [Subtype.ext hx] at hz
      --> hz : H.Adj x z
      refine ⟨x.2, dir_inj _ _ (add_left_cancel (a := x.1) ?_)⟩
      --> ⊢ ↑x + dir gen δ = ↑x + dir gen ε
      rw [← hδ, ← hε, hM x y z hy hz]
  rw [Zm, count, ← Nat.card_eq_finsetCard, Nat.cast_inj]
  --> ⊢ Nat.card { G // G ≤ grid L ∧ ∀ (x y z : ↥(cube L)), G.Adj x y → G.Adj x z → y = z } = Nat.card ↥(ms gen (cube L))
  refine Nat.card_eq_of_bijective (fun H => ⟨f H.1, (ok _ H.2.1).2 H.2.2⟩) ⟨fun H H' e => ?_, ?_⟩
  --> H H' : { G // G ≤ grid L ∧ ∀ (x y z : ↥(cube L)), G.Adj x y → G.Adj x z → y = z }
  --> e : (fun H => ⟨f ↑H, ⋯⟩) H = (fun H => ⟨f ↑H, ⋯⟩) H'  ⊢ H = H'
  · have e := congrArg Subtype.val e
    --> e : ↑((fun H => ⟨f ↑H, ⋯⟩) H) = ↑((fun H => ⟨f ↑H, ⋯⟩) H')
    exact Subtype.ext (le_antisymm (inj _ _ H.2.1 e) (inj _ _ H'.2.1 e.symm))
  --> ⊢ Function.Surjective fun H => ⟨f ↑H, ⋯⟩
  rintro ⟨M, hM⟩
  --> M : Finset (Site × Fin 4);  hM : M ∈ ms gen (cube L)  ⊢ ∃ a, (fun H => ⟨f ↑H, ⋯⟩) a = ⟨M, hM⟩
  let H : SimpleGraph (cube L) := .fromRel fun x y => ∃ k, (x.1, k) ∈ M ∧ y.1 = x.1 + gen k
  have h1 : H ≤ grid L := by
    rintro x y ⟨h, h'⟩
    --> x y : ↥(cube L);  h : x ≠ y
    --> h' : (fun x y => ∃ k, (↑x, k) ∈ M ∧ ↑y = ↑x + gen k) x y ∨ (fun x y => ∃ k, (↑x, k) ∈ M ∧ ↑y = ↑x + gen k) y x
    --> ⊢ (grid L).Adj x y
    refine ⟨h, h'.imp ?_ ?_⟩ <;> rintro ⟨k, -, hk⟩ <;> simp [hs, hk]
  have h2 : f H = M := by
    ext ⟨v, k⟩
    --> v : Site;  k : Fin 4  ⊢ (v, k) ∈ f H ↔ (v, k) ∈ M
    rw [hf0]
    --> ⊢ (∃ x y, H.Adj x y ∧ ↑x = (v, k).1 ∧ ↑y = (v, k).1 + gen (v, k).2) ↔ (v, k) ∈ M
    constructor
    --> ⊢ (∃ x y, H.Adj x y ∧ ↑x = (v, k).1 ∧ ↑y = (v, k).1 + gen (v, k).2) → (v, k) ∈ M
    · rintro ⟨x, y, ⟨-, ⟨j, hj, e⟩ | ⟨j, hj, e⟩⟩, rfl, hy⟩
      --> x y : ↥(cube L);  j : Fin 4;  hj : (↑x, j) ∈ M;  e : ↑y = ↑x + gen j
      --> hy : ↑y = (↑x, k).1 + gen (↑x, k).2  ⊢ (↑x, k) ∈ M
      · cases dir_inj (j, true) (k, true) (add_left_cancel (e.symm.trans hy))
        --> hj : (↑x, k) ∈ M;  e : ↑y = ↑x + gen k
        exact hj
      --> x y : ↥(cube L);  j : Fin 4;  hj : (↑y, j) ∈ M;  e : ↑x = ↑y + gen j
      --> hy : ↑y = (↑x, k).1 + gen (↑x, k).2  ⊢ (↑x, k) ∈ M
      · cases dir_inj (j, false) (k, true) (by simp only [dir] at *; /-> hf : ∀ (H : SimpleGraph ↥(cube L)) (v : Site) (δ : Dir), edgeAt gen v δ ∈ f H ↔ ∃ x y, H.Adj x y ∧ ↑x = v ∧ ↑y = v + if δ.2 = true then gen δ.1 else -gen δ.1;  hd : ∀ (x y : ↥(cube L)), (grid L).Adj x y → ∃ δ, ↑y = ↑x + if δ.2 = true then gen δ.1 else -gen δ.1;  hy : ↑y = ↑x + gen k  ⊢ (if false = true then gen j else -gen j) = if True then gen k else -gen k -/ grind)
    --> ⊢ (v, k) ∈ M → ∃ x y, H.Adj x y ∧ ↑x = (v, k).1 ∧ ↑y = (v, k).1 + gen (v, k).2
    · intro he
      --> he : (v, k) ∈ M
      have hv := mem_of_deg gen ((mem_ms _).1 hM) (v := v) (δ := (k, true)) he
      --> hv : v ∈ cube L
      have hw := mem_of_deg gen ((mem_ms _).1 hM) (v := v + gen k) (δ := (k, false)) (by simpa [edgeAt])
      --> hw : v + gen k ∈ cube L
      exact ⟨⟨v, hv⟩, ⟨_, hw⟩, ⟨by simp [hne], .inl ⟨k, he, rfl⟩⟩, rfl, rfl⟩
  exact ⟨⟨H, h1, (ok H h1).1 (h2 ▸ hM)⟩, Subtype.ext h2⟩

end MD

end

section -- M.Net



-- Honeycomb tensor networks, and the transfer matrix between layers.
settings
namespace MD
open Finset Matrix

section
variable {Γ : Type} [Fintype Γ] [DecidableEq Γ] [AddCommGroup Γ] (e₁ e₂ : Γ)

#yield
lemma net_sum (d : ℕ) (X : Γ → ℕ → T3) (Y : T3) :
    net e₁ e₂ d (fun g a b c => ∑ s ∈ range 2, X g s a b c) Y =
      ∑ s : Γ → Fin 2, net e₁ e₂ d (fun g => X g (s g)) Y := by
  simp only [net, sum_range, sum_mul, Fintype.prod_sum]
  --> ⊢ ∑ x, ∑ x_1, ∏ i, X i ↑(x_1 i) ↑(x i).1 ↑(x i).2.1 ↑(x i).2.2 * Y ↑(x i).1 ↑(x (i + e₁)).2.1 ↑(x (i + e₂)).2.2 = ∑ s, ∑ x, ∏ x_1, X x_1 ↑(s x_1) ↑(x x_1).1 ↑(x x_1).2.1 ↑(x x_1).2.2 * Y ↑(x x_1).1 ↑(x (x_1 + e₁)).2.1 ↑(x (x_1 + e₂)).2.2
  exact sum_comm

#yield
lemma net_mul (d d' : ℕ) (X X' : Γ → T3) (Y Y' : T3) :
    net e₁ e₂ (d * d') (fun g => kr d' (X g) (X' g)) (kr d' Y Y') = net e₁ e₂ d X Y * net e₁ e₂ d' X' Y' := by
  rw [net, net, net, sum_mul_sum, ← Fintype.sum_prod_type']
  --> ⊢ ∑ f, ∏ g, kr d' (X g) (X' g) ↑(f g).1 ↑(f g).2.1 ↑(f g).2.2 * kr d' Y Y' ↑(f g).1 ↑(f (g + e₁)).2.1 ↑(f (g + e₂)).2.2 = ∑ x, (∏ g, X g ↑(x.1 g).1 ↑(x.1 g).2.1 ↑(x.1 g).2.2 * Y ↑(x.1 g).1 ↑(x.1 (g + e₁)).2.1 ↑(x.1 (g + e₂)).2.2) * ∏ g, X' g ↑(x.2 g).1 ↑(x.2 g).2.1 ↑(x.2 g).2.2 * Y' ↑(x.2 g).1 ↑(x.2 (g + e₁)).2.1 ↑(x.2 (g + e₂)).2.2
  let e := (@finProdFinEquiv d d').symm
  refine Fintype.sum_equiv ((Equiv.piCongrRight fun _ => (e.prodCongr ((e.prodCongr e).trans
    (Equiv.prodProdProdComm ..))).trans (Equiv.prodProdProdComm ..)).trans
    (Equiv.arrowProdEquivProdArrow ..)) _ _ fun f => ?_
  --> f : Γ → Fin (d * d') × Fin (d * d') × Fin (d * d')  ⊢ (long)
  rw [← prod_mul_distrib]
  exact prod_congr rfl fun g _ => mul_mul_mul_comm ..

#yield
lemma net_cp {μ : Type} [Fintype μ] (d : ℕ) (X : Γ → T3) (Y : T3) (A B C : μ → Fin d → ℝ)
    (h : ∀ a b c : Fin d, Y a b c = ∑ m, A m a * B m b * C m c) : net e₁ e₂ d X Y =
      ∑ m : Γ → μ, ∏ g, ∑ t : Fin d × Fin d × Fin d,
        X g t.1 t.2.1 t.2.2 * (A (m g) t.1 * B (m (g - e₁)) t.2.1 * C (m (g - e₂)) t.2.2) := by
  simp only [net, h, mul_sum, Fintype.prod_sum]
  --> ⊢ ∑ x, ∑ x_1, ∏ i, X i ↑(x i).1 ↑(x i).2.1 ↑(x i).2.2 * (A (x_1 i) (x i).1 * B (x_1 i) (x (i + e₁)).2.1 * C (x_1 i) (x (i + e₂)).2.2) = ∑ x, ∑ x_1, ∏ i, X i ↑(x_1 i).1 ↑(x_1 i).2.1 ↑(x_1 i).2.2 * (A (x i) (x_1 i).1 * B (x (i - e₁)) (x_1 i).2.1 * C (x (i - e₂)) (x_1 i).2.2)
  rw [sum_comm]
  --> ⊢ ∑ y, ∑ x, ∏ i, X i ↑(x i).1 ↑(x i).2.1 ↑(x i).2.2 * (A (y i) (x i).1 * B (y i) (x (i + e₁)).2.1 * C (y i) (x (i + e₂)).2.2) = …
  refine sum_congr rfl fun m _ => sum_congr rfl fun f _ => ?_
  --> m : Γ → μ;  x✝¹ : m ∈ univ;  f : Γ → Fin d × Fin d × Fin d;  x✝ : f ∈ univ
  --> ⊢ ∏ i, X i ↑(f i).1 ↑(f i).2.1 ↑(f i).2.2 * (A (m i) (f i).1 * B (m i) (f (i + e₁)).2.1 * C (m i) (f (i + e₂)).2.2) = ∏ i, X i ↑(f i).1 ↑(f i).2.1 ↑(f i).2.2 * (A (m i) (f i).1 * B (m (i - e₁)) (f i).2.1 * C (m (i - e₂)) (f i).2.2)
  simp only [prod_mul_distrib]
  --> ⊢ (∏ x, X x ↑(f x).1 ↑(f x).2.1 ↑(f x).2.2) * (((∏ x, A (m x) (f x).1) * ∏ x, B (m x) (f (x + e₁)).2.1) * ∏ x, C (m x) (f (x + e₂)).2.2) = (∏ x, X x ↑(f x).1 ↑(f x).2.1 ↑(f x).2.2) * (((∏ x, A (m x) (f x).1) * ∏ x, B (m (x - e₁)) (f x).2.1) * ∏ x, C (m (x - e₂)) (f x).2.2)
  rw [← Equiv.prod_comp (Equiv.addRight e₁) fun g => B (m (g - e₁)) _,
    ← Equiv.prod_comp (Equiv.addRight e₂) fun g => C (m (g - e₂)) _]
  --> ⊢ … = … * (((∏ x, A (m x) (f x).1) * ∏ i, B (m ((Equiv.addRight e₁) i - e₁)) (f ((Equiv.addRight e₁) i)).2.1) * ∏ i, C (m ((Equiv.addRight e₂) i - e₂)) (f ((Equiv.addRight e₂) i)).2.2)
  simp

#yield
lemma net_gauge (d : ℕ) (X Y : T3) (G H : ℕ → ℕ → ℝ)
    (h : ∀ a b : Fin d, ∑ k : Fin d, G k a * H k b = if a = b then 1 else 0) :
    net e₁ e₂ d (fun _ => g3 d G X) (g3 d H Y) = net e₁ e₂ d (fun _ => X) Y := by
  rw [net_cp e₁ e₂ d _ _ (fun (t : Fin d × Fin d × Fin d) a => Y t.1 t.2.1 t.2.2 * H a t.1) (fun t a => H a t.2.1)
      (fun t a => H a t.2.2) fun _ _ _ => rfl,
    net_cp e₁ e₂ d _ _ (fun (t : Fin d × Fin d × Fin d) a => Y t.1 t.2.1 t.2.2 * ∑ k : Fin d, G k a * H k t.1)
      (fun t a => ∑ k : Fin d, G k a * H k t.2.1) (fun t a => ∑ k : Fin d, G k a * H k t.2.2)
      (by simp [h, Fintype.sum_prod_type])]
  --> ⊢ ∑ m, ∏ g, ∑ t, g3 d G X ↑t.1 ↑t.2.1 ↑t.2.2 * (Y ↑(m g).1 ↑(m g).2.1 ↑(m g).2.2 * H ↑t.1 ↑(m g).1 * H ↑t.2.1 ↑(m (g - e₁)).2.1 * H ↑t.2.2 ↑(m (g - e₂)).2.2) = ∑ m, ∏ g, ∑ t, X ↑t.1 ↑t.2.1 ↑t.2.2 * (((Y ↑(m g).1 ↑(m g).2.1 ↑(m g).2.2 * ∑ k, G ↑k ↑t.1 * H ↑k ↑(m g).1) * ∑ k, G ↑k ↑t.2.1 * H ↑k ↑(m (g - e₁)).2.1) * ∑ k, G ↑k ↑t.2.2 * H ↑k ↑(m (g - e₂)).2.2)
  refine sum_congr rfl fun m _ => prod_congr rfl fun g _ => ?_
  --> m : Γ → Fin d × Fin d × Fin d;  x✝¹ : m ∈ univ;  g : Γ;  x✝ : g ∈ univ
  --> ⊢ ∑ t, g3 d G X ↑t.1 ↑t.2.1 ↑t.2.2 * (Y ↑(m g).1 ↑(m g).2.1 ↑(m g).2.2 * H ↑t.1 ↑(m g).1 * H ↑t.2.1 ↑(m (g - e₁)).2.1 * H ↑t.2.2 ↑(m (g - e₂)).2.2) = ∑ t, X ↑t.1 ↑t.2.1 ↑t.2.2 * (((Y ↑(m g).1 ↑(m g).2.1 ↑(m g).2.2 * ∑ k, G ↑k ↑t.1 * H ↑k ↑(m g).1) * ∑ k, G ↑k ↑t.2.1 * H ↑k ↑(m (g - e₁)).2.1) * ∑ k, G ↑k ↑t.2.2 * H ↑k ↑(m (g - e₂)).2.2)
  simp only [g3, sum_mul]
  --> ⊢ ∑ t, ∑ i, X ↑i.1 ↑i.2.1 ↑i.2.2 * G ↑t.1 ↑i.1 * G ↑t.2.1 ↑i.2.1 * G ↑t.2.2 ↑i.2.2 * … = …
  rw [sum_comm]
  --> ⊢ ∑ y, ∑ x, X ↑y.1 ↑y.2.1 ↑y.2.2 * G ↑x.1 ↑y.1 * G ↑x.2.1 ↑y.2.1 * G ↑x.2.2 ↑y.2.2 * (Y ↑(m g).1 ↑(m g).2.1 ↑(m g).2.2 * H ↑x.1 ↑(m g).1 * H ↑x.2.1 ↑(m (g - e₁)).2.1 * H ↑x.2.2 ↑(m (g - e₂)).2.2) = …
  refine sum_congr rfl fun t _ => ?_
  --> t : Fin d × Fin d × Fin d;  x✝ : t ∈ univ
  --> ⊢ ∑ x, X ↑t.1 ↑t.2.1 ↑t.2.2 * G ↑x.1 ↑t.1 * G ↑x.2.1 ↑t.2.1 * G ↑x.2.2 ↑t.2.2 * … = …
  simp only [Fintype.sum_prod_type_right, mul_sum, sum_mul]
  --> ⊢ ∑ x, ∑ x_1, ∑ x_2, X ↑t.1 ↑t.2.1 ↑t.2.2 * G ↑x_2 ↑t.1 * G ↑x_1 ↑t.2.1 * G ↑x ↑t.2.2 * (Y ↑(m g).1 ↑(m g).2.1 ↑(m g).2.2 * H ↑x_2 ↑(m g).1 * H ↑x_1 ↑(m (g - e₁)).2.1 * H ↑x ↑(m (g - e₂)).2.2) = ∑ x, ∑ x_1, ∑ i, X ↑t.1 ↑t.2.1 ↑t.2.2 * (Y ↑(m g).1 ↑(m g).2.1 ↑(m g).2.2 * (G ↑i ↑t.1 * H ↑i ↑(m g).1) * (G ↑x_1 ↑t.2.1 * H ↑x_1 ↑(m (g - e₁)).2.1) * (G ↑x ↑t.2.2 * H ↑x ↑(m (g - e₂)).2.2))
  exact sum_congr rfl fun _ _ => sum_congr rfl fun _ _ => sum_congr rfl fun _ _ => by ring

#yield
lemma layer_symm : (layer e₁ e₂)ᵀ = layer e₁ e₂ := by
  have this (u v) : S1 u v = S1 v u := by unfold S1; /-> ⊢ (fun a b c => if u + v + a + b + c ≤ 1 then 1 else 0) = fun a b c => if v + u + a + b + c ≤ 1 then 1 else 0 -/ rw [add_comm]
  ext u v
  --> u v : Γ → Fin 2  ⊢ (layer e₁ e₂)ᵀ u v = layer e₁ e₂ u v
  simp [layer, this]

#yield
lemma layer_eq (c u v : Γ → Fin 2) : layerC e₁ e₂ c u v = ∑ m : Γ → Fin 2 × Fin 2 × Fin 2, ∏ g,
    S1 (u g + c g) (v g) ((m g).1 + (m g).2.1) ((m (g - e₁)).1 + (m (g - e₁)).2.2) ((m (g - e₂)).2.1 + (m (g - e₂)).2.2) := by
  let f (x : ℕ) (a : Fin 2) : ℝ := if a.1 = x then 1 else 0
  have this (u v a b c) : ∑ t : Fin 2 × Fin 2 × Fin 2, S1 u v t.1 t.2.1 t.2.2 * (f a t.1 * f b t.2.1 * f c t.2.2) =
      S1 u v a b c := by
    simp only [Fintype.sum_prod_type, Fin.sum_univ_two, f]
    rcases a with _ | _ | a <;> rcases b with _ | _ | b <;> rcases c with _ | _ | c <;> simp <;>
      exact (if_neg (by omega)).symm
  rw [layerC, of_apply, net_cp e₁ e₂ 2 _ _ (fun m : Fin 2 × Fin 2 × Fin 2 => f (m.1 + m.2.1))
    (fun m => f (m.1 + m.2.2)) (fun m => f (m.2.1 + m.2.2))]
  --> ⊢ ∑ m, ∏ g, ∑ t, S1 (↑(u g) + ↑(c g)) ↑(v g) ↑t.1 ↑t.2.1 ↑t.2.2 * (f (↑(m g).1 + ↑(m g).2.1) t.1 * f … t.2.1 * f … t.2.2) = ∑ m, ∏ g, S1 (↑(u g) + ↑(c g)) (↑(v g)) (↑(m g).1 + ↑(m g).2.1) (↑(m (g - e₁)).1 + ↑(m (g - e₁)).2.2) (↑(m (g - e₂)).2.1 + ↑(m (g - e₂)).2.2)
  · simp only [this]
  --> ⊢ ∀ (a b c : Fin 2), D1 ↑a ↑b ↑c = ∑ m, f (↑m.1 + ↑m.2.1) a * f (↑m.1 + ↑m.2.2) b * f (↑m.2.1 + ↑m.2.2) c
  · simp only [Fintype.sum_prod_type, Fin.sum_univ_two, f, D1, Fin.forall_fin_two]
    norm_num

#yield
lemma trace_layer (l : ℕ) [NeZero l] (c : Fin l → Γ → Fin 2) : (cyc fun z => layerC e₁ e₂ (c z)) =
    Zm (G := Γ × Fin l) ![(e₁, 0), (-e₂, 0), (e₁ - e₂, 0), (0, 1)] {p | c p.2 p.1 = 0} := by
  set gs : Fin 4 → Γ × Fin l := ![(e₁, 0), (-e₂, 0), (e₁ - e₂, 0), (0, 1)]
  --> ⊢ (cyc fun z => layerC e₁ e₂ (c z)) = Zm gs {p | c p.2 p.1 = 0}
  have : Zm gs {p | c p.2 p.1 = 0} = ∑ M, ∏ v, if deg gs M v + c v.2 v.1 ≤ 1 then 1 else 0 := by
    simp only [Fintype.prod_boole, sum_boole, Zm]
    --> ⊢ ↑(#(ms gs {p | c p.2 p.1 = 0})) = ↑(#{x | ∀ (i : Γ × Fin l), deg gs x i + ↑(c i.2 i.1) ≤ 1})
    refine congrArg (fun s => (#s : ℝ)) ?_
    --> ⊢ ms gs {p | c p.2 p.1 = 0} = {x | ∀ (i : Γ × Fin l), deg gs x i + ↑(c i.2 i.1) ≤ 1}
    ext M
    --> M : Finset ((Γ × Fin l) × Fin 4)
    --> ⊢ M ∈ ms gs {p | c p.2 p.1 = 0} ↔ M ∈ {x | ∀ (i : Γ × Fin l), deg gs x i + ↑(c i.2 i.1) ≤ 1}
    simp only [mem_ms, mem_filter_univ]
    --> ⊢ (∀ (v : Γ × Fin l), deg gs M v ≤ if c v.2 v.1 = 0 then 1 else 0) ↔ ∀ (i : Γ × Fin l), deg gs M i + ↑(c i.2 i.1) ≤ 1
    exact forall_congr' fun v => by split_ifs <;> omega
  rw [this, cyc]
  --> ⊢ ∑ h, ∏ i, layerC e₁ e₂ (c i) (h i) (h (i + 1)) = ∑ M, ∏ v, if deg gs M v + ↑(c v.2 v.1) ≤ 1 then 1 else 0
  simp only [layer_eq, Fintype.prod_sum]
  --> ⊢ ∑ x, ∑ x_1, ∏ i, ∏ g, S1 (↑(x i g) + ↑(c i g)) (↑(x (i + 1) g)) (↑(x_1 i g).1 + ↑(x_1 i g).2.1) (↑(x_1 i (g - e₁)).1 + ↑(x_1 i (g - e₁)).2.2) (↑(x_1 i (g - e₂)).2.1 + ↑(x_1 i (g - e₂)).2.2) = …
  rw [← Fintype.sum_prod_type']
  --> ⊢ ∑ x, ∏ i, ∏ g, S1 (↑(x.1 i g) + ↑(c i g)) (↑(x.1 (i + 1) g)) (↑(x.2 i g).1 + ↑(x.2 i g).2.1) (↑(x.2 i (g - e₁)).1 + ↑(x.2 i (g - e₁)).2.2) (↑(x.2 i (g - e₂)).2.1 + ↑(x.2 i (g - e₂)).2.2) = …
  let ind (M : Finset ((Γ × Fin l) × Fin 4)) (x z k) : Fin 2 := if ((x, z), k) ∈ M then 1 else 0
  have hi (M x z k) : (ind M x z k).1 = if ((x, z), k) ∈ M then 1 else 0 := by simp [ind, apply_ite Fin.val]
  refine (Fintype.sum_bijective (fun M => (fun z x => ind M x (z - 1) 3,
    fun z x => (ind M x z 0, ind M (x + e₂) z 1, ind M (x + e₂) z 2))) ?_ _ _ fun M => ?_).symm
  --> ⊢ Function.Bijective fun M => (fun z x => ind M x (z - 1) 3, fun z x => (ind M x z 0, ind M (x + e₂) z 1, ind M (x + e₂) z 2))
  · refine (Fintype.bijective_iff_injective_and_card _).2 ⟨fun M M' h => ?_, ?_⟩
    --> M M' : Finset ((Γ × Fin l) × Fin 4)
    --> h : (fun M => (fun z x => ind M x (z - 1) 3, fun z x => (ind M x z 0, ind M (x + e₂) z 1, ind M (x + e₂) z 2))) M = (fun M => (fun z x => ind M x (z - 1) 3, fun z x => (ind M x z 0, ind M (x + e₂) z 1, ind M (x + e₂) z 2))) M'
    --> ⊢ M = M'
    · simp only [Prod.mk.injEq, funext_iff] at h
      --> h : (∀ (x : Fin l) (x_1 : Γ), ind M x_1 (x - 1) 3 = ind M' x_1 (x - 1) 3) ∧ ∀ (x : Fin l) (x_1 : Γ), ind M x_1 x 0 = ind M' x_1 x 0 ∧ ind M (x_1 + e₂) x 1 = ind M' (x_1 + e₂) x 1 ∧ ind M (x_1 + e₂) x 2 = ind M' (x_1 + e₂) x 2
      ext ⟨⟨x, z⟩, k⟩
      --> k : Fin 4;  x : Γ;  z : Fin l  ⊢ ((x, z), k) ∈ M ↔ ((x, z), k) ∈ M'
      suffices ind M x z k = ind M' x z k by
        --> this : ind M x z k = ind M' x z k
        rw [Fin.ext_iff, hi, hi] at this
        --> this : (if ((x, z), k) ∈ M then 1 else 0) = if ((x, z), k) ∈ M' then 1 else 0
        split_ifs at this <;> tauto
      fin_cases k
      --> ⊢ ind M x z ((fun i => i) ⟨0, ⋯⟩) = ind M' x z ((fun i => i) ⟨0, ⋯⟩)
      · exact (h.2 z x).1
      --> ⊢ ind M x z ((fun i => i) ⟨1, ⋯⟩) = ind M' x z ((fun i => i) ⟨1, ⋯⟩)
      · simpa using (h.2 z (x - e₂)).2.1
      --> ⊢ ind M x z ((fun i => i) ⟨2, ⋯⟩) = ind M' x z ((fun i => i) ⟨2, ⋯⟩)
      · simpa using (h.2 z (x - e₂)).2.2
      --> ⊢ ind M x z ((fun i => i) ⟨3, ⋯⟩) = ind M' x z ((fun i => i) ⟨3, ⋯⟩)
      · simpa using h.1 (z + 1) x
    --> ⊢ Fintype.card (Finset ((Γ × Fin l) × Fin 4)) = Fintype.card ((Fin l → Γ → Fin 2) × (Fin l → Γ → Fin 2 × Fin 2 × Fin 2))
    · simp only [Fintype.card_finset, Fintype.card_prod, Fintype.card_fun, Fintype.card_fin, mul_pow]
      --> ⊢ 2 ^ (Fintype.card Γ * l * 4) = (2 ^ Fintype.card Γ) ^ l * ((2 ^ Fintype.card Γ) ^ l * ((2 ^ Fintype.card Γ) ^ l * (2 ^ Fintype.card Γ) ^ l))
      ring
  --> M : Finset ((Γ × Fin l) × Fin 4)  ⊢ (long)
  · rw [Fintype.prod_prod_type_right]
    refine prod_congr rfl fun z _ => prod_congr rfl fun x _ => if_congr (iff_of_eq (congrArg (· ≤ 1) ?_)) rfl rfl
    --> z : Fin l;  x✝¹ : z ∈ univ;  x : Γ;  x✝ : x ∈ univ  ⊢ (long)
    simp only [deg, Fintype.sum_prod_type, Fin.sum_univ_four, Fintype.sum_bool, hi]
    simp [edgeAt, gs, ← sub_add]
    ring

#yield
lemma layer_pow (j : ℕ) (u v : Γ → Fin 2) :
    (layer e₁ e₂ ^ j) u v = net e₁ e₂ (2 ^ j) (fun g => TS j (u g) (v g)) (TD j) := by
  induction j generalizing v with
  --> ⊢ (layer e₁ e₂ ^ 0) u v = net e₁ e₂ (2 ^ 0) (fun g => TS 0 ↑(u g) ↑(v g)) (TD 0)
  | zero => simp [net, TS, TD, one_apply, Fintype.prod_boole, funext_iff, Fin.ext_iff]
  | succ j ih =>
    --> ih : ∀ (v : Γ → Fin 2), (layer e₁ e₂ ^ j) u v = net e₁ e₂ (2 ^ j) (fun g => TS j ↑(u g) ↑(v g)) (TD j)
    --> ⊢ (layer e₁ e₂ ^ (j + 1)) u v = net e₁ e₂ (2 ^ (j + 1)) (fun g => TS (j + 1) ↑(u g) ↑(v g)) (TD (j + 1))
    simp only [pow_succ, mul_apply, ih, TS, TD, net_sum]
    --> ⊢ ∑ x, net e₁ e₂ (2 ^ j) (fun g => TS j ↑(u g) ↑(x g)) (TD j) * layer e₁ e₂ x v = ∑ s, net e₁ e₂ (2 ^ j * 2) (fun g => kr 2 (TS j ↑(u g) ↑(s g)) (S1 ↑(s g) ↑(v g))) (kr 2 (TD j) D1)
    exact sum_congr rfl fun w _ => (net_mul ..).symm

#yield
lemma trace_layer_pow (j : ℕ) : (layer e₁ e₂ ^ j).trace = net e₁ e₂ (2 ^ j) (fun _ => ringS j) (TD j) := by
  unfold ringS
  --> ⊢ (layer e₁ e₂ ^ j).trace = net e₁ e₂ (2 ^ j) (fun x a b c => ∑ u ∈ range 2, TS j u u a b c) (TD j)
  simp only [trace, diag_apply, layer_pow, net_sum]

#yield
lemma sandwich (D : ℕ) (S : ℕ → T3) (Δ : T3) : ∃ ψ : (Γ → Fin 2) → ℝ, ∀ j : ℕ, ψ ⬝ᵥ layer e₁ e₂ ^ j *ᵥ ψ =
    net e₁ e₂ (D * 2 ^ j * D) (fun _ => sandS D S j) (sandD D Δ j) := by
  refine ⟨fun u => net e₁ e₂ D (fun g => S (u g)) Δ, fun j => ?_⟩
  --> j : ℕ
  --> ⊢ ((fun u => net e₁ e₂ D (fun g => S ↑(u g)) Δ) ⬝ᵥ layer e₁ e₂ ^ j *ᵥ fun u => net e₁ e₂ D (fun g => S ↑(u g)) Δ) = …
  unfold sandS sandD
  --> ⊢ … = net e₁ e₂ (D * 2 ^ j * D) (fun x a b c => ∑ u ∈ range 2, ∑ v ∈ range 2, kr D (kr (2 ^ j) (S u) (TS j u v)) (S v) a b c) (kr D (kr (2 ^ j) Δ (TD j)) Δ)
  simp only [net_sum, dotProduct, mulVec, mul_sum, layer_pow, net_mul, ← mul_assoc]

end

#yield
lemma Sym3.kr {X Y : T3} (d : ℕ) (h : Sym3 X) (h' : Sym3 Y) : Sym3 (kr d X Y) := fun _ _ _ =>
  ⟨congrArg₂ (· * ·) (h ..).1 (h' ..).1, congrArg₂ (· * ·) (h ..).2 (h' ..).2⟩

#yield
lemma Sym3.sum {X : ℕ → T3} (h : ∀ u, Sym3 (X u)) : Sym3 fun a b c => ∑ u ∈ range 2, X u a b c := fun _ _ _ =>
  ⟨sum_congr rfl fun u _ => (h u ..).1, sum_congr rfl fun u _ => (h u ..).2⟩

#yield
lemma sym3_TS (j u v : ℕ) : Sym3 (TS j u v) := by
  induction j generalizing v with
  --> ⊢ Sym3 (TS 0 u v)
  | zero => exact fun _ _ _ => ⟨rfl, rfl⟩
  --> ih : ∀ (v : ℕ), Sym3 (TS j u v)  ⊢ Sym3 (TS (j + 1) u v)
  | succ j ih => exact .sum fun w => (ih w).kr 2 fun a b c => by unfold S1; /-> w a b c : ℕ  ⊢ ((if w + v + a + b + c ≤ 1 then 1 else 0) = if w + v + b + a + c ≤ 1 then 1 else 0) ∧ (if w + v + a + b + c ≤ 1 then 1 else 0) = if w + v + a + c + b ≤ 1 then 1 else 0 -/ grind

#yield
lemma sym3_TD (j : ℕ) : Sym3 (TD j) := by
  induction j with
  --> ⊢ Sym3 (TD 0)
  | zero => exact fun _ _ _ => ⟨rfl, rfl⟩
  --> ih : Sym3 (TD j)  ⊢ Sym3 (TD (j + 1))
  | succ j ih => exact ih.kr 2 fun a b c => by unfold D1; /-> a b c : ℕ  ⊢ ((if (a + b + c) % 2 = 0 then 1 else 0) = if (b + a + c) % 2 = 0 then 1 else 0) ∧ (if (a + b + c) % 2 = 0 then 1 else 0) = if (a + c + b) % 2 = 0 then 1 else 0 -/ grind

#yield
lemma Sym3.g3 {X : T3} (d : ℕ) (G : ℕ → ℕ → ℝ) (h : Sym3 X) : Sym3 (g3 d G X) := by
  intro a b c
  --> a b c : ℕ  ⊢ MD.g3 d G X a b c = MD.g3 d G X b a c ∧ MD.g3 d G X a b c = MD.g3 d G X a c b
  simp only [MD.g3, Fintype.sum_prod_type]
  --> ⊢ ∑ x, ∑ x_1, ∑ x_2, X ↑x ↑x_1 ↑x_2 * G a ↑x * G b ↑x_1 * G c ↑x_2 = ∑ x, ∑ x_1, ∑ x_2, X ↑x ↑x_1 ↑x_2 * G b ↑x * G a ↑x_1 * G c ↑x_2 ∧ ∑ x, ∑ x_1, ∑ x_2, X ↑x ↑x_1 ↑x_2 * G a ↑x * G b ↑x_1 * G c ↑x_2 = ∑ x, ∑ x_1, ∑ x_2, X ↑x ↑x_1 ↑x_2 * G a ↑x * G c ↑x_1 * G b ↑x_2
  constructor
  --> ⊢ ∑ x, ∑ x_1, ∑ x_2, X ↑x ↑x_1 ↑x_2 * G a ↑x * G b ↑x_1 * G c ↑x_2 = ∑ x, ∑ x_1, ∑ x_2, X ↑x ↑x_1 ↑x_2 * G b ↑x * G a ↑x_1 * G c ↑x_2
  · rw [sum_comm]
    --> ⊢ ∑ y, ∑ x, ∑ x_1, X ↑x ↑y ↑x_1 * G a ↑x * G b ↑y * G c ↑x_1 = …
    exact sum_congr rfl fun i _ => sum_congr rfl fun j _ => sum_congr rfl fun k _ => by rw [(h i j k).1]; /-> i : Fin d;  x✝² : i ∈ univ;  j : Fin d;  x✝¹ : j ∈ univ;  k : Fin d;  x✝ : k ∈ univ  ⊢ X ↑j ↑i ↑k * G a ↑j * G b ↑i * G c ↑k = X ↑j ↑i ↑k * G b ↑i * G a ↑j * G c ↑k -/ ring
  --> ⊢ ∑ x, ∑ x_1, ∑ x_2, X ↑x ↑x_1 ↑x_2 * G a ↑x * G b ↑x_1 * G c ↑x_2 = ∑ x, ∑ x_1, ∑ x_2, X ↑x ↑x_1 ↑x_2 * G a ↑x * G c ↑x_1 * G b ↑x_2
  · refine sum_congr rfl fun i _ => sum_comm.trans ?_
    --> i : Fin d;  x✝ : i ∈ univ
    --> ⊢ ∑ y, ∑ x, X ↑i ↑x ↑y * G a ↑i * G b ↑x * G c ↑y = ∑ x, ∑ x_1, X ↑i ↑x ↑x_1 * G a ↑i * G c ↑x * G b ↑x_1
    exact sum_congr rfl fun j _ => sum_congr rfl fun k _ => by rw [(h i j k).2]; /-> j : Fin d;  x✝¹ : j ∈ univ;  k : Fin d;  x✝ : k ∈ univ  ⊢ X ↑i ↑k ↑j * G a ↑i * G b ↑k * G c ↑j = X ↑i ↑k ↑j * G a ↑i * G c ↑j * G b ↑k -/ ring

#yield
lemma net_rows (W n d : ℕ) [NeZero W] [NeZero n] {X Y : T3} (hX : Sym3 X) (hY : Sym3 Y) :
    net (Γ := Fin n × Fin W) (0, 1) (1, 0) d (fun _ => X) Y = (rowOp W (ten d d X) (ten d d Y) ^ n).trace := by
  rw [← cyc_const, cyc, net]
  --> ⊢ ∑ f, ∏ g, X ↑(f g).1 ↑(f g).2.1 ↑(f g).2.2 * Y ↑(f g).1 ↑(f (g + (0, 1))).2.1 ↑(f (g + (1, 0))).2.2 = ∑ h, ∏ i, rowOp W (ten d d X) (ten d d Y) (h i) (h (i + 1))
  simp only [rowOp, of_apply, cyc_mul, Fintype.prod_sum]
  --> ⊢ … = ∑ x, ∑ x_1, ∑ x_2, ∏ i, ∏ i_1, ten d d X (x i i_1) (x_1 i i_1) (x_2 i i_1) * ten d d Y (x (i + 1) i_1) (x_2 i i_1) (x_1 i (i_1 + 1))
  simp only [← Fintype.sum_prod_type']
  --> ⊢ … = ∑ x, ∏ i, ∏ i_1, ten d d X (x.1 i i_1) (x.2.1 i i_1) (x.2.2 i i_1) * ten d d Y (x.1 (i + 1) i_1) (x.2.2 i i_1) (x.2.1 i (i_1 + 1))
  refine Fintype.sum_equiv ⟨fun f => (fun j i => (f (j, i)).2.2, fun j i => (f (j, i)).2.1, fun j i => (f (j, i)).1),
    fun f g => (f.2.2 g.1 g.2, f.2.1 g.1 g.2, f.1 g.1 g.2), fun _ => rfl, fun _ => rfl⟩ _ _ fun f => ?_
  --> f : Fin n × Fin W → Fin d × Fin d × Fin d  ⊢ (long)
  rw [Fintype.prod_prod_type]
  refine prod_congr rfl fun j _ => prod_congr rfl fun i _ => ?_
  --> j : Fin n;  x✝¹ : j ∈ univ;  i : Fin W;  x✝ : i ∈ univ  ⊢ (long)
  rw [(hX ..).1, (hX ..).2, (hX ..).1, (hY ..).2, (hY ..).1]
  simp [ten]

end MD

end

section -- M.Second


-- The trace of a high power, to second order in the residuals of approximate eigenvectors.
settings
namespace MD
open Finset Matrix

variable {I : Type} [Fintype I] [DecidableEq I]

#yield
lemma rank_one {E D : Matrix I I ℝ} {ρ k : I → ℝ} (hE : E = D + vecMulVec ρ k) {e G θ : ℝ} (n : ℕ)
    (hG : 0 ≤ G) (hθ : 0 ≤ θ) (hθ1 : θ < 1) (h0 : |k ⬝ᵥ ρ - 1| + G ≤ e)
    (h1 : ∀ j : ℕ, |k ⬝ᵥ D ^ (j + 1) *ᵥ ρ| ≤ G * (1 - θ) * θ ^ j) (hn : 501 * (n + 1) * e ≤ 1) :
    |(E ^ (n + 1)).trace - 1 - (D ^ (n + 1)).trace| ≤ 1.002 * ((n + 1) * e + G / (1 - θ)) := by
  let b (m j : ℕ) := k ⬝ᵥ E ^ m *ᵥ D ^ j *ᵥ ρ
  have hb (m j) : b (m + 1) j = b m (j + 1) + b m 0 * k ⬝ᵥ D ^ j *ᵥ ρ := by
    simp only [b, pow_succ E, pow_succ' D, ← mulVec_mulVec]
    --> ⊢ k ⬝ᵥ E ^ m *ᵥ E *ᵥ D ^ j *ᵥ ρ = k ⬝ᵥ E ^ m *ᵥ D *ᵥ D ^ j *ᵥ ρ + k ⬝ᵥ E ^ m *ᵥ D ^ 0 *ᵥ ρ * k ⬝ᵥ D ^ j *ᵥ ρ
    nth_rw 2 [hE]
    --> ⊢ k ⬝ᵥ E ^ m *ᵥ (D + vecMulVec ρ k) *ᵥ D ^ j *ᵥ ρ = …
    simp [-mulVec_mulVec, add_mulVec, mulVec_add, vecMulVec_mulVec, mulVec_smul, mul_comm]
  have he : 0 ≤ e := le_trans (by positivity) h0
  have inv (m) (hm : m ≤ n) : |b m 0 - 1| ≤ 1.002 * ((m + 1) * e) ∧ ∀ j, |b m (j + 1)| ≤ 1.002 * G * θ ^ j := by
    induction m with
    | zero =>
      --> hm : 0 ≤ n  ⊢ |b 0 0 - 1| ≤ 1.002 * ((↑0 + 1) * e) ∧ ∀ (j : ℕ), |b 0 (j + 1)| ≤ 1.002 * G * θ ^ j
      simp only [b, pow_zero, one_mulVec, Nat.cast_zero]
      --> ⊢ |k ⬝ᵥ ρ - 1| ≤ 1.002 * ((0 + 1) * e) ∧ ∀ (j : ℕ), |k ⬝ᵥ D ^ (j + 1) *ᵥ ρ| ≤ 1.002 * G * θ ^ j
      exact ⟨by linarith, fun j => (h1 j).trans (by gcongr ?_ * _; /-> j : ℕ  ⊢ G * (1 - θ) ≤ 1.002 * G -/ nlinarith)⟩
    | succ m ih =>
      --> ih : m ≤ n → |b m 0 - 1| ≤ 1.002 * ((↑m + 1) * e) ∧ ∀ (j : ℕ), |b m (j + 1)| ≤ 1.002 * G * θ ^ j
      --> hm : m + 1 ≤ n
      --> ⊢ |b (m + 1) 0 - 1| ≤ 1.002 * ((↑(m + 1) + 1) * e) ∧ ∀ (j : ℕ), |b (m + 1) (j + 1)| ≤ 1.002 * G * θ ^ j
      obtain ⟨i1, i2⟩ := ih (by omega)
      --> i1 : |b m 0 - 1| ≤ 1.002 * ((↑m + 1) * e);  i2 : ∀ (j : ℕ), |b m (j + 1)| ≤ 1.002 * G * θ ^ j
      have i3 : |b m 0| ≤ 1.002 := by
        grw [Nat.le_of_succ_le hm] at i1
        --> i1 : |b m 0 - 1| ≤ 1.002 * ((↑n + 1) * e)
        linarith [abs_sub_abs_le_abs_sub (b m 0) 1, abs_one (α := ℝ)]
      refine ⟨?_, fun j => ?_⟩
      --> ⊢ |b (m + 1) 0 - 1| ≤ 1.002 * ((↑(m + 1) + 1) * e)
      · rw [show b (m + 1) 0 - 1 = b m (0 + 1) + b m 0 * (k ⬝ᵥ ρ - 1) + (b m 0 - 1) by simp [hb]; /-> ⊢ b m 1 + b m 0 * k ⬝ᵥ ρ - 1 = b m 1 + b m 0 * (k ⬝ᵥ ρ - 1) + (b m 0 - 1) -/ ring]
        --> ⊢ |b m (0 + 1) + b m 0 * (k ⬝ᵥ ρ - 1) + (b m 0 - 1)| ≤ 1.002 * ((↑(m + 1) + 1) * e)
        grw [abs_add_three, abs_mul, i1, i2, i3]
        --> ⊢ 1.002 * G * θ ^ 0 + 1.002 * |k ⬝ᵥ ρ - 1| + 1.002 * ((↑m + 1) * e) ≤ 1.002 * ((↑(m + 1) + 1) * e)
        push_cast
        --> ⊢ 1.002 * G * θ ^ 0 + 1.002 * |k ⬝ᵥ ρ - 1| + 1.002 * ((↑m + 1) * e) ≤ 1.002 * ((↑m + 1 + 1) * e)
        linarith
      --> j : ℕ
      · grw [hb, abs_add_le, abs_mul, i2, i3, h1]
        --> ⊢ 1.002 * G * θ ^ (j + 1) + 1.002 * (G * (1 - θ) * θ ^ j) ≤ 1.002 * G * θ ^ j
        apply le_of_eq
        --> ⊢ 1.002 * G * θ ^ (j + 1) + 1.002 * (G * (1 - θ) * θ ^ j) = 1.002 * G * θ ^ j
        ring
  have ht (m j : ℕ) : (E ^ (m + 1) * D ^ j).trace = (E ^ m * D ^ (j + 1)).trace + b m j := by
    rw [pow_succ', mul_assoc, trace_mul_comm]
    --> ⊢ (E ^ m * D ^ j * E).trace = (E ^ m * D ^ (j + 1)).trace + b m j
    nth_rw 2 [hE]
    --> ⊢ (E ^ m * D ^ j * (D + vecMulVec ρ k)).trace = (E ^ m * D ^ (j + 1)).trace + b m j
    simp [b, mul_add, pow_succ, ← mul_assoc, mul_vecMulVec, dotProduct_comm]
  have h2 (m) (hm : m ≤ n) (j : ℕ) :
      |(E ^ m * D ^ (j + 1)).trace - (D ^ (m + j + 1)).trace| ≤ 1.002 * (G / (1 - θ)) * θ ^ j := by
    have := sub_pos.2 hθ1
    --> this : 0 < 1 - θ
    induction m generalizing j with
    --> hm : 0 ≤ n  ⊢ |(E ^ 0 * D ^ (j + 1)).trace - (D ^ (0 + j + 1)).trace| ≤ 1.002 * (G / (1 - θ)) * θ ^ j
    | zero => simp; /-> ⊢ 0 ≤ 1.002 * (G / (1 - θ)) * θ ^ j -/ positivity
    | succ m ih =>
      --> ih : m ≤ n → ∀ (j : ℕ), |(E ^ m * D ^ (j + 1)).trace - (D ^ (m + j + 1)).trace| ≤ 1.002 * (G / (1 - θ)) * θ ^ j
      --> hm : m + 1 ≤ n
      --> ⊢ |(E ^ (m + 1) * D ^ (j + 1)).trace - (D ^ (m + 1 + j + 1)).trace| ≤ 1.002 * (G / (1 - θ)) * θ ^ j
      grw [ht, add_sub_right_comm, abs_add_le, show m + 1 + j = m + (j + 1) by omega, ih (by omega),
        (inv m (by omega)).2]
      --> ⊢ 1.002 * (G / (1 - θ)) * θ ^ (j + 1) + 1.002 * G * θ ^ j ≤ 1.002 * (G / (1 - θ)) * θ ^ j
      apply le_of_eq
      --> ⊢ 1.002 * (G / (1 - θ)) * θ ^ (j + 1) + 1.002 * G * θ ^ j = 1.002 * (G / (1 - θ)) * θ ^ j
      field_simp
      --> ⊢ G * (θ ^ (j + 1) + (1 - θ) * θ ^ j) = G * θ ^ j
      ring
  have h3 := ht n 0
  --> h3 : (E ^ (n + 1) * D ^ 0).trace = (E ^ n * D ^ (0 + 1)).trace + b n 0
  have h4 := abs_le.1 (h2 n le_rfl 0)
  --> h4 : -(1.002 * (G / (1 - θ)) * θ ^ 0) ≤ (E ^ n * D ^ (0 + 1)).trace - (D ^ (n + 0 + 1)).trace ∧ (E ^ n * D ^ (0 + 1)).trace - (D ^ (n + 0 + 1)).trace ≤ 1.002 * (G / (1 - θ)) * θ ^ 0
  have h5 := abs_le.1 (inv n le_rfl).1
  --> h5 : -(1.002 * ((↑n + 1) * e)) ≤ b n 0 - 1 ∧ b n 0 - 1 ≤ 1.002 * ((↑n + 1) * e)
  simp only [pow_zero, mul_one, add_zero] at h3 h4
  --> h3 : (E ^ (n + 1)).trace = (E ^ n * D ^ (0 + 1)).trace + b n 0
  --> h4 : -(1.002 * (G / (1 - θ))) ≤ (E ^ n * D ^ (0 + 1)).trace - (D ^ (n + 1)).trace ∧ (E ^ n * D ^ (0 + 1)).trace - (D ^ (n + 1)).trace ≤ 1.002 * (G / (1 - θ))
  exact abs_le.2 ⟨by linarith, by linarith⟩

#yield
theorem second_order {E : Matrix I I ℝ} {ρ ℓ : I → ℝ} {n : ℕ} {z er el e1 C th0 nr nl hE : ℝ} (θ G e : ℝ)
    (hz : z ≤ ℓ ⬝ᵥ ρ) (hr : n2 (E *ᵥ ρ - ρ) ≤ er) (hl : n2 (ℓ ᵥ* E - ℓ) ≤ el) (h1 : |ℓ ⬝ᵥ (E *ᵥ ρ - ρ)| ≤ e1)
    (gap : Gap E ℓ C th0) (hρ : n2 ρ ≤ nr) (hℓ : n2 ℓ ≤ nl) (hh : hs E ≤ hE)
    (z0 : 0 < z) (hθ0 : th0 + C * (el / z * nr) ≤ θ) (hθ : θ < 1) (hG : el / z * (C * (er + e1 / z * nr)) ≤ G * (1 - θ))
    (he : e1 / z + G ≤ e) (hn : 501 * n * e ≤ 1) (n2' : 2 ≤ n) :
    |(E ^ n).trace - 1| ≤ 1.002 * (n * e + G / (1 - θ)) + C * θ ^ (n - 2) * ((1 + nl / z * nr) * hE) ^ 2 := by
  obtain ⟨n, rfl⟩ := Nat.exists_eq_add_of_le' n2'
  --> hn : 501 * ↑(n + 2) * e ≤ 1;  n2' : 2 ≤ n + 2
  --> ⊢ |(E ^ (n + 2)).trace - 1| ≤ 1.002 * (↑(n + 2) * e + G / (1 - θ)) + C * θ ^ (n + 2 - 2) * ((1 + nl / z * nr) * hE) ^ 2
  obtain ⟨C0, t0, N, N1, N2, N3⟩ := gap
  --> C0 : 0 ≤ C;  t0 : 0 ≤ th0;  N : (I → ℝ) → ℝ;  N1 : ∀ (v : I → ℝ), N v ≤ C * n2 v
  --> N2 : ∀ (a b : I → ℝ), N (a - b) ≤ N a + N b
  --> N3 : ∀ (v : I → ℝ), ℓ ⬝ᵥ v = 0 → n2 v ≤ N v ∧ N (E *ᵥ v) ≤ th0 * N v
  have := (n2_nonneg _).trans hr
  --> this : 0 ≤ er
  have := (n2_nonneg _).trans hl
  --> this : 0 ≤ el
  have := (n2_nonneg _).trans hρ
  --> this : 0 ≤ nr
  have := (n2_nonneg _).trans hℓ
  --> this : 0 ≤ nl
  have := (abs_nonneg _).trans h1
  --> this : 0 ≤ e1
  have := sub_pos.2 hθ
  --> this : 0 < 1 - θ
  have θ0 : 0 ≤ θ := le_trans (by positivity) hθ0
  have G0 : 0 ≤ G := nonneg_of_mul_nonneg_left (le_trans (by positivity) hG) this
  have zp := z0.trans_le hz
  --> zp : 0 < ℓ ⬝ᵥ ρ
  let P := 1 - vecMulVec ρ ((ℓ ⬝ᵥ ρ)⁻¹ • ℓ)
  have hP (v) : P *ᵥ v = v - (ℓ ⬝ᵥ v / ℓ ⬝ᵥ ρ) • ρ := by
    simp only [P, sub_mulVec, vecMulVec_mulVec, op_smul_eq_smul, div_eq_inv_mul, one_mulVec, smul_dotProduct, smul_eq_mul]
  have Pk (v) : ℓ ⬝ᵥ P *ᵥ v = 0 := by simp [hP, zp.ne']
  have dv {a b : ℝ} (h : |a| ≤ b) : |a / ℓ ⬝ᵥ ρ| ≤ b / z := by grw [abs_div, abs_of_pos zp, ← hz, h]
  have lE (v) (hv : ℓ ⬝ᵥ v = 0) : |ℓ ⬝ᵥ E *ᵥ v| ≤ el * n2 v := by
    grw [← hl, ← abs_dot_le, sub_dotProduct, hv, sub_zero, dotProduct_mulVec]
  let D := P * E
  have hD (v) : D *ᵥ v = P *ᵥ E *ᵥ v := (mulVec_mulVec ..).symm
  have pw0 (v) (hv : ℓ ⬝ᵥ v = 0) (j : ℕ) : ℓ ⬝ᵥ D ^ j *ᵥ v = 0 ∧ N (D ^ j *ᵥ v) ≤ θ ^ j * (C * n2 v) := by
    induction j with
    --> ⊢ ℓ ⬝ᵥ D ^ 0 *ᵥ v = 0 ∧ N (D ^ 0 *ᵥ v) ≤ θ ^ 0 * (C * n2 v)
    | zero => simpa using ⟨hv, N1 v⟩
    | succ j ih =>
      --> ih : ℓ ⬝ᵥ D ^ j *ᵥ v = 0 ∧ N (D ^ j *ᵥ v) ≤ θ ^ j * (C * n2 v)
      --> ⊢ ℓ ⬝ᵥ D ^ (j + 1) *ᵥ v = 0 ∧ N (D ^ (j + 1) *ᵥ v) ≤ θ ^ (j + 1) * (C * n2 v)
      rw [pow_succ', pow_succ', ← mulVec_mulVec, hD]
      --> ⊢ ℓ ⬝ᵥ P *ᵥ E *ᵥ D ^ j *ᵥ v = 0 ∧ N (P *ᵥ E *ᵥ D ^ j *ᵥ v) ≤ θ * θ ^ j * (C * n2 v)
      refine ⟨Pk _, ?_⟩
      --> ⊢ N (P *ᵥ E *ᵥ D ^ j *ᵥ v) ≤ θ * θ ^ j * (C * n2 v)
      grw [hP, N2, (N3 _ ih.1).2, N1 (_ • _), n2_smul, dv (lE _ ih.1), hρ, (N3 _ ih.1).1, mul_assoc θ, ← ih.2]
      --> ⊢ th0 * N (D ^ j *ᵥ v) + C * (el * N (D ^ j *ᵥ v) / z * nr) ≤ θ * N (D ^ j *ᵥ v)
      linear_combination mul_le_mul_of_nonneg_right hθ0 ((n2_nonneg _).trans (N3 _ ih.1).1)
  have pw (v) (j : ℕ) : ℓ ⬝ᵥ D ^ (j + 1) *ᵥ v = 0 ∧ n2 (D ^ (j + 1) *ᵥ v) ≤ θ ^ j * (C * n2 (D *ᵥ v)) := by
    have := pw0 (D *ᵥ v) (by rw [hD, Pk]) j
    --> this : ℓ ⬝ᵥ D ^ j *ᵥ D *ᵥ v = 0 ∧ N (D ^ j *ᵥ D *ᵥ v) ≤ θ ^ j * (C * n2 (D *ᵥ v))
    rw [pow_succ, ← mulVec_mulVec]
    --> ⊢ ℓ ⬝ᵥ D ^ j *ᵥ D *ᵥ v = 0 ∧ n2 (D ^ j *ᵥ D *ᵥ v) ≤ θ ^ j * (C * n2 (D *ᵥ v))
    exact ⟨this.1, (N3 _ this.1).1.trans this.2⟩
  have hDρ : n2 (D *ᵥ ρ) ≤ er + e1 / z * nr := by
    rw [show D *ᵥ ρ = P *ᵥ (E *ᵥ ρ - ρ) by rw [mulVec_sub, hP ρ, hD]; /-> ⊢ P *ᵥ E *ᵥ ρ = P *ᵥ E *ᵥ ρ - (ρ - (ℓ ⬝ᵥ ρ / ℓ ⬝ᵥ ρ) • ρ) -/ simp [zp.ne']]
    --> ⊢ n2 (P *ᵥ (E *ᵥ ρ - ρ)) ≤ er + e1 / z * nr
    grw [hP, n2_sub, hr, n2_smul, dv h1, hρ]
  have hsD : hs D ≤ (1 + nl / z * nr) * hE := OpLe.hsL' ⟨by positivity, fun v => by
    --> v : I → ℝ  ⊢ n2 (P *ᵥ v) ≤ (1 + nl / z * nr) * n2 v
    grw [hP, n2_sub, n2_smul, dv (abs_dot_le _ _), hρ, hℓ]
    --> ⊢ n2 v + nl * n2 v / z * nr ≤ (1 + nl / z * nr) * n2 v
    apply le_of_eq
    --> ⊢ n2 v + nl * n2 v / z * nr = (1 + nl / z * nr) * n2 v
    ring⟩ hh
  have hsn : hs (D ^ (n + 1)) ≤ θ ^ n * C * hs D := by
    rw [← hs_transpose, ← hs_transpose D]
    --> ⊢ hs (D ^ (n + 1))ᵀ ≤ θ ^ n * C * hs Dᵀ
    refine n2_le_mul (by positivity) fun i => ?_
    --> i : I  ⊢ |n2 fun j => (D ^ (n + 1))ᵀ i j| ≤ θ ^ n * C * |n2 fun j => Dᵀ i j|
    have := (pw (Pi.single i 1) n).2
    --> this : n2 (D ^ (n + 1) *ᵥ Pi.single i 1) ≤ θ ^ n * (C * n2 (D *ᵥ Pi.single i 1))
    rw [mulVec_single_one, mulVec_single_one] at this
    --> this : n2 ((D ^ (n + 1)).col i) ≤ θ ^ n * (C * n2 (D.col i))
    rwa [abs_n2, abs_n2, mul_assoc]
  have hk (v) : ((ℓ ⬝ᵥ ρ)⁻¹ • ℓ) ᵥ* E ⬝ᵥ v = ℓ ⬝ᵥ E *ᵥ v / ℓ ⬝ᵥ ρ := by
    simp [← dotProduct_mulVec, div_eq_inv_mul]
  have main := rank_one (E := E) (D := D) (ρ := ρ) (k := ((ℓ ⬝ᵥ ρ)⁻¹ • ℓ) ᵥ* E) (e := e) (G := G)
    (by simp [D, P, sub_mul, vecMulVec_mul, -vecMulVec_smul]) (n + 1) (by positivity) θ0 hθ
    (by grw [← he, hk, ← dv h1, dotProduct_sub, sub_div, div_self zp.ne'])
    (fun j => by
      --> j : ℕ  ⊢ |((ℓ ⬝ᵥ ρ)⁻¹ • ℓ) ᵥ* E ⬝ᵥ D ^ (j + 1) *ᵥ ρ| ≤ G * (1 - θ) * θ ^ j
      grw [hk, dv (lE _ (pw ρ j).1), (pw ρ j).2, hDρ, ← hG]
      --> ⊢ el * (θ ^ j * (C * (er + e1 / z * nr))) / z ≤ el / z * (C * (er + e1 / z * nr)) * θ ^ j
      apply le_of_eq
      --> ⊢ el * (θ ^ j * (C * (er + e1 / z * nr))) / z = el / z * (C * (er + e1 / z * nr)) * θ ^ j
      ring) (mod_cast hn)
  --> main : |(E ^ (n + 1 + 1)).trace - 1 - (D ^ (n + 1 + 1)).trace| ≤ 1.002 * ((↑(n + 1) + 1) * e + G / (1 - θ))
  rw [← sub_add_cancel (_ - 1) (D ^ (n + 1 + 1)).trace]
  --> ⊢ |(E ^ (n + 2)).trace - 1 - (D ^ (n + 1 + 1)).trace + (D ^ (n + 1 + 1)).trace| ≤ …
  refine (abs_add_le _ _).trans (add_le_add (main.trans (by norm_cast)) ?_)
  --> ⊢ |(D ^ (n + 1 + 1)).trace| ≤ C * θ ^ (n + 2 - 2) * ((1 + nl / z * nr) * hE) ^ 2
  grw [pow_succ, abs_trace_le, hsn, ← hsD, Nat.add_sub_cancel]
  --> ⊢ θ ^ n * C * hs D * hs D ≤ C * θ ^ n * hs D ^ 2
  apply le_of_eq
  --> ⊢ θ ^ n * C * hs D * hs D = C * θ ^ n * hs D ^ 2
  ring

end MD

end

section -- M.Gate




-- Majorants for the gate `V x * V' y`, and for rings of gates.
settings
set_option autoImplicit false
namespace MD
open Finset Matrix Kronecker

variable {I J K A P Q B : Type} [Fintype I] [Fintype J] [Fintype K] [Fintype A] [Fintype P] [Fintype Q] [Fintype B]
  [DecidableEq P] [DecidableEq Q] [DecidableEq B] {M N : Matrix I J ℝ} {c : ℝ}

#yield
lemma OpLe.of_schur (w : J → ℝ) (hc : 0 ≤ c) (h : ∀ j, 0 < w j ∧ ∑ i, |M i j| * ∑ k, |M i k| * w k ≤ c ^ 2 * w j) :
    OpLe M c := ⟨hc, fun x => le_of_sq (by positivity) <| by
  --> ⊢ n2 (M *ᵥ x) ^ 2 ≤ (c * n2 x) ^ 2
  have hw (j) := (h j).1
  --> hw : ∀ (j : J), 0 < w j
  rw [mul_pow, n2_sq, n2_sq, mul_sum]
  --> ⊢ ∑ i, (M *ᵥ x) i ^ 2 ≤ ∑ i, c ^ 2 * x i ^ 2
  trans ∑ i, (∑ k, |M i k| * w k) * ∑ j, |M i j| * (x j ^ 2 / w j)
  --> ⊢ ∑ i, (M *ᵥ x) i ^ 2 ≤ ∑ i, (∑ k, |M i k| * w k) * ∑ j, |M i j| * (x j ^ 2 / w j)
  · refine sum_le_sum fun i _ => sum_sq_le_sum_mul_sum_of_sq_le_mul _ ?_ ?_ ?_ <;> intro j _ <;> have := hw j
    --> i : I;  x✝ : i ∈ univ;  j : J;  a✝ : j ∈ univ;  this : 0 < w j  ⊢ 0 ≤ |M i j| * w j
    · positivity
    --> i : I;  x✝ : i ∈ univ;  j : J;  a✝ : j ∈ univ;  this : 0 < w j  ⊢ 0 ≤ |M i j| * (x j ^ 2 / w j)
    · positivity
    --> i : I;  x✝ : i ∈ univ;  j : J;  a✝ : j ∈ univ;  this : 0 < w j
    --> ⊢ ((fun j => M i j) j * x j) ^ 2 ≤ |M i j| * w j * (|M i j| * (x j ^ 2 / w j))
    · field_simp; /-> ⊢ M i j ^ 2 * x j ^ 2 ≤ x j ^ 2 * |M i j| ^ 2 -/ simp [mul_comm]
  --> ⊢ ∑ i, (∑ k, |M i k| * w k) * ∑ j, |M i j| * (x j ^ 2 / w j) ≤ ∑ i, c ^ 2 * x i ^ 2
  simp only [mul_sum univ _ (∑ _, _), ← mul_assoc]
  --> ⊢ ∑ x_1, ∑ x_2, (∑ k, |M x_1 k| * w k) * |M x_1 x_2| * (x x_2 ^ 2 / w x_2) ≤ ∑ i, c ^ 2 * x i ^ 2
  rw [sum_comm]
  --> ⊢ ∑ y, ∑ x_1, (∑ k, |M x_1 k| * w k) * |M x_1 y| * (x y ^ 2 / w y) ≤ ∑ i, c ^ 2 * x i ^ 2
  refine sum_le_sum fun j _ => ?_
  --> j : J;  x✝ : j ∈ univ
  --> ⊢ ∑ x_1, (∑ k, |M x_1 k| * w k) * |M x_1 j| * (x j ^ 2 / w j) ≤ c ^ 2 * x j ^ 2
  have := hw j
  --> this : 0 < w j
  simp only [← sum_mul, mul_comm _ |_|]
  --> ⊢ (∑ i, |M i j| * ∑ k, |M i k| * w k) * (x j ^ 2 / w j) ≤ c ^ 2 * x j ^ 2
  grw [(h j).2]
  --> ⊢ c ^ 2 * w j * (x j ^ 2 / w j) ≤ c ^ 2 * x j ^ 2
  field_simp; /-> ⊢ c ^ 2 * x j ^ 2 ≤ c ^ 2 * x j ^ 2 -/ rfl⟩

#yield
lemma OpLe.weight (h : OpLe M c) (u : I → ℝ) (v : J → ℝ) (hu : ∀ i, |u i| ≤ 1) (hv : ∀ j, |v j| ≤ 1)
    (e : ∀ i j, u i * M i j * v j = N i j) : OpLe N c := by
  classical
  exact ((((OpLe.diagonal zero_le_one hu).mul h).mul (.diagonal zero_le_one hv)).congr (by simpa using e)).mono (by simp)

#yield
lemma OpLe.of_rows {e : K → I} (he : e.Injective) (h : OpLe (M.submatrix e id) c)
    (h0 : ∀ i ∉ Set.range e, ∀ j, M i j = 0) : OpLe M c := ⟨h.1, fun x => le_of_eq_of_le (congrArg Real.sqrt
  (Fintype.sum_of_injective e he _ _ (fun i hi => by simp [mulVec, h0 i hi]) fun _ => rfl).symm) (h.2 x)⟩

#yield
lemma OpLe.zero : OpLe (0 : Matrix I J ℝ) 0 := ⟨le_rfl, by simp⟩
#yield
lemma OpLe.one [DecidableEq I] : OpLe (1 : Matrix I I ℝ) 1 := ⟨zero_le_one, by simp⟩
#yield
lemma OpLe.smul (h : OpLe M c) {r : ℝ} (hr : 0 ≤ r) : OpLe (r • M) (r * c) :=
  ⟨mul_nonneg hr h.1, fun x => by grw [smul_mulVec, n2_smul, h.2, abs_of_nonneg hr, mul_assoc]⟩

#yield
lemma n2_le_card {x : I → ℝ} (hc : 0 ≤ c) (h : ∀ i, |x i| ≤ c) : n2 x ≤ √(Fintype.card I) * c :=
  (n2_mono h).trans (by simp [n2, hc])

#yield
lemma OpLe.hs_le (h : OpLe M c) : hs M ≤ c * √(Fintype.card J) := by
  classical
  have : hs (1 : Matrix J J ℝ) = √(Fintype.card J) := by simp [hs, n2, one_apply]
  simpa [this] using h.hsL (1 : Matrix J J ℝ)

section
variable {s : I → P} {t : J → Q} {a : A → B} {T T' : A → Matrix I J ℝ} {h h' : B → Matrix P Q ℝ}

#yield
lemma Hat.mono (H : Hat s t a T h) (e : ∀ b p q, h b p q ≤ h' b p q) : Hat s t a T h' := fun p q => (H p q).mono (e ..)

#yield
lemma Hat.weight (H : Hat s t a T h) (u : I → ℝ) (v : J → ℝ) (hu : ∀ i, |u i| ≤ 1) (hv : ∀ j, |v j| ≤ 1)
    (e : ∀ m i j, u i * T m i j * v j = T' m i j) : Hat s t a T' h := fun p q =>
  (H p q).weight (u ·.1) v (hu ·.1) hv fun _ _ => by simp [blk, stack, e]

end

variable [DecidableEq A] [Zero A] [DecidableEq I] [Zero I]

variable {V V' : A → Matrix A A ℝ}

#yield
lemma Sym3.T (h : Sym3 V) (m) : (V m)ᵀ = V m := Matrix.ext fun _ _ => (h ..).2

#yield
lemma excT_T (h : Sym3 V) (m) : (excT V m)ᵀ = excT V m := by simp [excT, h.T, mul_assoc]

#yield
lemma thin_T {I J K L : Type} (T : A → Matrix I J ℝ) (V : A → Matrix K L ℝ) :
    (thin T V)ᵀ = thin (fun m => (T m)ᵀ) fun m => (V m)ᵀ := transpose_sum _ _

#yield
lemma Hard.thin {r r' : ℝ} (h : Hard V r) (h' : Hard V' r') (s : Sym3 V) (s' : Sym3 V') (r0 : 0 ≤ r) (r1 : 0 ≤ r') :
    OpLe (thin (excT V) (excT V')) (r' * r) := by
  have key {V : A → Matrix A A ℝ} {r} (h : Hard V r) (r0 : 0 ≤ r) :
      ∃ Y Z : Matrix A A ℝ, Z * Y = 1 ∧ OpLe (stack (Y * excT V · * Z)) r := by
    obtain ⟨_, ⟨Y, rfl⟩, h⟩ := h
    --> Y : (Matrix A A ℝ)ˣ;  h : ∀ (x : A → ℝ), n2 ((stack fun x => ↑Y * excT V x) *ᵥ x) ≤ r * n2 (↑Y *ᵥ x)
    refine ⟨Y, Y.inv, Y.inv_val, r0, fun x => ?_⟩
    --> x : A → ℝ  ⊢ n2 ((stack fun x => ↑Y * excT V x * Y.inv) *ᵥ x) ≤ r * n2 x
    have := h (Y.inv *ᵥ x)
    --> this : n2 ((stack fun x => ↑Y * excT V x) *ᵥ Y.inv *ᵥ x) ≤ r * n2 (↑Y *ᵥ Y.inv *ᵥ x)
    rwa [mulVec_mulVec, mulVec_mulVec, Y.val_inv, one_mulVec] at this
  obtain ⟨Y, Z, e, h⟩ := key h r0
  --> Y Z : Matrix A A ℝ;  e : Z * Y = 1;  h : OpLe (stack fun x => Y * excT V x * Z) r
  obtain ⟨Y', Z', e', h'⟩ := key h' r1
  --> Y' Z' : Matrix A A ℝ;  e' : Z' * Y' = 1;  h' : OpLe (stack fun x => Y' * excT V' x * Z') r'
  have h1 := h.thin (V := fun m => (Y' * excT V' m * Z')ᵀ) h'
  --> h1 : OpLe (MD.thin (fun x => Y * excT V x * Z) fun m => (Y' * excT V' m * Z')ᵀ) (r' * r)
  have h2 : (Z ⊗ₖ Y'ᵀ) * (Y ⊗ₖ Z'ᵀ) = 1 := by simp [← mul_kronecker_mul, e, ← transpose_mul, e']
  refine .of_eigen (by simp [thin_T, excT_T, s, s']) h1.1 fun x u hu eu => ?_
  --> x : ℝ;  u : A × A → ℝ;  hu : n2 u = 1;  eu : MD.thin (excT V) (excT V') *ᵥ u = x • u  ⊢ |x| ≤ r' * r
  simp only [MD.thin, transpose_mul, excT_T s', ← mul_assoc, mul_kronecker_mul, ← sum_mul, ← mul_sum] at h1 eu
  --> eu : (∑ m, kroneckerMap (fun x1 x2 => x1 * x2) (excT V m) (excT V' m)) *ᵥ u = x • u
  --> h1 : OpLe ((kroneckerMap (fun x1 x2 => x1 * x2) Y Z'ᵀ * ∑ i, kroneckerMap (fun x1 x2 => x1 * x2) (excT V i) (excT V' i)) * kroneckerMap (fun x1 x2 => x1 * x2) Z Y'ᵀ) (r' * r)
  have := h1.2 ((Y ⊗ₖ Z'ᵀ) *ᵥ u)
  --> this : n2 (((kroneckerMap (fun x1 x2 => x1 * x2) Y Z'ᵀ * ∑ i, kroneckerMap (fun x1 x2 => x1 * x2) (excT V i) (excT V' i)) * kroneckerMap (fun x1 x2 => x1 * x2) Z Y'ᵀ) *ᵥ kroneckerMap (fun x1 x2 => x1 * x2) Y Z'ᵀ *ᵥ u) ≤ r' * r * n2 (kroneckerMap (fun x1 x2 => x1 * x2) Y Z'ᵀ *ᵥ u)
  rw [mulVec_mulVec, mul_assoc, h2, mul_one, ← mulVec_mulVec, eu, mulVec_smul, n2_smul] at this
  --> this : |x| * … ≤ r' * r * n2 (kroneckerMap (fun x1 x2 => x1 * x2) Y Z'ᵀ *ᵥ u)
  refine le_of_mul_le_mul_right this (pos_of_mul_pos_right (lt_of_lt_of_le ?_ ((OpLe.of_hs (M := Z ⊗ₖ Y'ᵀ) le_rfl).2 _))
    (hs_nonneg _))
  --> ⊢ 0 < n2 (kroneckerMap (fun x1 x2 => x1 * x2) Z Y'ᵀ *ᵥ kroneckerMap (fun x1 x2 => x1 * x2) Y Z'ᵀ *ᵥ u)
  simp [h2, hu]

#yield
theorem gate_le {b b'} {r r' : ℝ} (s : Sym3 V) (s' : Sym3 V') (H : Hat sec sec sec (V' 0 * V ·) b)
    (H' : Hat sec sec sec (V 0 * V' ·) b') (h : Hard V r) (h' : Hard V' r') (r0 : 0 ≤ r) (r1 : 0 ≤ r') :
    GateLe (fun y x => V' x * V y) (gateHat b b' (r * r')) := by
  have key {T : A → Matrix A A ℝ} {b} (H : Hat sec sec sec T b) (G : Matrix (A × A) (A × A) ℝ)
      (e : ∀ y i k, G (k, 0) (i, y) = T y i k) (y i k) : OpLe (blk sec2 sec2 G (k, 0) (i, y)) (b y i k) := by
    refine .of_rows (Prod.mk_left_injective 0) ((H (i, y) k).T.congr fun _ ⟨_, _⟩ => ?_) fun ⟨_, _⟩ h _ => if_neg ?_
    --> x✝¹ : A;  x✝ : A × A;  fst✝ snd✝ : A
    --> ⊢ (blk (Prod.map sec sec) sec (stack T) (i, y) k)ᵀ x✝¹ (fst✝, snd✝) = (blk sec2 sec2 G (k, 0) (i, y)).submatrix (fun a => (a, 0)) id x✝¹ (fst✝, snd✝)
    · simp [blk, stack, e, and_comm]
    --> x✝¹ x✝ : A × A;  fst✝ snd✝ : A;  h : (fst✝, snd✝) ∉ Set.range fun a => (a, 0)
    --> ⊢ ¬(sec2 (fst✝, snd✝) = (k, 0) ∧ sec2 x✝ = (i, y))
    · aesop
  have sw {G : Matrix (A × A) (A × A) ℝ} {i y k x c} (h : OpLe (blk sec2 sec2 (G.submatrix .swap .swap) (y, i) (x, k)) c) :
      OpLe (blk sec2 sec2 G (i, y) (k, x)) c :=
    (h.submatrix Prod.swap_injective Prod.swap_injective).congr fun ⟨_, _⟩ ⟨_, _⟩ => if_congr (by simp; tauto) rfl rfl
  have tr {G : Matrix (A × A) (A × A) ℝ} {p q c} (h : OpLe (blk sec2 sec2 Gᵀ q p) c) : OpLe (blk sec2 sec2 G p q) c :=
    h.T.congr fun _ _ => if_congr and_comm rfl rfl
  rintro ⟨i, y⟩ ⟨k, x⟩
  --> i y k x : Fin 2
  --> ⊢ OpLe (blk sec2 sec2 (gate fun y x => V' x * V y) (i, y) (k, x)) (gate (gateHat b b' (r * r')) (i, y) (k, x))
  change OpLe _ (ite ..)
  --> ⊢ OpLe … (if (k, x).2 = 0 then b (i, y).2 (i, y).1 (k, x).1 else if (i, y).1 = 0 then b (k, x).1 (k, x).2 (i, y).2 else if (k, x).1 = 0 then b' (i, y).1 (i, y).2 (k, x).2 else if (i, y).2 = 0 then b' (k, x).2 (k, x).1 (i, y).1 else r * r')
  split_ifs with h1 h2 h3 h4
  --> h1 : (k, x).2 = 0
  --> ⊢ OpLe (blk sec2 sec2 (gate fun y x => V' x * V y) (i, y) (k, x)) (b (i, y).2 (i, y).1 (k, x).1)
  on_goal 1 => cases h1; refine tr (key H _ ?_ _ _ _)
  on_goal 2 => cases h2; refine sw (key H _ ?_ _ _ _)
  on_goal 3 => cases h3; refine tr (sw (key H' _ ?_ _ _ _))
  on_goal 4 => cases h4; refine key H' _ ?_ _ _ _
  on_goal 5 =>
    --> h1 : ¬(k, x).2 = 0;  h2 : ¬(i, y).1 = 0;  h3 : ¬(k, x).1 = 0;  h4 : ¬(i, y).2 = 0
    --> ⊢ OpLe (blk sec2 sec2 (gate fun y x => V' x * V y) (i, y) (k, x)) (r * r')
    obtain ⟨rfl, rfl, rfl, rfl⟩ : i = 1 ∧ y = 1 ∧ k = 1 ∧ x = 1 := by dsimp only at h1 h2 h3 h4; /-> h1 : ¬x = 0;  h2 : ¬i = 0;  h3 : ¬k = 0;  h4 : ¬y = 0 -/ omega
    --> ⊢ OpLe (blk sec2 sec2 (gate fun y x => V' x * V y) (1, 1) (1, 1)) (r * r')
    refine ((h'.thin h s' s r1 r0).submatrix Function.injective_id Prod.swap_injective).congr fun ⟨i, y⟩ ⟨k, x⟩ => ?_
    --> x✝¹ x✝ : A × A;  i y k x : A
    --> ⊢ (thin (excT V') (excT V)).submatrix id Prod.swap (i, y) (k, x) = blk sec2 sec2 (gate fun y x => V' x * V y) (1, 1) (1, 1) (i, y) (k, x)
    simp [thin_apply, excT, exc, blk, gate, ite_and]
    --> ⊢ (if k = 0 then 0 else if y = 0 then 0 else if x = 0 then 0 else if i = 0 then 0 else ∑ x_1, V' x_1 i x * V x_1 y k) = if i = 0 then 0 else if y = 0 then 0 else if k = 0 then 0 else if x = 0 then 0 else (V' x * V y) i k
    split_ifs <;> try rfl
    --> h✝³ : ¬k = 0;  h✝² : ¬y = 0;  h✝¹ : ¬x = 0;  h✝ : ¬i = 0
    --> ⊢ ∑ x_1, V' x_1 i x * V x_1 y k = (V' x * V y) i k
    exact sum_congr rfl fun c _ => by rw [(s' ..).1, (s' ..).2, (s' ..).1, (s ..).1]
  --> ⊢ ∀ (y i k : A), (gate fun y x => V' x * V y)ᵀ (k, 0) (i, y) = (V' 0 * V y) i k
  all_goals exact fun y i k => sum_congr rfl fun c _ => by dsimp only [Prod.swap] <;> grind [Sym3]

#yield
lemma chain_le {n : ℕ} {G : Fin n → A → A → Matrix A A ℝ} {c : Fin n → ℝ} (h : ∀ i, OpLe (gate (G i)) (c i)) :
    OpLe (gate fun y x : Fin n → A => (List.ofFn fun i => G i (y i) (x i)).prod) (∏ i, c i) := by
  induction n with
  --> G : Fin 0 → A → A → Matrix A A ℝ;  c : Fin 0 → ℝ;  h : ∀ (i : Fin 0), OpLe (gate (G i)) (c i)
  | zero => exact OpLe.one.congr fun ⟨_, a⟩ ⟨_, b⟩ => by simp [gate, one_apply, Subsingleton.elim a b]
  | succ n ih =>
    --> ih : ∀ {G : Fin n → A → A → Matrix A A ℝ} {c : Fin n → ℝ}, (∀ (i : Fin n), OpLe (gate (G i)) (c i)) → OpLe (gate fun y x => (List.ofFn fun i => G i (y i) (x i)).prod) (∏ i, c i)
    --> G : Fin (n + 1) → A → A → Matrix A A ℝ;  c : Fin (n + 1) → ℝ
    --> h : ∀ (i : Fin (n + 1)), OpLe (gate (G i)) (c i)
    rw [Fin.prod_univ_succ]
    --> ⊢ OpLe (gate fun y x => (List.ofFn fun i => G i (y i) (x i)).prod) (c 0 * ∏ i, c i.succ)
    let e := ((Equiv.refl A).prodCongr (Fin.consEquiv fun _ : Fin (n + 1) => A).symm).trans (Equiv.prodAssoc ..).symm
    refine ((((h 0).submatrix Function.injective_id Prod.swap_injective).pcomp (ih fun i => h i.succ)).submatrix
      e.injective ((e.trans ((Equiv.prodComm ..).prodCongr (.refl _))).trans (Equiv.prodAssoc ..)).injective).congr
      fun _ _ => ?_
    --> x✝¹ x✝ : A × (Fin (n + 1) → A)
    --> ⊢ (pcomp ((gate (G 0)).submatrix id Prod.swap) (gate fun y x => (List.ofFn fun i => G i.succ (y i) (x i)).prod)).submatrix (⇑e) (⇑((e.trans ((Equiv.prodComm A A).prodCongr (Equiv.refl (Fin n → A)))).trans (Equiv.prodAssoc A A (Fin n → A)))) x✝¹ x✝ = gate (fun y x => …) x✝¹ x✝
    simp only [List.ofFn_succ]
    --> ⊢ … = gate (fun y x => (G 0 (y 0) (x 0) :: List.ofFn fun i => G i.succ (y i.succ) (x i.succ)).prod) x✝¹ x✝
    rfl

variable {W : ℕ} [NeZero W]

#yield
lemma ring_le {G : Fin W → A → A → Matrix A A ℝ} {c : Fin W → ℝ} (h : ∀ i, OpLe (gate (G i)) (c i)) (k) (s : Finset A)
    (hs : ∀ y x, ∀ a ∉ s, ∀ b, G k y x a b = 0) : OpLe (mpo G) (#s * ∏ i, c i) := by
  have e (a : s) := (Prod.mk_right_injective a.1).comp ((Equiv.addRight k).surjective.injective_comp_right (γ := A))
  --> e : ∀ (a : ↥s), Function.Injective (Prod.mk ↑a ∘ fun g => g ∘ ⇑(Equiv.addRight k))
  refine ((OpLe.sum fun a => (chain_le fun i => h (i + k)).submatrix (e a) (e a)).congr fun y x => ?_).mono ?_
  --> y x : Fin W → A
  --> ⊢ (∑ k_1, (gate fun y x => (List.ofFn fun i => G (i + k) (y i) (x i)).prod).submatrix (Prod.mk ↑k_1 ∘ fun g => g ∘ ⇑(Equiv.addRight k)) (Prod.mk ↑k_1 ∘ fun g => g ∘ ⇑(Equiv.addRight k))) y x = mpo G y x
  · rw [mpo, of_apply, ← cyc_rot _ k, cyc_eq_trace, trace, ← sum_subset (subset_univ s), ← sum_coe_sort s, Matrix.sum_apply]
    --> ⊢ ∑ c, … (Prod.mk ↑c ∘ fun g => g ∘ ⇑(Equiv.addRight k)) (Prod.mk ↑c ∘ fun g => g ∘ ⇑(Equiv.addRight k)) y x = ∑ i, (List.ofFn fun i => G (i + k) (y (i + k)) (x (i + k))).prod.diag ↑i
    · rfl
    --> ⊢ ∀ x_1 ∈ univ, x_1 ∉ s → (List.ofFn fun i => G (i + k) (y (i + k)) (x (i + k))).prod.diag x_1 = 0
    obtain ⟨n, rfl⟩ := Nat.exists_eq_add_one_of_ne_zero (NeZero.ne W)
    --> n : ℕ;  G : Fin (n + 1) → A → A → Matrix A A ℝ;  c : Fin (n + 1) → ℝ
    --> h : ∀ (i : Fin (n + 1)), OpLe (gate (G i)) (c i);  k : Fin (n + 1);  y x : Fin (n + 1) → A
    simp +contextual [mul_apply, hs]
  --> ⊢ ∑ k_1, ∏ i, c (i + k) ≤ ↑(#s) * ∏ i, c i
  · simp [← Equiv.prod_comp (Equiv.addRight k) c]

#yield
lemma GateLe.ring {G : A → A → Matrix A A ℝ} {g} (h : GateLe G g) (hg : ∀ y x, g y x 1 1 ≤ 0.35) :
    Maj (sec ∘ ·) (sec ∘ ·) (mpo fun _ : Fin W => G) (mpo (fun _ => g) + Matrix.of fun _ _ => (Fintype.card A : ℝ) * 0.35 ^ W) := by
  intro p q
  --> p q : Fin W → Fin 2  ⊢ OpLe (blk (fun x => sec ∘ x) (fun x => sec ∘ x) (mpo fun x => G) p q) (… p q)
  have key (u : Fin W → Fin 2) : OpLe (mpo fun i y x => .of fun a b =>
      blk sec2 sec2 (gate G) (u i, p i) (u (i + 1), q i) (a, y) (b, x))
      (∏ i, g (p i) (q i) (u i) (u (i + 1)) + if u = 1 then (Fintype.card A : ℝ) * 0.35 ^ W else 0) := by
    have H (i) := h (u i, p i) (u (i + 1), q i)
    --> H : ∀ (i : Fin W), OpLe (blk sec2 sec2 (gate G) (u i, p i) (u (i + 1), q i)) (gate g (u i, p i) (u (i + 1), q i))
    split_ifs with e
    --> e : u = 1  ⊢ OpLe … (… + ↑(Fintype.card A) * 0.35 ^ W)
    · refine (ring_le (by exact H) 0 univ (by simp)).mono (le_add_of_nonneg_of_le (prod_nonneg fun i _ => (H i).1) ?_)
      --> ⊢ ↑(#univ) * ∏ i, gate g (u i, p i) (u (i + 1), q i) ≤ ↑(Fintype.card A) * 0.35 ^ W
      grw [prod_le_prod (g := fun _ => 0.35) (fun i _ => (H i).1) fun i _ => e ▸ hg ..]
      --> ⊢ ↑(#univ) * ∏ i, 0.35 ≤ ↑(Fintype.card A) * 0.35 ^ W
      simp
    --> e : ¬u = 1  ⊢ OpLe … (… + 0)
    · obtain ⟨k, hk : _ ≠ (1 : Fin 2)⟩ := Function.ne_iff.1 e
      --> k : Fin W;  hk : u k ≠ 1
      exact (ring_le (by exact H) k {0} (by simp +contextual [blk, show u k = 0 by omega])).mono (by simp [gate])
  refine ((OpLe.sum key).congr fun y x => ?_).mono (by simp [sum_add_distrib, mpo, cyc])
  --> y x : Fin W → A
  --> ⊢ (∑ k, mpo fun i y x => of fun a b => blk sec2 sec2 (gate G) (k i, p i) (k (i + 1), q i) (a, y) (b, x)) y x = blk (fun x => sec ∘ x) (fun x => sec ∘ x) (mpo fun x => G) p q y x
  simp only [Matrix.sum_apply, mpo, blk, of_apply, cyc, Fintype.prod_ite_zero, Prod.map, Prod.mk.injEq]
  --> ⊢ (∑ c, ∑ x_1, if ∀ (i : Fin W), (sec (x_1 i) = c i ∧ sec (y i) = p i) ∧ sec (x_1 (i + 1)) = c (i + 1) ∧ sec (x i) = q i then ∏ i, gate G (x_1 i, y i) (x_1 (i + 1), x i) else 0) = if sec ∘ y = p ∧ sec ∘ x = q then ∑ x_1, ∏ x_2, G (y x_2) (x x_2) (x_1 x_2) (x_1 (x_2 + 1)) else 0
  rw [sum_comm]
  --> ⊢ (∑ y_1, ∑ x_1, if ∀ (i : Fin W), (sec (y_1 i) = x_1 i ∧ sec (y i) = p i) ∧ sec (y_1 (i + 1)) = x_1 (i + 1) ∧ sec (x i) = q i then ∏ i, gate G (y_1 i, y i) (y_1 (i + 1), x i) else 0) = …
  split_ifs with e
  --> e : sec ∘ y = p ∧ sec ∘ x = q
  --> ⊢ (∑ y_1, ∑ x_1, if ∀ (i : Fin W), (sec (y_1 i) = x_1 i ∧ sec (y i) = p i) ∧ sec (y_1 (i + 1)) = x_1 (i + 1) ∧ sec (x i) = q i then ∏ i, gate G (y_1 i, y i) (y_1 (i + 1), x i) else 0) = ∑ x_1, ∏ x_2, G (y x_2) (x x_2) (x_1 x_2) (x_1 (x_2 + 1))
  · obtain ⟨rfl, rfl⟩ := e
    --> key : ∀ (u : Fin W → Fin 2), OpLe (mpo fun i y_1 x_1 => of fun a b => blk sec2 sec2 (gate G) (u i, (sec ∘ y) i) (u (i + 1), (sec ∘ x) i) (a, y_1) (b, x_1)) (∏ i, g ((sec ∘ y) i) ((sec ∘ x) i) (u i) (u (i + 1)) + …)
    --> ⊢ (∑ y_1, ∑ x_1, if ∀ (i : Fin W), (sec (y_1 i) = x_1 i ∧ sec (y i) = (sec ∘ y) i) ∧ sec (y_1 (i + 1)) = x_1 (i + 1) ∧ sec (x i) = (sec ∘ x) i then … else 0) = …
    exact sum_congr rfl fun a _ => (Fintype.sum_eq_single (sec ∘ a) fun u hu => if_neg fun e =>
      hu (funext fun i => (e i).1.1.symm)).trans (if_pos (by simp))
  --> e : ¬(sec ∘ y = p ∧ sec ∘ x = q)
  --> ⊢ (∑ y_1, ∑ x_1, if ∀ (i : Fin W), (sec (y_1 i) = x_1 i ∧ sec (y i) = p i) ∧ sec (y_1 (i + 1)) = x_1 (i + 1) ∧ sec (x i) = q i then ∏ i, gate G (y_1 i, y i) (y_1 (i + 1), x i) else 0) = 0
  · exact sum_eq_zero fun _ _ => sum_eq_zero fun _ _ => if_neg fun h => e ⟨funext (h · |>.1.2), funext (h · |>.2.2)⟩

#yield
lemma n2_exc (v : I → ℝ) : n2 v ^ 2 = |v 0| ^ 2 + n2 (exc * v) ^ 2 := by
  rw [n2_sq, n2_sq, sq_abs, ← Fintype.sum_ite_eq' 0 (v · ^ 2), ← sum_add_distrib]
  --> ⊢ ∑ i, v i ^ 2 = ∑ x, ((if x = 0 then v x ^ 2 else 0) + (exc * v) x ^ 2)
  exact sum_congr rfl fun i _ => by by_cases h : i = 0 <;> simp [exc, h]

#yield
lemma n2_le_exc (v : I → ℝ) : n2 v ≤ |v 0| + n2 (exc * v) :=
  le_of_sq (by positivity) (n2_exc v ▸ pow_add_pow_le (abs_nonneg _) (n2_nonneg _) two_ne_zero)

#yield
lemma exc_le (v : I → ℝ) : n2 (exc * v) ≤ n2 v := le_of_sq (by positivity) (by linarith [n2_exc v, sq_nonneg |v 0|])

#yield
lemma GateLe.gap {G : A → A → Matrix A A ℝ} {g} (h : GateLe G g) (hg : ∀ y x, g y x 1 1 ≤ 0.35) {θ η : ℝ} {ℓ}
    (hW : 56 ≤ W) (hA : Fintype.card A ≤ 400) (H : Crude (mpo fun _ : Fin W => g)ᵀ exc exc 0 θ θ)
    (hη : n2 (mps W (G · 0) - c • ℓ) ≤ η) : Gap (mpo fun _ : Fin W => G)ᵀ ℓ 1.415 (θ + 1e-6 + η) := by
  have := H.1
  --> this : 0 ≤ θ
  have := (n2_nonneg _).trans hη
  --> this : 0 ≤ η
  have h1 : OpLe (.of fun _ _ : Fin W → Fin 2 => (Fintype.card A : ℝ) * 0.35 ^ W) 1e-6 := .of_hs <| by
    --> ⊢ hs (of fun x x_1 => ↑(Fintype.card A) * 0.35 ^ W) ≤ 1e-6
    trans Fintype.card A * (2 * 0.35) ^ W
    --> ⊢ hs (of fun x x_1 => ↑(Fintype.card A) * 0.35 ^ W) ≤ ↑(Fintype.card A) * (2 * 0.35) ^ W
    · exact le_of_sq (by positivity) (by simp [hs_sq, mul_pow]; /-> ⊢ 2 ^ W * (2 ^ W * (↑(Fintype.card A) ^ 2 * (0.35 ^ W) ^ 2)) ≤ ↑(Fintype.card A) ^ 2 * ((2 ^ W) ^ 2 * (0.35 ^ W) ^ 2) -/ linarith)
    --> ⊢ ↑(Fintype.card A) * (2 * 0.35) ^ W ≤ 1e-6
    · grw [hA, pow_le_pow_of_le_one (by norm_num) (by norm_num) hW]
      --> ⊢ ↑400 * (2 * 0.35) ^ 56 ≤ 1e-6
      norm_num
  --> h1 : OpLe (of fun x x_1 => ↑(Fintype.card A) * 0.35 ^ W) 1e-6
  have h2 := ((h.ring (W := W) hg).T.crude (w := exc) (w' := exc) (o := 0) (o' := 0) (c := θ + 1e-6) (θ := θ + 1e-6)
    (by simp [funext_iff]) ⟨by positivity, by positivity, fun x => by
      --> x : (Fin W → Fin 2) → ℝ
      --> ⊢ n2 (exc * ((mpo fun x => g) + of fun x x_1 => ↑(Fintype.card A) * 0.35 ^ W)ᵀ *ᵥ x) ≤ (θ + 1e-6) * |x 0| + (θ + 1e-6) * n2 (exc * x)
      grw [transpose_add, add_mulVec, mul_add, n2_add, H.3, exc_le (_ *ᵥ _), h1.T.2, n2_le_exc x]
      --> ⊢ θ * |x 0| + θ * n2 (exc * x) + 1e-6 * (|x 0| + n2 (exc * x)) ≤ (θ + 1e-6) * |x 0| + (θ + 1e-6) * n2 (exc * x)
      linarith⟩).3
  --> h2 : ∀ (x : (Fin W → A) → ℝ), n2 ((exc ∘ fun x => sec ∘ x) * (mpo fun x => G)ᵀ *ᵥ x) ≤ (θ + 1e-6) * |x 0| + (θ + 1e-6) * n2 ((exc ∘ fun x => sec ∘ x) * x)
  rw [show exc ∘ (fun x : Fin W → A => sec ∘ x) = exc from funext fun x => if_congr (by simp [funext_iff]) rfl rfl] at h2
  --> h2 : ∀ (x : (Fin W → A) → ℝ), n2 (exc * (mpo fun x => G)ᵀ *ᵥ x) ≤ (θ + 1e-6) * |x 0| + (θ + 1e-6) * n2 (exc * x)
  refine ⟨by norm_num, by positivity, fun v => |v 0| + n2 (exc * v), fun v => le_of_sq (by positivity) ?_,
    fun a b => ?_, fun v hv => ⟨n2_le_exc v, ?_⟩⟩ <;> beta_reduce
  --> v : (Fin W → A) → ℝ  ⊢ (|v 0| + n2 (exc * v)) ^ 2 ≤ (1.415 * n2 v) ^ 2
  · linarith [n2_exc v, sq_nonneg (|v 0| - n2 (exc * v)), sq_nonneg (n2 v)]
  --> a b : (Fin W → A) → ℝ
  --> ⊢ |(a - b) 0| + n2 (exc * (a - b)) ≤ |a 0| + n2 (exc * a) + (|b 0| + n2 (exc * b))
  · grw [mul_sub, n2_sub, Pi.sub_apply, abs_sub]
    --> ⊢ |a 0| + |b 0| + (n2 (exc * a) + n2 (exc * b)) ≤ |a 0| + n2 (exc * a) + (|b 0| + n2 (exc * b))
    linarith
  --> v : (Fin W → A) → ℝ;  hv : ℓ ⬝ᵥ v = 0
  --> ⊢ |((mpo fun x => G)ᵀ *ᵥ v) 0| + n2 (exc * (mpo fun x => G)ᵀ *ᵥ v) ≤ (θ + 1e-6 + η) * (|v 0| + n2 (exc * v))
  · have := abs_dot_le (mps W (G · 0) - c • ℓ) v
    --> this : |((mps W fun x => G x 0) - c • ℓ) ⬝ᵥ v| ≤ n2 ((mps W fun x => G x 0) - c • ℓ) * n2 v
    grw [hη, sub_dotProduct, smul_dotProduct, hv, smul_zero, sub_zero, n2_le_exc v] at this
    --> this : |(mps W fun x => G x 0) ⬝ᵥ v| ≤ η * (|v 0| + n2 (exc * v))
    exact (add_le_add this (h2 v)).trans (by linarith)

#yield
lemma seg_succ (M : ℕ → Matrix I I ℝ) (s a) : seg M s (a + 1) = M s * seg M (s + 1) a := by
  induction a with
  --> ⊢ seg M s (0 + 1) = M s * seg M (s + 1) 0
  | zero => simp [seg]
  --> ih : seg M s (a + 1) = M s * seg M (s + 1) a  ⊢ seg M s (a + 1 + 1) = M s * seg M (s + 1) (a + 1)
  | succ a ih => rw [seg, ih, seg, mul_assoc, add_assoc, add_comm 1]

#yield
/-- The norm of `E` without its vacuum row and column, from three Schatten norms. -/
theorem schatten {E : Matrix I I ℝ} {k : ℕ} {θ c : ℝ} (ν : ℕ → ℕ → ℕ → ℝ) (τ : ℕ → ℝ) (h0 : ∀ s, ∀ a ≤ 2 * k + 6, ν s a 0 = seg (alter E) s a 0 0)
    (h1 : ∀ s a b, ν s a (b + 1) = ν s (a + 1) b - ν s a 0 * ν (s + a) 1 b)
    (hτ : ∀ j, τ j = (seg (alter E) 0 (2 * j + 2)).trace - ∑ l ∈ range (2 * j + 2), ν l (2 * j + 2 - l) l)
    (h : 0 ≤ θ ∧ ν 0 1 1 ≤ θ ^ 2 ∧ c < θ ^ 2 ∧ τ (k + 2) - 2 * c * τ (k + 1) + c ^ 2 * τ k < (θ ^ 2) ^ (k + 1) * (θ ^ 2 - c) ^ 2) :
    Crude Eᵀ exc exc 0 θ θ := by
  obtain ⟨θ0, h2, hc, h3⟩ := h
  --> θ0 : 0 ≤ θ;  h2 : ν 0 1 1 ≤ θ ^ 2;  hc : c < θ ^ 2
  --> h3 : τ (k + 2) - 2 * c * τ (k + 1) + c ^ 2 * τ k < (θ ^ 2) ^ (k + 1) * (θ ^ 2 - c) ^ 2
  set Q : Matrix I I ℝ := diagonal exc
  have hQ : Q = 1 - single 0 0 1 := by ext i j; simp only [Q, diagonal_apply, exc, Matrix.sub_apply, one_apply, single_apply]; /-> i j : I  ⊢ (if i = j then if i = 0 then 0 else 1 else 0) = (if i = j then 1 else 0) - if 0 = i ∧ 0 = j then 1 else 0 -/ grind
  have QQ : Q * Q = Q := by simp +contextual [Q, exc]
  have Qv (v) : exc * v = Q *ᵥ v := funext fun i => (mulVec_diagonal ..).symm
  have QT : Qᵀ = Q := diagonal_transpose _
  clear_value Q
  let M (s) := Q * alter E s
  have hν (s a b) (h : a + b ≤ 2 * k + 6) : ν s a b = (seg (alter E) s a * seg M (s + a) b) 0 0 := by
    induction b generalizing s a with
    --> h : a + 0 ≤ 2 * k + 6  ⊢ ν s a 0 = (seg (alter E) s a * seg M (s + a) 0) 0 0
    | zero => simp [seg, h0 s a h]
    | succ b ih =>
      --> ih : ∀ (s a : ℕ), a + b ≤ 2 * k + 6 → ν s a b = (seg (alter E) s a * seg M (s + a) b) 0 0
      --> h : a + (b + 1) ≤ 2 * k + 6  ⊢ ν s a (b + 1) = (seg (alter E) s a * seg M (s + a) (b + 1)) 0 0
      rw [h1, ih _ _ (by omega), ih _ _ (by omega), h0 _ _ (by omega), seg_succ M]
      --> ⊢ (seg (alter E) s (a + 1) * seg M (s + (a + 1)) b) 0 0 - seg (alter E) s a 0 0 * (seg (alter E) (s + a) 1 * seg M (s + a + 1) b) 0 0 = (seg (alter E) s a * (M (s + a) * seg M (s + a + 1) b)) 0 0
      simp only [seg, one_mul, add_zero, M, mul_assoc, add_assoc]
      --> ⊢ (seg (alter E) s a * (alter E (s + a) * seg (fun s => Q * alter E s) (s + (a + 1)) b)) 0 0 - seg (alter E) s a 0 0 * (alter E (s + a) * seg (fun s => Q * alter E s) (s + (a + 1)) b) 0 0 = (seg (alter E) s a * (Q * (alter E (s + a) * seg (fun s => Q * alter E s) (s + (a + 1)) b))) 0 0
      generalize alter E (s + a) * _ = Y
      --> Y : Matrix I I ℝ
      --> ⊢ (seg (alter E) s a * Y) 0 0 - seg (alter E) s a 0 0 * Y 0 0 = (seg (alter E) s a * (Q * Y)) 0 0
      simp [hQ, mul_apply, single_apply, one_apply, sub_mul, mul_sub, ite_and]
  have ht (j) (hj : j ≤ k + 2) (l a) (h : l + a = 2 * j + 2) : (seg (alter E) l a * seg M (2 * j + 2) l).trace =
      (seg (alter E) 0 (2 * j + 2)).trace - ∑ l ∈ range l, ν l (2 * j + 2 - l) l := by
    induction l generalizing a with
    --> h : 0 + a = 2 * j + 2
    --> ⊢ (seg (alter E) 0 a * seg M (2 * j + 2) 0).trace = (seg (alter E) 0 (2 * j + 2)).trace - ∑ l ∈ range 0, ν l (2 * j + 2 - l) l
    | zero => rw [← h]; /-> ⊢ (seg (alter E) 0 a * seg M (0 + a) 0).trace = (seg (alter E) 0 (0 + a)).trace - ∑ l ∈ range 0, ν l (0 + a - l) l -/ simp [seg]
    | succ l ih =>
      --> ih : ∀ (a : ℕ), l + a = 2 * j + 2 → (seg (alter E) l a * seg M (2 * j + 2) l).trace = (seg (alter E) 0 (2 * j + 2)).trace - ∑ l ∈ range l, ν l (2 * j + 2 - l) l
      --> h : l + 1 + a = 2 * j + 2
      --> ⊢ (seg (alter E) (l + 1) a * seg M (2 * j + 2) (l + 1)).trace = (seg (alter E) 0 (2 * j + 2)).trace - ∑ l ∈ range (l + 1), ν l (2 * j + 2 - l) l
      rw [sum_range_succ, ← sub_sub, ← ih (a + 1) (by omega), hν _ _ _ (by omega), Nat.add_sub_cancel' (by omega),
        show 2 * j + 2 - l = a + 1 by omega, seg, seg_succ, show M (2 * j + 2 + l) = Q * alter E l from
        congrArg (Q * ·) (if_congr (by omega) rfl rfl), ← mul_assoc, ← mul_assoc, trace_mul_cycle, hQ]
      --> ⊢ (alter E l * (seg (alter E) (l + 1) a * seg M (2 * j + 2) l) * (1 - single 0 0 1)).trace = (alter E l * seg (alter E) (l + 1) a * seg M (2 * j + 2) l).trace - (alter E l * seg (alter E) (l + 1) a * seg M (2 * j + 2) l) 0 0
      simp [mul_sub, ← mul_assoc, trace_mul_single]
  have hp (k j) : seg M (2 * k + 2) (2 * j) = (Q * E * Q * Eᵀ) ^ j := by
    induction j with
    --> ⊢ seg M (2 * k + 2) (2 * 0) = (Q * E * Q * Eᵀ) ^ 0
    | zero => rfl
    --> ih : seg M (2 * k + 2) (2 * j) = (Q * E * Q * Eᵀ) ^ j
    --> ⊢ seg M (2 * k + 2) (2 * (j + 1)) = (Q * E * Q * Eᵀ) ^ (j + 1)
    | succ j ih => rw [mul_add, seg, seg, ih]; /-> ⊢ (Q * E * Q * Eᵀ) ^ j * M (2 * k + 2 + 2 * j) * M (2 * k + 2 + (2 * j + 1)) = (Q * E * Q * Eᵀ) ^ (j + 1) -/ simp [M, alter, pow_succ, mul_assoc, Nat.add_mod]
  have hq (j : ℕ) : ((Q * Eᵀ * Q)ᵀ * (Q * Eᵀ * Q)) ^ (j + 1) = (Q * E * Q * Eᵀ) ^ (j + 1) * Q := by
    induction j with
    --> ⊢ ((Q * Eᵀ * Q)ᵀ * (Q * Eᵀ * Q)) ^ (0 + 1) = (Q * E * Q * Eᵀ) ^ (0 + 1) * Q
    | zero => simp [QT, mul_assoc, ← mul_assoc Q Q, QQ]
    --> ih : ((Q * Eᵀ * Q)ᵀ * (Q * Eᵀ * Q)) ^ (j + 1) = (Q * E * Q * Eᵀ) ^ (j + 1) * Q
    --> ⊢ ((Q * Eᵀ * Q)ᵀ * (Q * Eᵀ * Q)) ^ (j + 1 + 1) = (Q * E * Q * Eᵀ) ^ (j + 1 + 1) * Q
    | succ j ih => rw [pow_succ, ih, pow_succ _ (j + 1)]; /-> ⊢ (Q * E * Q * Eᵀ) ^ (j + 1) * Q * ((Q * Eᵀ * Q)ᵀ * (Q * Eᵀ * Q)) = (Q * E * Q * Eᵀ) ^ (j + 1) * (Q * E * Q * Eᵀ) * Q -/ simp [QT, mul_assoc, ← mul_assoc Q Q, QQ]
  obtain ⟨x, u, e1, e2, e3⟩ := spectral (T := (Q * Eᵀ * Q)ᵀ * (Q * Eᵀ * Q)) (transpose_mul _ _)
  --> x : I → ℝ;  u : I → I → ℝ
  --> e1 : ∀ (i : I), n2 (u i) = 1 ∧ ((Q * Eᵀ * Q)ᵀ * (Q * Eᵀ * Q)) *ᵥ u i = x i • u i
  --> e2 : ∀ (j : ℕ), (((Q * Eᵀ * Q)ᵀ * (Q * Eᵀ * Q)) ^ j).trace = ∑ i, x i ^ j
  --> e3 : ∀ (ψ : I → ℝ) (j : ℕ), ψ ⬝ᵥ ((Q * Eᵀ * Q)ᵀ * (Q * Eᵀ * Q)) ^ j *ᵥ ψ = ∑ i, (u i ⬝ᵥ ψ) ^ 2 * x i ^ j
  have x0 (i) : 0 ≤ x i := by
    have := gram_dot (Q * Eᵀ * Q) (u i)
    --> this : u i ⬝ᵥ ((Q * Eᵀ * Q)ᵀ * (Q * Eᵀ * Q)) *ᵥ u i = n2 ((Q * Eᵀ * Q) *ᵥ u i) ^ 2
    rw [(e1 i).2, dotProduct_smul, ← n2_sq', (e1 i).1, one_pow, smul_eq_mul, mul_one] at this
    --> this : x i = n2 ((Q * Eᵀ * Q) *ᵥ u i) ^ 2
    exact this ▸ sq_nonneg _
  have e (j) (hj : j ≤ k + 2) : τ j = ∑ i, x i ^ (j + 1) := by
    rw [hτ, ← ht j hj _ 0 rfl, seg, one_mul, show seg M _ (2 * j + 2) = _ from hp j (j + 1), ← e2, hq, trace_mul_comm]
    --> ⊢ ((Q * E * Q * Eᵀ) ^ (j + 1)).trace = (Q * (Q * E * Q * Eᵀ) ^ (j + 1)).trace
    simp only [pow_succ', ← mul_assoc, QQ]
  have x1 (i) : x i ≤ θ ^ 2 := by
    contrapose! h3
    --> h3 : θ ^ 2 < x i  ⊢ (θ ^ 2) ^ (k + 1) * (θ ^ 2 - c) ^ 2 ≤ τ (k + 2) - 2 * c * τ (k + 1) + c ^ 2 * τ k
    have := sub_pos.2 hc
    --> this : 0 < θ ^ 2 - c
    refine le_trans (by have := x0 i; gcongr) ((single_le_sum (fun i _ => mul_nonneg (pow_nonneg (x0 i) (k + 1)) (sq_nonneg (x i - c))) (mem_univ i)).trans_eq ?_)
    --> ⊢ ∑ x_1, x x_1 ^ (k + 1) * (x x_1 - c) ^ 2 = τ (k + 2) - 2 * c * τ (k + 1) + c ^ 2 * τ k
    simp (disch := omega) only [e, mul_sum, ← sum_sub_distrib, ← sum_add_distrib]
    --> ⊢ … = ∑ x_1, (x x_1 ^ (k + 2 + 1) - 2 * c * x x_1 ^ (k + 1 + 1) + c ^ 2 * x x_1 ^ (k + 1))
    exact sum_congr rfl fun _ _ => by ring
  have a (v) : n2 ((Q * Eᵀ * Q) *ᵥ v) ≤ θ * n2 v := le_of_sq (by positivity) <| by
    --> v : I → ℝ  ⊢ n2 ((Q * Eᵀ * Q) *ᵥ v) ^ 2 ≤ (θ * n2 v) ^ 2
    have := e3 v 0
    --> this : v ⬝ᵥ ((Q * Eᵀ * Q)ᵀ * (Q * Eᵀ * Q)) ^ 0 *ᵥ v = ∑ i, (u i ⬝ᵥ v) ^ 2 * x i ^ 0
    simp only [pow_zero, one_mulVec, mul_one] at this
    --> this : v ⬝ᵥ v = ∑ x, (u x ⬝ᵥ v) ^ 2
    rw [← gram_dot, ← pow_one (_ᵀ * _), e3, mul_pow, n2_sq', this, mul_comm, sum_mul]
    --> ⊢ ∑ i, (u i ⬝ᵥ v) ^ 2 * x i ^ 1 ≤ ∑ i, (u i ⬝ᵥ v) ^ 2 * θ ^ 2
    exact sum_le_sum fun i _ => by grw [pow_one, x1]
  have b : n2 ((Q * Eᵀ) *ᵥ Pi.single 0 1) ≤ θ := le_of_sq θ0 <| le_of_eq_of_le (by
    --> ⊢ n2 ((Q * Eᵀ) *ᵥ Pi.single 0 1) ^ 2 = ν 0 1 1
    rw [← gram_dot, hν _ _ _ (by omega)]; simp [seg, M, alter, QT, mul_assoc, ← mul_assoc Q Q, QQ]) h2
  refine ⟨θ0, θ0, fun v => ?_⟩
  --> v : I → ℝ  ⊢ n2 (exc * Eᵀ *ᵥ v) ≤ θ * |v 0| + θ * n2 (exc * v)
  grw [← a, ← b, mul_comm _ |_|, ← n2_smul, ← n2_add, Qv, Qv, mulVec_mulVec, mulVec_mulVec, mul_assoc, QQ,
    ← mulVec_mulVec v _ Q, ← mulVec_smul, ← mulVec_add]
  --> ⊢ n2 ((Q * Eᵀ) *ᵥ v) ≤ n2 ((Q * Eᵀ) *ᵥ (v 0 • Pi.single 0 1 + Q *ᵥ v))
  refine (congrArg (n2 <| _ *ᵥ ·) (funext fun i => ?_)).le
  --> i : I  ⊢ v i = (v 0 • Pi.single 0 1 + Q *ᵥ v) i
  by_cases h : i = 0 <;> simp [← Qv, exc, h]

end MD

end

section -- M.Hats


-- Fixed majorants, and the contraction that they imply along a row.
settings
set_option autoImplicit false
namespace MD
open Finset Matrix Kronecker

variable {I J K A P Q : Type} [Fintype I] [Fintype J] [Fintype K] [Fintype A] [Fintype P] [Fintype Q]
  [DecidableEq P] [DecidableEq Q] [DecidableEq A] [Zero A] [DecidableEq I] [Zero I]

#yield
lemma Schur.le {m : Matrix J K ℚ} {w c} (h : Schur m w c) : OpLe (rat m) c :=
  .of_schur (w ·) (mod_cast h.1) (by simp only [rat, map_apply]; /-> ⊢ ∀ (j : K), 0 < ↑(w j) ∧ ∑ i, |↑(m i j)| * ∑ k, |↑(m i k)| * ↑(w k) ≤ ↑c ^ 2 * ↑(w j) -/ exact_mod_cast h.2)

#yield
lemma Short.le {v : J → ℚ} {c} (h : Short v c) : n2 (v ·) ≤ c := le_of_sq (mod_cast h.1) (by rw [n2_sq]; /-> ⊢ ∑ i, ↑(v i) ^ 2 ≤ ↑c ^ 2 -/ exact_mod_cast h.2)

#yield
lemma sn_nonneg {s : J → P} {x p} : 0 ≤ sn s x p := n2_nonneg _

#yield
lemma n2_sn' (s : J → P) (x) : n2 (sn s x) = n2 x := by simpa using n2_sn s x 1

#yield
lemma dot_sn (s : J → P) (x y) : |x ⬝ᵥ y| ≤ ∑ p, sn s x p * sn s y p := by
  refine le_trans (le_of_eq_of_le (congrArg _ ?_) (abs_sum_le_sum_abs _ _)) (sum_le_sum fun p _ => abs_dot_le _ _)
  --> ⊢ x ⬝ᵥ y = ∑ i, (fun i_1 => if s i_1 = i then x i_1 else 0) ⬝ᵥ fun i_1 => if s i_1 = i then y i_1 else 0
  simp only [dotProduct]
  --> ⊢ ∑ i, x i * y i = ∑ i, ∑ x_1, (if s x_1 = i then x x_1 else 0) * if s x_1 = i then y x_1 else 0
  rw [sum_comm]
  --> ⊢ ∑ i, x i * y i = ∑ y_1, ∑ x_1, (if s y_1 = x_1 then x y_1 else 0) * if s y_1 = x_1 then y y_1 else 0
  simp

variable [Zero P]

#yield
lemma sn_zero {s : I → P} (ho : ∀ i, s i = 0 ↔ i = 0) (x) : sn s x 0 = |x 0| := by simp [sn, ho, n2, Real.sqrt_sq_eq_abs]

#yield
lemma Hat.after {s : I → P} {t : J → Q} {M : A → Matrix I I ℝ} {m : Fin 2 → Matrix P P ℚ} {F : Matrix J I ℝ} {q : Matrix Q P ℚ}
    (H : Hat s s sec M (rat <| m ·)) (q0 : ∀ a b, 0 ≤ rat q a b) (hq : ∀ x p, sn t (F *ᵥ x) p ≤ (rat q *ᵥ sn s x) p)
    {v u} (hv : ∀ p, sn s v p ≤ u p) : n2 (stack (F * M ·) *ᵥ v) ≤ n2 (rat (after q m) *ᵥ u) := by
  have e {J Q : Type} [Fintype J] [DecidableEq Q] (t : J → Q) (x : J × A → ℝ) (p b) :
      sn (Prod.map t sec) x (p, b) = sn sec (fun y => sn t (x ⟨·, y⟩) p) b :=
    (n2_prod' _).trans (congrArg n2 (funext fun y => by by_cases h : sec y = b <;> simp [sn, h]))
  rw [← n2_sn' (Prod.map t sec)]
  --> ⊢ n2 (sn (Prod.map t sec) ((stack fun x => F * M x) *ᵥ v)) ≤ n2 (rat (MD.after q m) *ᵥ u)
  refine n2_mono fun ⟨p, b⟩ => (abs_n2 _).trans_le ((e ..).trans_le ?_)
  --> x✝ : Q × Fin 2;  p : Q;  b : Fin 2
  --> ⊢ sn sec (fun y => sn t (fun x => ((stack fun x => F * M x) *ᵥ v) (x, y)) p) b ≤ (rat (MD.after q m) *ᵥ u) (p, b)
  trans ∑ r, rat q p r * sn (Prod.map s sec) (stack M *ᵥ v) (r, b)
  --> ⊢ … ≤ ∑ r, rat q p r * sn (Prod.map s sec) (stack M *ᵥ v) (r, b)
  · simp only [e]
    --> ⊢ … ≤ ∑ x, rat q p x * sn sec (fun y => sn s (fun x => (stack M *ᵥ v) (x, y)) x) b
    refine le_trans (le_trans (n2_mono fun y => ?_) (n2_sum _ _)) (sum_le_sum fun r _ => (n2_mul (q0 ..) _).le)
    --> y : A
    --> ⊢ |if sec y = b then … y else 0| ≤ (∑ j, fun i => rat q p j * if sec i = b then (fun y => sn s (fun x => (stack M *ᵥ v) (x, y)) j) i else 0) y
    rw [Finset.sum_apply]
    --> ⊢ … ≤ ∑ c, rat q p c * if sec y = b then (fun y => sn s (fun x => (stack M *ᵥ v) (x, y)) c) y else 0
    split_ifs
    --> h✝ : sec y = b  ⊢ |…| ≤ ∑ x, rat q p x * (fun y => sn s (fun x => (stack M *ᵥ v) (x, y)) x) y
    · exact (abs_n2 _).trans_le (le_of_eq_of_le (by rw [mulVec_mulVec]; rfl) (hq (M y *ᵥ v) p))
    --> h✝ : ¬sec y = b  ⊢ |0| ≤ ∑ x, rat q p x * 0
    · simp
  --> ⊢ ∑ r, rat q p r * sn (Prod.map s sec) (stack M *ᵥ v) (r, b) ≤ (rat (MD.after q m) *ᵥ u) (p, b)
  trans (rat q *ᵥ rat (m b) *ᵥ u) p
  --> ⊢ ∑ r, rat q p r * sn (Prod.map s sec) (stack M *ᵥ v) (r, b) ≤ (rat q *ᵥ rat (m b) *ᵥ u) p
  · exact sum_le_sum fun r _ => mul_le_mul_of_nonneg_left ((Maj.sn_le H _ _).trans
      (sum_le_sum fun k _ => mul_le_mul_of_nonneg_left (hv k) (H _ _).1)) (q0 ..)
  --> ⊢ (rat q *ᵥ rat (m b) *ᵥ u) p ≤ (rat (MD.after q m) *ᵥ u) (p, b)
  · rw [mulVec_mulVec]
    --> ⊢ ((rat q * rat (m b)) *ᵥ u) p ≤ (rat (MD.after q m) *ᵥ u) (p, b)
    simp [mulVec, rat, MD.after, mul_apply]

#yield
theorem Vac.of_hat {s : I → P} {M : A → Matrix I I ℝ} {m : Fin 2 → Matrix P P ℚ} {a φ} {u f : P → ℚ}
    (H : Hat s s sec M (rat <| m ·)) (ho : ∀ i, s i = 0 ↔ i = 0) (h1 : φ ⬝ᵥ a = 1) (h0 : 1 ≤ φ 0)
    (ha : ∀ p, sn s a p ≤ u p) (hφ : ∀ p, sn s φ p ≤ f p) (θ c x : ℚ) (w0 w1 w2 : P → ℚ)
    (h : Short u 1.01 ∧ Short f 1.01 ∧ Schur (qHat u f) w0 1.02 ∧ Schur (after (qHat u f) m * lift0 f) w1 θ ∧
      Short (after (qHat u f) m *ᵥ u) c ∧ Schur (after (.of fun _ : Unit => f) m * lift0 f) w2 x) : Vac M a φ θ c x := by
  obtain ⟨c1, c2, c3, c4, c5, c6⟩ := h
  --> c1 : Short u 1.01;  c2 : Short f 1.01;  c3 : Schur (qHat u f) w0 1.02
  --> c4 : Schur (after (qHat u f) m * lift0 f) w1 θ;  c5 : Short (after (qHat u f) m *ᵥ u) c
  --> c6 : Schur (after (of fun x => f) m * lift0 f) w2 x
  have u0 (p) := sn_nonneg.trans (ha p)
  --> u0 : ∀ (p : P), 0 ≤ ↑(u p)
  have f0 (p) := sn_nonneg.trans (hφ p)
  --> f0 : ∀ (p : P), 0 ≤ ↑(f p)
  have rm {Q : Type} (a : Matrix Q P ℚ) (b : Matrix P P ℚ) : rat (a * b) = rat a * rat b := Matrix.map_mul (f := Rat.castHom ℝ)
  have l0 (p q) : 0 ≤ rat (lift0 f) p q := Rat.cast_nonneg.2 (by rw [lift0, of_apply]; /-> p q : P  ⊢ 0 ≤ if p = 0 then if q = 0 then 0 else |f q| else if p = q then 1 else 0 -/ positivity)
  have q0 (p q) : 0 ≤ rat (qHat u f) p q := by
    rw [qHat, rm]
    --> ⊢ 0 ≤ (rat (lift0 f) * rat (of fun p q => (if p = q then 1 else 0) + |u p| * |f q|)) p q
    exact sum_nonneg fun r _ => mul_nonneg (l0 ..) (Rat.cast_nonneg.2 (by rw [of_apply]; /-> r : P;  x✝ : r ∈ univ  ⊢ 0 ≤ (if r = q then 1 else 0) + |u r| * |f q| -/ positivity))
  have dφ (v) : |φ ⬝ᵥ v| ≤ ∑ p, f p * sn s v p :=
    (dot_sn s _ _).trans (sum_le_sum fun p _ => mul_le_mul_of_nonneg_right (hφ p) sn_nonneg)
  have hJ (v) (hv : φ ⬝ᵥ v = 0) (p) : sn s v p ≤ (rat (lift0 f) *ᵥ sn s v) p := by
    obtain rfl | hp := eq_or_ne p 0
    --> ⊢ sn s v 0 ≤ (rat (lift0 f) *ᵥ sn s v) 0
    · refine le_trans ?_ ((dφ (v - Pi.single 0 (v 0))).trans (sum_le_sum fun p _ => ?_))
      --> ⊢ sn s v 0 ≤ |φ ⬝ᵥ (v - Pi.single 0 (v 0))|
      · simpa [hv, sn_zero ho] using le_mul_of_one_le_left (abs_nonneg (v 0)) (h0.trans (le_abs_self _))
      --> x✝ : p ∈ univ  ⊢ ↑(f p) * sn s (v - Pi.single 0 (v 0)) p ≤ (fun j => rat (lift0 f) 0 j) p * sn s v p
      obtain rfl | hp := eq_or_ne p 0
      --> x✝ : 0 ∈ univ  ⊢ ↑(f 0) * sn s (v - Pi.single 0 (v 0)) 0 ≤ (fun j => rat (lift0 f) 0 j) 0 * sn s v 0
      · simp [sn_zero ho, rat, lift0]
      --> hp : p ≠ 0
      refine (congrArg₂ _ (by simp [rat, lift0, hp, abs_of_nonneg (f0 p)]) (congrArg n2 (funext fun i => ?_))).le
      --> i : I  ⊢ (if s i = p then (v - Pi.single 0 (v 0)) i else 0) = if s i = p then v i else 0
      exact ite_congr rfl (fun e => by simp [mt (ho i).2 (e ▸ hp)]) fun _ => rfl
    --> hp : p ≠ 0
    · simp [mulVec, dotProduct, rat, lift0, hp, apply_ite Rat.cast]
  have perp (v) : φ ⬝ᵥ oblq a φ *ᵥ v = 0 := by simp [oblq_apply, h1]
  have hq (v p) : sn s (oblq a φ *ᵥ v) p ≤ (rat (qHat u f) *ᵥ sn s v) p := by
    rw [qHat, rm, ← mulVec_mulVec]
    --> ⊢ sn s (oblq a φ *ᵥ v) p ≤ (rat (lift0 f) *ᵥ rat (of fun p q => (if p = q then 1 else 0) + |u p| * |f q|) *ᵥ sn s v) p
    refine (hJ _ (perp v) p).trans (sum_le_sum fun r _ => mul_le_mul_of_nonneg_left ?_ (l0 ..))
    --> r : P;  x✝ : r ∈ univ
    --> ⊢ sn s (oblq a φ *ᵥ v) r ≤ (rat (of fun p q => (if p = q then 1 else 0) + |u p| * |f q|) *ᵥ sn s v) r
    trans sn s v r + |φ ⬝ᵥ v| * sn s a r
    --> ⊢ sn s (oblq a φ *ᵥ v) r ≤ sn s v r + |φ ⬝ᵥ v| * sn s a r
    · grw [sn, sn, sn, ← n2_smul, ← n2_sub, oblq_apply]
      --> ⊢ (n2 fun i => if s i = r then (v - (φ ⬝ᵥ v) • a) i else 0) ≤ n2 ((fun i => if s i = r then v i else 0) - (φ ⬝ᵥ v) • fun i => if s i = r then a i else 0)
      exact (congrArg n2 (funext fun i => by by_cases h : s i = r <;> simp [h])).le
    --> ⊢ sn s v r + |φ ⬝ᵥ v| * sn s a r ≤ (rat (of fun p q => (if p = q then 1 else 0) + |u p| * |f q|) *ᵥ sn s v) r
    · have := u0 r
      --> this : 0 ≤ ↑(u r)
      grw [ha, dφ, mul_comm]
      --> ⊢ sn s v r + ↑(u r) * ∑ p, ↑(f p) * sn s v p ≤ …
      simp [mulVec, dotProduct, rat, add_mul, sum_add_distrib, apply_ite Rat.cast, abs_of_nonneg (u0 _), abs_of_nonneg (f0 _),
        mul_sum, mul_assoc]
  have nn {v u} (h : ∀ p, sn s v p ≤ u p) : n2 v ≤ n2 u := n2_sn' s v ▸ n2_mono fun p => (abs_n2 _).trans_le (h p)
  refine ⟨h1, (nn ha).trans (by simpa using c1.le), (nn hφ).trans (by simpa using c2.le),
    ⟨by norm_num, fun v => (nn (hq v)).trans ((c3.le.2 _).trans (by simp [n2_sn']))⟩, fun v => ?_, fun v hv => ?_⟩
  --> v : I → ℝ  ⊢ n2 ((stack fun x => oblq a φ * M x) *ᵥ v) ≤ ↑θ * n2 (oblq a φ *ᵥ v) + ↑c * |φ ⬝ᵥ v|
  · conv_lhs => rw [← sub_add_cancel v ((φ ⬝ᵥ v) • a), ← oblq_apply]
    --> ⊢ n2 ((stack fun x => oblq a φ * M x) *ᵥ (oblq a φ *ᵥ v + (φ ⬝ᵥ v) • a)) ≤ …
    grw [mulVec_add, n2_add, mulVec_smul, n2_smul, H.after q0 hq ha, H.after q0 hq (hJ _ (perp v)), mulVec_mulVec, ← rm,
      c4.le.2, n2_sn', mul_comm |_|, ← c5.le]
    --> ⊢ ↑θ * n2 (oblq a φ *ᵥ v) + n2 (rat (after (qHat u f) m) *ᵥ fun p => ↑(u p)) * |φ ⬝ᵥ v| ≤ ↑θ * n2 (oblq a φ *ᵥ v) + (n2 fun x => ↑((after (qHat u f) m *ᵥ u) x)) * |φ ⬝ᵥ v|
    exact le_of_eq (congrArg (_ + n2 · * _) (funext fun p => by simp [mulVec, dotProduct, rat]))
  --> v : I → ℝ;  hv : φ ⬝ᵥ v = 0  ⊢ (n2 fun x => φ ⬝ᵥ M x *ᵥ v) ≤ ↑x * n2 v
  · have := H.after (t := (id : Unit → Unit)) (F := .of fun _ => φ) (q := .of fun _ => f) (fun _ => f0)
      (fun x p => le_of_eq_of_le (by simp [sn, n2, Real.sqrt_sq_eq_abs, mulVec]) (dφ x)) (hJ v hv)
    --> this : n2 ((stack fun x => (of fun x => φ) * M x) *ᵥ v) ≤ n2 (rat (after (of fun x => f) m) *ᵥ rat (lift0 f) *ᵥ sn s v)
    grw [mulVec_mulVec, ← rm, c6.le.2, n2_sn', n2_stack] at this
    --> this : (n2 fun y => n2 (((of fun x => φ) * M y) *ᵥ v)) ≤ ↑x * n2 v
    exact le_trans (n2_mono fun y => le_of_eq_of_le (by rw [← mulVec_mulVec]; rfl) (abs_le_n2 _ ())) this

#yield
lemma Maj.mix {s : I → P} {F m} (H : Maj s s F (rat m)) (ho : ∀ i, s i = 0 ↔ i = 0) (h : Short (fun p => if p = 0 then 0 else m p 0) 0.155 ∧
    OpLe (rat <| .of fun p q => if p = 0 ∨ q = 0 then 0 else m p q) (0.37 : ℚ)) : Crude F exc exc 0 0.155 0.37 := by
  rw [← show exc ∘ s = exc from funext fun i => if_congr (ho i) rfl rfl]
  --> ⊢ Crude F (exc ∘ s) (exc ∘ s) 0 0.155 0.37
  refine H.crude ho (.of_op (by simp [exc]) (le_of_eq_of_le (congrArg n2 (funext fun p => ?_)) (h.1.le.trans (by simp)))
    ((h.2.mono (by simp)).congr fun p q => ?_)) <;> simp [exc, rat, apply_ite Rat.cast]
  --> p q : P
  --> ⊢ (if p = 0 ∨ q = 0 then 0 else ↑(m p q)) = if q = 0 then 0 else (if p = 0 then 0 else ↑(m p q)) / if q = 0 then 0 else 1
  grind

#yield
lemma rat_thin (x : Fin 2 → Matrix P P ℚ) (y : Fin 2 → Matrix Q Q ℚ) : rat (thinQ x y) = thin (rat <| x ·) (rat <| y ·) := by
  ext; /-> i✝ j✝ : P × Q  ⊢ rat (thinQ x y) i✝ j✝ = thin (fun x_1 => rat (x x_1)) (fun x => rat (y x)) i✝ j✝ -/ simp [rat, thinQ, thin_apply]

#yield
lemma Hat.mix [Zero J] [DecidableEq J] {s : I → P} {X : A → Matrix I I ℝ} {Y : A → Matrix J J ℝ}
    {x : Fin 2 → Matrix P P ℚ} {y : Fin 2 → Matrix (Fin 2) (Fin 2) ℚ} (H : Hat s s sec X (rat <| x ·))
    (H' : Hat sec sec sec Y (rat <| y ·)) (w) (ho : ∀ i, s i = 0 ↔ i = 0 := by simp [Prod.ext_iff])
    (h : MixQ (thinQ x (y · |>.transpose)) w := by decide +kernel) : Mix (MD.thin X fun m => (Y m)ᵀ) := by
  have h1 : Maj (Prod.map s sec) (Prod.map s sec) (MD.thin X fun m => (Y m)ᵀ) (rat (thinQ x (y · |>.transpose))) := by
    rw [rat_thin]; /-> ⊢ Maj (Prod.map s sec) (Prod.map s sec) (MD.thin X fun m => (Y m)ᵀ) (MD.thin (fun x_1 => rat (x x_1)) fun x => rat (y x)ᵀ) -/ exact H.thin H'
  exact ⟨h1.mix (by simp [Prod.ext_iff, ho]) ⟨h.1 _ (.tail _ (.head _)), h.2.le⟩,
    h1.T.mix (m := (thinQ x (y · |>.transpose))ᵀ) (by simp [Prod.ext_iff, ho]) ⟨h.1 _ (.head _), h.2.le.T.congr fun _ _ => congrArg Rat.cast (if_congr or_comm rfl rfl)⟩⟩

variable [Zero J] [DecidableEq J] {R : A → Matrix I I ℝ} {R' : A → Matrix J J ℝ} {B : A → Matrix (I × A) (I × A) ℝ}

#yield
lemma vacR {j ω} (H : HatR R) (h1 : ω ⬝ᵥ j = 1) (h0 : 1 ≤ ω 0) (hj : ∀ p, sn sec j p ≤ hatω p)
    (hω : ∀ p, sn sec ω p ≤ hatω p) : Vac R j ω 0.33 0.435 1 := by
  simpa using Vac.of_hat H sec_eq_zero h1 h0 hj hω 0.33 0.435 1 ![1, 300] 1 1 (by decide +kernel)

#yield
lemma vacB {a φ} (H : HatB B) (h1 : φ ⬝ᵥ a = 1) (h0 : 1 ≤ φ 0) (ha : ∀ p, sn sec2 a p ≤ hata p)
    (hφ : ∀ p, sn sec2 φ p ≤ hatφ p) : Vac B a φ 0.395 0.38 0.355 := by
  simpa using Vac.of_hat H (by simp [Prod.ext_iff]) h1 h0 ha hφ 0.395 0.38 0.355 ![![126, 20], ![20, 1000]].uncurry
    ![![1, 71], ![52, 47]].uncurry ![![1, 992], ![67, 109]].uncurry (by refine ⟨?_, ?_, ?_, ?_, ?_, ?_⟩ <;> decide +kernel)

#yield
lemma mixRR (H : HatR R) (H' : HatR R') : Mix (thin R fun m => (R' m)ᵀ) := H.mix H' ![![1, 76], ![49, 43]].uncurry
#yield
lemma mixRb (H : HatR R) (H' : Hatb R') : Mix (thin R fun m => (R' m)ᵀ) := H.mix H' 1
#yield
lemma mixbb (H : Hatb R) (H' : Hatb R') : Mix (thin R fun m => (R' m)ᵀ) := H.mix H' 1
#yield
lemma mixBR (H : HatB B) (H' : HatR R') : Mix (thin B fun m => (R' m)ᵀ) :=
  H.mix H' ![![![1, 51], ![48, 40]], ![![48, 14], ![23, 23]]].uncurry.uncurry

#yield
lemma schur_b : Schur (Matrix.of fun p : _ × _ => hatb p.2 p.1) 1 2 := by decide +kernel

#yield
lemma opR (H : HatR R) : OpLe (stack R) 1.1 :=
  Maj.opLe H ((Schur.le (m := .of fun p : _ × _ => hatR p.2 p.1) (w := ![994, 112]) (c := 1.1) (by decide +kernel)).mono (by simp))

#yield
lemma opB (H : HatB B) : OpLe (stack B) 1.1 := Maj.opLe H ((Schur.le (m := .of fun p : _ × _ => hatB p.2 p.1)
  (w := ![![994, 68], ![35, 75]].uncurry) (c := 1.1) (by decide +kernel)).mono (by simp))

end MD

end

section -- M.Level1


-- Traces of powers of mixing channels.
settings
set_option autoImplicit false
namespace MD
open Finset Matrix Kronecker

variable {I J : Type} [Fintype I] [DecidableEq I] [Zero I] [Fintype J] [DecidableEq J] [Zero J]
  {F : Matrix I I ℝ} {ρ ℓ : I → ℝ} {W : ℕ} {x er el e1 hE : ℝ}

#yield
lemma Crude.exc_le (h : Crude F exc exc 0 0.155 0.37) (hx : 0.999 ≤ x) (hr : n2 (F *ᵥ ρ - x • ρ) ≤ 1e-3) :
    n2 (exc * ρ) ≤ 0.247 * |ρ 0| + 0.002 := by
  have := n2_sub (exc * F *ᵥ ρ) (exc * (F *ᵥ ρ - x • ρ))
  --> this : n2 (exc * F *ᵥ ρ - exc * (F *ᵥ ρ - x • ρ)) ≤ n2 (exc * F *ᵥ ρ) + n2 (exc * (F *ᵥ ρ - x • ρ))
  grw [← mul_sub, sub_sub_cancel, mul_smul_comm, n2_smul, ← le_abs_self, h.3, MD.exc_le (_ - _), hr, ← hx] at this
  --> this : 0.999 * n2 (exc * ρ) ≤ 0.155 * |ρ 0| + 0.37 * n2 (exc * ρ) + 1e-3
  linarith [abs_nonneg (ρ 0)]

#yield
lemma n2_le_vac (h : n2 (exc * ρ) ≤ 0.25 * |ρ 0|) : n2 ρ ≤ 1.031 * |ρ 0| :=
  le_of_sq (by positivity) (by grw [n2_exc, h]; /-> ⊢ |ρ 0| ^ 2 + (0.25 * |ρ 0|) ^ 2 ≤ (1.031 * |ρ 0|) ^ 2 -/ linarith [sq_nonneg |ρ 0|])

#yield
lemma dot_exc (ℓ ρ : I → ℝ) : |ℓ ⬝ᵥ ρ - ℓ 0 * ρ 0| ≤ n2 (exc * ℓ) * n2 (exc * ρ) := by
  refine le_of_eq_of_le (congrArg _ ?_) (abs_dot_le _ _)
  --> ⊢ ℓ ⬝ᵥ ρ - ℓ 0 * ρ 0 = (exc * ℓ) ⬝ᵥ (exc * ρ)
  rw [← Fintype.sum_ite_eq' 0 fun i => ℓ i * ρ i, dotProduct, ← sum_sub_distrib]
  --> ⊢ ∑ x, (ℓ x * ρ x - if x = 0 then ℓ x * ρ x else 0) = (exc * ℓ) ⬝ᵥ (exc * ρ)
  exact sum_congr rfl fun i _ => by by_cases h : i = 0 <;> simp [exc, h]

variable (hW : 56 ≤ W ∧ W ≤ 60)
include hW

#yield
theorem Mix.trace (h : Mix F) (hh : hs F ≤ hE) (hx : 0.999 ≤ x) (hρ : 0.99 ≤ |ρ 0|) (hℓ : 0.99 ≤ |ℓ 0|)
    (hr : n2 (F *ᵥ ρ - x • ρ) ≤ er) (hl : n2 (Fᵀ *ᵥ ℓ - x • ℓ) ≤ el) (h1 : |ℓ ⬝ᵥ (F *ᵥ ρ - x • ρ)| ≤ e1)
    (sr : er ≤ 1e-3) (sl : el ≤ 1e-3) (s1 : e1 ≤ 2e-5) :
    |(F ^ W).trace / x ^ W - 1| ≤ W * (1.11 * e1 + 1.99 * (el * er)) + 8e-21 * hE ^ 2 * 0.412 ^ (W - 56) := by
  have x0 : 0 < x := by linarith
  have r0 := (n2_nonneg _).trans hr
  --> r0 : 0 ≤ er
  have l0 := (n2_nonneg _).trans hl
  --> l0 : 0 ≤ el
  have e0 := (abs_nonneg _).trans h1
  --> e0 : 0 ≤ e1
  have e (F : Matrix I I ℝ) (ρ : I → ℝ) : (x⁻¹ • F) *ᵥ ((ρ 0)⁻¹ • ρ) - (ρ 0)⁻¹ • ρ = (ρ 0)⁻¹ • x⁻¹ • (F *ᵥ ρ - x • ρ) := by
    simp [smul_sub, x0.ne', smul_mulVec, mulVec_smul]
  have key {F : Matrix I I ℝ} {ρ er} (h : Crude F exc exc 0 0.155 0.37) (hr : n2 (F *ᵥ ρ - x • ρ) ≤ er)
      (hρ : 0.99 ≤ |ρ 0|) (sr : er ≤ 1e-3) : ((ρ 0)⁻¹ • ρ) 0 = 1 ∧ n2 (exc * (ρ 0)⁻¹ • ρ) ≤ 0.25 ∧
      n2 ((x⁻¹ • F) *ᵥ ((ρ 0)⁻¹ • ρ) - (ρ 0)⁻¹ • ρ) ≤ 1.012 * er := by
    refine ⟨inv_mul_cancel₀ (abs_pos.1 (by linarith)), ?_, ?_⟩
    --> ⊢ n2 (exc * (ρ 0)⁻¹ • ρ) ≤ 0.25
    · rw [mul_smul_comm, n2_smul, abs_inv, inv_mul_le_iff₀] <;> linarith [h.exc_le hx (hr.trans sr)]
    --> ⊢ n2 ((x⁻¹ • F) *ᵥ (ρ 0)⁻¹ • ρ - (ρ 0)⁻¹ • ρ) ≤ 1.012 * er
    · have := (n2_nonneg _).trans hr
      --> this : 0 ≤ er
      grw [e, n2_smul, n2_smul, hr, abs_inv, abs_inv, abs_of_pos x0, ← hρ, ← hx]
      --> ⊢ 0.99⁻¹ * (0.999⁻¹ * er) ≤ 1.012 * er
      linarith
  obtain ⟨a1, a2, a3⟩ := key h.1 hr hρ sr
  --> a1 : ((ρ 0)⁻¹ • ρ) 0 = 1;  a2 : n2 (exc * (ρ 0)⁻¹ • ρ) ≤ 0.25
  --> a3 : n2 ((x⁻¹ • F) *ᵥ (ρ 0)⁻¹ • ρ - (ρ 0)⁻¹ • ρ) ≤ 1.012 * er
  obtain ⟨b1, b2, b3⟩ := key h.2 hl hℓ sl
  --> b1 : ((ℓ 0)⁻¹ • ℓ) 0 = 1;  b2 : n2 (exc * (ℓ 0)⁻¹ • ℓ) ≤ 0.25
  --> b3 : n2 ((x⁻¹ • Fᵀ) *ᵥ (ℓ 0)⁻¹ • ℓ - (ℓ 0)⁻¹ • ℓ) ≤ 1.012 * el
  rw [← transpose_smul, mulVec_transpose] at b3
  --> b3 : n2 (((ℓ 0)⁻¹ • ℓ) ᵥ* (x⁻¹ • F) - (ℓ 0)⁻¹ • ℓ) ≤ 1.012 * el
  replace h1 : |((ℓ 0)⁻¹ • ℓ) ⬝ᵥ ((x⁻¹ • F) *ᵥ ((ρ 0)⁻¹ • ρ) - (ρ 0)⁻¹ • ρ)| ≤ 1.022 * e1 := by
    simp only [e, dotProduct_smul, smul_dotProduct, smul_eq_mul, abs_mul, abs_inv]
    --> ⊢ |ρ 0|⁻¹ * (|x|⁻¹ * (|ℓ 0|⁻¹ * |ℓ ⬝ᵥ (F *ᵥ ρ - x • ρ)|)) ≤ 1.022 * e1
    grw [h1, abs_of_pos x0, ← hρ, ← hℓ, ← hx]
    --> ⊢ 0.99⁻¹ * (0.999⁻¹ * (0.99⁻¹ * e1)) ≤ 1.022 * e1
    linarith
  replace hh : hs (x⁻¹ • F) ≤ 0.999⁻¹ * hE := by grw [hs_eq, ← hh, hs_eq, hx, ← n2_mul (by positivity)]; /-> ⊢ (n2 fun p => (x⁻¹ • F) p.1 p.2) ≤ n2 fun i => x⁻¹ * F i.1 i.2 -/ rfl
  clear key e hr hl hρ hℓ
  generalize (ρ 0)⁻¹ • ρ = ρ, (ℓ 0)⁻¹ • ℓ = ℓ at *
  --> a1 : ρ 0 = 1;  a2 : n2 (exc * ρ) ≤ 0.25;  a3 : n2 ((x⁻¹ • F) *ᵥ ρ - ρ) ≤ 1.012 * er;  b1 : ℓ 0 = 1
  --> b2 : n2 (exc * ℓ) ≤ 0.25;  b3 : n2 (ℓ ᵥ* (x⁻¹ • F) - ℓ) ≤ 1.012 * el
  --> h1 : |ℓ ⬝ᵥ ((x⁻¹ • F) *ᵥ ρ - ρ)| ≤ 1.022 * e1
  have gap : Gap (x⁻¹ • F) ℓ 1.031 0.41 := by
    refine ⟨by norm_num, by norm_num, fun v => 1.031 * n2 (exc * v), fun v => by grw [← exc_le v], fun a b => ?_, fun v hv => ?_⟩
    --> a b : I → ℝ
    --> ⊢ (fun v => 1.031 * n2 (exc * v)) (a - b) ≤ (fun v => 1.031 * n2 (exc * v)) a + (fun v => 1.031 * n2 (exc * v)) b
    · simp only [mul_sub]
      --> ⊢ 1.031 * n2 (exc * a - exc * b) ≤ 1.031 * n2 (exc * a) + 1.031 * n2 (exc * b)
      linarith [n2_sub (exc * a) (exc * b)]
    --> v : I → ℝ;  hv : ℓ ⬝ᵥ v = 0
    --> ⊢ n2 v ≤ (fun v => 1.031 * n2 (exc * v)) v ∧ (fun v => 1.031 * n2 (exc * v)) ((x⁻¹ • F) *ᵥ v) ≤ 0.41 * (fun v => 1.031 * n2 (exc * v)) v
    have := dot_exc ℓ v
    --> this : |ℓ ⬝ᵥ v - ℓ 0 * v 0| ≤ n2 (exc * ℓ) * n2 (exc * v)
    grw [hv, b1, b2, zero_sub, one_mul, abs_neg] at this
    --> this : |v 0| ≤ 0.25 * n2 (exc * v)
    refine ⟨le_of_sq (by positivity) (by grw [n2_exc, this]; linarith [sq_nonneg (n2 (exc * v))]), ?_⟩
    --> ⊢ (fun v => 1.031 * n2 (exc * v)) ((x⁻¹ • F) *ᵥ v) ≤ 0.41 * (fun v => 1.031 * n2 (exc * v)) v
    beta_reduce
    --> ⊢ 1.031 * n2 (exc * (x⁻¹ • F) *ᵥ v) ≤ 0.41 * (1.031 * n2 (exc * v))
    grw [smul_mulVec, mul_smul_comm, n2_smul, abs_inv, abs_of_pos x0, ← hx, h.1.3, this]
    --> ⊢ 1.031 * (0.999⁻¹ * (0.155 * (0.25 * n2 (exc * v)) + 0.37 * n2 (exc * v))) ≤ 0.41 * (1.031 * n2 (exc * v))
    linarith [n2_nonneg (exc * v)]
  have W0 : (56 : ℝ) ≤ W := mod_cast hW.1
  have := second_order (n := W) (z := 0.937) (nr := 1.031) (nl := 1.031) 0.412 (1.92 * (el * er) + 0.003 * e1)
    (1.92 * (el * er) + 1.1 * e1) (by have := (abs_sub_le_iff.1 (dot_exc ℓ ρ)).2; grw [a1, b1, a2, b2] at this; /-> this : 1 * 1 - ℓ ⬝ᵥ ρ ≤ 0.25 * 0.25  ⊢ 0.937 ≤ ℓ ⬝ᵥ ρ -/ linarith)
    a3 b3 h1 gap (by simpa [a1, a2] using n2_le_vac (ρ := ρ)) (by simpa [b1, b2] using n2_le_vac (ρ := ℓ)) hh
    (by norm_num) (by norm_num; linarith) (by norm_num) (by norm_num; /-> ⊢ 253 / 250 * el / (937 / 1000) * (1031 / 1000 * (253 / 250 * er + 511 / 500 * e1 / (937 / 1000) * (1031 / 1000))) ≤ (48 / 25 * (el * er) + 3 / 1000 * e1) * (147 / 250) -/ linarith [mul_le_mul_of_nonneg_right sl e0, mul_nonneg l0 r0])
    (by norm_num; linarith) (by grw [hW.2, sl, sr, s1]; norm_num) (by omega)
  --> this : |((x⁻¹ • F) ^ W).trace - 1| ≤ 1.002 * (↑W * (1.92 * (el * er) + 1.1 * e1) + (1.92 * (el * er) + 3e-3 * e1) / (1 - 0.412)) + 1.031 * 0.412 ^ (W - 2) * ((1 + 1.031 / 0.937 * 1.031) * (0.999⁻¹ * hE)) ^ 2
  rw [smul_pow, trace_smul, inv_pow, smul_eq_mul, ← div_eq_inv_mul, show W - 2 = W - 56 + 54 by omega, pow_add] at this
  --> this : |(F ^ W).trace / x ^ W - 1| ≤ … + 1.031 * (0.412 ^ (W - 56) * 0.412 ^ 54) * …
  refine this.trans (add_le_add (by norm_num; nlinarith only [mul_nonneg l0 r0, W0, e0]) ?_)
  --> ⊢ 1.031 * (0.412 ^ (W - 56) * 0.412 ^ 54) * ((1 + 1.031 / 0.937 * 1.031) * (0.999⁻¹ * hE)) ^ 2 ≤ 8e-21 * hE ^ 2 * 0.412 ^ (W - 56)
  linarith [show 0 ≤ hE ^ 2 * 0.412 ^ (W - 56) by positivity]

#yield
theorem Mix.first (h : Mix F) (hh : hs F ≤ 1e4) (hx : 0.999 ≤ x) (hρ : 0.99 ≤ ρ 0)
    (hr : n2 (F *ᵥ ρ - x • ρ) ≤ er) (sr : er ≤ 1e-5) : |(F ^ W).trace - x ^ W| ≤ (80 * er + 1e-12) * x ^ W := by
  have r0 := (n2_nonneg _).trans hr
  --> r0 : 0 ≤ er
  have p : 0 < ρ 0 := by linarith
  obtain ⟨ℓ, l1, l2⟩ : ∃ ℓ, n2 ℓ = 1.03 ∧ ℓ ᵥ* (F - x • 1 - vecMulVec (F *ᵥ ρ - x • ρ) (Pi.single 0 (ρ 0)⁻¹)) = 0 := by
    generalize e : F - x • 1 - _ = M
    --> M : Matrix I I ℝ;  e : F - x • 1 - vecMulVec (F *ᵥ ρ - x • ρ) (Pi.single 0 (ρ 0)⁻¹) = M
    --> ⊢ ∃ ℓ, n2 ℓ = 1.03 ∧ ℓ ᵥ* M = 0
    obtain ⟨ℓ, l1, l2⟩ := exists_vecMul_eq_zero_iff.2 (exists_mulVec_eq_zero_iff (M := M).1 ⟨ρ, fun e => by simp [e] at p, by
      --> ⊢ M *ᵥ ρ = 0
      simp [← e, sub_mulVec, smul_mulVec, vecMulVec_mulVec, p.ne']⟩)
    --> ℓ : I → ℝ;  l1 : ℓ ≠ 0;  l2 : ℓ ᵥ* M = 0
    have : n2 ℓ ≠ 0 := by simpa [n2_eq_zero]
    exact ⟨(1.03 / n2 ℓ) • ℓ, by norm_num [n2_smul, abs_div, this], by simp [smul_vecMul, l2]⟩
  have h1 : |ℓ ⬝ᵥ (F *ᵥ ρ - x • ρ)| ≤ 1.03 * er := by grw [abs_dot_le, l1, hr]
  have hl : n2 (Fᵀ *ᵥ ℓ - x • ℓ) ≤ 1.03 * er * 0.99⁻¹ := by
    rw [vecMul_sub, sub_eq_zero, vecMul_sub, vecMul_smul, vecMul_one, vecMul_vecMulVec] at l2
    --> l2 : ℓ ᵥ* F - x • ℓ = (ℓ ⬝ᵥ (F *ᵥ ρ - x • ρ)) • Pi.single 0 (ρ 0)⁻¹
    grw [mulVec_transpose, l2, n2_smul, h1, hρ]
    --> ⊢ 1.03 * er * n2 (Pi.single 0 (ρ 0)⁻¹) ≤ 1.03 * er * (ρ 0)⁻¹
    simp [n2, Pi.single_apply, p.le]
  have := h.trace hW hh hx (hρ.trans (le_abs_self _)) (by
    --> ⊢ 0.99 ≤ |ℓ 0|
    by_contra! c
    --> c : |ℓ 0| < 0.99  ⊢ False
    have := (n2_exc ℓ).le
    --> this : n2 ℓ ^ 2 ≤ |ℓ 0| ^ 2 + n2 (exc * ℓ) ^ 2
    grw [h.2.exc_le hx (by linarith), c.le, l1] at this
    --> this : 1.03 ^ 2 ≤ 0.99 ^ 2 + (0.247 * 0.99 + 2e-3) ^ 2
    norm_num at this) hr hl h1 (by linarith) (by linarith) (by linarith)
  --> this : |(F ^ W).trace / x ^ W - 1| ≤ ↑W * (1.11 * (1.03 * er) + 1.99 * (1.03 * er * 0.99⁻¹ * er)) + 8e-21 * 1e4 ^ 2 * 0.412 ^ (W - 56)
  have x0 : 0 < x ^ W := pow_pos (by linarith) _
  grw [div_sub_one x0.ne', abs_div, abs_of_pos x0] at this
  --> this : |(F ^ W).trace - x ^ W| / x ^ W ≤ …
  grw [← div_le_iff₀ x0, this, pow_le_one₀ (n := W - 56) (by norm_num) (by norm_num), hW.2]
  --> ⊢ ↑60 * (1.11 * (1.03 * er) + 1.99 * (1.03 * er * 0.99⁻¹ * er)) + 8e-21 * 1e4 ^ 2 * 1 ≤ 80 * er + 1e-12
  push_cast
  --> ⊢ 60 * (1.11 * (1.03 * er) + 1.99 * (1.03 * er * 0.99⁻¹ * er)) + 8e-21 * 1e4 ^ 2 * 1 ≤ 80 * er + 1e-12
  nlinarith only [r0, sr]
#yield
omit hW in
lemma Crude.near (h : Crude F exc exc 0 0.155 0.37) (hρ : |ρ 0 - 1| ≤ 0.01) (hr : n2 (F *ᵥ ρ - ρ) ≤ er) (s : er ≤ 1e-3) :
    0.99 ≤ ρ 0 ∧ n2 (exc * ρ) ≤ 0.253 ∧ n2 ρ ≤ 1.05 ∧ ∀ x δ, |x| ≤ δ → n2 (F *ᵥ ρ - (1 + x) • ρ) ≤ er + 1.05 * δ := by
  have a := h.exc_le (x := 1) (ρ := ρ) (by norm_num) (by rw [one_smul]; /-> ⊢ n2 (F *ᵥ ρ - ρ) ≤ 1e-3 -/ linarith)
  --> a : n2 (exc * ρ) ≤ 0.247 * |ρ 0| + 2e-3
  obtain ⟨l, u⟩ := abs_le.1 hρ
  --> l : -1e-2 ≤ ρ 0 - 1;  u : ρ 0 - 1 ≤ 1e-2
  have b := n2_le_vac (ρ := ρ)
  --> b : n2 (exc * ρ) ≤ 0.25 * |ρ 0| → n2 ρ ≤ 1.031 * |ρ 0|
  rw [abs_of_pos (by linarith only [l])] at a b
  --> a : n2 (exc * ρ) ≤ 0.247 * ρ 0 + 2e-3;  b : n2 (exc * ρ) ≤ 0.25 * ρ 0 → n2 ρ ≤ 1.031 * ρ 0
  replace b : n2 ρ ≤ 1.05 := by linarith only [u, b (by linarith only [a, l])]
  exact ⟨by linarith only [l], by linarith only [a, u], b, fun x δ h => by grw [add_smul, one_smul, ← sub_sub, n2_sub, hr, n2_smul, b, h, mul_comm]⟩

#yield
lemma Chan.trace (c : Chan F ρ ℓ er el) {δ : ℝ} (hx : |x| ≤ δ) (hδ : δ ≤ 1.5e-4)
    (h1 : |ℓ ⬝ᵥ (F *ᵥ ρ - ρ) - x * ℓ ⬝ᵥ ρ| ≤ e1) (s : e1 ≤ 2e-5) :
    |(F ^ W).trace / (1 + x) ^ W - 1| ≤ chanErr W e1 er el δ := by
  have := c.sr
  --> this : er ≤ 1e-5
  have := c.sl
  --> this : el ≤ 8e-4
  obtain ⟨a1, -, -, a2⟩ := c.mix.1.near c.hρ c.hr (by linarith)
  --> a1 : 0.99 ≤ ρ 0;  a2 : ∀ (x δ : ℝ), |x| ≤ δ → n2 (F *ᵥ ρ - (1 + x) • ρ) ≤ er + 1.05 * δ
  obtain ⟨b1, -, -, b2⟩ := c.mix.2.near c.hℓ c.hl (by linarith)
  --> b1 : 0.99 ≤ ℓ 0;  b2 : ∀ (x δ : ℝ), |x| ≤ δ → n2 (Fᵀ *ᵥ ℓ - (1 + x) • ℓ) ≤ el + 1.05 * δ
  exact c.mix.trace hW c.hs (by linarith only [neg_abs_le x, hx, hδ]) (a1.trans (le_abs_self _)) (b1.trans (le_abs_self _)) (a2 _ _ hx) (b2 _ _ hx)
    (by simpa [add_smul, sub_sub] using h1) (by linarith) (by linarith) s

#yield
theorem Chan.pair (c : Chan F ρ ℓ er el) {F' : Matrix J J ℝ} {g ε r} (c' : Chan F' g ε r r) (hZ : ℓ ⬝ᵥ ρ = ε ⬝ᵥ F' *ᵥ g)
    (h1 : |ℓ ⬝ᵥ (F *ᵥ ρ - ρ) - ε ⬝ᵥ (F' *ᵥ g - g)| ≤ e1) (s : e1 ≤ 1e-5) :
    0.999 ≤ (F' ^ W).trace ∧ |(F ^ W).trace - (F' ^ W).trace| ≤ pairErr W e1 er el r := by
  have sr := c'.sr
  --> sr : r ≤ 1e-5
  have r0 := (n2_nonneg _).trans c'.hr
  --> r0 : 0 ≤ r
  obtain ⟨a1, a2, -⟩ := c'.mix.1.near c'.hρ c'.hr (by linarith)
  --> a1 : 0.99 ≤ g 0;  a2 : n2 (exc * g) ≤ 0.253
  obtain ⟨b1, b2, b3, -⟩ := c'.mix.2.near c'.hℓ c'.hl (by linarith)
  --> b1 : 0.99 ≤ ε 0;  b2 : n2 (exc * ε) ≤ 0.253;  b3 : n2 ε ≤ 1.05
  have z : 0.916 ≤ ε ⬝ᵥ g := by have := (abs_sub_le_iff.1 (dot_exc ε g)).2; grw [a2, b2] at this; /-> this : ε 0 * g 0 - ε ⬝ᵥ g ≤ 0.253 * 0.253 -/ nlinarith only [this, a1, b1]
  have z0 : 0 < ε ⬝ᵥ g := by linarith
  have n : |ε ⬝ᵥ (F' *ᵥ g - g)| ≤ 1.05 * r := by grw [abs_dot_le, b3, c'.hr]
  obtain ⟨x, e, hx⟩ : ∃ x, x * ε ⬝ᵥ g = ε ⬝ᵥ (F' *ᵥ g - g) ∧ |x| ≤ 1.15 * r :=
    ⟨_, div_mul_cancel₀ _ z0.ne', by grw [abs_div, n, abs_of_pos z0, ← z]; norm_num; /-> ⊢ 21 / 20 * r / (229 / 250) ≤ 23 / 20 * r -/ linarith⟩
  have t2 := c'.trace hW hx (e1 := 0) (by linarith) (by simp [e]) (by norm_num)
  --> t2 : |(F' ^ W).trace / (1 + x) ^ W - 1| ≤ chanErr W 0 r r (1.15 * r)
  have t3 := c.trace hW hx (e1 := e1 + 1.15 * r * (1.05 * r)) (by linarith) (by
    --> ⊢ |ℓ ⬝ᵥ (F *ᵥ ρ - ρ) - x * ℓ ⬝ᵥ ρ| ≤ e1 + 1.15 * r * (1.05 * r)
    grw [← h1, ← hx, ← n, ← abs_mul, ← abs_sub, hZ]
    --> ⊢ |ℓ ⬝ᵥ (F *ᵥ ρ - ρ) - x * ε ⬝ᵥ F' *ᵥ g| ≤ |ℓ ⬝ᵥ (F *ᵥ ρ - ρ) - ε ⬝ᵥ (F' *ᵥ g - g) - x * ε ⬝ᵥ (F' *ᵥ g - g)|
    refine (congrArg _ ?_).le
    --> ⊢ ℓ ⬝ᵥ (F *ᵥ ρ - ρ) - x * ε ⬝ᵥ F' *ᵥ g = ℓ ⬝ᵥ (F *ᵥ ρ - ρ) - ε ⬝ᵥ (F' *ᵥ g - g) - x * ε ⬝ᵥ (F' *ᵥ g - g)
    linear_combination (norm := (simp only [dotProduct_sub]; ring)) -e) (by nlinarith only [s, sr, r0])
  --> t3 : |(F ^ W).trace / (1 + x) ^ W - 1| ≤ chanErr W (e1 + 1.15 * r * (1.05 * r)) er el (1.15 * r)
  obtain ⟨x1, x2⟩ : 0.9999885 ≤ 1 + x ∧ 1 + x ≤ 1.0000115 := by constructor <;> linarith [abs_le.1 hx]
  have : 0 ≤ 1 + x := by linarith
  have p1 : 0.9993 ≤ (1 + x) ^ W := by grw [← x1, ← pow_le_pow_of_le_one (by norm_num) (by norm_num) hW.2]; /-> ⊢ 0.9993 ≤ 0.9999885 ^ 60 -/ norm_num
  have p2 : (1 + x) ^ W ≤ 1.001 := by grw [x2, hW.2] <;> norm_num
  generalize (1 + x) ^ W = p at *
  --> p : ℝ;  t2 : |(F' ^ W).trace / p - 1| ≤ chanErr W 0 r r (1.15 * r)
  --> t3 : |(F ^ W).trace / p - 1| ≤ chanErr W (e1 + 1.15 * r * (1.05 * r)) er el (1.15 * r)
  --> p1 : 0.9993 ≤ p;  p2 : p ≤ 1.001
  have p0 : 0 < p := by linarith
  constructor
  --> ⊢ 0.999 ≤ (F' ^ W).trace
  · grw [chanErr, sr, pow_le_one₀ (n := W - 56) (by norm_num) (by norm_num), Nat.cast_le (α := ℝ).2 hW.2] at t2
    --> t2 : |(F' ^ W).trace / p - 1| ≤ ↑60 * (1.11 * 0 + 1.99 * ((1e-5 + 1.05 * (1.15 * 1e-5)) * (r + 1.05 * (1.15 * r)))) + 8e-21 * 4.1 ^ 2 * 1
    push_cast at t2
    --> t2 : |(F' ^ W).trace / p - 1| ≤ 60 * … + 8e-21 * 4.1 ^ 2 * 1
    linarith [(le_div_iff₀ p0).1 (show 0.9999 ≤ (F' ^ W).trace / p by linarith [(abs_le.1 t2).1])]
  --> ⊢ |(F ^ W).trace - (F' ^ W).trace| ≤ pairErr W e1 er el r
  · grw [pairErr, ← t2, ← t3, ← p2, ← abs_sub, sub_sub_sub_cancel_right, ← sub_div, abs_div, abs_of_pos p0, mul_div_cancel₀ _ p0.ne']

end MD

end

section -- M.Obs



-- An approximate zipper `B U ≈ U T` makes the rings of `B` and `T` close. The chain of `B` is run together with an observer that reconstructs the state of the chain of `T`.
settings
namespace MD
open Finset Matrix

variable {A I X L N : Type} [Fintype A] [Fintype I] [Fintype X] [Fintype L] [Fintype N] [DecidableEq I] [DecidableEq X]

section
variable {M : A → Matrix I I ℝ} {a φ : I → ℝ} {θ c e : ℝ} (V : Vac M a φ θ c e) {n : ℕ} {x u z : List A → I → ℝ}
include V

#yield
lemma Vac.perp (v) : φ ⬝ᵥ oblq a φ *ᵥ v = 0 := by simp [oblq_apply, V.one]

#yield
lemma Vac.le (v) : n2 v ≤ n2 (oblq a φ *ᵥ v) + |φ ⬝ᵥ v| * 1.01 := by
  grw [← V.na, ← n2_smul, ← n2_add, oblq_apply, sub_add_cancel]

#yield
lemma Vac.vn_pass (h1 : 0 ≤ θ) (h2 : 0 ≤ c) : vn (n + 1) (oblq a φ *ᵥ ext1 M u ·) ≤
    θ * vn n (oblq a φ *ᵥ u ·) + c * wn n (φ ⬝ᵥ u ·) := by
  rw [vn_ext1, ← wn_abs]
  --> ⊢ (vn n fun x => (stack fun x => oblq a φ * M x) *ᵥ u x) ≤ (θ * vn n fun x => oblq a φ *ᵥ u x) + c * wn n fun w => |φ ⬝ᵥ u w|
  exact wn_le h1 h2 fun w _ => by simpa using V.pass _

#yield
lemma Vac.step (h : ∀ w, w.length = n + 1 → x w = ext1 M u w + z w) (h1 : 0 ≤ θ := by norm_num)
    (h2 : 0 ≤ c := by norm_num) : vn (n + 1) (oblq a φ *ᵥ x ·) ≤
    θ * vn n (oblq a φ *ᵥ u ·) + c * wn n (φ ⬝ᵥ u ·) + 1.02 * vn (n + 1) z := by
  grw [← V.vn_pass h1 h2, ← V.q.vn]
  --> ⊢ … ≤ (vn (n + 1) fun x => oblq a φ *ᵥ ext1 M u x) + vn (n + 1) fun x => oblq a φ *ᵥ z x
  exact vn_add fun w l => by rw [h w l, mulVec_add]

#yield
lemma Vac.step0 (h : ∀ w, w.length = n + 1 → x w = ext1 M u w + z w) (h0 : ∀ w, φ ⬝ᵥ u w = 0)
    (h1 : 0 ≤ θ ∧ 0 ≤ c ∧ 0 ≤ e := by norm_num) :
    vn (n + 1) (oblq a φ *ᵥ x ·) ≤ θ * vn n u + 1.02 * vn (n + 1) z ∧
    wn (n + 1) (φ ⬝ᵥ x ·) ≤ e * vn n u + 1.01 * vn (n + 1) z := by
  refine ⟨(V.step h h1.1 h1.2.1).trans (by simp [oblq_apply, h0, wn]), ?_⟩
  --> ⊢ (wn (n + 1) fun x_1 => φ ⬝ᵥ x x_1) ≤ e * vn n u + 1.01 * vn (n + 1) z
  refine (wn_add (g := (φ ⬝ᵥ ext1 M u ·)) (h := (φ ⬝ᵥ z ·)) fun w l => by
    --> w : List A;  l : w.length = n + 1  ⊢ |φ ⬝ᵥ x w| ≤ |φ ⬝ᵥ ext1 M u w| + |φ ⬝ᵥ z w|
    simpa [h w l] using abs_add_le _ _).trans (add_le_add ?_ (wn_le1 (by norm_num) fun w => by grw [abs_dot_le, V.nφ]))
  --> ⊢ (wn (n + 1) fun x => φ ⬝ᵥ ext1 M u x) ≤ e * vn n u
  rw [wn_succ]
  --> ⊢ (wn n fun w => n2 fun y => φ ⬝ᵥ ext1 M u (y :: w)) ≤ e * vn n u
  exact wn_le1 h1.2.2 fun w => (abs_n2 _).trans_le (V.exit _ (h0 w))

end

#yield
lemma forall_len {n : ℕ} {P : List A → Prop} (h : ∀ y w, w.length = n → P (y :: w)) : ∀ w, w.length = n + 1 → P w
  | y :: w, e => h y w (by simpa using e)

namespace Zip
variable {t0 t1 e2 e6 τ : ℝ} (z : Zip A I X L N t0 t1 e2 e6 τ) {n : ℕ} {t t' : List A → X → ℝ}
  {x x' : List A → I → ℝ} {d : ℝ}

open scoped Syntax443
open scoped Syntax444
#yield
include z in
lemma pos : 0 ≤ t0 ∧ 0 ≤ t1 ∧ 0 ≤ e2 ∧ 0 ≤ e6 ∧ 0 ≤ τ := by
  have := (hs_nonneg _).trans z.z1
  --> this : 0 ≤ t1
  have := z.τ0
  --> this : 0 ≤ τ
  exact ⟨z.z0.1, ‹_›, le_trans (by positivity) z.z2, le_trans (by positivity) z.z6, ‹_›⟩

#yield
lemma vn_Z (t : List A → X → ℝ) : vn (n + 1) (ext1 z.Z t) = vn n (stack z.Z *ᵥ t ·) := by
  simp [vn, wn_succ, ext1, n2_stack]

#yield
lemma ballZ (h : Ball z.S n t d) : vn (n + 1) (ext1 z.Z t) ≤ d * t1 := by
  have := h.1
  --> this : 0 ≤ d
  grw [vn_Z, h.vn]
  --> ⊢ d * hs (stack z.Z * z.S) ≤ d * t1
  exact mul_le_mul_of_nonneg_left ((hs_cat (z.Z · * z.S)).ge.trans z.z1) this

#yield
lemma ballJ {f : List A → ℝ} (h : wn n f ≤ d) : Ball z.S n (f · • z.j) d := ⟨wn_nonneg.trans h, fun e => by
  --> ⊢ (wn n fun x => e ⬝ᵥ (fun x => f x • z.j) x) ≤ d * n2 (e ᵥ* z.S)
  grw [← h, mul_comm, ← wn_abs (f := f)]
  --> ⊢ (wn n fun x => e ⬝ᵥ (fun x => f x • z.j) x) ≤ n2 (e ᵥ* z.S) * wn n fun w => |f w|
  exact wn_le1 (n2_nonneg _) fun w => by grw [dotProduct_smul, smul_eq_mul, abs_mul, z.jS, mul_comm]⟩

#yield
lemma ballS (h : Ball z.S n t d) {s : ℝ} (hs : |s| ≤ 1) : Ball z.S n (s • t ·) d := ⟨h.1, fun e =>
  le_trans ((n2_le_mul zero_le_one fun w => by beta_reduce; grw [dotProduct_smul, smul_eq_mul, abs_mul, hs]).trans_eq
    (one_mul _)) (h.2 e)⟩

#yield
lemma abs_fine (v) : |z.fine v| = z.fine v := abs_of_nonneg (by have := z.τ0; unfold fine; /-> this : 0 ≤ τ  ⊢ 0 ≤ n2 (z.K *ᵥ v) + 1.66 * τ * n2 (oblq z.a z.φ *ᵥ v) -/ positivity)

#yield
lemma fine_le' (v) : |z.fine v| ≤ 1 * n2 (z.K *ᵥ v) + 1.66 * τ * n2 (QB *ᵥ v) := by rw [abs_fine, one_mul, fine]

#yield
lemma fine_B (v) : n2 (fun y => z.fine (z.B y *ᵥ v)) ≤ z.fine v := by
  have τ0 := z.τ0
  --> τ0 : 0 ≤ τ
  refine (n2_le_add zero_le_one (by positivity) fun y => z.fine_le' _).trans ?_
  --> ⊢ ((1 * n2 fun y => n2 (z.K *ᵥ z.B y *ᵥ v)) + 1.66 * τ * n2 fun y => n2 (oblq z.a z.φ *ᵥ z.B y *ᵥ v)) ≤ z.fine v
  simp only [mulVec_mulVec, ← n2_stack]
  --> ⊢ 1 * n2 ((stack fun y => z.K * z.B y) *ᵥ v) + 1.66 * τ * n2 ((stack fun y => oblq z.a z.φ * z.B y) *ᵥ v) ≤ z.fine v
  grw [z.hK, z.vB.pass, z.vB.le v, z.φK, fine]
  --> ⊢ 1 * ((1 - 1.7 * τ) * n2 (z.K *ᵥ v) + τ * (n2 (oblq z.a z.φ *ᵥ v) + n2 (z.K *ᵥ v) * 1.01)) + 1.66 * τ * (0.395 * n2 (oblq z.a z.φ *ᵥ v) + 0.38 * n2 (z.K *ᵥ v)) ≤ n2 (z.K *ᵥ v) + 1.66 * τ * n2 (oblq z.a z.φ *ᵥ v)
  nlinarith [n2_nonneg (z.K *ᵥ v), n2_nonneg (QB *ᵥ v)]

#yield
lemma fine_le (v) : z.fine v ≤ 1 * n2 (z.K *ᵥ v) + 1.7 * τ * n2 v := by
  unfold fine
  --> ⊢ n2 (z.K *ᵥ v) + 1.66 * τ * n2 (oblq z.a z.φ *ᵥ v) ≤ 1 * n2 (z.K *ᵥ v) + 1.7 * τ * n2 v
  nlinarith [z.τ0, z.vB.q.2 v, n2_nonneg v]

#yield
lemma good {J : Type} [Fintype J] {H : Matrix J I ℝ} {E : Matrix J X ℝ} (hH : ∀ v, n2 (H *ᵥ v) ≤ z.fine v)
    (hE : hs (E * z.S) ≤ d) : hs (stack (fun y => E * z.T y + H * z.Z y) * z.S) ≤ grow e2 e6 d := by
  obtain ⟨-, _, _, _, _⟩ := z.pos
  --> left✝² : 0 ≤ t1;  left✝¹ : 0 ≤ e2;  left✝ : 0 ≤ e6;  right✝ : 0 ≤ τ
  have := (hs_nonneg _).trans hE
  --> this : 0 ≤ d
  have key {R : Type} [Fintype R] (Y : Matrix I R ℝ) (h : hs Y ≤ t1) : hs (H * Y) ≤ hs (z.K * Y) + 1.7 * τ * t1 := by
    trans 1 * hs (z.K * Y)ᵀ + 1.7 * τ * hs Yᵀ
    --> ⊢ hs (H * Y) ≤ 1 * hs (z.K * Y)ᵀ + 1.7 * τ * hs Yᵀ
    · rw [← hs_transpose]
      --> ⊢ hs (H * Y)ᵀ ≤ 1 * hs (z.K * Y)ᵀ + 1.7 * τ * hs Yᵀ
      exact n2_le_add zero_le_one (by positivity) fun i => (abs_n2 _).trans_le ((hH _).trans (z.fine_le _))
    --> ⊢ 1 * hs (z.K * Y)ᵀ + 1.7 * τ * hs Yᵀ ≤ hs (z.K * Y) + 1.7 * τ * t1
    · rw [hs_transpose, hs_transpose, one_mul]; /-> ⊢ hs (z.K * Y) + 1.7 * τ * hs Y ≤ hs (z.K * Y) + 1.7 * τ * t1 -/ gcongr
  have h2 := (key _ z.z1).trans z.z2
  --> h2 : hs (H * cat fun x => z.Z x * z.S) ≤ e2
  have h6 := (key _ ((z.nT.T.hsR' z.z1).trans_eq (one_mul _))).trans z.z6
  --> h6 : hs (H * ((cat fun x => z.Z x * z.S) * z.T'ᵀ)) ≤ e6
  have e : cat (fun y => (E * z.T y + H * z.Z y) * z.S) = E * z.S * z.T' + H * cat (z.Z · * z.S) := by
    simp only [Matrix.add_mul, Matrix.mul_assoc, ← z.TS]
    --> ⊢ (cat fun y => E * (z.T y * z.S) + H * (z.Z y * z.S)) = (E * cat fun x => z.T x * z.S) + H * cat fun x => z.Z x * z.S
    rfl
  refine (hs_cat fun y => (E * z.T y + H * z.Z y) * z.S).ge.trans (Real.le_sqrt_of_sq_le ?_)
  --> ⊢ hs (cat fun y => (E * z.T y + H * z.Z y) * z.S) ^ 2 ≤ d ^ 2 + 2 * d * e6 + e2 ^ 2
  have sq (P Q : Matrix J (N × A) ℝ) : hs (P + Q) ^ 2 = hs P ^ 2 + 2 * (Q * Pᵀ).trace + hs Q ^ 2 := by
    simp only [hs_sq, trace, diag_apply, mul_apply, mul_sum, ← sum_add_distrib]
    --> ⊢ ∑ i, ∑ j, (P + Q) i j ^ 2 = ∑ x, ∑ x_1, (P x x_1 ^ 2 + 2 * (Q x x_1 * Pᵀ x_1 x) + Q x x_1 ^ 2)
    exact sum_congr rfl fun _ _ => sum_congr rfl fun _ _ => by simp; /-> x✝³ : J;  x✝² : x✝³ ∈ univ;  x✝¹ : N × A;  x✝ : x✝¹ ∈ univ  ⊢ (P x✝³ x✝¹ + Q x✝³ x✝¹) ^ 2 = P x✝³ x✝¹ ^ 2 + 2 * (Q x✝³ x✝¹ * P x✝³ x✝¹) + Q x✝³ x✝¹ ^ 2 -/ ring
  grw [e, sq, z.nT.hsR, transpose_mul, ← Matrix.mul_assoc, le_abs_self (trace _), abs_trace_le, hs_transpose,
    Matrix.mul_assoc, h6, h2, hE]
  --> ⊢ (1 * d) ^ 2 + 2 * (e6 * d) + e2 ^ 2 ≤ d ^ 2 + 2 * d * e6 + e2 ^ 2
  linarith

#yield
lemma Qj (v) (c : ℝ) : QT *ᵥ (QT *ᵥ v + c • z.j) = QT *ᵥ v := by
  rw [oblq_apply]
  --> ⊢ oblq z.j z.ω *ᵥ v + c • z.j - (z.ω ⬝ᵥ (oblq z.j z.ω *ᵥ v + c • z.j)) • z.j = oblq z.j z.ω *ᵥ v
  simp [z.vT.perp, z.vT.one]

#yield
lemma φU (v) : z.φ ⬝ᵥ z.U *ᵥ v = z.ω ⬝ᵥ v := by rw [dotProduct_mulVec, z.hω]

variable {z} {s s' : ℕ → ℝ} {q : ℕ}

#yield
lemma Traj.inv (h : z.Traj s q t x) (y w) : z.ω ⬝ᵥ t (y :: w) = z.φ ⬝ᵥ x (y :: w) := by
  rw [h.ht, dotProduct_add, z.vT.perp]
  --> ⊢ 0 + z.ω ⬝ᵥ (z.φ ⬝ᵥ x (y :: w)) • z.j = z.φ ⬝ᵥ x (y :: w)
  simp [z.vT.one]

#yield
lemma Traj.late (h : z.Traj s q t x) (y w) (l : q ≤ w.length) :
    x (y :: w) = z.B y *ᵥ QB *ᵥ x w - s w.length • z.Z y *ᵥ QT *ᵥ t w ∧ QT *ᵥ t (y :: w) = QT *ᵥ z.T y *ᵥ QT *ᵥ t w := by
  simp only [h.ht, Qj, h.hx, l.not_gt, if_false, and_self]

#yield
lemma Traj.abs (h : z.Traj s q t x) (n) : |-s n| ≤ 1 ∧ |1 - s n| ≤ 1 := by cases h.flag n <;> simp [*]

#yield
lemma Traj.primed (h : z.Traj s q t' x') {f g b : ℝ} (hf : vn q (QB *ᵥ x ·) ≤ f) (hg : vn q (QT *ᵥ t ·) ≤ g)
    (hb : Ball z.S q t d ∧ b = d * t1 ∨ b = t0 * g) (i : ℕ) (H : ∀ y w, q ≤ w.length → w.length < q + i →
      x (y :: w) = z.B y *ᵥ QB *ᵥ x w - s w.length • z.Z y *ᵥ QT *ᵥ t w ∧ QT *ᵥ t (y :: w) = QT *ᵥ z.T y *ᵥ QT *ᵥ t w) :
    vn (q + i) (QT *ᵥ t ·) ≤ g * 0.33 ^ i ∧ (Ball z.S q t d → Ball z.S (q + i) (QT *ᵥ t ·) d) ∧
    vn (q + i) (QB *ᵥ x ·) ≤ decay f b (t0 * g) i ∧ (i ≠ 0 → wn (q + i) (z.φ ⬝ᵥ x ·) ≤ 0.9 * decay f b (t0 * g) i) := by
  have := z.z0.1
  --> this : 0 ≤ t0
  have := vn_nonneg.trans hg
  --> this : 0 ≤ g
  induction i with
  --> H : ∀ (y : A) (w : List A), q ≤ w.length → w.length < q + 0 → …
  --> ⊢ (vn (q + 0) fun x => oblq z.j z.ω *ᵥ t x) ≤ g * 0.33 ^ 0 ∧ (Ball z.S q t d → Ball z.S (q + 0) (fun x => oblq z.j z.ω *ᵥ t x) d) ∧ (vn (q + 0) fun x_1 => oblq z.a z.φ *ᵥ x x_1) ≤ decay f b (t0 * g) 0 ∧ (0 ≠ 0 → (wn (q + 0) fun x_1 => z.φ ⬝ᵥ x x_1) ≤ 0.9 * decay f b (t0 * g) 0)
  | zero => exact ⟨by simpa, fun h => h.map z.QS, hf, by simp⟩
  | succ i ih =>
  --> H : ∀ (y : A) (w : List A), q ≤ w.length → w.length < q + (i + 1) → …
  --> ⊢ (vn (q + (i + 1)) fun x => oblq z.j z.ω *ᵥ t x) ≤ g * 0.33 ^ (i + 1) ∧ (Ball z.S q t d → Ball z.S (q + (i + 1)) (fun x => oblq z.j z.ω *ᵥ t x) d) ∧ (vn (q + (i + 1)) fun x_1 => oblq z.a z.φ *ᵥ x x_1) ≤ decay f b (t0 * g) (i + 1) ∧ (i + 1 ≠ 0 → (wn (q + (i + 1)) fun x_1 => z.φ ⬝ᵥ x x_1) ≤ 0.9 * decay f b (t0 * g) (i + 1))
  obtain ⟨i1, i2, i3, -⟩ := ih fun y w a b => H y w a (by omega)
  --> i1 : (vn (q + i) fun x => oblq z.j z.ω *ᵥ t x) ≤ g * 0.33 ^ i
  --> i2 : Ball z.S q t d → Ball z.S (q + i) (fun x => oblq z.j z.ω *ᵥ t x) d
  --> i3 : (vn (q + i) fun x_1 => oblq z.a z.φ *ᵥ x x_1) ≤ decay f b (t0 * g) i
  have e : ∀ w, w.length = q + i + 1 → QT *ᵥ t w = QT *ᵥ ext1 z.T (QT *ᵥ t ·) w :=
    forall_len fun y w l => by exact (H y w (by omega) (by omega)).2
  have z1 : vn (q + i + 1) (ext1 z.Z (-s (q + i) • QT *ᵥ t ·)) ≤ t0 * g * 0.33 ^ i := by
    grw [vn_Z, z.z0.vn, mul_assoc, ← i1]
    --> ⊢ (t0 * vn (q + i) fun x => -s (q + i) • oblq z.j z.ω *ᵥ t x) ≤ t0 * vn (q + i) fun x => oblq z.j z.ω *ᵥ t x
    gcongr
    --> ⊢ (vn (q + i) fun x => -s (q + i) • oblq z.j z.ω *ᵥ t x) ≤ vn (q + i) fun x => oblq z.j z.ω *ᵥ t x
    exact n2_mono fun w => by grw [abs_n2, n2_smul, (h.abs _).1, one_mul]
  have z2 := le_min (show _ ≤ b by
    obtain ⟨hb, rfl⟩ | rfl := hb
    --> hb : Ball z.S q t d;  i3 : (vn (q + i) fun x_1 => oblq z.a z.φ *ᵥ x x_1) ≤ decay f (d * t1) (t0 * g) i
    --> ⊢ vn (q + i + 1) (ext1 z.Z fun x => -s (q + i) • oblq z.j z.ω *ᵥ t x) ≤ d * t1
    · exact z.ballZ (z.ballS (i2 hb) (h.abs _).1)
    --> i3 : (vn (q + i) fun x_1 => oblq z.a z.φ *ᵥ x x_1) ≤ decay f (t0 * g) (t0 * g) i
    --> ⊢ vn (q + i + 1) (ext1 z.Z fun x => -s (q + i) • oblq z.j z.ω *ᵥ t x) ≤ t0 * g
    · exact z1.trans (mul_le_of_le_one_right (by positivity) (pow_le_one₀ (by norm_num) (by norm_num)))) z1
  --> z2 : vn (q + i + 1) (ext1 z.Z fun x => -s (q + i) • oblq z.j z.ω *ᵥ t x) ≤ min b (t0 * g * 0.33 ^ i)
  obtain ⟨a1, a2⟩ := z.vB.step0 (h1 := by norm_num) (n := q + i) (x := x) (u := (QB *ᵥ x ·)) (z := ext1 z.Z (-s (q + i) • QT *ᵥ t ·))
    (forall_len fun y w l => by simp [(H y w (by omega) (by omega)).1, l, ext1, mulVec_neg, mulVec_smul, sub_eq_add_neg]) fun _ => z.vB.perp _
  --> a1 : (vn (q + i + 1) fun x_1 => oblq z.a z.φ *ᵥ x x_1) ≤ (0.395 * vn (q + i) fun x_1 => oblq z.a z.φ *ᵥ x x_1) + 1.02 * vn (q + i + 1) (ext1 z.Z fun x => -s (q + i) • oblq z.j z.ω *ᵥ t x)
  --> a2 : (wn (q + i + 1) fun x_1 => z.φ ⬝ᵥ x x_1) ≤ (0.355 * vn (q + i) fun x_1 => oblq z.a z.φ *ᵥ x x_1) + 1.01 * vn (q + i + 1) (ext1 z.Z fun x => -s (q + i) • oblq z.j z.ω *ᵥ t x)
  have := vn_nonneg.trans z2
  --> this : 0 ≤ min b (t0 * g * 0.33 ^ i)
  have := vn_nonneg.trans i3
  --> this : 0 ≤ decay f b (t0 * g) i
  rw [← add_assoc, decay]
  --> ⊢ (vn (q + i + 1) fun x => oblq z.j z.ω *ᵥ t x) ≤ g * 0.33 ^ (i + 1) ∧ (Ball z.S q t d → Ball z.S (q + i + 1) (fun x => oblq z.j z.ω *ᵥ t x) d) ∧ (vn (q + i + 1) fun x_1 => oblq z.a z.φ *ᵥ x x_1) ≤ 0.395 * decay f b (t0 * g) i + 1.13 * min b (t0 * g * 0.33 ^ i) ∧ (i + 1 ≠ 0 → (wn (q + i + 1) fun x_1 => z.φ ⬝ᵥ x x_1) ≤ 0.9 * (0.395 * decay f b (t0 * g) i + 1.13 * min b (t0 * g * 0.33 ^ i)))
  refine ⟨?_, fun hb => ⟨hb.1, fun v => ?_⟩, by linarith, fun _ => by linarith⟩
  --> ⊢ (vn (q + i + 1) fun x => oblq z.j z.ω *ᵥ t x) ≤ g * 0.33 ^ (i + 1)
  · refine (wn_congr fun w l => congrArg n2 (e w l)).trans_le ((z.vT.vn_pass (by norm_num) (by norm_num)).trans ?_)
    --> ⊢ ((0.33 * vn (q + i) fun x => oblq z.j z.ω *ᵥ oblq z.j z.ω *ᵥ t x) + 0.435 * wn (q + i) fun x => z.ω ⬝ᵥ oblq z.j z.ω *ᵥ t x) ≤ g * 0.33 ^ (i + 1)
    simp only [oblq_apply _ _ (QT *ᵥ _), z.vT.perp, zero_smul, sub_zero, wn, n2_zero', pow_succ]
    --> ⊢ (0.33 * vn (q + i) fun x => oblq z.j z.ω *ᵥ t x) + 0.435 * 0 ≤ g * (0.33 ^ i * 0.33)
    linarith
  --> hb : Ball z.S q t d;  v : X → ℝ
  --> ⊢ (wn (q + i + 1) fun x => v ⬝ᵥ (fun x => oblq z.j z.ω *ᵥ t x) x) ≤ d * n2 (v ᵥ* z.S)
  · exact (wn_congr fun w l => congrArg _ (e w l)).trans_le ((((i2 hb).ext1 z.TS z.nT).map z.QS).2 v)

#yield
lemma Run.inv' (h : z.Run s q t x) : ∀ w, z.ω ⬝ᵥ t w = z.φ ⬝ᵥ x w
  | [] => by rw [h.tnil, h.xnil, z.vT.one, z.vB.one]
  | y :: w => h.inv y w

#yield
lemma Run.crude (h : z.Run s q t x) {y w} (l : w.length < q) : QT *ᵥ t (y :: w) = QT *ᵥ z.T y *ᵥ t w := by
  rw [h.ht, Qj, if_pos l]

#yield
lemma crudeT (h0 : QT *ᵥ t [] = 0) (h : ∀ y w, w.length < q → QT *ᵥ t (y :: w) = QT *ᵥ z.T y *ᵥ t w)
    (hd : ∀ n ≤ q, wn n (z.ω ⬝ᵥ t ·) ≤ d) (n) (hn : n ≤ q) : vn n (QT *ᵥ t ·) ≤ 0.65 * d := by
  have := wn_nonneg.trans (hd n hn)
  --> this : 0 ≤ d
  induction n with
  --> hn : 0 ≤ q  ⊢ (vn 0 fun x => oblq z.j z.ω *ᵥ t x) ≤ 0.65 * d
  | zero => simp [vn, h0]; /-> ⊢ 0 ≤ 0.65 * d -/ positivity
  | succ n ih =>
    --> ih : n ≤ q → (vn n fun x => oblq z.j z.ω *ᵥ t x) ≤ 0.65 * d;  hn : n + 1 ≤ q
    --> ⊢ (vn (n + 1) fun x => oblq z.j z.ω *ᵥ t x) ≤ 0.65 * d
    refine (wn_congr (forall_len fun y w l => ?_)).trans_le ((z.vT.vn_pass (u := t) (by norm_num) (by norm_num)).trans ?_)
    --> y : A;  w : List A;  l : w.length = n
    --> ⊢ n2 ((fun x => oblq z.j z.ω *ᵥ t x) (y :: w)) = n2 ((fun x => oblq z.j z.ω *ᵥ ext1 z.T t x) (y :: w))
    · exact congrArg n2 (h y w (by omega))
    --> ⊢ ((0.33 * vn n fun x => oblq z.j z.ω *ᵥ t x) + 0.435 * wn n fun x => z.ω ⬝ᵥ t x) ≤ 0.65 * d
    · linarith [ih (by omega), hd n (by omega)]

#yield
include z in
lemma amp_le (hn : n ≤ 60) : 1 + 2 * n * t1 ≤ 1.12 := by
  have := z.pos.2.1
  --> this : 0 ≤ t1
  grw [hn, z.small]
  --> ⊢ 1 + 2 * ↑60 * 1e-3 ≤ 1.12
  norm_num

#yield
lemma Run.ref (h : z.Run s q t x) (n) (hn : n ≤ q) : Ball z.S n t (1 + 2 * n * t1) ∧
    vn n (fun w => x w - z.U *ᵥ t w) ≤ 1.9 * t1 ∧ (n ≠ 0 → Ball z.S n (t - ext1 z.T t) (2 * t1)) := by
  have := z.pos.2.1
  --> this : 0 ≤ t1
  induction n with
  --> hn : 0 ≤ q
  --> ⊢ Ball z.S 0 t (1 + 2 * ↑0 * t1) ∧ (vn 0 fun w => x w - z.U *ᵥ t w) ≤ 1.9 * t1 ∧ (0 ≠ 0 → Ball z.S 0 (t - ext1 z.T t) (2 * t1))
  | zero => exact ⟨⟨by simp, by simpa [h.tnil] using z.jS⟩, by simp [vn, h.tnil, h.xnil, z.ha]; positivity, by simp⟩
  | succ n ih =>
  --> ih : n ≤ q → Ball z.S n t (1 + 2 * ↑n * t1) ∧ (vn n fun w => x w - z.U *ᵥ t w) ≤ 1.9 * t1 ∧ (n ≠ 0 → Ball z.S n (t - ext1 z.T t) (2 * t1))
  --> hn : n + 1 ≤ q
  --> ⊢ Ball z.S (n + 1) t (1 + 2 * ↑(n + 1) * t1) ∧ (vn (n + 1) fun w => x w - z.U *ᵥ t w) ≤ 1.9 * t1 ∧ (n + 1 ≠ 0 → Ball z.S (n + 1) (t - ext1 z.T t) (2 * t1))
  obtain ⟨i1, i2, -⟩ := ih (by omega)
  --> i1 : Ball z.S n t (1 + 2 * ↑n * t1);  i2 : (vn n fun w => x w - z.U *ᵥ t w) ≤ 1.9 * t1
  have z1 := z.ballZ (z.ballS (i1.mono (z.amp_le (by linarith [h.le]))) (h.abs n).2)
  --> z1 : vn (n + 1) (ext1 z.Z fun x => (1 - s n) • t x) ≤ 1.12 * t1
  obtain ⟨a1, a2⟩ := z.vB.step0 (h1 := by norm_num) (n := n) (x := fun w => x w - z.U *ᵥ ext1 z.T t w) (u := fun w => x w - z.U *ᵥ t w)
    (z := ext1 z.Z ((1 - s n) • t ·)) (forall_len fun y w l => by
      --> y : A;  w : List A;  l : w.length = n
      --> ⊢ x (y :: w) - z.U *ᵥ ext1 z.T t (y :: w) = ext1 z.B (fun w => x w - z.U *ᵥ t w) (y :: w) + ext1 z.Z (fun x => (1 - s n) • t x) (y :: w)
      simp only [h.hx, l, if_pos (show n < q from hn), ext1, mulVec_smul, z.zip, sub_mulVec, mulVec_sub, mulVec_mulVec]
      --> ⊢ z.B y *ᵥ x w - s n • ((z.B y * z.U) *ᵥ t w - (z.U * z.T y) *ᵥ t w) - (z.U * z.T y) *ᵥ t w = z.B y *ᵥ x w - (z.B y * z.U) *ᵥ t w + (1 - s n) • ((z.B y * z.U) *ᵥ t w - (z.U * z.T y) *ᵥ t w)
      module) fun _ => by simp [φU, h.inv']
  --> a1 : (vn (n + 1) fun x_1 => oblq z.a z.φ *ᵥ (x x_1 - z.U *ᵥ ext1 z.T t x_1)) ≤ (0.395 * vn n fun w => x w - z.U *ᵥ t w) + 1.02 * vn (n + 1) (ext1 z.Z fun x => (1 - s n) • t x)
  --> a2 : (wn (n + 1) fun x_1 => z.φ ⬝ᵥ (x x_1 - z.U *ᵥ ext1 z.T t x_1)) ≤ (0.355 * vn n fun w => x w - z.U *ᵥ t w) + 1.01 * vn (n + 1) (ext1 z.Z fun x => (1 - s n) • t x)
  have e : ∀ w, w.length = n + 1 → t w = ext1 z.T t w + (z.φ ⬝ᵥ (x w - z.U *ᵥ ext1 z.T t w)) • z.j :=
    forall_len fun y w l => by rw [h.ht, if_pos (by omega), oblq_apply, dotProduct_sub, φU, ext1]; /-> y : A;  w : List A;  l : w.length = n  ⊢ z.T y *ᵥ t w - (z.ω ⬝ᵥ z.T y *ᵥ t w) • z.j + (z.φ ⬝ᵥ x (y :: w)) • z.j = z.T y *ᵥ t w + (z.φ ⬝ᵥ x (y :: w) - z.ω ⬝ᵥ z.T y *ᵥ t w) • z.j -/ module
  have b := z.ballJ (a2.trans (show _ ≤ 2 * t1 by linarith))
  --> b : Ball z.S (n + 1) (fun x_1 => (z.φ ⬝ᵥ (x x_1 - z.U *ᵥ ext1 z.T t x_1)) • z.j) (2 * t1)
  refine ⟨((i1.ext1 z.TS z.nT).add b e).mono (by push_cast; /-> ⊢ 1 + 2 * ↑n * t1 + 2 * t1 ≤ 1 + 2 * (↑n + 1) * t1 -/ linarith),
    (wn_congr fun w l => congrArg n2 ?_).trans_le (a1.trans (by linarith)),
    fun _ => ⟨b.1, fun v => (wn_congr fun w l => ?_).trans_le (b.2 v)⟩⟩
  --> w : List A;  l : w.length = n + 1  ⊢ x w - z.U *ᵥ t w = oblq z.a z.φ *ᵥ (x w - z.U *ᵥ ext1 z.T t w)
  · simp only [e w l, oblq_apply, mulVec_add, mulVec_smul, z.ha, sub_sub]
  --> x✝ : n + 1 ≠ 0;  v : X → ℝ;  w : List A;  l : w.length = n + 1
  --> ⊢ v ⬝ᵥ (t - ext1 z.T t) w = v ⬝ᵥ (fun x_1 => (z.φ ⬝ᵥ (x x_1 - z.U *ᵥ ext1 z.T t x_1)) • z.j) w
  · simp only [Pi.sub_apply, e w l, add_sub_cancel_left]

#yield
lemma Run.ball (h : z.Run s q t x) (hn : n ≤ q) : Ball z.S n t 1.12 := (h.ref n hn).1.mono (z.amp_le (hn.trans h.le))

#yield
lemma Run.tail (h : z.Run s q t x) {i} (hi : i ≠ 0) :
    wn (q + i) (z.φ ⬝ᵥ x ·) ≤ 0.9 * decay 0.75 (1.12 * t1) (t0 * 0.75) i := by
  have h1 (n) (hn : n ≤ q) : wn n (z.ω ⬝ᵥ t ·) ≤ 1.14 := by linarith [(h.ball hn).2 z.ω, z.ωS]
  have h2 := crudeT (by simp [h.tnil, oblq_apply, z.vT.one]) (fun _ _ => h.crude) h1 q le_rfl
  --> h2 : (vn q fun x => oblq z.j z.ω *ᵥ t x) ≤ 0.65 * 1.14
  simp only [h.inv'] at h1
  --> h1 : ∀ n ≤ q, (wn n fun x_1 => z.φ ⬝ᵥ x x_1) ≤ 1.14
  suffices ∀ n ≤ q, vn n (QB *ᵥ x ·) ≤ 0.75 from
    (h.primed (this q le_rfl) (by linarith) (.inl ⟨h.ball le_rfl, rfl⟩) i fun y w l _ => h.late y w l).2.2.2 hi
  --> ⊢ ∀ n ≤ q, (vn n fun x_1 => oblq z.a z.φ *ᵥ x x_1) ≤ 0.75
  intro n hn
  --> n : ℕ;  hn : n ≤ q
  induction n with
  --> hn : 0 ≤ q  ⊢ (vn 0 fun x_1 => oblq z.a z.φ *ᵥ x x_1) ≤ 0.75
  | zero => norm_num [vn, h.xnil, oblq_apply, z.vB.one]
  | succ n ih =>
    --> ih : n ≤ q → (vn n fun x_1 => oblq z.a z.φ *ᵥ x x_1) ≤ 0.75;  hn : n + 1 ≤ q
    --> ⊢ (vn (n + 1) fun x_1 => oblq z.a z.φ *ᵥ x x_1) ≤ 0.75
    have l : n < q := hn
    linarith [ih l.le, h1 n l.le, z.small, z.ballZ (z.ballS (h.ball l.le) (h.abs n).1),
      z.vB.step (h1 := by norm_num) (h2 := by norm_num) (n := n) (x := x) (u := x) (z := ext1 z.Z (-s n • t ·))
      (forall_len fun y w e => by simp [h.hx, e, l, ext1, mulVec_neg, mulVec_smul, sub_eq_add_neg])]

#yield
lemma le_grow (h : 0 ≤ e6) (hd : 0 ≤ d) (l) : d ≤ (grow e2 e6)^[l] d := by
  induction l generalizing d with
  --> ⊢ d ≤ (grow e2 e6)^[0] d
  | zero => rfl
  --> ih : ∀ {d : ℝ}, 0 ≤ d → d ≤ (grow e2 e6)^[l] d  ⊢ d ≤ (grow e2 e6)^[l + 1] d
  | succ l ih => exact le_trans (Real.le_sqrt_of_sq_le (by nlinarith)) (ih (Real.sqrt_nonneg _))

#yield
lemma Run.block (h : z.Run s q t x) {δ : List A → I → ℝ} {p : ℕ} (h0 : ∀ w, w.length = p → δ w = 0) (l : ℕ)
    (hl : p + l ≤ q) (h1 : ∀ y w, p ≤ w.length ∧ w.length < p + l → δ (y :: w) = z.B y *ᵥ δ w + z.Z y *ᵥ t w)
    {J : Type} [Fintype J] (H : Matrix J I ℝ) (E : Matrix J X ℝ) (hH : ∀ v, n2 (H *ᵥ v) ≤ z.fine v)
    (hE : hs (E * z.S) ≤ d) :
    vn (p + l) (fun w => H *ᵥ δ w + E *ᵥ t w) ≤ (1 + 2 * ↑(p + l) * t1) * (grow e2 e6)^[l] d := by
  obtain ⟨-, _, _, e0, _⟩ := z.pos
  --> left✝¹ : 0 ≤ t1;  left✝ : 0 ≤ e2;  e0 : 0 ≤ e6;  right✝ : 0 ≤ τ
  induction l generalizing J d with
  | zero =>
    --> hl : p + 0 ≤ q
    --> h1 : ∀ (y : A) (w : List A), p ≤ w.length ∧ w.length < p + 0 → δ (y :: w) = z.B y *ᵥ δ w + z.Z y *ᵥ t w
    --> ⊢ (vn (p + 0) fun w => H *ᵥ δ w + E *ᵥ t w) ≤ (1 + 2 * ↑(p + 0) * t1) * (grow e2 e6)^[0] d
    grw [Function.iterate_zero_apply, ← hE, ← (h.ref _ hl).1.vn]
    --> ⊢ (vn (p + 0) fun w => H *ᵥ δ w + E *ᵥ t w) ≤ vn (p + 0) fun x => E *ᵥ t x
    exact (wn_congr fun w l => by simp [h0 w l]).le
  | succ l ih =>
    --> ih : ∀ {d : ℝ}, p + l ≤ q → (∀ (y : A) (w : List A), p ≤ w.length ∧ w.length < p + l → δ (y :: w) = z.B y *ᵥ δ w + z.Z y *ᵥ t w) → ∀ {J : Type} [inst : Fintype J] (H : Matrix J I ℝ) (E : Matrix J X ℝ), (∀ (v : I → ℝ), n2 (H *ᵥ v) ≤ z.fine v) → hs (E * z.S) ≤ d → (vn (p + l) fun w => H *ᵥ δ w + E *ᵥ t w) ≤ (1 + 2 * ↑(p + l) * t1) * (grow e2 e6)^[l] d
    --> hl : p + (l + 1) ≤ q
    --> h1 : ∀ (y : A) (w : List A), p ≤ w.length ∧ w.length < p + (l + 1) → δ (y :: w) = z.B y *ᵥ δ w + z.Z y *ᵥ t w
    --> ⊢ (vn (p + (l + 1)) fun w => H *ᵥ δ w + E *ᵥ t w) ≤ (1 + 2 * ↑(p + (l + 1)) * t1) * (grow e2 e6)^[l + 1] d
    have a1 := ih (by omega) (fun y w e => h1 y w (by omega)) (stack (H * z.B ·)) _ (fun v => by
      --> v : I → ℝ  ⊢ n2 ((stack fun x => H * z.B x) *ᵥ v) ≤ z.fine v
      grw [n2_stack, ← fine_B]
      --> ⊢ (n2 fun y => n2 ((H * z.B y) *ᵥ v)) ≤ n2 fun y => z.fine (z.B y *ᵥ v)
      exact n2_mono fun y => by grw [← hH]; simp) (z.good hH hE)
    --> a1 : (vn (p + l) fun w => (stack fun x => H * z.B x) *ᵥ δ w + (stack fun y => E * z.T y + H * z.Z y) *ᵥ t w) ≤ (1 + 2 * ↑(p + l) * t1) * (grow e2 e6)^[l] (grow e2 e6 d)
    have a2 := ((h.ref _ hl).2.2 (by omega)).vn E
    --> a2 : (vn (p + (l + 1)) fun x => E *ᵥ (t - ext1 z.T t) x) ≤ 2 * t1 * hs (E * z.S)
    grw [hE.trans (le_grow (e2 := e2) e0 ((hs_nonneg _).trans hE) (l + 1))] at a2
    --> a2 : (vn (p + (l + 1)) fun x => E *ᵥ (t - ext1 z.T t) x) ≤ 2 * t1 * (grow e2 e6)^[l + 1] d
    refine le_trans (vn_add (forall_len fun y w e => ?_)) ((add_le_add (le_of_eq_of_le (?_ : vn (p + l + 1)
      (fun w => H *ᵥ δ w + E *ᵥ ext1 z.T t w) = _) a1) a2).trans (by simp; /-> ⊢ (1 + 2 * (↑p + ↑l) * t1) * (grow e2 e6)^[l] (grow e2 e6 d) + 2 * t1 * (grow e2 e6)^[l] (grow e2 e6 d) ≤ (1 + 2 * (↑p + (↑l + 1)) * t1) * (grow e2 e6)^[l] (grow e2 e6 d) -/ linarith))
    --> y : A;  w : List A;  e : w.length = p.add l
    --> ⊢ H *ᵥ δ (y :: w) + E *ᵥ t (y :: w) = H *ᵥ δ (y :: w) + E *ᵥ ext1 z.T t (y :: w) + E *ᵥ (t - ext1 z.T t) (y :: w)
    · simp [mulVec_sub]
    --> ⊢ (vn (p + l + 1) fun w => H *ᵥ δ w + E *ᵥ ext1 z.T t w) = vn (p + l) fun w => (stack fun x => H * z.B x) *ᵥ δ w + (stack fun y => E * z.T y + H * z.Z y) *ᵥ t w
    · rw [vn, wn_succ]
      --> ⊢ (wn (p + l) fun w => n2 fun y => n2 (H *ᵥ δ (y :: w) + E *ᵥ ext1 z.T t (y :: w))) = …
      refine wn_congr fun w e => .trans (congrArg n2 (funext fun y => congrArg n2 ?_)) (n2_prod' _).symm
      --> w : List A;  e : w.length = p + l;  y : A
      --> ⊢ H *ᵥ δ (y :: w) + E *ᵥ ext1 z.T t (y :: w) = fun i => (fun w => …) w (i, y)
      change _ = (H * z.B y) *ᵥ δ w + (E * z.T y + H * z.Z y) *ᵥ t w
      --> ⊢ H *ᵥ δ (y :: w) + E *ᵥ ext1 z.T t (y :: w) = (H * z.B y) *ᵥ δ w + (E * z.T y + H * z.Z y) *ᵥ t w
      simp only [h1 y w (by omega), ext1, mulVec_add, add_mulVec, mulVec_mulVec]
      --> ⊢ (H * z.B y) *ᵥ δ w + (H * z.Z y) *ᵥ t w + (E * z.T y) *ᵥ t w = (H * z.B y) *ᵥ δ w + ((E * z.T y) *ᵥ t w + (H * z.Z y) *ᵥ t w)
      abel

#yield
lemma fine_step {δ : List A → I → ℝ} (b : Ball z.S n t d) (e : ∀ w, w.length = n + 1 → δ w = ext1 z.B δ w + ext1 z.Z t w) :
    wn (n + 1) (z.fine <| δ ·) ≤ wn n (z.fine <| δ ·) + d * e2 := by
  have := z.τ0
  --> this : 0 ≤ τ
  refine (wn_add (g := (z.fine <| ext1 z.B δ ·)) (h := (z.fine <| ext1 z.Z t ·)) fun w l => ?_).trans (add_le_add ?_ ?_)
  --> w : List A;  l : w.length = n + 1
  --> ⊢ |z.fine (δ w)| ≤ |z.fine (ext1 z.B δ w)| + |z.fine (ext1 z.Z t w)|
  · simp only [abs_fine, e w l]
    --> ⊢ z.fine (ext1 z.B δ w + ext1 z.Z t w) ≤ z.fine (ext1 z.B δ w) + z.fine (ext1 z.Z t w)
    grw [fine, fine, fine, mulVec_add, mulVec_add, n2_add, n2_add]
    --> ⊢ n2 (z.K *ᵥ ext1 z.B δ w) + n2 (z.K *ᵥ ext1 z.Z t w) + 1.66 * τ * (n2 (oblq z.a z.φ *ᵥ ext1 z.B δ w) + n2 (oblq z.a z.φ *ᵥ ext1 z.Z t w)) ≤ n2 (z.K *ᵥ ext1 z.B δ w) + 1.66 * τ * n2 (oblq z.a z.φ *ᵥ ext1 z.B δ w) + (n2 (z.K *ᵥ ext1 z.Z t w) + 1.66 * τ * n2 (oblq z.a z.φ *ᵥ ext1 z.Z t w))
    linarith
  --> ⊢ (wn (n + 1) fun x => z.fine (ext1 z.B δ x)) ≤ wn n fun x => z.fine (δ x)
  · exact wn_succ.trans_le (n2_mono fun _ => (abs_n2 _).trans_le (z.fine_B _))
  --> ⊢ (wn (n + 1) fun x => z.fine (ext1 z.Z t x)) ≤ d * e2
  · refine (wn_le zero_le_one (by positivity) fun w _ => (z.abs_fine _).trans_le (z.fine_le _)).trans ?_
    --> ⊢ ((1 * wn (n + 1) fun w => n2 (z.K *ᵥ ext1 z.Z t w)) + 1.7 * τ * wn (n + 1) fun w => n2 (ext1 z.Z t w)) ≤ d * e2
    change 1 * vn _ (z.K *ᵥ ext1 z.Z t ·) + _ * vn _ _ ≤ _
    --> ⊢ (1 * vn (n + 1) fun x => z.K *ᵥ ext1 z.Z t x) + 1.7 * τ * vn (n + 1) (ext1 z.Z t) ≤ d * e2
    have e : hs (stack (z.K * z.Z ·) * z.S) = hs (z.K * cat (z.Z · * z.S)) :=
      (hs_cat (z.K * z.Z · * z.S)).symm.trans (by simp only [Matrix.mul_assoc]; /-> ⊢ hs (cat fun x => z.K * (z.Z x * z.S)) = hs (z.K * cat fun x => z.Z x * z.S) -/ rfl)
    grw [z.ballZ b, vn_ext1, b.vn, e]
    --> ⊢ 1 * (d * hs (z.K * cat fun x => z.Z x * z.S)) + 1.7 * τ * (d * t1) ≤ d * e2
    nlinarith [z.z2, b.1]

#yield
lemma Run.diff (h : z.Run s q t x) (h' : z.Run s' q t' x') {p l i : ℕ} (hl : p + l ≤ q)
    (hs : ∀ n < q + i, if p ≤ n ∧ n < p + l then s n = 0 ∧ s' n = 1 else s n = s' n) {m : ℝ} (m0 : 0 ≤ m)
    (hm : (1 + 120 * t1) * (grow e2 e6)^[l] 0 + 1.66 * τ * (m + 1.9 * t1) + 3600 * m * e2 ≤ m) :
    wn (q + i) (z.φ ⬝ᵥ (x - x') ·) ≤ if i = 0 then m else
      0.9 * decay ((0.63 + 102 * t1) * m + 1.9 * t1 * 0.395 ^ (q - (p + l))) (60 * m * t1) (t0 * (0.65 * m)) i := by
  obtain ⟨-, _, _, e0, _⟩ := z.pos
  --> left✝¹ : 0 ≤ t1;  left✝ : 0 ≤ e2;  e0 : 0 ≤ e6;  right✝ : 0 ≤ τ
  have q60 := h.le
  --> q60 : q ≤ 60
  have same (w) (e : w.length ≤ p) : x w = x' w ∧ t w = t' w := by
    induction w with
    --> e : [].length ≤ p  ⊢ x [] = x' [] ∧ t [] = t' []
    | nil => simp [h.xnil, h.tnil, h'.xnil, h'.tnil]
    | cons y w ih =>
      --> y : A;  ih : w.length ≤ p → x w = x' w ∧ t w = t' w;  e : (y :: w).length ≤ p
      --> ⊢ x (y :: w) = x' (y :: w) ∧ t (y :: w) = t' (y :: w)
      rw [List.length_cons] at e
      --> e : w.length + 1 ≤ p
      have := hs w.length (by omega)
      --> this : if p ≤ w.length ∧ w.length < p + l then s w.length = 0 ∧ s' w.length = 1 else s w.length = s' w.length
      rw [if_neg (by omega)] at this
      --> this : s w.length = s' w.length
      simp only [h.hx, h.ht, h'.hx, h'.ht, ih (by omega), this, and_self]
  have inB (y w) (e : p ≤ w.length ∧ w.length < p + l) : (x - x') (y :: w) = z.B y *ᵥ (x - x') w + z.Z y *ᵥ t' w := by
    have l : w.length < q := by omega
    have := hs w.length (by omega)
    --> this : if p ≤ w.length ∧ w.length < p + l✝ then s w.length = 0 ∧ s' w.length = 1 else s w.length = s' w.length
    rw [if_pos e] at this
    --> this : s w.length = 0 ∧ s' w.length = 1
    simp [h.hx, h'.hx, this, l, mulVec_sub, sub_add]
  have blk (n) (hn : n ≤ p + l) : vn n (z.K *ᵥ (x - x') ·) ≤ (1 + 120 * t1) * (grow e2 e6)^[l] 0 := by
    have g0 := le_grow (e2 := e2) e0 le_rfl
    --> g0 : ∀ (l : ℕ), 0 ≤ (grow e2 e6)^[l] 0
    have := g0 (n - p)
    --> this : 0 ≤ (grow e2 e6)^[n - p] 0
    have := h'.block (δ := x - x') (p := min n p) (d := 0) (fun w e => by simp [same w (by omega)]) (n - p) (by omega)
      (fun y w e => inB y w (by omega)) z.K 0 (fun v => le_add_of_nonneg_right (by positivity)) (by simp [MD.hs])
    --> this : (vn (min n p + (n - p)) fun w => z.K *ᵥ (x - x') w + 0 *ᵥ t' w) ≤ (1 + 2 * ↑(min n p + (n - p)) * t1) * (grow e2 e6)^[n - p] 0
    simp only [show min n p + (n - p) = n by omega, zero_mulVec, add_zero] at this
    --> this : (vn n fun w => z.K *ᵥ (x - x') w) ≤ (1 + 2 * ↑n * t1) * (grow e2 e6)^[n - p] 0
    grw [this, show l = l - (n - p) + (n - p) by omega, Function.iterate_add_apply, ← le_grow e0 (g0 _),
      show 2 * (n : ℝ) ≤ 120 by norm_cast; /-> ⊢ 2 * n ≤ 120 -/ omega]
  have hφ (n) (hn : n ≤ q) (H : wn n (z.fine <| (x - x') ·) ≤ m - (60 - n) * (60 * m * e2)) :
      wn n (z.φ ⬝ᵥ (x - x') ·) ≤ m := by
    refine le_trans (n2_mono fun w => (z.φK _).trans (le_add_of_nonneg_right (by positivity))) (H.trans ?_)
    --> ⊢ m - (60 - ↑n) * (60 * m * e2) ≤ m
    grw [hn, q60]
    --> ⊢ m - (60 - ↑60) * (60 * m * e2) ≤ m
    simp
  have main (n) (hn : n ≤ q) : wn n (z.fine <| (x - x') ·) ≤ m - (60 - n) * (60 * m * e2) ∧
      vn n (QB *ᵥ (x - x') ·) ≤ (0.63 + 102 * t1) * m + 1.9 * t1 * 0.395 ^ (n - (p + l)) ∧
      Ball z.S n (t - t') (n * m) := by
    induction n with
    | zero =>
      --> hn : 0 ≤ q
      --> ⊢ (wn 0 fun x_1 => z.fine ((x - x') x_1)) ≤ m - (60 - ↑0) * (60 * m * e2) ∧ (vn 0 …) ≤ (0.63 + 102 * t1) * m + 1.9 * t1 * 0.395 ^ (0 - (p + l)) ∧ Ball z.S 0 (t - t') (↑0 * m)
      have := vn_nonneg.trans (blk 0 (by omega))
      --> this : 0 ≤ (1 + 120 * t1) * (grow e2 e6)^[l] 0
      simp [vn, Ball, same [] (by simp), fine]
      --> ⊢ 60 * (60 * m * e2) ≤ m ∧ 0 ≤ (0.63 + 102 * t1) * m + 1.9 * t1
      exact ⟨by linarith [show 0 ≤ τ * (m + 1.9 * t1) by positivity], by positivity⟩
    | succ n ih =>
    --> ih : n ≤ q → (wn n fun x_1 => z.fine ((x - x') x_1)) ≤ m - (60 - ↑n) * (60 * m * e2) ∧ (vn n fun x_1 => oblq z.a z.φ *ᵥ (x - x') x_1) ≤ (0.63 + 102 * t1) * m + 1.9 * t1 * 0.395 ^ (n - (p + l)) ∧ Ball z.S n (t - t') (↑n * m)
    --> hn : n + 1 ≤ q
    --> ⊢ (wn (n + 1) fun x_1 => z.fine ((x - x') x_1)) ≤ m - (60 - ↑(n + 1)) * (60 * m * e2) ∧ (vn (n + 1) …) ≤ (0.63 + 102 * t1) * m + 1.9 * t1 * 0.395 ^ (n + 1 - (p + l)) ∧ Ball z.S (n + 1) (t - t') (↑(n + 1) * m)
    have lt : n < q := hn
    obtain ⟨i1, i2, i3⟩ := ih lt.le
    --> i1 : (wn n fun x_1 => z.fine ((x - x') x_1)) ≤ m - (60 - ↑n) * (60 * m * e2)
    --> i2 : (vn n fun x_1 => oblq z.a z.φ *ᵥ (x - x') x_1) ≤ (0.63 + 102 * t1) * m + 1.9 * t1 * 0.395 ^ (n - (p + l))
    --> i3 : Ball z.S n (t - t') (↑n * m)
    have i4 := hφ n lt.le i1
    --> i4 : (wn n fun x_1 => z.φ ⬝ᵥ (x - x') x_1) ≤ m
    rw [← and_assoc, and_iff_left_of_imp fun H => (((i3.ext1 z.TS z.nT).map z.QS).add (z.ballJ (hφ _ hn H.1))
      (forall_len fun y w e => by simp [h.ht, h'.ht, e, lt, ext1, mulVec_sub]; module)).mono (by simp [add_mul])]
    --> ⊢ (wn (n + 1) fun x_1 => z.fine ((x - x') x_1)) ≤ m - (60 - ↑(n + 1)) * (60 * m * e2) ∧ (vn (n + 1) fun x_1 => oblq z.a z.φ *ᵥ (x - x') x_1) ≤ (0.63 + 102 * t1) * m + 1.9 * t1 * 0.395 ^ (n + 1 - (p + l))
    have : 0 ≤ t1 * m := by positivity
    specialize hs n (by omega)
    --> hs : if p ≤ n ∧ n < p + l then s n = 0 ∧ s' n = 1 else s n = s' n
    split_ifs at hs with c
    --> c : p ≤ n ∧ n < p + l;  hs : s n = 0 ∧ s' n = 1
    · have a := z.vB.step (h1 := by norm_num) (h2 := by norm_num) (n := n) (x := x - x') (u := x - x') (z := ext1 z.Z t') (forall_len fun y w e => inB y w (e ▸ c))
      --> a : (vn (n + 1) fun x_1 => oblq z.a z.φ *ᵥ (x - x') x_1) ≤ ((0.395 * vn n fun x_1 => oblq z.a z.φ *ᵥ (x - x') x_1) + 0.38 * wn n fun x_1 => z.φ ⬝ᵥ (x - x') x_1) + 1.02 * vn (n + 1) (ext1 z.Z t')
      rw [Nat.sub_eq_zero_of_le (by omega), pow_zero] at i2 ⊢
      --> i2 : (vn n fun x_1 => oblq z.a z.φ *ᵥ (x - x') x_1) ≤ (0.63 + 102 * t1) * m + 1.9 * t1 * 1
      --> ⊢ … ∧ … ≤ (0.63 + 102 * t1) * m + 1.9 * t1 * 1
      grw [z.ballZ (h'.ball lt.le), i2, i4] at a
      --> a : … ≤ 0.395 * ((0.63 + 102 * t1) * m + 1.9 * t1 * 1) + 0.38 * m + 1.02 * (1.12 * t1)
      refine ⟨(wn_le zero_le_one (by positivity) fun w _ => z.fine_le' _).trans ?_, by linarith⟩
      --> ⊢ ((1 * wn (n + 1) fun w => n2 (z.K *ᵥ (x - x') w)) + 1.66 * τ * wn (n + 1) fun w => n2 (oblq z.a z.φ *ᵥ (x - x') w)) ≤ m - (60 - ↑(n + 1)) * (60 * m * e2)
      change 1 * vn _ _ + _ * vn _ _ ≤ _
      --> ⊢ ((1 * vn (n + 1) fun w => z.K *ᵥ (x - x') w) + 1.66 * τ * vn (n + 1) fun w => oblq z.a z.φ *ᵥ (x - x') w) ≤ m - (60 - ↑(n + 1)) * (60 * m * e2)
      grw [blk _ c.2, a.trans (show _ ≤ m + 1.9 * t1 by nlinarith [z.small]), ← Nat.cast_nonneg (n + 1)]
      --> ⊢ 1 * ((1 + 120 * t1) * (grow e2 e6)^[l] 0) + 1.66 * τ * (m + 1.9 * t1) ≤ m - (60 - 0) * (60 * m * e2)
      linarith
    --> c : ¬(p ≤ n ∧ n < p + l);  hs : s n = s' n
    · have b := z.ballS (i3.mono (show _ ≤ 60 * m by grw [lt.le, q60]; simp)) (h'.abs n).1
      --> b : Ball z.S n (fun x => -s' n • (t - t') x) (60 * m)
      have e : ∀ w, w.length = n + 1 → (x - x') w = ext1 z.B (x - x') w + ext1 z.Z (-s' n • (t - t') ·) w :=
        forall_len fun y w e => by simp [h.hx, h'.hx, e, lt, hs, ext1, mulVec_sub, mulVec_neg, mulVec_smul]; /-> y : A;  w : List A;  e : w.length = n  ⊢ z.B y *ᵥ x w - s' n • z.Z y *ᵥ t w - (z.B y *ᵥ x' w - s' n • z.Z y *ᵥ t' w) = z.B y *ᵥ x w - z.B y *ᵥ x' w + -(s' n • (z.Z y *ᵥ t w - z.Z y *ᵥ t' w)) -/ module
      refine ⟨by push_cast; linarith [fine_step b e], ?_⟩
      --> ⊢ (vn (n + 1) fun x_1 => oblq z.a z.φ *ᵥ (x - x') x_1) ≤ (0.63 + 102 * t1) * m + 1.9 * t1 * 0.395 ^ (n + 1 - (p + l))
      grw [z.vB.step e (by norm_num) (by norm_num), z.ballZ b, i2, i4, ← pow_le_pow_of_le_one (by norm_num) (by norm_num)
        (show n + 1 - (p + l) ≤ n - (p + l) + 1 by omega), pow_succ]
      --> ⊢ 0.395 * ((0.63 + 102 * t1) * m + 1.9 * t1 * 0.395 ^ (n - (p + l))) + 0.38 * m + 1.02 * (60 * m * t1) ≤ (0.63 + 102 * t1) * m + 1.9 * t1 * (0.395 ^ (n - (p + l)) * 0.395)
      linarith
  replace hφ := fun n hn => hφ n hn (main n hn).1
  --> hφ : ∀ n ≤ q, (wn n fun x_1 => z.φ ⬝ᵥ (x - x') x_1) ≤ m
  split_ifs with i0
  --> i0 : i = 0  ⊢ (wn (q + i) fun x_1 => z.φ ⬝ᵥ (x - x') x_1) ≤ m
  · exact hφ _ (by omega)
  --> i0 : ¬i = 0
  --> ⊢ (wn (q + i) fun x_1 => z.φ ⬝ᵥ (x - x') x_1) ≤ 0.9 * decay ((0.63 + 102 * t1) * m + 1.9 * t1 * 0.395 ^ (q - (p + l))) (60 * m * t1) (t0 * (0.65 * m)) i
  refine (h.primed (t := t - t') (main q le_rfl).2.1 (crudeT (by simp [same []]) (fun y w l => ?_) (fun n hn => ?_) q le_rfl)
    (.inl ⟨(main q le_rfl).2.2.mono (by grw [q60]; simp), rfl⟩) i fun y w a b => ?_).2.2.2 i0
  --> hl : p + l✝ ≤ q;  hs : ∀ n < q + i, if p ≤ n ∧ n < p + l✝ then s n = 0 ∧ s' n = 1 else s n = s' n
  --> hm : (1 + 120 * t1) * (grow e2 e6)^[l✝] 0 + 1.66 * τ * (m + 1.9 * t1) + 3600 * m * e2 ≤ m
  --> inB : ∀ (y : A) (w : List A), p ≤ w.length ∧ w.length < p + l✝ → …
  --> blk : ∀ n ≤ p + l✝, (vn n fun x_1 => z.K *ᵥ (x - x') x_1) ≤ (1 + 120 * t1) * (grow e2 e6)^[l✝] 0
  --> main : ∀ n ≤ q, … ∧ … ≤ (0.63 + 102 * t1) * m + 1.9 * t1 * 0.395 ^ (n - (p + l✝)) ∧ Ball z.S n (t - t') (↑n * m)
  --> y : A;  w : List A;  l : w.length < q
  --> ⊢ oblq z.j z.ω *ᵥ (t - t') (y :: w) = oblq z.j z.ω *ᵥ z.T y *ᵥ (t - t') w
  · simp only [Pi.sub_apply, mulVec_sub, h.crude l, h'.crude l]
  --> n : ℕ;  hn : n ≤ q  ⊢ (wn n fun x => z.ω ⬝ᵥ (t - t') x) ≤ m
  · simpa [h.inv', h'.inv'] using hφ n hn
  --> y : A;  w : List A;  a : q ≤ w.length;  b : w.length < q + i
  --> ⊢ (x - x') (y :: w) = z.B y *ᵥ oblq z.a z.φ *ᵥ (x - x') w - s w.length • z.Z y *ᵥ oblq z.j z.ω *ᵥ (t - t') w ∧ oblq z.j z.ω *ᵥ (t - t') (y :: w) = oblq z.j z.ω *ᵥ z.T y *ᵥ oblq z.j z.ω *ᵥ (t - t') w
  · specialize hs _ b
    --> hs : if p ≤ w.length ∧ w.length < p + l then s w.length = 0 ∧ s' w.length = 1 else s w.length = s' w.length
    rw [if_neg (by omega)] at hs
    --> hs : s w.length = s' w.length
    simp only [Pi.sub_apply, mulVec_sub, h.late y w a, h'.late y w a, hs, and_true]
    --> ⊢ z.B y *ᵥ oblq z.a z.φ *ᵥ x w - s' w.length • z.Z y *ᵥ oblq z.j z.ω *ᵥ t w - (z.B y *ᵥ oblq z.a z.φ *ᵥ x' w - s' w.length • z.Z y *ᵥ oblq z.j z.ω *ᵥ t' w) = z.B y *ᵥ oblq z.a z.φ *ᵥ x w - z.B y *ᵥ oblq z.a z.φ *ᵥ x' w - s' w.length • (z.Z y *ᵥ oblq z.j z.ω *ᵥ t w - z.Z y *ᵥ oblq z.j z.ω *ᵥ t' w)
    module

variable (z)

open scoped Syntax479
#yield
lemma traj (W) (hs : ∀ n, s n = 0 ∨ s n = 1) (i v) :
    z.Traj (fun n => s (n + i)) (W - i) (z.st W s i v · ∘ .inl) (z.st W s i v · ∘ .inr) := by
  refine ⟨fun _ => hs _, fun y w => ?_, fun y w => ?_⟩ <;>
  simp only [st, pr, ← mulVec_mulVec, Nat.lt_sub_iff_add_lt] <;> generalize pr _ w *ᵥ v = u <;> unfold chain <;>
  split_ifs <;> simp only [← mulVec_mulVec, mat, fromBlocks_mulVec, Sum.elim_comp_inl, Sum.elim_comp_inr, one_mulVec,
    zero_mulVec, add_zero, zero_add, neg_mulVec, smul_mulVec, sub_mulVec, vecMulVec_mulVec, op_smul_eq_smul,
    dotProduct_add, dotProduct_neg, dotProduct_smul] <;> module

#yield
lemma trace_split (W) (hs : ∀ n, s n = 0 ∨ s n = 1) (i y w) : (pr (fun n => z.chain W QQ s (n + i)) (y :: w) * 1).trace =
    (pr (fun n => z.chain W QQ s (n + i)) (y :: w) * QQ).trace + z.φ ⬝ᵥ z.st W s i (Sum.elim z.j z.a) (y :: w) ∘ .inr := by
  have : 1 = QQ + (vecMulVec (Sum.elim z.j 0) (Sum.elim z.ω 0) + vecMulVec (Sum.elim 0 z.a) (Sum.elim 0 z.φ)) := by
    ext (i | i) (j | j) <;> simp [oblq, vecMulVec, one_apply]
  rw [this, show Sum.elim z.j z.a = Sum.elim z.j (0 : I → ℝ) + Sum.elim (0 : X → ℝ) z.a by simp [← Sum.elim_add_add], st, mulVec_add,
    Pi.add_comp, dotProduct_add]
  erw [← (z.traj W hs i _).inv]
  --> ⊢ (… * (… + (vecMulVec (z.j ⊕ᵥ 0) (z.ω ⊕ᵥ 0) + vecMulVec (0 ⊕ᵥ z.a) (0 ⊕ᵥ z.φ)))).trace = (pr (fun n => z.chain W (fromBlocks (oblq z.j z.ω) 0 0 (oblq z.a z.φ)) s (n + i)) (y :: w) * fromBlocks (oblq z.j z.ω) 0 0 (oblq z.a z.φ)).trace + (z.ω ⬝ᵥ z.st W s i (z.j ⊕ᵥ 0) (y :: w) ∘ Sum.inl + z.φ ⬝ᵥ (pr (fun n => z.chain W (fromBlocks (oblq z.j z.ω) 0 0 (oblq z.a z.φ)) s (n + i)) (y :: w) *ᵥ (0 ⊕ᵥ z.a)) ∘ Sum.inr)
  simp only [mul_add, trace_add, mul_vecMulVec, trace_vecMulVec, st]
  simp [dotProduct, mul_comm]

#yield
lemma wn_trace {Y : List A → Matrix I I ℝ} (h : ∀ v, n2 v ≤ 1 → vn n (Y · *ᵥ v) ≤ d) (hc : Fintype.card I ≤ 10 ^ 6) :
    wn n (Y · |>.trace) ≤ 1e6 * d := by
  have := vn_nonneg.trans (h 0 (by simp))
  --> this : 0 ≤ d
  refine le_of_eq_of_le (congrArg n2 (sum_fn _ _).symm) ((n2_sum _ _).trans ((sum_le_card_nsmul _ _ d fun i _ => ?_).trans ?_))
  --> i : I;  x✝ : i ∈ univ  ⊢ (n2 fun c => (Y (List.ofFn c)).diag i) ≤ d
  · refine le_trans (n2_mono fun w => le_trans ?_ (abs_le_n2 _ i)) (h (Pi.single i 1) ?_) <;> simp [n2, Pi.single_apply]
  --> ⊢ #univ • d ≤ 1e6 * d
  · grw [nsmul_eq_mul, card_univ, hc]
    --> ⊢ ↑(10 ^ 6) * d ≤ 1e6 * d
    norm_num

#yield
lemma trace_small {M : A → Matrix I I ℝ} {a φ θ c e} (V : Vac M a φ θ c e) (h : 0 ≤ θ ∧ θ ≤ 0.4 ∧ 0 ≤ c ∧ c ≤ 0.5)
    (hc : Fintype.card I ≤ 10 ^ 6) (hn : 56 ≤ n) : wn n (pr (fun _ y => oblq a φ * M y) · |>.trace) ≤ 1e6 * 1e-21 := by
  refine wn_trace (fun v hv => ?_) hc
  --> v : I → ℝ;  hv : n2 v ≤ 1  ⊢ (vn n fun x => pr (fun x y => oblq a φ * M y) x *ᵥ v) ≤ 1e-21
  have key (n) := V.vn_pass (n := n) (u := (pr (fun _ y => oblq a φ * M y) · *ᵥ v)) h.1 h.2.2.1
  --> key : ∀ (n : ℕ), (vn (n + 1) fun x => oblq a φ *ᵥ ext1 M (fun x => pr (fun x y => oblq a φ * M y) x *ᵥ v) x) ≤ (θ * vn n fun x => oblq a φ *ᵥ pr (fun x y => oblq a φ * M y) x *ᵥ v) + c * wn n fun x => φ ⬝ᵥ pr (fun x y => oblq a φ * M y) x *ᵥ v
  suffices ∀ n ≥ 1, vn n (pr (fun _ y => oblq a φ * M y) · *ᵥ v) ≤ 3 * 0.4 ^ n by
    --> this : ∀ n ≥ 1, (vn n fun x => pr (fun x y => oblq a φ * M y) x *ᵥ v) ≤ 3 * 0.4 ^ n
    linarith [this n (by omega), pow_le_pow_of_le_one (a := (0.4 : ℝ)) (by norm_num) (by norm_num) hn]
  --> ⊢ ∀ n ≥ 1, (vn n fun x => pr (fun x y => oblq a φ * M y) x *ᵥ v) ≤ 3 * 0.4 ^ n
  refine Nat.le_induction ?_ fun n hn ih => ?_ <;>
    refine le_of_eq_of_le (wn_congr (forall_len fun y w _ => by simp [pr, ext1, mul_assoc])) ((key _).trans ?_)
  --> ⊢ ((θ * vn 0 fun x => oblq a φ *ᵥ …) + c * wn 0 fun x => φ ⬝ᵥ pr (fun x y => oblq a φ * M y) x *ᵥ v) ≤ 3 * 0.4 ^ 1
  · simp only [vn, wn_zero, pr, one_mulVec, abs_n2]
    --> ⊢ θ * n2 (oblq a φ *ᵥ v) + c * |φ ⬝ᵥ v| ≤ 3 * 0.4 ^ 1
    grw [h.2.1, h.2.2.2, V.q.2, abs_dot_le, V.nφ, hv]
    --> ⊢ 0.4 * (1.02 * 1) + 0.5 * (1.01 * 1) ≤ 3 * 0.4 ^ 1
    norm_num
  --> hn✝ : 56 ≤ n✝;  hn : 1 ≤ n;  ih : (vn n fun x => pr (fun x y => oblq a φ * M y) x *ᵥ v) ≤ 3 * 0.4 ^ n
  --> ⊢ ((θ * vn n fun x => oblq a φ *ᵥ …) + c * wn n fun x => φ ⬝ᵥ pr (fun x y => oblq a φ * M y) x *ᵥ v) ≤ 3 * 0.4 ^ (n + 1)
  · have e : ∀ w, w.length = n → φ ⬝ᵥ pr (fun _ y => oblq a φ * M y) w *ᵥ v = 0 := by
      rintro (_ | ⟨y, w⟩) rfl
      --> hn : 1 ≤ [].length
      --> ih : (vn [].length fun x => pr (fun x y => oblq a φ * M y) x *ᵥ v) ≤ 3 * 0.4 ^ [].length
      --> ⊢ φ ⬝ᵥ pr (fun x y => oblq a φ * M y) [] *ᵥ v = 0
      · simp at hn
      --> y : A;  w : List A;  hn : 1 ≤ (y :: w).length
      --> ih : (vn (y :: w).length fun x => pr (fun x y => oblq a φ * M y) x *ᵥ v) ≤ 3 * 0.4 ^ (y :: w).length
      --> ⊢ φ ⬝ᵥ pr (fun x y => oblq a φ * M y) (y :: w) *ᵥ v = 0
      · simp only [pr, ← mulVec_mulVec, V.perp]
    --> V : Vac M a φ θ c e✝
    --> e : ∀ (w : List A), w.length = n → φ ⬝ᵥ pr (fun x y => oblq a φ * M y) w *ᵥ v = 0
    grw [wn_congr e, vn, wn_congr fun w l => by rw [oblq_apply, e w l, zero_smul, sub_zero], pow_succ, ← mul_assoc, ← ih]
    --> ⊢ ((θ * wn n fun w => n2 (pr (fun x y => oblq a φ * M y) w *ᵥ v)) + c * wn n fun w => 0) ≤ (vn n fun x => …) * 0.4
    simp only [wn, vn, n2_zero']
    --> ⊢ (θ * n2 fun c => n2 (pr (fun x y => oblq a φ * M y) (List.ofFn c) *ᵥ v)) + c * 0 ≤ (n2 fun c => n2 (pr (fun x y => oblq a φ * M y) (List.ofFn c) *ᵥ v)) * 0.4
    grw [h.2.1]
    --> ⊢ (0.4 * …) + c * 0 ≤ …
    linarith

#yield
lemma flags_01 (W k p n) : flags W k p n = 0 ∨ flags W k p n = 1 := (ite_eq_or_eq ..).symm

#yield
lemma chain_per {W k p i Q} (hp : p ≤ W) (hk : k ≤ W) (hi : i < W) (y) :
    z.chain W Q (flags W k p) (W + i) y = z.chain W Q (flags W k p) i y * Q := by
  have : flags W k p (W + i) = flags W k p i := if_congr (by omega) rfl rfl
  simp [chain, this, hi]

#yield
lemma pr_congr {M M' : ℕ → A → Matrix I I ℝ} {w : List A} (h : ∀ n < w.length, ∀ y, M n y = M' n y) : pr M w = pr M' w := by
  induction w with
  --> h : ∀ n < [].length, ∀ (y : A), M n y = M' n y  ⊢ pr M [] = pr M' []
  | nil => rfl
  --> y : A;  ih : (∀ n < w.length, ∀ (y : A), M n y = M' n y) → pr M w = pr M' w
  --> h : ∀ n < (y :: w).length, ∀ (y : A), M n y = M' n y  ⊢ pr M (y :: w) = pr M' (y :: w)
  | cons y w ih => rw [pr, pr, h _ (by simp), ih fun n l => h n (by simp; /-> n : ℕ;  l : n < w.length  ⊢ n ≤ w.length -/ omega)]

variable {W : ℕ} (hW : 56 ≤ W ∧ W ≤ 60 ∧ Fintype.card X + Fintype.card I ≤ 10 ^ 6) (ht0 : t0 ≤ 100)
include hW ht0

#yield
lemma last_small (hs : ∀ n, s n = 0 ∨ s n = 1) : wn W (pr (fun n => z.chain W QQ s (n + W)) · |>.trace) ≤ 1e6 * 1.5e-19 := by
  refine wn_trace (fun v hv => ?_) (by rw [Fintype.card_sum]; /-> ⊢ Fintype.card X + Fintype.card I ≤ 10 ^ 6 -/ omega)
  --> v : X ⊕ I → ℝ;  hv : n2 v ≤ 1  ⊢ (vn W fun x => pr … x *ᵥ v) ≤ 15e-20
  have h := z.traj W hs W v
  --> h : z.Traj (fun n => s (n + W)) (W - W) (fun x => z.st W s W v x ∘ Sum.inl) fun x => z.st W s W v x ∘ Sum.inr
  rw [Nat.sub_self] at h
  --> h : z.Traj (fun n => s (n + W)) 0 (fun x => z.st W s W v x ∘ Sum.inl) fun x => z.st W s W v x ∘ Sum.inr
  obtain ⟨a, -, b, c⟩ := h.primed (x := (z.st W s W v · ∘ .inr)) (t := (z.st W s W v · ∘ .inl)) (f := 1.02) (g := 1.02) (d := 0) (hb := .inr rfl) (i := W) (H := fun y w l _ => h.late y w l)
    (by simp only [vn, wn_zero, st, pr]; /-> ⊢ |n2 (oblq z.a z.φ *ᵥ (1 *ᵥ v) ∘ Sum.inr)| ≤ 1.02 -/ grw [abs_n2, z.vB.q.2, one_mulVec, Function.comp_def, n2_inj Sum.inr_injective, hv, mul_one])
    (by simp only [vn, wn_zero, st, pr]; /-> ⊢ |n2 (oblq z.j z.ω *ᵥ (1 *ᵥ v) ∘ Sum.inl)| ≤ 1.02 -/ grw [abs_n2, z.vT.q.2, one_mulVec, Function.comp_def, n2_inj Sum.inl_injective, hv, mul_one])
  --> a : (vn (0 + W) fun x => oblq z.j z.ω *ᵥ z.st W s W v x ∘ Sum.inl) ≤ 1.02 * 0.33 ^ W
  --> b : (vn (0 + W) fun x => oblq z.a z.φ *ᵥ z.st W s W v x ∘ Sum.inr) ≤ decay 1.02 (t0 * 1.02) (t0 * 1.02) W
  --> c : W ≠ 0 → (wn (0 + W) fun x => z.φ ⬝ᵥ z.st W s W v x ∘ Sum.inr) ≤ 0.9 * decay 1.02 (t0 * 1.02) (t0 * 1.02) W
  have dc (b i) : decay 1.02 b (t0 * 1.02) i ≤ 1802 * 0.395 ^ i - 1800 * 0.33 ^ i := by
    induction i with
    --> ⊢ decay 1.02 b (t0 * 1.02) 0 ≤ 1802 * 0.395 ^ 0 - 1800 * 0.33 ^ 0
    | zero => norm_num [decay]
    --> ih : decay 1.02 b (t0 * 1.02) i ≤ 1802 * 0.395 ^ i - 1800 * 0.33 ^ i
    --> ⊢ decay 1.02 b (t0 * 1.02) (i + 1) ≤ 1802 * 0.395 ^ (i + 1) - 1800 * 0.33 ^ (i + 1)
    | succ i ih => grw [decay, ih, min_le_right, ht0, pow_succ, pow_succ]; /-> ⊢ 0.395 * (1802 * 0.395 ^ i - 1800 * 0.33 ^ i) + 1.13 * (100 * 1.02 * 0.33 ^ i) ≤ 1802 * (0.395 ^ i * 0.395) - 1800 * (0.33 ^ i * 0.33) -/ linarith [show (0 : ℝ) ≤ 0.33 ^ i by positivity]
  specialize c (by omega)
  --> c : (wn (0 + W) fun x => z.φ ⬝ᵥ z.st W s W v x ∘ Sum.inr) ≤ 0.9 * decay 1.02 (t0 * 1.02) (t0 * 1.02) W
  rw [zero_add] at a b c
  --> a : (vn W fun x => oblq z.j z.ω *ᵥ z.st W s W v x ∘ Sum.inl) ≤ 1.02 * 0.33 ^ W
  --> b : (vn W fun x => oblq z.a z.φ *ᵥ z.st W s W v x ∘ Sum.inr) ≤ decay 1.02 (t0 * 1.02) (t0 * 1.02) W
  --> c : (wn W fun x => z.φ ⬝ᵥ z.st W s W v x ∘ Sum.inr) ≤ 0.9 * decay 1.02 (t0 * 1.02) (t0 * 1.02) W
  trans (vn W (QT *ᵥ z.st W s W v · ∘ .inl) + vn W (QB *ᵥ z.st W s W v · ∘ .inr)) + 2.02 * wn W (z.φ ⬝ᵥ z.st W s W v · ∘ .inr)
  --> ⊢ … ≤ ((vn W fun x => oblq z.j z.ω *ᵥ z.st W s W v x ∘ Sum.inl) + vn W fun x => oblq z.a z.φ *ᵥ z.st W s W v x ∘ Sum.inr) + 2.02 * wn W fun x => z.φ ⬝ᵥ z.st W s W v x ∘ Sum.inr
  · grw [vn, vn, vn, ← wn_add fun _ _ => abs_add_le _ _, ← wn_abs (f := (z.φ ⬝ᵥ z.st W s W v · ∘ .inr))]
    --> ⊢ (wn W fun w => n2 (pr … w *ᵥ v)) ≤ (wn W fun x => n2 (oblq z.j z.ω *ᵥ z.st W s W v x ∘ Sum.inl) + n2 (oblq z.a z.φ *ᵥ z.st W s W v x ∘ Sum.inr)) + 2.02 * wn W fun w => |z.φ ⬝ᵥ z.st W s W v w ∘ Sum.inr|
    refine le_of_le_of_eq (wn_le (b := 2.02) zero_le_one (by norm_num) ?_) (congrArg (· + _) (one_mul _))
    --> ⊢ ∀ (w : List A), w.length = W → |…| ≤ 1 * (n2 (oblq z.j z.ω *ᵥ z.st W s W v w ∘ Sum.inl) + n2 (oblq z.a z.φ *ᵥ z.st W s W v w ∘ Sum.inr)) + 2.02 * |z.φ ⬝ᵥ z.st W s W v w ∘ Sum.inr|
    obtain _ | W := W
    --> hW : 56 ≤ 0 ∧ 0 ≤ 60 ∧ Fintype.card X + Fintype.card I ≤ 10 ^ 6
    --> h : z.Traj (fun n => s (n + 0)) 0 (fun x => z.st 0 s 0 v x ∘ Sum.inl) fun x => z.st 0 s 0 v x ∘ Sum.inr
    --> a : (vn 0 fun x => oblq z.j z.ω *ᵥ z.st 0 s 0 v x ∘ Sum.inl) ≤ 1.02 * 0.33 ^ 0
    --> b : (vn 0 fun x => oblq z.a z.φ *ᵥ z.st 0 s 0 v x ∘ Sum.inr) ≤ decay 1.02 (t0 * 1.02) (t0 * 1.02) 0
    --> c : (wn 0 fun x => z.φ ⬝ᵥ z.st 0 s 0 v x ∘ Sum.inr) ≤ 0.9 * decay 1.02 (t0 * 1.02) (t0 * 1.02) 0
    --> ⊢ ∀ (w : List A), w.length = 0 → |n2 (pr (fun n => z.chain 0 … s (n + 0)) w *ᵥ v)| ≤ 1 * (n2 (oblq z.j z.ω *ᵥ z.st 0 s 0 v w ∘ Sum.inl) + n2 (oblq z.a z.φ *ᵥ z.st 0 s 0 v w ∘ Sum.inr)) + 2.02 * |z.φ ⬝ᵥ z.st 0 s 0 v w ∘ Sum.inr|
    · omega
    --> hW : 56 ≤ W + 1 ∧ W + 1 ≤ 60 ∧ Fintype.card X + Fintype.card I ≤ 10 ^ 6
    --> h : z.Traj (fun n => s (n + (W + 1))) 0 (fun x => z.st (W + 1) s (W + 1) v x ∘ Sum.inl) fun x => z.st (W + 1) s (W + 1) v x ∘ Sum.inr
    --> a : (vn (W + 1) fun x => oblq z.j z.ω *ᵥ z.st (W + 1) s (W + 1) v x ∘ Sum.inl) ≤ 1.02 * 0.33 ^ (W + 1)
    --> b : (vn (W + 1) fun x => oblq z.a z.φ *ᵥ z.st (W + 1) s (W + 1) v x ∘ Sum.inr) ≤ decay 1.02 (t0 * 1.02) (t0 * 1.02) (W + 1)
    --> c : (wn (W + 1) fun x => z.φ ⬝ᵥ z.st (W + 1) s (W + 1) v x ∘ Sum.inr) ≤ 0.9 * decay 1.02 (t0 * 1.02) (t0 * 1.02) (W + 1)
    --> ⊢ ∀ (w : List A), w.length = W + 1 → |n2 (pr (fun n => z.chain (W + 1) … s (n + (W + 1))) w *ᵥ v)| ≤ 1 * (n2 (oblq z.j z.ω *ᵥ z.st (W + 1) s (W + 1) v w ∘ Sum.inl) + n2 (oblq z.a z.φ *ᵥ z.st (W + 1) s (W + 1) v w ∘ Sum.inr)) + 2.02 * |z.φ ⬝ᵥ z.st (W + 1) s (W + 1) v w ∘ Sum.inr|
    refine forall_len fun y w _ => ?_
    --> y : A;  w : List A;  x✝ : w.length = W
    --> ⊢ |n2 (pr … (y :: w) *ᵥ v)| ≤ 1 * (n2 (oblq z.j z.ω *ᵥ z.st (W + 1) s (W + 1) v (y :: w) ∘ Sum.inl) + n2 (oblq z.a z.φ *ᵥ z.st (W + 1) s (W + 1) v (y :: w) ∘ Sum.inr)) + 2.02 * |z.φ ⬝ᵥ z.st (W + 1) s (W + 1) v (y :: w) ∘ Sum.inr|
    have e := h.inv y w
    --> e : z.ω ⬝ᵥ z.st (W + 1) s (W + 1) v (y :: w) ∘ Sum.inl = z.φ ⬝ᵥ z.st (W + 1) s (W + 1) v (y :: w) ∘ Sum.inr
    change |n2 (z.st _ s _ v _)| ≤ _
    --> ⊢ |n2 (z.st (W + 1) s (W + 1) v (y :: w))| ≤ …
    generalize z.st _ s _ v _ = u at *
    --> u : X ⊕ I → ℝ;  e : z.ω ⬝ᵥ u ∘ Sum.inl = z.φ ⬝ᵥ u ∘ Sum.inr
    --> ⊢ |n2 u| ≤ 1 * (n2 (oblq z.j z.ω *ᵥ u ∘ Sum.inl) + n2 (oblq z.a z.φ *ᵥ u ∘ Sum.inr)) + 2.02 * |z.φ ⬝ᵥ u ∘ Sum.inr|
    have : n2 u ^ 2 = n2 (u ∘ .inl) ^ 2 + n2 (u ∘ .inr) ^ 2 := by simp [n2_sq]
    have : n2 u ≤ n2 (u ∘ .inl) + n2 (u ∘ .inr) := le_of_sq (by positivity) (this ▸ pow_add_pow_le (n2_nonneg _) (n2_nonneg _) two_ne_zero)
    linarith [abs_n2 u, e ▸ z.vT.le (u ∘ .inl), z.vB.le (u ∘ .inr)]
  --> ⊢ (((vn W fun x => oblq z.j z.ω *ᵥ z.st W s W v x ∘ Sum.inl) + vn W fun x => oblq z.a z.φ *ᵥ z.st W s W v x ∘ Sum.inr) + 2.02 * wn W fun x => z.φ ⬝ᵥ z.st W s W v x ∘ Sum.inr) ≤ 15e-20
  · linarith [dc (t0 * 1.02) W, pow_le_pow_of_le_one (a := (0.395 : ℝ)) (by norm_num) (by norm_num) hW.1,
      show (0 : ℝ) ≤ 0.33 ^ W by positivity]

#yield
lemma hyb_step {k p l m} (ok : BlockOK W p l t1 e2 e6 τ m) (hk : k + l ≤ W) :
    wn W (z.hyb k - z.hyb (k + l)) ≤ blockErr W p l t0 t1 m + 3e-13 := by
  obtain ⟨hp, m0, hm⟩ := ok
  --> hp : p + l ≤ W;  m0 : 0 ≤ m
  --> hm : (1 + 120 * t1) * (grow e2 e6)^[l] 0 + 1.66 * τ * (m + 1.9 * t1) + 3600 * m * e2 ≤ m
  let D (p Q i) := ringDiff W i (z.chain W Q (flags W k p)) (z.chain W Q (flags W (k + l) (p + l)))
  have rot (p Q i) (hp : p + l ≤ W) (hi : i < W) : D p Q i Q = D p Q (i + 1) 1 :=
    ringDiff_rot (by omega) (z.chain_per (by omega) (by omega) hi) (z.chain_per hp hk hi)
  have cg {M N M' N' : ℕ → A → Matrix (X ⊕ I) (X ⊕ I) ℝ} (h : ∀ n < W, ∀ y, M n y = M' n y ∧ N n y = N' n y) :
      (wn W fun w => (pr M w).trace - (pr N w).trace) = wn W fun w => (pr M' w).trace - (pr N' w).trace :=
    wn_congr fun w e => by rw [pr_congr fun n l y => (h n (e ▸ l) y).1, pr_congr fun n l y => (h n (e ▸ l) y).2]
  have sh (p) (hp : p + l ≤ W) : D p 1 0 1 = D 0 1 0 1 := by
    induction p with
    --> hp : 0 + l ≤ W  ⊢ D 0 1 0 1 = D 0 1 0 1
    | zero => rfl
    | succ p ih =>
      --> ih : p + l ≤ W → D p 1 0 1 = D 0 1 0 1;  hp : p + 1 + l ≤ W  ⊢ D (p + 1) 1 0 1 = D 0 1 0 1
      rw [rot _ _ _ hp (by omega), ← ih (by omega)]
      --> ⊢ D (p + 1) 1 (0 + 1) 1 = D p 1 0 1
      simp only [D, ringDiff, mul_one]
      --> ⊢ (wn W fun w => (pr (fun n => z.chain W 1 (flags W k (p + 1)) (n + (0 + 1))) w).trace - (pr (fun n => z.chain W 1 (flags W (k + l) (p + 1 + l)) (n + (0 + 1))) w).trace) = wn W fun w => (pr (fun n => z.chain W 1 (flags W k p) (n + 0)) w).trace - (pr (fun n => z.chain W 1 (flags W (k + l) (p + l)) (n + 0)) w).trace
      refine cg fun n hn y => ⟨?_, ?_⟩ <;> simp only [chain, ite_self, mul_one] <;>
        exact congrArg (z.mat · y) (if_congr (by omega) rfl rfl)
  have e0 : wn W (z.hyb k - z.hyb (k + l)) = D p QQ 0 1 := by
    refine .trans ?_ (((sh k hk).trans (sh p hp).symm).trans ?_) <;> simp only [D, ringDiff, mul_one] <;>
      refine cg fun n hn y => ⟨?_, ?_⟩ <;> simp only [chain, add_zero, if_pos hn, mul_one] <;>
      exact congrArg (z.mat · y) (if_congr (by omega) rfl rfl)
  rw [e0, ← sub_add_cancel (D p QQ 0 1) (D p QQ W 1), ← sum_range_sub' (D p QQ · 1)]
  --> ⊢ ∑ i ∈ range W, (D p (fromBlocks (oblq z.j z.ω) 0 0 (oblq z.a z.φ)) i 1 - D p (fromBlocks (oblq z.j z.ω) 0 0 (oblq z.a z.φ)) (i + 1) 1) + D p (fromBlocks (oblq z.j z.ω) 0 0 (oblq z.a z.φ)) W 1 ≤ blockErr W p l t0 t1 m + 3e-13
  refine add_le_add (sum_le_sum fun i hi => ?_) ?_
  swap
  --> ⊢ D p (fromBlocks (oblq z.j z.ω) 0 0 (oblq z.a z.φ)) W 1 ≤ 3e-13
  · refine (wn_add fun w _ => ?_).trans ((add_le_add (z.last_small hW ht0 (flags_01 W k p))
      (z.last_small hW ht0 (flags_01 W (k + l) (p + l)))).trans (by norm_num))
    --> w : List A;  x✝ : w.length = W
    --> ⊢ |(pr (fun n => z.chain W … (flags W k p) (n + W)) w * 1).trace - (pr (fun n => z.chain W (fromBlocks (oblq z.j z.ω) 0 0 (oblq z.a z.φ)) (flags W (k + l) (p + l)) (n + W)) w * 1).trace| ≤ |(pr (fun n => z.chain W (fromBlocks (oblq z.j z.ω) 0 0 (oblq z.a z.φ)) (flags W k p) (n + W)) w).trace| + |(pr (fun n => z.chain W (fromBlocks (oblq z.j z.ω) 0 0 (oblq z.a z.φ)) (flags W (k + l) (p + l)) (n + W)) w).trace|
    simp only [mul_one, abs_sub]
  --> i : ℕ;  hi : i ∈ range W
  --> ⊢ … - … ≤ if p < i then 1.8 * decay 0.75 (1.12 * t1) (t0 * 0.75) i else if i = 0 then m else 0.9 * decay ((0.63 + 102 * t1) * m + 1.9 * t1 * 0.395 ^ (W - (p + l))) (60 * m * t1) (t0 * (0.65 * m)) i
  rw [mem_range] at hi
  --> hi : i < W
  have R (k p) : z.Run _ _ _ _ := ⟨z.traj W (flags_01 W k p) i (Sum.elim z.j z.a), by simp [st, pr], by simp [st, pr], by omega⟩
  --> R : ∀ (k p : ℕ), z.Run (fun n => flags W k p (n + i)) (W - i) (fun x => z.st W (flags W k p) i (z.j ⊕ᵥ z.a) x ∘ Sum.inl) fun x => z.st W (flags W k p) i (z.j ⊕ᵥ z.a) x ∘ Sum.inr
  let x (k p w) := z.st W (flags W k p) i (Sum.elim z.j z.a) w ∘ .inr
  trans wn (W - i + i) (z.φ ⬝ᵥ (x k p - x (k + l) (p + l)) ·)
  --> ⊢ … ≤ wn (W - i + i) fun x_1 => z.φ ⬝ᵥ (x k p - x (k + l) (p + l)) x_1
  · rw [← rot _ _ _ hp hi, sub_le_iff_le_add', Nat.sub_add_cancel hi.le]
    --> ⊢ … ≤ D p … i (fromBlocks (oblq z.j z.ω) 0 0 (oblq z.a z.φ)) + wn W …
    refine wn_add ?_
    rintro (_ | ⟨y, w⟩) e
    --> e : [].length = W  ⊢ (long)
    · simp [← e] at hi
    --> y : A;  w : List A;  e : (y :: w).length = W  ⊢ (long)
    grw [z.trace_split W (flags_01 W k p), z.trace_split W (flags_01 _ _ _), add_sub_add_comm, abs_add_le, ← dotProduct_sub]
    rfl
  --> ⊢ (wn (W - i + i) fun x_1 => z.φ ⬝ᵥ (x k p - x (k + l) (p + l)) x_1) ≤ …
  by_cases c : p < i
  --> c : p < i
  · rw [if_pos c]
    --> ⊢ (wn (W - i + i) fun x_1 => z.φ ⬝ᵥ (x k p - x (k + l) (p + l)) x_1) ≤ 1.8 * decay 0.75 (1.12 * t1) (t0 * 0.75) i
    exact (wn_add fun w _ => by rw [Pi.sub_apply, dotProduct_sub]; exact abs_sub _ _).trans
      ((add_le_add ((R k p).tail (i := i) (by omega)) ((R (k + l) (p + l)).tail (i := i) (by omega))).trans (by linarith))
  --> c : ¬p < i
  rw [if_neg c, show W - (p + l) = W - i - (p - i + l) by omega]
  --> ⊢ … ≤ if i = 0 then m else 0.9 * decay ((0.63 + 102 * t1) * m + 1.9 * t1 * 0.395 ^ (W - i - (p - i + l))) (60 * m * t1) (t0 * (0.65 * m)) i
  refine (R _ _).diff (R _ _) (by omega) (fun n hn => ?_) m0 hm
  --> n : ℕ;  hn : n < W - i + i
  --> ⊢ if p - i ≤ n ∧ n < p - i + l then flags W k p (n + i) = 0 ∧ flags W (k + l) (p + l) (n + i) = 1 else flags W k p (n + i) = flags W (k + l) (p + l) (n + i)
  split_ifs
  --> h✝ : p - i ≤ n ∧ n < p - i + l  ⊢ flags W k p (n + i) = 0 ∧ flags W (k + l) (p + l) (n + i) = 1
  exacts [⟨if_neg (by omega), if_pos (by omega)⟩, if_congr (by omega) rfl rfl]

#yield
theorem ring [NeZero W] {nb : ℕ} {p l : ℕ → ℕ} {m : ℕ → ℝ} (ok : ∀ k < nb, BlockOK W (p k) (l k) t1 e2 e6 τ (m k))
    (hl : ∑ k ∈ range nb, l k = W) :
    n2 (mps W z.B - mps W z.T) ≤ ∑ k ∈ range nb, (blockErr W (p k) (l k) t0 t1 (m k) + 3e-13) + 2e-15 := by
  have h1 (n) (hn : n ≤ nb) : wn W (z.hyb 0 - z.hyb (∑ k ∈ range n, l k)) ≤
      ∑ k ∈ range n, (blockErr W (p k) (l k) t0 t1 (m k) + 3e-13) := by
    induction n with
    --> hn : 0 ≤ nb
    --> ⊢ wn W (z.hyb 0 - z.hyb (∑ k ∈ range 0, l k)) ≤ ∑ k ∈ range 0, (blockErr W (p k) (l k) t0 t1 (m k) + 3e-13)
    | zero => simp [wn]
    | succ n ih =>
      --> ih : n ≤ nb → wn W (z.hyb 0 - z.hyb (∑ k ∈ range n, l k)) ≤ ∑ k ∈ range n, (blockErr W (p k) (l k) t0 t1 (m k) + 3e-13)
      --> hn : n + 1 ≤ nb  ⊢ wn W (z.hyb 0 - z.hyb (∑ k ∈ range (n + 1), l k)) ≤ ∑ k ∈ range (n + 1), …
      grw [sum_range_succ, sum_range_succ, ← ih (by omega),
        ← z.hyb_step hW ht0 (k := ∑ k ∈ range n, l k) (ok n hn) (by rw [← sum_range_succ, ← hl]; /-> ⊢ ∑ x ∈ range (n + 1), l x ≤ ∑ k ∈ range nb, l k -/ gcongr)]
      --> ⊢ wn W (z.hyb 0 - z.hyb (∑ x ∈ range n, l x + l n)) ≤ wn W (z.hyb 0 - z.hyb (∑ k ∈ range n, l k)) + wn W (z.hyb (∑ k ∈ range n, l k) - z.hyb (∑ k ∈ range n, l k + l n))
      exact wn_add fun _ _ => abs_sub_le _ _ _
  have tri {P Q R S : A → Matrix _ _ ℝ} (h : Q = 0 ∨ R = 0) (w) :
      (pr (I := X ⊕ I) (fun _ y => fromBlocks (P y) (Q y) (R y) (S y)) w).trace =
      (pr (fun _ => P) w).trace + (pr (fun _ => S) w).trace := by
    obtain ⟨b, c, e, -⟩ : ∃ b c, pr (fun _ y => fromBlocks (P y) (Q y) (R y) (S y)) w =
        fromBlocks (pr (fun _ => P) w) b c (pr (fun _ => S) w) ∧ (Q = 0 ∧ b = 0 ∨ R = 0 ∧ c = 0) := by
      induction w with
      --> ⊢ ∃ b c, pr … [] = fromBlocks (pr (fun x => P) []) b c (pr (fun x => S) []) ∧ (Q = 0 ∧ b = 0 ∨ R = 0 ∧ c = 0)
      | nil => exact ⟨0, 0, by simpa [pr]⟩
      --> y : A
      --> ih : ∃ b c, pr (fun x y => fromBlocks (P y) (Q y) (R y) (S y)) w = fromBlocks (pr (fun x => P) w) b c (pr (fun x => S) w) ∧ (Q = 0 ∧ b = 0 ∨ R = 0 ∧ c = 0)
      --> ⊢ ∃ b c, pr … (y :: w) = fromBlocks (pr (fun x => P) (y :: w)) b c (pr (fun x => S) (y :: w)) ∧ (Q = 0 ∧ b = 0 ∨ R = 0 ∧ c = 0)
      | cons y w ih => obtain ⟨b, c, e, ⟨rfl, rfl⟩ | ⟨rfl, rfl⟩⟩ := ih <;> rw [pr, e] <;> simp [fromBlocks_multiply, pr]
    --> b : Matrix X I ℝ;  c : Matrix I X ℝ
    --> e : pr (fun x y => fromBlocks (P y) (Q y) (R y) (S y)) w = fromBlocks (pr (fun x => P) w) b c (pr (fun x => S) w)
    simp [e, trace]
  have h2 (w : List A) (hw : w.length ≤ W) : pr (fun n => z.mat (if n < W then 1 else 0)) w = fromBlocks 1 0 z.U 1 *
      pr (fun _ y => fromBlocks (z.T y) (vecMulVec z.j z.φ * z.B y) 0 (QB * z.B y)) w * fromBlocks 1 0 (-z.U) 1 := by
    induction w with
    --> hw : [].length ≤ W  ⊢ pr … [] = fromBlocks 1 0 z.U 1 * pr … [] * fromBlocks 1 0 (-z.U) 1
    | nil => simp [pr, fromBlocks_multiply]
    | cons y w ih =>
      --> y : A
      --> ih : w.length ≤ W → pr (fun n => z.mat (if n < W then 1 else 0)) w = fromBlocks 1 0 z.U 1 * pr (fun x y => fromBlocks (z.T y) (vecMulVec z.j z.φ * z.B y) 0 (oblq z.a z.φ * z.B y)) w * fromBlocks 1 0 (-z.U) 1
      --> hw : (y :: w).length ≤ W
      --> ⊢ pr … (y :: w) = fromBlocks 1 0 z.U 1 * pr … (y :: w) * fromBlocks 1 0 (-z.U) 1
      have hw : w.length < W := hw
      simp only [pr, ih hw.le, ← mul_assoc, if_pos hw]
      --> ⊢ z.mat 1 y * fromBlocks 1 0 z.U 1 * pr … w * fromBlocks 1 0 (-z.U) 1 = fromBlocks 1 0 z.U 1 * fromBlocks (z.T y) (vecMulVec z.j z.φ * z.B y) 0 (oblq z.a z.φ * z.B y) * pr (fun x y => fromBlocks (z.T y) (vecMulVec z.j z.φ * z.B y) 0 (oblq z.a z.φ * z.B y)) w * fromBlocks 1 0 (-z.U) 1
      congr 2
      --> ⊢ z.mat 1 y * fromBlocks 1 0 z.U 1 = …
      simp only [mat, fromBlocks_multiply, z.zip, oblq, ← z.ha, ← z.hω, ← mul_vecMulVec, ← vecMulVec_mul]
      simp [Matrix.mul_sub, Matrix.sub_mul, Matrix.mul_assoc]
  --> h2 : ∀ (w : List A), w.length ≤ W → pr (fun n => z.mat (if n < W then 1 else 0)) w = fromBlocks 1 0 z.U 1 * pr (fun x y => fromBlocks (z.T y) (vecMulVec z.j z.φ * z.B y) 0 (oblq z.a z.φ * z.B y)) w * fromBlocks 1 0 (-z.U) 1
  have h3 {I : Type} [Fintype I] [DecidableEq I] (M : A → Matrix I I ℝ) (c) : mps W M c = (pr (fun _ => M) (.ofFn c)).trace := by
    rw [mps, cyc_eq_trace, List.ofFn_comp']
    --> ⊢ (List.map M (List.ofFn c)).prod.trace = (pr (fun x => M) (List.ofFn c)).trace
    congr 1
    --> ⊢ (List.map M (List.ofFn c)).prod = pr (fun x => M) (List.ofFn c)
    generalize List.ofFn c = w
    --> w : List A  ⊢ (List.map M w).prod = pr (fun x => M) w
    induction w with
    --> ⊢ (List.map M []).prod = pr (fun x => M) []
    | nil => rfl
    --> y : A;  ih : (List.map M w).prod = pr (fun x => M) w
    --> ⊢ (List.map M (y :: w)).prod = pr (fun x => M) (y :: w)
    | cons y w ih => simp [pr, ih]
  --> h3 : ∀ {I : Type} [inst : Fintype I] [inst_1 : DecidableEq I] (M : A → Matrix I I ℝ) (c : Fin W → A), mps W M c = (pr (fun x => M) (List.ofFn c)).trace
  have a := trace_small z.vB (by norm_num) (by omega) hW.1
  --> a : (wn W fun x => (pr (fun x y => oblq z.a z.φ * z.B y) x).trace) ≤ 1e6 * 1e-21
  have b := trace_small z.vT (by norm_num) (by omega) hW.1
  --> b : (wn W fun x => (pr (fun x y => oblq z.j z.ω * z.T y) x).trace) ≤ 1e6 * 1e-21
  grw [← h1 nb le_rfl, hl, show (2e-15 : ℝ) = 1e6 * 1e-21 + 1e6 * 1e-21 by norm_num, ← add_le_add a b,
    ← wn_add fun _ _ => abs_sub _ _, ← wn_add fun _ _ => abs_add_le _ _]
  --> ⊢ n2 (mps W z.B - mps W z.T) ≤ wn W fun x => (z.hyb 0 - z.hyb W) x + ((pr (fun x y => oblq z.a z.φ * z.B y) x).trace - (pr (fun x y => oblq z.j z.ω * z.T y) x).trace)
  refine (congrArg n2 (funext fun c => ?_)).le
  --> c : Fin W → A  ⊢ (mps W z.B - mps W z.T) c = (fun x => …) (List.ofFn c)
  simp only [Pi.sub_apply, h3, hyb, h2 (.ofFn c) (by simp), Nat.not_lt_zero, if_false]
  --> ⊢ (pr (fun x => z.B) (List.ofFn c)).trace - (pr (fun x => z.T) (List.ofFn c)).trace = (pr (fun n => z.mat 0) (List.ofFn c)).trace - (fromBlocks 1 0 z.U 1 * pr (fun x y => fromBlocks (z.T y) (vecMulVec z.j z.φ * z.B y) 0 (oblq z.a z.φ * z.B y)) (List.ofFn c) * fromBlocks 1 0 (-z.U) 1).trace + ((pr (fun x y => oblq z.a z.φ * z.B y) (List.ofFn c)).trace - (pr (fun x y => oblq z.j z.ω * z.T y) (List.ofFn c)).trace)
  unfold mat
  --> ⊢ … = (pr (fun n y => fromBlocks (oblq z.j z.ω * z.T y - 0 • (vecMulVec z.j z.φ * z.Z y)) (vecMulVec z.j z.φ * z.B y) (-(0 • z.Z y)) (z.B y)) (List.ofFn c)).trace - … + …
  rw [tri (.inr (by ext; simp)), trace_mul_cycle, show fromBlocks 1 0 (-z.U) 1 * fromBlocks (1 : Matrix X X ℝ) 0 z.U (1 : Matrix I I ℝ) = 1 by
    simp [fromBlocks_multiply], one_mul, tri (.inr (by rfl))]
  --> ⊢ … = (pr (fun x y => oblq z.j z.ω * z.T y - 0 • (vecMulVec z.j z.φ * z.Z y)) (List.ofFn c)).trace + (pr (fun x => z.B) (List.ofFn c)).trace - ((pr (fun x => z.T) (List.ofFn c)).trace + …) + ((pr (fun x y => oblq z.a z.φ * z.B y) (List.ofFn c)).trace - …)
  simp only [zero_smul, sub_zero]
  --> ⊢ … = … + (pr (fun x => z.B) (List.ofFn c)).trace - ((pr (fun x => z.T) (List.ofFn c)).trace + (pr (fun x y => oblq z.a z.φ * z.B y) (List.ofFn c)).trace) + ((pr (fun x y => oblq z.a z.φ * z.B y) (List.ofFn c)).trace - (pr (fun x y => oblq z.j z.ω * z.T y) (List.ofFn c)).trace)
  ring

end Zip
end MD

end

section -- M.Side



-- From norms of explicit matrices to the trace of a power of the row operator.
settings
set_option autoImplicit false
namespace MD
open Finset Matrix Kronecker

section
variable {I J K L A : Type} [Fintype I] [Fintype J] [Fintype K] [Fintype L] [Fintype A] [DecidableEq A]

#yield
lemma up_T (N : Matrix I J ℝ) : (up (A := A) N)ᵀ = up Nᵀ := by simp [up, ← kroneckerMap_transpose]
#yield
lemma up_mul (N : Matrix I J ℝ) (M : Matrix J K ℝ) : up (A := A) (N * M) = up (A := A) N * up (A := A) M := by
  simp [up, ← mul_kronecker_mul]
#yield
lemma up_stack (N : Matrix I J ℝ) (M : A → Matrix J K ℝ) : up (A := A) N * stack M = stack (N * M ·) := by
  ext; /-> i✝ : I × A;  j✝ : K  ⊢ (up N * stack M) i✝ j✝ = stack (fun x => N * M x) i✝ j✝ -/ simp [up, stack, mul_apply, Fintype.sum_prod_type, one_apply]
#yield
lemma cat_up (M : A → Matrix I J ℝ) (N : Matrix J K ℝ) : cat M * up (A := A) N = cat (M · * N) := by
  ext; /-> i✝ : I;  j✝ : K × A  ⊢ (cat M * up N) i✝ j✝ = cat (fun x => M x * N) i✝ j✝ -/ simp [up, cat, mul_apply, Fintype.sum_prod_type, one_apply]
#yield
lemma stack_mul (M : A → Matrix I J ℝ) (N : Matrix J K ℝ) : stack M * N = stack (M · * N) := rfl
#yield
lemma stack_add (c : ℝ) (M N : A → Matrix I J ℝ) : stack (fun y => c • (M y + N y)) = c • (stack M + stack N) := rfl
#yield
lemma mul_cat (N : Matrix I J ℝ) (M : A → Matrix J K ℝ) : N * cat M = cat (N * M ·) := rfl
#yield
lemma cat_T (M : A → Matrix I J ℝ) : (cat M)ᵀ = stack fun y => (M y)ᵀ := rfl
#yield
lemma stack_T (M : A → Matrix I J ℝ) : (stack M)ᵀ = cat fun y => (M y)ᵀ := rfl
#yield
lemma cat_stack (M : A → Matrix I J ℝ) (N : A → Matrix J K ℝ) : cat M * stack N = ∑ y, M y * N y := by
  ext; rw [Matrix.sum_apply]; /-> i✝ : I;  j✝ : K  ⊢ (cat M * stack N) i✝ j✝ = ∑ c, (M c * N c) i✝ j✝ -/ exact Fintype.sum_prod_type_right _
#yield
lemma up_thin (N : Matrix I J ℝ) (M : A → Matrix J K ℝ) (V : A → Matrix A A ℝ) : up (A := A) N * thin M V = thin (N * M ·) V := by
  simp [up, thin, Matrix.mul_sum, ← mul_kronecker_mul]
#yield
lemma thin_up (M : A → Matrix I J ℝ) (N : Matrix J K ℝ) (V : A → Matrix A A ℝ) : thin M V * up (A := A) N = thin (M · * N) V := by
  simp [up, thin, Matrix.sum_mul, ← mul_kronecker_mul]

#yield
lemma Sym3.cat {V : A → Matrix A A ℝ} (h : Sym3 V) (N : Matrix I J ℝ) (M : A → Matrix J K ℝ) :
    thin (N * M ·) V = cat fun y => (N ⊗ₖ V y) * stack M := by
  ext
  --> i✝ : I × A;  j✝ : K × A  ⊢ thin (fun x => N * M x) V i✝ j✝ = MD.cat (fun y => …) i✝ j✝
  simp only [thin_apply, MD.cat, of_apply, mul_apply, Fintype.sum_prod_type_right, sum_mul]
  --> ⊢ ∑ x, ∑ i, N i✝.1 i * M x i j✝.1 * V x i✝.2 j✝.2 = ∑ y, ∑ x, kroneckerMap (fun x1 x2 => x1 * x2) N (V j✝.2) i✝ (x, y) * stack M (x, y) j✝.1
  refine sum_congr rfl fun _ _ => sum_congr rfl fun _ _ => ?_
  --> x✝³ : A;  x✝² : x✝³ ∈ univ;  x✝¹ : J;  x✝ : x✝¹ ∈ univ
  --> ⊢ N i✝.1 x✝¹ * M x✝³ x✝¹ j✝.1 * V x✝³ i✝.2 j✝.2 = kroneckerMap (fun x1 x2 => x1 * x2) N (V j✝.2) i✝ (x✝¹, x✝³) * stack M (x✝¹, x✝³) j✝.1
  rw [(h ..).1, (h ..).2, (h ..).1]
  --> ⊢ N i✝.1 x✝¹ * M x✝³ x✝¹ j✝.1 * V j✝.2 i✝.2 x✝³ = …
  exact mul_right_comm ..

#yield
lemma vect_sub (M N : Matrix I J ℝ) : vect M - vect N = vect (M - N) := rfl
#yield
lemma smul_vect (c : ℝ) (M : Matrix I J ℝ) : c • vect M = vect (c • M) := rfl
#yield
lemma n2_vect (M : Matrix I J ℝ) : n2 (vect M) = hs M := (hs_eq M).symm
#yield
lemma vect_dot (M N : Matrix I J ℝ) : vect M ⬝ᵥ vect N = (Mᵀ * N).trace := Fintype.sum_prod_type_right _
#yield
lemma kron_vect (X : Matrix I J ℝ) (Y : Matrix K L ℝ) (M) : (X ⊗ₖ Y) *ᵥ vect M = vect (X * M * Yᵀ) := by
  ext; /-> x✝ : I × K  ⊢ (kroneckerMap (fun x1 x2 => x1 * x2) X Y *ᵥ vect M) x✝ = vect (X * M * Yᵀ) x✝ -/ simp [vect, mulVec, dotProduct, mul_apply, Fintype.sum_prod_type_right, sum_mul, mul_right_comm]
#yield
lemma thin_vect (X : A → Matrix I J ℝ) (Y : A → Matrix K L ℝ) (M) :
    thin X Y *ᵥ vect M = vect (cat (X · * M) * stack fun y => (Y y)ᵀ) := by
  ext; /-> x✝ : I × K  ⊢ (thin X Y *ᵥ vect M) x✝ = vect ((cat fun x => X x * M) * stack fun y => (Y y)ᵀ) x✝ -/ simp [thin, sum_mulVec, kron_vect, cat_stack, vect, Matrix.sum_apply]

#yield
lemma hs_smul (c : ℝ) (M : Matrix I J ℝ) : hs (c • M) = |c| * hs M := by simp only [← n2_vect, ← smul_vect, n2_smul]

#yield
lemma hs_thin {X : A → Matrix I J ℝ} {Y : A → Matrix K L ℝ} {a b} (h : hs (stack X) ≤ a) (h' : hs (stack Y) ≤ b) :
    hs (thin X Y) ≤ b * a := by
  refine OpLe.hs_thin (.of_hs (le_of_eq_of_le ?_ h')) h
  --> ⊢ hs (of fun p m => Y m p.1 p.2) = hs (stack Y)
  rw [← hs_cat, hs, n2_prod]
  --> ⊢ (n2 fun i => n2 fun j => n2 fun j_1 => of (fun p m => Y m p.1 p.2) (i, j) j_1) = hs (cat Y)
  exact congrArg n2 (funext fun i => .symm (n2_prod _))

#yield
lemma mps_smul {W} [NeZero W] (c : ℝ) (M : A → Matrix I I ℝ) : mps W (c • M ·) = c ^ W • mps W M := by
  ext; /-> x✝ : Fin W → A  ⊢ mps W (fun x => c • M x) x✝ = (c ^ W • mps W M) x✝ -/ simp [mps, cyc, prod_mul_distrib, mul_sum]

#yield
lemma mps_comm {W} [NeZero W] (N : Matrix I I ℝ) (M : A → Matrix I I ℝ) : mps W (M · * N) = mps W (N * M ·) :=
  funext fun x => (cyc_comm (fun _ => N) (M <| x ·)).symm

#yield
lemma sn_one [Zero I] [DecidableEq I] (v : I → ℝ) : sn sec v 1 = n2 (exc * v) := congrArg n2 (funext fun i => by simp [exc])

end

variable {A X : Type} [Fintype A] [DecidableEq A] [Zero A] [Fintype X] [DecidableEq X] [Zero X]

namespace Side
variable (s : Side A X) {W : ℕ} [NeZero W]

#yield
lemma σT : s.σᵀ = s.σ := diagonal_transpose _
#yield
lemma σσ : s.σ * s.σ = 1 := by simp [σ, ← abs_mul_abs_self (s.sg _), s.sign]
#yield
lemma σσ' {J} (M : Matrix X J ℝ) : s.σ * (s.σ * M) = M := by simp [← Matrix.mul_assoc, σσ]
#yield
lemma oσ : OpLe s.σ 1 := .diagonal zero_le_one (s.sign · |>.le)
#yield
lemma TT (y) : (s.T y)ᵀ = s.R y * s.σ := by simp [T, σT, s.sym]
#yield
lemma T_eq : s.T = fun y => (s.R y * s.σ)ᵀ := by simp only [← TT, transpose_transpose]
#yield
lemma DT (y) : (s.D y)ᵀ = s.D y := by simp [D, ← kroneckerMap_transpose, σT, s.sV.T]
#yield
lemma ΘT : s.Θᵀ = s.Θ := by simp [Θ, thin_T, s.sym, s.sV'.T]
#yield
lemma oD' {V : A → Matrix A A ℝ} {c} (h : OpLe (stack V) c) : OpLe (stack (s.σ ⊗ₖ V ·)) c :=
  ((s.oσ.kron h).rows (Equiv.prodAssoc ..).injective).mono (by simp)
#yield
lemma B_eq : s.B = fun y => thin (s.R · * s.σ) (s.V' · * s.V y) := funext fun y => by
  --> ⊢ s.B y = thin (fun x => s.R x * s.σ) fun x => s.V' x * s.V y
  simp [B, Θ, D, thin, sum_mul, mul_kronecker_mul]
#yield
lemma mpsB : mps W s.T ᵥ* rowOp W s.V' s.V = mps W s.B := by unfold T; rw [← mps_comm, mps_vecMul, B_eq]; /-> ⊢ (mps W fun y => ∑ m, kroneckerMap (fun x1 x2 => x1 * x2) (s.R m * s.σ) (s.V' m * s.V y)) = mps W fun y => thin (fun x => s.R x * s.σ) fun x => s.V' x * s.V y -/ rfl
#yield
lemma hatT : HatR s.T := s.hat.weight s.sg 1 (s.sign · |>.le) (by simp) (by simp [T, σ])
#yield
lemma hatT' : HatR (s.R · * s.σ) := s.hat.weight 1 s.sg (by simp) (s.sign · |>.le) (by simp [σ])
#yield
lemma hatB : HatB s.B := s.B_eq ▸ (s.hatT'.apply s.gate).mono fun _ _ _ => (congrFun₂ (rat_thin _ _) _ _).ge
#yield
lemma hsT' : hs (stack (s.R · * s.σ)) ≤ 1.45 := (s.oσ.hsR' s.hsR).trans (by simp)
#yield
lemma hsT : hs (stack s.T) ≤ 1.45 := up_stack s.σ s.R ▸ (s.oσ.kronR.hsL' s.hsR).trans (by simp)

variable (U : A → Matrix X X ℝ) (S : Matrix X X ℝ)

open scoped Syntax563
variable {s U S} {φ : X × A → ℝ} {ω ν : X → ℝ} {x η : ℝ}

open scoped Syntax567
#yield
lemma Vacuum.facts (v : s.Vacuum U S φ ω ν) : ω ⬝ᵥ jj = 1 ∧ (∀ e, |e ⬝ᵥ jj| ≤ n2 (e ᵥ* S)) ∧
    ∀ e, |e 0| ≤ 1.004 * n2 (e ᵥ* S) + 0.004 * n2 (exc * e) := by
  have p : 0 < n2 ν := one_pos.trans_le v.ν0
  have h1 : ω ⬝ᵥ jj = 1 := by rw [dotProduct_mulVec, ← mulVec_transpose, ← v.eν]; /-> ⊢ ν ⬝ᵥ (n2 ν ^ 2)⁻¹ • ν = 1 -/ simp [← n2_sq', p.ne']
  have h2 (e) : |e ⬝ᵥ jj| ≤ n2 (e ᵥ* S) := by
    grw [dotProduct_mulVec, abs_dot_le, n2_smul, abs_of_pos (by positivity)]
    --> ⊢ n2 (e ᵥ* S) * ((n2 ν ^ 2)⁻¹ * n2 ν) ≤ n2 (e ᵥ* S)
    exact mul_le_of_le_one_right (n2_nonneg _) (by field_simp; /-> ⊢ 1 ≤ n2 ν -/ exact v.ν0)
  refine ⟨h1, h2, fun e => ?_⟩
  --> e : X → ℝ
  have a : n2 (exc * jj) ≤ 0.003 := by simpa [sn_one, hatω] using v.hj 1
  have b : n2 (exc * ω) ≤ 0.003 := by simpa [sn_one, hatω] using v.hω 1
  have c : |ω 0| ≤ 1.003 := by simpa [sn_zero, hatω] using v.hω 0
  have d := (abs_sub_abs_le_abs_sub _ _).trans (dot_exc ω jj)
  --> d : |ω ⬝ᵥ S *ᵥ (n2 ν ^ 2)⁻¹ • ν| - |ω 0 * (S *ᵥ (n2 ν ^ 2)⁻¹ • ν) 0| ≤ n2 (exc * ω) * n2 (exc * S *ᵥ (n2 ν ^ 2)⁻¹ • ν)
  have f := (abs_sub_abs_le_abs_sub _ _).trans ((abs_sub_comm _ _).trans_le (dot_exc e jj))
  --> f : |e 0 * (S *ᵥ (n2 ν ^ 2)⁻¹ • ν) 0| - |e ⬝ᵥ S *ᵥ (n2 ν ^ 2)⁻¹ • ν| ≤ n2 (exc * e) * n2 (exc * S *ᵥ (n2 ν ^ 2)⁻¹ • ν)
  grw [h1, abs_one, abs_mul, a, b, c] at d
  --> d : 1 - 1.003 * |(S *ᵥ (n2 ν ^ 2)⁻¹ • ν) 0| ≤ 3e-3 * 3e-3
  grw [h2, abs_mul, a, ← show 0.997 ≤ |jj 0| by linarith] at f
  --> f : |e 0| * 0.997 - n2 (e ᵥ* S) ≤ n2 (exc * e) * 3e-3
  linarith [n2_nonneg (e ᵥ* S), n2_nonneg (exc * e)]

#yield
lemma Vacuum.contract (v : s.Vacuum U S φ ω ν) (h : hs (s.res S x η) ≤ 0.84 * η) (hx : 1 ≤ x) (e) :
    n2 ((cat s.T * S1)ᵀ *ᵥ e) ^ 2 ≤ (x + 15 * η) * n2 (Sᵀ *ᵥ e) ^ 2 := by
  have η0 : 0 ≤ η := by linarith [hs_nonneg (s.res S x η)]
  have a : n2 ((cat s.T)ᵀ *ᵥ e) ≤ 1.1 * sn sec e 0 + 0.378 * sn sec e 1 := by
    have := Maj.le s.hatT' e 1
    --> this : n2 (1 ∘ Prod.map sec sec * (stack fun x => s.R x * s.σ) *ᵥ e) ≤ n2 (1 * (stack fun x => rat (hatR x)) *ᵥ sn sec e)
    simp only [Pi.one_comp, one_mul, cat_T, TT] at this ⊢
    --> this : n2 ((stack fun x => s.R x * s.σ) *ᵥ e) ≤ n2 ((stack fun x => rat (hatR x)) *ᵥ sn sec e)
    --> ⊢ n2 ((stack fun y => s.R y * s.σ) *ᵥ e) ≤ 1.1 * sn sec e 0 + 0.378 * sn sec e 1
    have p (i) : 0 ≤ sn sec e i := sn_nonneg
    refine this.trans (le_of_sq (by linarith [p 0, p 1]) ?_)
    --> ⊢ n2 ((stack fun x => rat (hatR x)) *ᵥ sn sec e) ^ 2 ≤ (1.1 * sn sec e 0 + 0.378 * sn sec e 1) ^ 2
    simp [n2_sq, Fintype.sum_prod_type, mulVec, stack, rat, hatR]
    --> ⊢ (1.003 * sn sec e 0 + 3e-3 * sn sec e 1) ^ 2 + (3e-3 * sn sec e 0 + 0.192 * sn sec e 1) ^ 2 + ((3e-3 * sn sec e 0 + 0.18 * sn sec e 1) ^ 2 + (0.43 * sn sec e 0 + 0.27 * sn sec e 1) ^ 2) ≤ …
    nlinarith only [p 0, p 1]
  grw [sn_zero sec_eq_zero, sn_one, v.facts.2.2, exc_le, ← mulVec_transpose] at a
  --> a : n2 ((cat s.T)ᵀ *ᵥ e) ≤ 1.1 * (1.004 * n2 (Sᵀ *ᵥ e) + 4e-3 * n2 e) + 0.378 * n2 e
  replace a : n2 ((cat s.T)ᵀ *ᵥ e) ^ 2 ≤ 15 * n2 (Sᵀ *ᵥ e) ^ 2 + 0.16 * n2 e ^ 2 := by
    grw [a]
    --> ⊢ (1.1 * (1.004 * n2 (Sᵀ *ᵥ e) + 4e-3 * n2 e) + 0.378 * n2 e) ^ 2 ≤ 15 * n2 (Sᵀ *ᵥ e) ^ 2 + 0.16 * n2 e ^ 2
    linarith [sq_nonneg (n2 e - 31 * n2 (Sᵀ *ᵥ e)), sq_nonneg (n2 e), sq_nonneg (n2 (Sᵀ *ᵥ e))]
  have b := (OpLe.of_hs h).dot e e
  --> b : e ⬝ᵥ s.res S x η *ᵥ e ≤ n2 e * (0.84 * η * n2 e)
  rw [show s.res S x η = (cat s.T * S1)ᵀᵀ * (cat s.T * S1)ᵀ - η • ((cat s.T)ᵀᵀ * (cat s.T)ᵀ) - x • (Sᵀᵀ * Sᵀ - η • 1) by
    have : up (A := A) (S * Sᵀ - η • 1) = S1 * S1ᵀ - η • 1 := by
      rw [up_T, ← up_mul, ← one_kronecker_one]; ext; /-> i✝ j✝ : X × A  ⊢ up (S * Sᵀ - η • 1) i✝ j✝ = (up (S * Sᵀ) - η • kroneckerMap (fun x1 x2 => x1 * x2) 1 1) i✝ j✝ -/ simp [up, sub_mul, mul_assoc, -kroneckerMap_one_one]
    simp [res, this, Matrix.mul_sub, Matrix.sub_mul, Matrix.mul_assoc]] at b
  --> b : e ⬝ᵥ ((cat s.T * up S)ᵀᵀ * (cat s.T * up S)ᵀ - η • ((cat s.T)ᵀᵀ * (cat s.T)ᵀ) - x • (Sᵀᵀ * Sᵀ - η • 1)) *ᵥ e ≤ n2 e * (0.84 * η * n2 e)
  simp only [sub_mulVec, dotProduct_sub, smul_mulVec, dotProduct_smul, gram_dot, one_mulVec, ← n2_sq', smul_eq_mul] at b
  --> b : n2 ((cat s.T * up S)ᵀ *ᵥ e) ^ 2 - η * n2 ((cat s.T)ᵀ *ᵥ e) ^ 2 - x * (n2 (Sᵀ *ᵥ e) ^ 2 - η * n2 e ^ 2) ≤ n2 e * (0.84 * η * n2 e)
  linear_combination b + η * a + η * n2 e ^ 2 * hx

#yield
lemma Vacuum.opT (v : s.Vacuum U S φ ω ν) (h : hs (s.res S x η) ≤ 0.84 * η) (hx : 1 ≤ x) {Si : Matrix X X ℝ}
    (hS : S * Si = 1) : OpLe (Si * (cat s.T * S1))ᵀ √(x + 15 * η) := ⟨by positivity, fun e => le_of_sq (by positivity) <| by
  --> ⊢ n2 ((Si * (cat s.T * up S))ᵀ *ᵥ e) ^ 2 ≤ (√(x + 15 * η) * n2 e) ^ 2
  grw [transpose_mul, ← mulVec_mulVec, v.contract h hx, mulVec_mulVec, ← transpose_mul, mul_eq_one_comm.1 hS, mul_pow, Real.sq_sqrt]
  --> ⊢ (x + 15 * η) * n2 (1ᵀ *ᵥ e) ^ 2 ≤ (x + 15 * η) * n2 e ^ 2
  · simp
  --> ⊢ 0 ≤ x + 15 * η
  · linarith [hs_nonneg (s.res S x η)]⟩

variable (hW : 56 ≤ W ∧ W ≤ 60)
include hW

#yield
lemma Vacuum.norm (v : s.Vacuum U S φ ω ν) (h : hs (s.res S x η) ≤ 0.84 * η) (hx : 1 ≤ x) (hη : η ≤ 1e-5) :
    n2 (mps W s.T) ^ 2 ≤ (1 + 70 * η + 1e-12) * x ^ W := by
  have := Mix.first (F := thin s.T s.T) hW (by simpa only [← T_eq] using mixRR s.hatT s.hatT') (ρ := vect (S * Sᵀ - η • 1)) (x := x)
    (er := 0.84 * η) ((hs_thin s.hsT s.hsT).trans (by norm_num)) (by linarith) (by
      --> ⊢ 0.99 ≤ vect (S * Sᵀ - η • 1) 0
      have := v.facts.2.2 (Pi.single 0 1)
      --> this : |Pi.single 0 1 0| ≤ 1.004 * n2 (Pi.single 0 1 ᵥ* S) + 4e-3 * n2 (exc * Pi.single 0 1)
      rw [← Pi.single_mul_right] at this
      --> this : |Pi.single 0 1 0| ≤ 1.004 * n2 (Pi.single 0 1 ᵥ* S) + 4e-3 * n2 (Pi.single 0 (exc 0 * 1))
      simp [exc] at this
      --> this : 1 ≤ 1.004 * n2 (S.row 0)
      change _ ≤ S.row 0 ⬝ᵥ S.row 0 - η * (1 : Matrix X X ℝ) 0 0
      --> ⊢ 0.99 ≤ S.row 0 ⬝ᵥ S.row 0 - η * 1 0 0
      rw [← n2_sq', one_apply_eq]
      --> ⊢ 0.99 ≤ n2 (S.row 0) ^ 2 - η * 1
      nlinarith only [this, hη]) (by rwa [thin_vect, smul_vect, vect_sub, n2_vect, ← cat_up]) (by linarith)
  --> this : |(thin s.T s.T ^ W).trace - x ^ W| ≤ (80 * (0.84 * η) + 1e-12) * x ^ W
  rw [n2_sq', mps_dot]
  --> ⊢ ((∑ m, kroneckerMap (fun x1 x2 => x1 * x2) (s.T m) (s.T m)) ^ W).trace ≤ (1 + 70 * η + 1e-12) * x ^ W
  exact (sub_le_iff_le_add.1 (le_of_abs_le this)).trans (by nlinarith only [(hs_nonneg _).trans h, one_le_pow₀ (n := W) hx])

#yield
theorem Vacuum.ring (v : s.Vacuum U S φ ω ν) (h : hs (s.res S x η) ≤ 0.84 * η) (hx : 1 ≤ x) {Si : Matrix X X ℝ}
    (hS : S * Si = 1) {Γ : Matrix A A ℝ} {V : A → Matrix A A ℝ} (hV : OpLe (stack V) 1) (eV : ∀ y, s.V y = V y * Γ)
    {t0 t1 τ t2 t6 c : ℝ} (h0 : hs (stack U) ≤ t0) (h1 : hs (s.Z U * S1) ≤ t1)
    (hτ : hs (((1 : Matrix X X ℝ) ⊗ₖ Γ) * (s.Z U * S1)) ≤ τ) (h2 : hs ((s.Z U * S1)ᵀ * (s.K U * S1)) ≤ t2)
    (h6 : hs (Si * (cat s.T * S1) * ((s.Z U * S1)ᵀ * (s.K U * S1))) ≤ t6) (s0 : t0 ≤ 45) (s1 : t1 ≤ 1e-3)
    (c0 : 0 < c) (c1 : c ≤ 1) (c2 : c * √(x + 15 * η) ≤ 1 - 1.7 * τ) {nb : ℕ} {p l : ℕ → ℕ} {m : ℕ → ℝ}
    (ok : ∀ k < nb, Zip.BlockOK W (p k) (l k) t1 (t2 + 1.7 * τ * t1) (t6 + 1.7 * τ * t1) τ (m k))
    (hl : ∑ k ∈ range nb, l k = W) : n2 (mps W s.T ᵥ* rowOp W s.V' s.V - mps W s.T) ≤
      (∑ k ∈ range nb, (Zip.blockErr W (p k) (l k) (2.2 * t0) t1 (m k) + 3e-13) + 2e-15) / c ^ W := by
  have τ0 := (hs_nonneg _).trans hτ
  --> τ0 : 0 ≤ τ
  obtain ⟨f1, f2, -⟩ := v.facts
  --> f1 : ω ⬝ᵥ S *ᵥ (n2 ν ^ 2)⁻¹ • ν = 1;  f2 : ∀ (e : X → ℝ), |e ⬝ᵥ S *ᵥ (n2 ν ^ 2)⁻¹ • ν| ≤ n2 (e ᵥ* S)
  have nT := v.opT h hx hS
  --> nT : OpLe (Si * (cat s.T * up S))ᵀ √(x + 15 * η)
  have eT : cat s.T * S1 = S * (Si * (cat s.T * S1)) := by rw [← Matrix.mul_assoc S, hS, Matrix.one_mul]
  generalize Si * (cat s.T * S1) = T' at *
  --> T' : Matrix X (X × A) ℝ;  h6 : hs (T' * ((s.Z U * up S)ᵀ * (s.K U * up S))) ≤ t6
  --> nT : OpLe T'ᵀ √(x + 15 * η);  eT : cat s.T * up S = S * T'
  have eK : s.K U = cat (s.D · * stack U) := s.sV.cat _ _
  have eZ : cat (fun y => c • (s.B y * stack U - stack U * s.T y) * S) = c • (s.Z U * S1) := by
    rw [← cat_up, ← Matrix.smul_mul, Z, eK]
    --> ⊢ (cat fun y => …) * up S = c • ((s.Θ * cat fun x => s.D x * stack U) - stack U * cat s.T) * up S
    simp only [B, Matrix.mul_assoc]
    --> ⊢ (cat fun y => c • (s.Θ * (s.D y * stack U) - stack U * s.T y)) * up S = …
    rfl
  have ac : |c| ≤ 1 := by rwa [abs_of_pos c0]
  have sm {I J : Type} [Fintype I] [Fintype J] (M : Matrix I J ℝ) : hs (c • M) ≤ hs M := by grw [hs_smul, ac, one_mul]
  let z : Zip A (X × A) X (X × A) X (2.2 * t0) t1 (t2 + 1.7 * τ * t1) (t6 + 1.7 * τ * t1) τ := {
    B y := c • s.B y, T y := c • s.T y, Z y := c • (s.B y * stack U - stack U * s.T y), U := stack U
    K := (s.K U * S1)ᵀ, S, T' := c • T', a := stack U *ᵥ jj, φ, j := jj, ω, τ0, small := s1, ha := rfl, jS := f2
    zip := by simp [smul_sub]
    vB := vacB (s.hatB.weight (fun _ => c) 1 (fun _ => ac) (by simp) (by simp))
      (by rwa [dotProduct_mulVec, ← mulVec_transpose, ← v.eω]) v.φ0 v.ha v.hφ
    vT := vacR (s.hatT.weight (fun _ => c) 1 (fun _ => ac) (by simp) (by simp)) f1 v.ω0 v.hj v.hω
    hω := by rw [v.eω, mulVec_transpose]
    φK u := v.eφ ▸ abs_le_n2 (_ *ᵥ u) 0
    ωS := by grw [← mulVec_transpose, ← v.eν, v.ν1]
    QS e := le_of_sq (n2_nonneg _) <| by
      --> e : X → ℝ  ⊢ n2 (e ᵥ* oblq (S *ᵥ (n2 ν ^ 2)⁻¹ • ν) ω ᵥ* S) ^ 2 ≤ n2 (e ᵥ* S) ^ 2
      have := one_pos.trans_le v.ν0
      --> this : 0 < n2 ν
      rw [oblq, vecMul_sub, vecMul_one, vecMul_vecMulVec, sub_vecMul, smul_vecMul, ← mulVec_transpose S ω, ← v.eν, dotProduct_mulVec,
        n2_sq']
      --> ⊢ (e ᵥ* S - (e ᵥ* S ⬝ᵥ (n2 ν ^ 2)⁻¹ • ν) • ν) ⬝ᵥ (e ᵥ* S - (e ᵥ* S ⬝ᵥ (n2 ν ^ 2)⁻¹ • ν) • ν) ≤ n2 (e ᵥ* S) ^ 2
      simp only [dotProduct_sub, sub_dotProduct, dotProduct_smul, smul_dotProduct, smul_eq_mul, ← n2_sq', dotProduct_comm ν]
      --> ⊢ n2 (e ᵥ* S) ^ 2 - (n2 ν ^ 2)⁻¹ * e ᵥ* S ⬝ᵥ ν * e ᵥ* S ⬝ᵥ ν - (n2 ν ^ 2)⁻¹ * e ᵥ* S ⬝ᵥ ν * (e ᵥ* S ⬝ᵥ ν - (n2 ν ^ 2)⁻¹ * e ᵥ* S ⬝ᵥ ν * n2 ν ^ 2) ≤ n2 (e ᵥ* S) ^ 2
      field_simp
      --> ⊢ n2 (e ᵥ* S) ^ 2 * n2 ν ^ 2 - (e ᵥ* S ⬝ᵥ ν) ^ 2 - (e ᵥ* S ⬝ᵥ ν) ^ 2 * (1 - 1) ≤ n2 (e ᵥ* S) ^ 2 * n2 ν ^ 2
      linarith [sq_nonneg (e ᵥ* S ⬝ᵥ ν)]
    TS := by rw [Matrix.mul_smul, ← eT, ← Matrix.smul_mul, ← cat_up]; /-> ⊢ (cat fun x => c • s.T x) * up S = c • cat s.T * up S -/ rfl
    nT := (nT.T.smul c0.le).mono (by linarith)
    z0 := by
      --> ⊢ OpLe (stack fun y => c • (s.B y * stack U - stack U * s.T y)) (2.2 * t0)
      have u := OpLe.of_hs h0
      --> u : OpLe (stack U) t0
      refine ((((((opB s.hatB).mul u).sub (u.kronR.mul (opR s.hatT))).smul c0.le)).mono (by nlinarith only [u.1, c1])).congr ?_
      --> ⊢ ∀ (i : (X × A) × A) (j : X), (c • (stack s.B * stack U - kroneckerMap (fun x1 x2 => x1 * x2) (stack U) 1 * stack s.T)) i j = stack (fun y => …) i j
      exact fun _ _ => by rw [← up, up_stack]; /-> x✝¹ : (X × A) × A;  x✝ : X  ⊢ (c • (stack s.B * stack U - stack fun x => stack U * s.T x)) x✝¹ x✝ = stack … x✝¹ x✝ -/ rfl
    z1 := by grw [eZ, sm, h1]
    z2 := by grw [eZ, Matrix.mul_smul, sm, ← hs_transpose, transpose_mul, transpose_transpose, h2]
    z6 := by
      --> ⊢ hs ((s.K U * up S)ᵀ * ((cat fun x => c • (s.B x * stack U - stack U * s.T x) * S) * (c • T')ᵀ)) + 1.7 * τ * t1 ≤ t6 + 1.7 * τ * t1
      grw [eZ, Matrix.smul_mul, transpose_smul, Matrix.mul_smul, sm, Matrix.mul_smul, Matrix.mul_smul, sm, ← hs_transpose, ← h6]
      --> ⊢ hs ((s.K U * up S)ᵀ * (s.Z U * up S * T'ᵀ))ᵀ + 1.7 * τ * t1 ≤ hs (T' * ((s.Z U * up S)ᵀ * (s.K U * up S))) + 1.7 * τ * t1
      simp [Matrix.mul_assoc]
    hK u := by
      --> u : X × A → ℝ
      --> ⊢ n2 ((stack fun x => (s.K U * up S)ᵀ * c • s.B x) *ᵥ u) ≤ (1 - 1.7 * τ) * n2 ((s.K U * up S)ᵀ *ᵥ u) + τ * n2 u
      have e (y) : (s.K U * S1)ᵀ * s.B y = (s.D y * (s.Z U * S1))ᵀ + T'ᵀ * (s.D y * stack U * S)ᵀ := by
        simp [Z, B, Matrix.sub_mul, Matrix.mul_sub, Matrix.mul_assoc, eT, ΘT, DT]
      have o : OpLe (stack fun y => (s.D y * (s.Z U * S1))ᵀ) τ := .of_hs <| by
        --> ⊢ hs (stack fun y => (s.D y * (s.Z U * up S))ᵀ) ≤ τ
        grw [← cat_T, hs_transpose, hs_cat, ← one_mul τ, ← (s.oD' hV).hsL' hτ]
        --> ⊢ hs (stack fun y => s.D y * (s.Z U * up S)) ≤ hs ((stack fun x => kroneckerMap (fun x1 x2 => x1 * x2) s.σ (V x)) * (kroneckerMap (fun x1 x2 => x1 * x2) 1 Γ * (s.Z U * up S)))
        simp [stack_mul, ← Matrix.mul_assoc, ← mul_kronecker_mul, D, eV]
      simp only [Matrix.mul_smul, e, stack_add]
      --> ⊢ n2 ((c • ((stack fun y => (s.D y * (s.Z U * up S))ᵀ) + stack fun y => T'ᵀ * (s.D y * stack U * S)ᵀ)) *ᵥ u) ≤ …
      grw [smul_mulVec, n2_smul, add_mulVec, n2_add, o.2, ← up_stack, ← cat_T, ← cat_up, ← eK, ← mulVec_mulVec,
        (show OpLe (up _) _ from nT.kronR).2, ← c2, abs_of_pos c0]
      --> ⊢ c * (τ * n2 u + √(x + 15 * η) * n2 ((s.K U * up S)ᵀ *ᵥ u)) ≤ c * √(x + 15 * η) * n2 ((s.K U * up S)ᵀ *ᵥ u) + τ * n2 u
      linear_combination τ * n2 u * c1 }
  grw [← z.ring ⟨hW.1, hW.2, by grw [Fintype.card_prod, s.cA, s.cX]; norm_num⟩ (by linarith) ok hl, mpsB]
  --> ⊢ n2 (mps W s.B - mps W s.T) ≤ n2 (mps W z.B - mps W z.T) / c ^ W
  simp [z, mps_smul, ← smul_sub, n2_smul, abs_of_pos c0, c0.ne']

variable (s) (o : Side A X) (C : Matrix X X ℝ)

#yield
theorem overlap {r3 ro r2 eN : ℝ} (h3 : hs (s.res3 o C) ≤ r3) (ho : hs (s.half o C - s.P o C) ≤ ro)
    (h2 : hs (s.res2 o C) ≤ r2) (hN : |(o.σ * ((s.P o C)ᵀ * s.res3 o C - (s.σ * s.g o C)ᵀ * s.res2 o C)).trace| ≤ eN)
    (small : r3 + ro + r2 + eN ≤ 1e-5) (s0 : s.sg 0 = 1) (o0 : o.sg 0 = 1) (g0 : |s.g o C 0 0 - 1| ≤ 0.01)
    (M0 : |stack (s.M o C) 0 0 - 1| ≤ 0.01) (P0 : |s.P o C 0 0 - 1| ≤ 0.01) : 0.999 ≤ mps W s.T ⬝ᵥ mps W o.T ∧
    |mps W s.B ⬝ᵥ mps W o.T - mps W s.T ⬝ᵥ mps W o.T| ≤ pairErr W eN r3 (1.52 * r3 + 3.31 * ro) r2 := by
  have := (hs_nonneg _).trans h3
  --> this : 0 ≤ r3
  have := (hs_nonneg _).trans ho
  --> this : 0 ≤ ro
  have := (hs_nonneg _).trans h2
  --> this : 0 ≤ r2
  have := (abs_nonneg _).trans hN
  --> this : 0 ≤ eN
  have eh : s.half o C = cat (s.D · * stack (s.M o C)) * stack o.R * o.σ := by
    simp only [half, K, s.sV.cat, cat_T, TT, Matrix.mul_assoc]; /-> ⊢ ((cat fun y => kroneckerMap (fun x1 x2 => x1 * x2) s.σ (s.V y) * stack (s.M o C)) * stack fun y => o.R y * o.σ) = … * (stack o.R * o.σ) -/ rfl
  have e3 : thin s.B o.T *ᵥ vect (stack (s.M o C)) - vect (stack (s.M o C)) = vect (s.res3 o C) := by
    simp only [thin_vect, vect_sub, res3, eh, B, Matrix.mul_assoc, ← mul_cat, TT, ← stack_mul]
  have e2 : thin s.T o.T *ᵥ vect (s.g o C) - vect (s.g o C) = vect (s.res2 o C) := by rw [thin_vect, ← cat_up]; /-> ⊢ vect (cat s.T * up (s.g o C) * stack fun y => (o.T y)ᵀ) - vect (s.g o C) = vect (s.res2 o C) -/ rfl
  rw [mps_dot, mps_dot]
  --> ⊢ 0.999 ≤ ((∑ m, kroneckerMap (fun x1 x2 => x1 * x2) (s.T m) (o.T m)) ^ W).trace ∧ |((∑ m, kroneckerMap (fun x1 x2 => x1 * x2) (s.B m) (o.T m)) ^ W).trace - ((∑ m, kroneckerMap (fun x1 x2 => x1 * x2) (s.T m) (o.T m)) ^ W).trace| ≤ …
  refine Chan.pair hW (F := thin s.B o.T) (F' := thin s.T o.T) (ρ := vect (stack (s.M o C))) (ℓ := vect (s.P o C * o.σ))
    (g := vect (s.g o C)) (ε := vect (s.σ * s.g o C * o.σ))
    ⟨o.T_eq ▸ mixBR s.hatB o.hatT', ?_, M0, by simpa [vect, σ, o0], by rwa [e3, n2_vect], ?_, by linarith, by linarith⟩
    ⟨o.T_eq ▸ mixRR s.hatT o.hatT', (hs_thin s.hsT o.hsT).trans (by norm_num), g0, by simpa [vect, σ, o0, s0],
      by rwa [e2, n2_vect], ?_, by linarith, by linarith⟩ ?_ ?_ (by linarith)
  --> ⊢ hs (thin s.B o.T) ≤ 4.1
  · refine (hs_thin (a := 1.38 * (1.38 * 1.45)) ?_ o.hsT).trans (by norm_num)
    --> ⊢ hs (stack s.B) ≤ 1.38 * (1.38 * 1.45)
    have := (s.oD' s.oV).T.hsR' (M := s.Θ) (OpLe.hs_thin (s.oV'.congr fun _ _ => by
      --> x✝¹ : A × A;  x✝ : A  ⊢ stack s.V' x✝¹ x✝ = of (fun p m => s.V' m p.1 p.2) x✝¹ x✝
      exact (s.sV' ..).1.trans ((s.sV' ..).2.trans (s.sV' ..).1)) s.hsR)
    --> this : hs (s.Θ * (stack fun x => kroneckerMap (fun x1 x2 => x1 * x2) s.σ (s.V x))ᵀ) ≤ 1.38 * (1.38 * 1.45)
    simpa only [stack_T, ← D.eq_1, DT, mul_cat, hs_cat, ← B.eq_1] using this
  --> ⊢ n2 ((thin s.B o.T)ᵀ *ᵥ vect (s.P o C * o.σ) - vect (s.P o C * o.σ)) ≤ 1.52 * r3 + 3.31 * ro
  · have b : hs (s.res3 o C - s.Θ * (s.half o C - s.P o C)) ≤ r3 + 1.38 * 1.1 * ro := by
      grw [hs_sub, h3, Θ, ((opR s.hat).thin (by simpa only [s.sV'.T] using s.oV')).hsL' ho]
    have a := ((s.oD' s.oV).thin (V := o.R) (by simpa only [o.sym] using opR o.hat)).2
      (vect (s.res3 o C - s.Θ * (s.half o C - s.P o C)))
    --> a : n2 (thin (fun x => kroneckerMap (fun x1 x2 => x1 * x2) s.σ (s.V x)) o.R *ᵥ vect (s.res3 o C - s.Θ * (s.half o C - s.P o C))) ≤ 1.1 * 1.38 * n2 (vect (s.res3 o C - s.Θ * (s.half o C - s.P o C)))
    refine le_of_eq_of_le (congrArg n2 ?_) ((n2_add _ _).trans ((add_le_add a ((n2_vect _).trans_le (o.oσ.hsR' ho))).trans
      (by rw [n2_vect]; /-> ⊢ 1.1 * 1.38 * hs (s.res3 o C - s.Θ * (s.half o C - s.P o C)) + 1 * ro ≤ 1.52 * r3 + 3.31 * ro -/ linarith)))
    --> ⊢ … - vect (s.P o C * o.σ) = thin (fun x => kroneckerMap (fun x1 x2 => x1 * x2) s.σ (s.V x)) o.R *ᵥ vect (s.res3 o C - s.Θ * (s.half o C - s.P o C)) + vect ((s.half o C - s.P o C) * o.σ)
    simp only [thin_T, thin_vect]
    --> ⊢ vect ((cat fun x => (s.B x)ᵀ * (s.P o C * o.σ)) * stack fun y => (o.T y)ᵀᵀ) - vect (s.P o C * o.σ) = vect ((cat fun x => … * …) * stack fun y => (o.R y)ᵀ) + vect ((s.half o C - s.P o C) * o.σ)
    refine congrArg vect (show (_ - _ : Matrix _ _ ℝ) = _ + _ from ?_)
    --> ⊢ … - s.P o C * o.σ = … + (s.half o C - s.P o C) * o.σ
    rw [res3, Matrix.mul_sub, sub_sub_sub_cancel_left, eh]
    --> ⊢ … = ((cat fun x => … * (s.Θ * s.P o C - stack (s.M o C))) * stack fun y => (o.R y)ᵀ) + ((cat fun x => s.D x * stack (s.M o C)) * stack o.R * o.σ - s.P o C) * o.σ
    simp [cat_stack, B, ← D.eq_1, ΘT, DT, o.sym, T, σT, Matrix.mul_assoc, Matrix.sub_mul, Matrix.mul_sub, σσ, σσ']
  --> ⊢ n2 ((thin s.T o.T)ᵀ *ᵥ vect (s.σ * s.g o C * o.σ) - vect (s.σ * s.g o C * o.σ)) ≤ r2
  · refine le_of_eq_of_le ?_ ((s.oσ.hsL' (o.oσ.hsR' h2)).trans (by simp))
    --> ⊢ … = hs (s.σ * (s.res2 o C * o.σ))
    simp [thin_T, thin_vect, vect_sub, n2_vect, res2, cat_up, cat_T, cat_stack, T, σT, sym, Matrix.mul_assoc, mul_sub, sub_mul,
      mul_sum, sum_mul, σσ, σσ']
  --> ⊢ vect (s.P o C * o.σ) ⬝ᵥ vect (stack (s.M o C)) = vect (s.σ * s.g o C * o.σ) ⬝ᵥ thin s.T o.T *ᵥ vect (s.g o C)
  · simp only [thin_vect, vect_dot, P, transpose_mul, stack_T, Matrix.mul_assoc, cat_stack, mul_sum, trace_sum]
    --> ⊢ ∑ i, (o.σᵀ * (Cᵀ * ((s.R i)ᵀ * (Cᵀᵀ * (o.σᵀ * (Cᵀ * s.M o C i)))))).trace = ∑ i, (o.σᵀ * ((s.g o C)ᵀ * (s.σᵀ * (s.T i * (s.g o C * (o.T i)ᵀ))))).trace
    refine sum_congr rfl fun a _ => ?_
    --> a : A;  x✝ : a ∈ univ
    --> ⊢ (o.σᵀ * (Cᵀ * ((s.R a)ᵀ * (Cᵀᵀ * (o.σᵀ * (Cᵀ * s.M o C a)))))).trace = (o.σᵀ * ((s.g o C)ᵀ * (s.σᵀ * (s.T a * (s.g o C * (o.T a)ᵀ))))).trace
    convert trace_mul_comm (o.σ * Cᵀ * s.R a * s.g o C * o.R a) (Cᵀ * s.σ * C) using 1
    --> ⊢ … = (o.σ * Cᵀ * s.R a * s.g o C * o.R a * (Cᵀ * s.σ * C)).trace
    · simp [M, g, σT, sym, mul_assoc]
    --> ⊢ … = (Cᵀ * s.σ * C * (o.σ * Cᵀ * s.R a * s.g o C * o.R a)).trace
    · rw [trace_mul_comm]
      --> ⊢ ((s.g o C)ᵀ * … * o.σᵀ).trace = …
      simp [T, g, σT, sym, mul_assoc, σσ, σσ']
  --> ⊢ |vect (s.P o C * o.σ) ⬝ᵥ (thin s.B o.T *ᵥ vect (stack (s.M o C)) - vect (stack (s.M o C))) - vect (s.σ * s.g o C * o.σ) ⬝ᵥ (thin s.T o.T *ᵥ vect (s.g o C) - vect (s.g o C))| ≤ eN
  · rw [e3, e2]
    --> ⊢ |vect (s.P o C * o.σ) ⬝ᵥ vect (s.res3 o C) - vect (s.σ * s.g o C * o.σ) ⬝ᵥ vect (s.res2 o C)| ≤ eN
    simpa [vect_dot, σT, Matrix.mul_assoc, mul_sub] using hN

#yield
variable {s} in
lemma row0 (H : Hatb (s.V' 0 * s.V ·)) {u : X × A → ℝ} {w : Matrix A A ℝ} {x y e N c : ℝ} (hx : 0.999 ≤ x) (hy : 0.999 ≤ y)
    (u0 : 0.99 ≤ u 0) (w0 : 0.99 ≤ w 0 0) (hu : n2 (thin s.R s.V *ᵥ (s.σ ⊗ₖ s.V' 0) *ᵥ u - x • u) ≤ e)
    (hw : hs (∑ a, s.V' 0 * s.V a * w * (s.V' 0 * s.V a) - y • w) ≤ e) (he : e ≤ 1e-5) (hN : n2 (mps W s.T) ^ 2 ≤ N)
    (c0 : 0 ≤ c) : n2 (mps W (s.V' 0 * s.V ·) - c • mps W s.T) ≤
      √(y ^ W - 2 * c * x ^ W + c ^ 2 * N + (80 * e + 1e-12) * (y ^ W + 2 * c * x ^ W)) := by
  have hb : hs (stack (s.V' 0 * s.V ·)) ≤ 30 := by
    grw [(Maj.opLe H (Schur.le schur_b)).hs_le, s.cA]
    --> ⊢ ↑2 * √↑225 ≤ 30
    norm_num
  have hb' := hb
  --> hb' : hs (stack fun x => s.V' 0 * s.V x) ≤ 30
  rw [← hs_transpose, stack_T, hs_cat] at hb'
  --> hb' : hs (stack fun y => (s.V' 0 * s.V y)ᵀ) ≤ 30
  have a := (mixRb s.hatT' H).first hW ((hs_thin s.hsT' hb').trans (by norm_num)) hx u0
    (by simpa [s.sV.T, s.sV'.T, thin, sum_mul, mul_kronecker_mul] using hu) he
  --> a : |((thin (fun x => s.R x * s.σ) fun m => (s.V' 0 * s.V m)ᵀ) ^ W).trace - x ^ W| ≤ (80 * e + 1e-12) * x ^ W
  have b := (mixbb H H).first (ρ := vect w) hW ((hs_thin hb hb').trans (by norm_num)) hy w0
    (by rwa [thin_vect, smul_vect, vect_sub, n2_vect, cat_stack]) he
  --> b : |((thin (fun x => s.V' 0 * s.V x) fun m => (s.V' 0 * s.V m)ᵀ) ^ W).trace - y ^ W| ≤ (80 * e + 1e-12) * y ^ W
  simp only [thin, ← mps_dot, transpose_mul, s.sV.T, s.sV'.T, mps_comm, ← T.eq_1] at a b
  --> a : |((mps W fun x => s.T x) ⬝ᵥ mps W fun x => s.V' 0 * s.V x) - x ^ W| ≤ (80 * e + 1e-12) * x ^ W
  --> b : |((mps W fun m => s.V' 0 * s.V m) ⬝ᵥ mps W fun m => s.V' 0 * s.V m) - y ^ W| ≤ (80 * e + 1e-12) * y ^ W
  refine Real.le_sqrt_of_sq_le ?_
  --> ⊢ … ^ 2 ≤ y ^ W - 2 * c * x ^ W + c ^ 2 * N + …
  rw [n2_sq'] at *
  --> hN : mps W s.T ⬝ᵥ mps W s.T ≤ N  ⊢ … ⬝ᵥ ((mps W fun x => s.V' 0 * s.V x) - c • mps W s.T) ≤ …
  simp only [dotProduct_sub, sub_dotProduct, dotProduct_smul, smul_dotProduct, smul_eq_mul, dotProduct_comm _ (mps W s.T)]
  --> ⊢ (((mps W fun x => s.V' 0 * s.V x) ⬝ᵥ mps W fun x => s.V' 0 * s.V x) - c * mps W s.T ⬝ᵥ mps W fun x => s.V' 0 * s.V x) - c * ((mps W s.T ⬝ᵥ mps W fun x => s.V' 0 * s.V x) - c * mps W s.T ⬝ᵥ mps W s.T) ≤ …
  linear_combination (abs_le.1 b).2 + 2 * c * (abs_le.1 a).1 + c ^ 2 * hN

#yield
variable {s o} in
theorem power (eV : o.V = s.V') (eV' : o.V' = s.V) {n : ℕ} {er el e1 th : ℝ} (θ G : ℝ)
    (hl : n2 (mps W s.T ᵥ* rowOp W s.V' s.V - mps W s.T) ≤ el) (hr : n2 (mps W o.T ᵥ* rowOp W o.V' o.V - mps W o.T) ≤ er)
    (h : 0.999 ≤ mps W s.T ⬝ᵥ mps W o.T ∧ |mps W s.B ⬝ᵥ mps W o.T - mps W s.T ⬝ᵥ mps W o.T| ≤ e1)
    (gap : Gap (rowOp W s.V' s.V) (mps W s.T) 1.415 th) (nl : n2 (mps W s.T) ^ 2 ≤ 4) (nr : n2 (mps W o.T) ^ 2 ≤ 4)
    (hθ : th + 3 * el ≤ θ) (θ1 : θ ≤ 0.95) (hG : 1.417 * el * (er + 3 * e1) ≤ G * (1 - θ)) (hn : 502 * n * (e1 + G) ≤ 1)
    (n1 : 10000 ≤ n) : |(rowOp W s.V' s.V ^ n).trace - 1| ≤ 1.005 * n * (e1 + G) + 1e200 * θ ^ (n - 2) := by
  have hE : hs (rowOp W s.V' s.V) ≤ 1e99 := by
    have g : OpLe (MD.gate fun y x => s.V' x * s.V y) 2 := (((s.oV'.T.pcomp s.oV).submatrix Function.injective_id
      Prod.swap_injective).mono (by norm_num)).congr fun _ _ => sum_congr rfl fun _ _ => congrArg (· * _)
      ((s.sV' ..).1.trans (s.sV' ..).2)
    refine (ring_le (W := W) (fun _ => g) 0 univ (by simp)).T.hs_le.trans (le_trans ?_ (show 225 * 2 ^ (60 : ℕ) * √(225 ^ (60 : ℕ)) ≤ 1e99 by norm_num))
    --> ⊢ (↑(#univ) * ∏ i, 2) * √↑(Fintype.card (Fin W → A)) ≤ 225 * 2 ^ 60 * √(225 ^ 60)
    have cA : (Fintype.card A : ℝ) ≤ 225 := mod_cast s.cA
    have := hW.2
    --> this : W ≤ 60
    rw [card_univ, prod_const, card_univ, Fintype.card_fun, Fintype.card_fin, Nat.cast_pow]
    --> ⊢ ↑(Fintype.card A) * 2 ^ W * √(↑(Fintype.card A) ^ W) ≤ 225 * 2 ^ 60 * √(225 ^ 60)
    grw [pow_le_pow_left₀ (Nat.cast_nonneg _) cA W, pow_le_pow_right₀ (a := (225 : ℝ)) (by norm_num) this]
    --> ⊢ ↑(Fintype.card A) * 2 ^ W * √(225 ^ 60) ≤ 225 * 2 ^ 60 * √(225 ^ 60)
    gcongr
    --> ⊢ 1 ≤ 2
    norm_num
  rw [eV, eV', ← mulVec_mps] at hr
  --> hr : n2 (rowOp W s.V' s.V *ᵥ mps W o.T - mps W o.T) ≤ er
  have l0 := (n2_nonneg _).trans hl
  --> l0 : 0 ≤ el
  have := (n2_nonneg _).trans hr
  --> this : 0 ≤ er
  have e0 := (abs_nonneg _).trans h.2
  --> e0 : 0 ≤ e1
  have θ0 : 0 ≤ θ := by linarith [gap.2.1]
  have G0 : 0 ≤ G := nonneg_of_mul_nonneg_left (le_trans (by positivity) hG) (by linarith)
  have n2 : (10000 : ℝ) * G ≤ n * G := by gcongr; /-> ⊢ 10000 ≤ ↑n -/ exact_mod_cast n1
  have n3 : 0 ≤ n * e1 := by positivity
  grw [second_order (e1 := e1) θ G _ h.1 hr hl (by rw [dotProduct_sub, dotProduct_mulVec, mpsB]; exact h.2) gap
    (le_of_sq zero_le_two (by linarith)) (le_of_sq zero_le_two (by linarith)) hE (by norm_num) (by norm_num; linarith) (by linarith)
    (by norm_num; nlinarith only [hG, l0, e0, this]) le_rfl (by norm_num; linarith) (by omega), ← show 0.05 ≤ 1 - θ by linarith]
  --> ⊢ 1.002 * (↑n * (e1 / 0.999 + G) + G / 5e-2) + 1.415 * θ ^ (n - 2) * ((1 + 2 / 0.999 * 2) * 1e99) ^ 2 ≤ …
  norm_num
  linarith [pow_nonneg θ0 (n - 2)]

end Side
end MD

end

section -- M.Gen


-- Written by gen/gen.py.
set_option maxHeartbeats 2000000
set_option maxRecDepth 10000
namespace MD

#yield
lemma finSum_eq (n f) : finSum n f = ∑ k ∈ Finset.range n, f k := (Finset.sum_range f).symm
#yield
lemma H.coefAt_eq : H.coefAt = J.coefAt := by
  delta H.coefAt J.coefAt
  clean []
#yield
lemma H.A_eq : H.A = J.A := by
  delta H.A J.A
  clean [H.coefAt_eq]
#yield
lemma H.quad4_eq : H.quad4 = J.quad4 := by
  delta H.quad4 J.quad4
  clean [H.A_eq]
#yield
lemma H.big_eq : H.big = J.big := by
  delta H.big J.big
  clean [H.A_eq]
#yield
lemma H.last_eq : H.last = J.last := by
  delta H.last J.last
  --> ⊢ (fun z s t p n x => have m := min n (Numerics.blen (∑ q ∈ Finset.range (min n 64), big z s t p x q * Numerics.Pw q)); if ∑ q ∈ Finset.range (n - m), big z s t p x (m + q) = 0 then m else n) = fun z s t p n x => have m := min n (Numerics.blen (∑ q ∈ Finset.range (min n 64), J.big z s t p x q * Numerics.Pw q)); if ∑ q ∈ Finset.range (n - m), J.big z s t p x (m + q) = 0 then m else n
  clean [H.big_eq]
#yield
lemma H.listAt_eq : H.listAt = J.listAt := by
  delta H.listAt J.listAt
  --> ⊢ (fun z s t a u lo y => have r := Numerics.r0 z s t a u + y; have p := J.B z s t 1 (4 * a + 2 * u + lo) + 5 * (Numerics.Pt r - J.Q0 z s t (36 * u + a)) + 4; p * 4096 + last z s t p (Numerics.Ln r) 1) = fun z s t a u lo y => have r := Numerics.r0 z s t a u + y; have p := J.B z s t 1 (4 * a + 2 * u + lo) + 5 * (Numerics.Pt r - J.Q0 z s t (36 * u + a)) + 4; p * 4096 + J.last z s t p (Numerics.Ln r) 1
  clean [H.last_eq]
#yield
lemma H.Ls_eq : H.Ls = J.Ls := by
  delta H.Ls J.Ls
  clean [H.listAt_eq]
#yield
lemma H.total_eq : H.total = J.total := by
  delta H.total J.total
  --> ⊢ (fun z s t l => ∑ q ∈ Finset.range (l % 4096), quad4 z s t (l / 4096 + 5 * q)) = fun z s t l => ∑ q ∈ Finset.range (l % 4096), J.quad4 z s t (l / 4096 + 5 * q)
  clean [H.quad4_eq]
#yield
lemma H.Of_eq : H.Of = J.Of := by
  delta H.Of J.Of
  --> ⊢ (fun z s t e => total z s t (Ls z s t e)) = fun z s t e => J.total z s t (J.Ls z s t e)
  clean [H.Ls_eq, H.total_eq]
#yield
lemma H.Lg_eq : H.Lg = J.Lg := by
  delta H.Lg J.Lg
  --> ⊢ (fun z s t e => last z s t (Ls z s t e / 4096) (Ls z s t e % 4096) 4294967296) = fun z s t e => J.last z s t (J.Ls z s t e / 4096) (J.Ls z s t e % 4096) 4294967296
  clean [H.Ls_eq, H.last_eq]
#yield
lemma H.long4_eq : H.long4 = J.long4 := by
  delta H.long4 J.long4
  clean [H.A_eq]
#yield
lemma H.long1_eq : H.long1 = J.long1 := by
  delta H.long1 J.long1
  clean [H.long4_eq]
#yield
lemma H.long7_eq : H.long7 = J.long7 := by
  delta H.long7 J.long7
  clean [H.long1_eq, finSum_eq]
#yield
lemma H.long_eq : H.long = J.long := by
  delta H.long J.long
  clean [H.long7_eq, finSum_eq]
#yield
lemma H.short4_eq : H.short4 = J.short4 := by
  delta H.short4 J.short4
  clean [H.A_eq]
#yield
lemma H.short1_eq : H.short1 = J.short1 := by
  delta H.short1 J.short1
  clean [H.short4_eq]
#yield
lemma H.short7_eq : H.short7 = J.short7 := by
  delta H.short7 J.short7
  clean [H.short1_eq, finSum_eq]
#yield
lemma H.short_eq : H.short = J.short := by
  delta H.short J.short
  clean [H.short7_eq, finSum_eq]
#yield
lemma H.piece_eq : H.piece = J.piece := by
  delta H.piece J.piece
  --> ⊢ (fun z s t Mem e l m c => (if _h : m = 0 then 0 else long z s t Mem e l m c) + if _h : l % 64 = m then 0 else short z s t Mem e l m c) = fun z s t Mem e l m c => (if m = 0 then 0 else J.long z s t Mem e l m c) + if l % 64 = m then 0 else J.short z s t Mem e l m c
  clean [H.long_eq, H.short_eq]
#yield
lemma H.pieces_eq : H.pieces = J.pieces := by
  delta H.pieces J.pieces
  --> ⊢ (fun z s t Mem e l m c => finSum ((l % 4096 + 48) / 49) fun q => piece z s t Mem e ((l / 4096 + 245 * q) * 4096 + min 49 (l % 4096 - q * 49)) (min 49 (m - q * 49)) c) = fun z s t Mem e l m c => ∑ q ∈ Finset.range ((l % 4096 + 48) / 49), J.piece z s t Mem e ((l / 4096 + 245 * q) * 4096 + min 49 (l % 4096 - q * 49)) (min 49 (m - q * 49)) c
  clean [H.piece_eq, finSum_eq]
#yield
lemma H.dot_eq : H.dot = J.dot := by
  delta H.dot J.dot
  clean [H.piece_eq, H.pieces_eq]
#yield
lemma H.old_eq : H.old = J.old := by
  delta H.old J.old
  --> ⊢ (fun Mem e y => if _h : y < e then Mem y else 0) = fun Mem e y => if y < e then Mem y else 0
  clean []
#yield
lemma H.rem4_eq : H.rem4 = J.rem4 := by
  delta H.rem4 J.rem4
  clean [H.A_eq]
#yield
lemma H.rem_eq : H.rem = J.rem := by
  delta H.rem J.rem
  clean [H.rem4_eq, finSum_eq]
#yield
lemma H.coarse_eq : H.coarse = J.coarse := by
  delta H.coarse J.coarse
  clean [H.Lg_eq, H.Ls_eq, H.Of_eq, H.dot_eq]
#yield
lemma H.fine_eq : H.fine = J.fine := by
  delta H.fine J.fine
  clean [H.Lg_eq, H.Ls_eq, H.Of_eq, H.dot_eq, H.rem_eq]
#yield
lemma H.termW_eq : H.termW = J.termW := by
  delta H.termW J.termW
  clean [H.coarse_eq, H.fine_eq]
#yield
lemma H.accW_eq : H.accW = J.accW := by
  delta H.accW J.accW
  clean [H.termW_eq, finSum_eq]
#yield
lemma H.term_eq : H.term = J.term := by
  delta H.term J.term
  clean [H.Lg_eq, H.Ls_eq, H.Of_eq, H.dot_eq]
#yield
lemma H.head_eq : H.head = J.head := by
  delta H.head J.head
  clean [H.old_eq, H.term_eq, finSum_eq]
#yield
lemma H.entry_eq : H.entry = J.entry := by
  delta H.entry J.entry
  clean [H.accW_eq, H.head_eq, H.old_eq]
#yield
lemma H.half_eq : H.half = J.half := by
  delta H.half J.half
  clean [H.Lg_eq, H.Ls_eq, H.Of_eq, H.dot_eq]
#yield
lemma H.pair_eq : H.pair = J.pair := by
  delta H.pair J.pair
  clean [H.half_eq]
#yield
lemma H.wordAt_eq : H.wordAt = J.wordAt := by
  delta H.wordAt J.wordAt
  clean [H.entry_eq, H.pair_eq]
#yield
lemma H.Mem_eq : H.Mem = J.Mem := by
  delta H.Mem J.Mem
  clean [H.wordAt_eq]
#yield
lemma H.job_eq : H.job = J.job := by
  delta H.job J.job
  clean [H.Of_eq]
#yield
lemma F_pass [h : HF] : (1 : ℝ) / 10 ^ 9 < Chance.law.real {d | Passes d} := h.out.2.2.1
#yield
lemma F_some [HF] : ∃ d, Passes d := MeasureTheory.nonempty_of_measureReal_ne_zero (lt_trans (by norm_num) F_pass).ne'

-- Left out here: 14 repetitive declarations (F_sym, F_first, F_listed, …, F_one).
lemma F_slots [HF] : ((20 : ℕ) ≤ (Numerics.«dNj»)) := HF.out.1.2.2.1

-- Left out here: 21 repetitive declarations (F_jobs, F_fac, F_round, …, F_bb).
open Finset Matrix Kronecker Numerics
noncomputable section
lemma oth (s : ℕ) : 1 - s < 2 := by omega
#yield
lemma skip (x y : ℝ) : (if x = 0 then 0 else x * y) = x * y := by simp +contextual
#yield
lemma sort2 (f : ℕ → ℕ → ℝ) {a b} (h : f a b = f b a) : f (max a b) (min a b) = f a b := by cases le_total a b <;> simp [*]
#yield
lemma sort3 {g : T3} (h : Sym3 g) (a b c) : sorted g a b c = g a b c := by
  rw [sorted, sort2 (g · · (min (min a b) c)) (h ..).1, sort2 (g _) (h ..).2, sort2 (g · · c) (h ..).1]
#yield
lemma cache (f : ℕ → ℕ → T3) (z s a b c) : (if Rw z a b = 0 then f z s (max a b) (min a b) c else
    f (dKy 0 (Rw z a b - 1)) s (dKy 1 (Rw z a b - 1)) (dKy 2 (Rw z a b - 1)) c) = f z s (max a b) (min a b) c := by
  refine ite_eq_left_iff.2 fun h => ?_
  --> h : ¬Rw z a b = 0
  --> ⊢ f (dKy 0 (Rw z a b - 1)) s (dKy 1 (Rw z a b - 1)) (dKy 2 (Rw z a b - 1)) c = f z s (max a b) (min a b) c
  have e := (ite_ne_right_iff.1 h).1
  --> e : dKy 0 ((dZo z + max a b * (max a b + 1) / 2 + min a b) % dZo nI) = z ∧ dKy 1 ((dZo z + max a b * (max a b + 1) / 2 + min a b) % dZo nI) = max a b ∧ dKy 2 ((dZo z + max a b * (max a b + 1) / 2 + min a b) % dZo nI) = min a b
  rw [show Rw z a b = _ from if_pos e, Nat.add_sub_cancel, e.1, e.2.1, e.2.2]
#yield
lemma VV_eq (z s a b c) : VV z s a b c = sorted (V3 z s) a b c := (cache V4 ..).trans (cache V3 ..)
#yield
lemma g3_eq (n G X a b c) : g3 n G X a b c = ∑ k ∈ range n, (∑ j ∈ range n, (∑ i ∈ range n, X i j k * G a i) * G b j) * G c k := by
  simp only [g3, Fintype.sum_prod_type_right, sum_range, sum_mul]
#yield
@[simp] lemma dlt_eq {n} (a b : Fin n) : dlt a b = if a = b then 1 else 0 := by simp [dlt, Fin.ext_iff]

variable {I J K L : Type} [Fintype I] [Fintype J] [Fintype K] [Fintype L] {n z s : ℕ}

#yield
lemma psd_tri {m : ℕ → ℕ → ℝ} (h : psd n fun k l => if k < l then 0 else tri k l * m k l) (c r : ℝ)
    (Y : Matrix (Fin n) (Fin n) ℝ) (M : Matrix I (Fin n) ℝ)
    (e : ∀ k l : Fin n, m k l = (c • (Yᵀ * Y) - r • 1 - Mᵀ * M : Matrix _ _ ℝ) k l) (x) :
    n2 (M *ᵥ x) ^ 2 + r * n2 x ^ 2 ≤ c * n2 (Y *ᵥ x) ^ 2 := by
  suffices 0 ≤ x ⬝ᵥ (c • (Yᵀ * Y) - r • 1 - Mᵀ * M) *ᵥ x by
    --> this : 0 ≤ x ⬝ᵥ (c • (Yᵀ * Y) - r • 1 - Mᵀ * M) *ᵥ x
    simp only [sub_mulVec, dotProduct_sub, smul_mulVec, dotProduct_smul, gram_dot, one_mulVec, ← n2_sq', smul_eq_mul] at this
    --> this : 0 ≤ c * n2 (Y *ᵥ x) ^ 2 - r * n2 x ^ 2 - n2 (M *ᵥ x) ^ 2
    linarith
  have sy : (c • (Yᵀ * Y) - r • 1 - Mᵀ * M).IsSymm := by simp [Matrix.IsSymm]
  generalize c • (Yᵀ * Y) - r • 1 - Mᵀ * M = N at *
  --> N : Matrix (Fin n) (Fin n) ℝ;  e : ∀ (k l : Fin n), m ↑k ↑l = N k l;  sy : N.IsSymm
  --> ⊢ 0 ≤ x ⬝ᵥ N *ᵥ x
  have := h fun i => if h : i < n then x ⟨i, h⟩ else 0
  --> this : 0 ≤ ∑ i ∈ range n, ∑ j ∈ range n, (if h : i < n then x ⟨i, h⟩ else 0) * (fun k l => if k < l then 0 else tri k l * m k l) i j * if h : j < n then x ⟨j, h⟩ else 0
  simp only [sum_range, Fin.is_lt, dite_true, e] at this
  --> this : 0 ≤ ∑ x_1, ∑ x_2, (x ⟨↑x_1, ⋯⟩ * if ↑x_1 < ↑x_2 then 0 else tri ↑x_1 ↑x_2 * N x_1 x_2) * x ⟨↑x_2, ⋯⟩
  refine nonneg_of_mul_nonneg_right ((add_nonneg this (this.trans_eq sum_comm)).trans_eq ?_) two_pos
  --> ⊢ ∑ x_1, ∑ x_2, (x ⟨↑x_1, ⋯⟩ * if ↑x_1 < ↑x_2 then 0 else tri ↑x_1 ↑x_2 * N x_1 x_2) * x ⟨↑x_2, ⋯⟩ + ∑ y, ∑ x_1, (x ⟨↑x_1, ⋯⟩ * if ↑x_1 < ↑y then 0 else tri ↑x_1 ↑y * N x_1 y) * x ⟨↑y, ⋯⟩ = 2 * x ⬝ᵥ N *ᵥ x
  simp only [dotProduct, mulVec, mul_sum, ← sum_add_distrib]
  --> ⊢ ∑ x_1, ∑ x_2, (… + (x ⟨↑x_2, ⋯⟩ * if ↑x_2 < ↑x_1 then 0 else tri ↑x_2 ↑x_1 * N x_2 x_1) * x ⟨↑x_1, ⋯⟩) = ∑ x_1, ∑ i, 2 * (x x_1 * (N x_1 i * x i))
  exact sum_congr rfl fun i _ => sum_congr rfl fun j _ => by rw [sy.apply i j, tri, tri]; /-> i : Fin n;  x✝¹ : i ∈ univ;  j : Fin n;  x✝ : j ∈ univ  ⊢ (x ⟨↑i, ⋯⟩ * if ↑i < ↑j then 0 else (if ↑i = ↑j then 1 else 2) * N i j) * x ⟨↑j, ⋯⟩ + (x ⟨↑j, ⋯⟩ * if ↑j < ↑i then 0 else (if ↑j = ↑i then 1 else 2) * N i j) * x ⟨↑i, ⋯⟩ = 2 * (x i * (N i j * x j)) -/ split_ifs <;> first | omega | ring

#yield
lemma op_tri {m : ℕ → ℕ → ℝ} {c : ℝ} (h : psd n fun k l => if k < l then 0 else tri k l * (c ^ 2 * dlt k l - m k l)) (hc : 0 ≤ c)
    {M : Matrix I (Fin n) ℝ} (e : ∀ k l : Fin n, m k l = ∑ i, M i k * M i l) : OpLe M c :=
  ⟨hc, fun x => le_of_sq (by positivity) <| by
    --> ⊢ n2 (M *ᵥ x) ^ 2 ≤ (c * n2 x) ^ 2
    simpa [mul_pow] using psd_tri h (c ^ 2) 0 1 M (by simp [e, mul_apply, one_apply]) x⟩

#yield
lemma enum_sec [NeZero n] {m : ℕ} (h : n = m + 1) (p : Fin 2) : ∃ e : Fin (cnt m p) → Fin n, Enum sec p e ∧ ∀ i, (e i).1 = i + p := by
  have : p = 0 ∧ cnt m p = 1 ∨ p = 1 ∧ cnt m p = m := by fin_cases p <;> simp [cnt]
  refine ⟨fun i => ⟨i + p, by omega⟩, ⟨fun _ _ => by simp [Fin.ext_iff], fun i => ?_⟩, fun _ => rfl⟩
  --> i : Fin n  ⊢ sec i = p ↔ ∃ k, (fun i => ⟨↑i + ↑p, ⋯⟩) k = i
  have : sec i = 0 ↔ i.1 = 0 := by simp
  simp only [Fin.ext_iff]
  --> ⊢ ↑(sec i) = ↑p ↔ ∃ k, ↑k + ↑p = ↑i
  exact ⟨fun h => ⟨⟨i - p, by omega⟩, by dsimp; omega⟩, fun ⟨k, e⟩ => by omega⟩

#yield
lemma Enum.prod {P Q : Type} {s : I → P} {t : J → Q} {p q} {e : K → I} {f : L → J} (h : Enum s p e) (h' : Enum t q f) :
    Enum (Prod.map s t) (p, q) (Prod.map e f) := ⟨h.1.prodMap h'.1, by simp [h.2, h'.2]⟩

#yield
lemma Enum.blk {P Q : Type} [DecidableEq P] [DecidableEq Q] {s : I → P} {t : J → Q} {p q} {e : K → I} {f : L → J}
    (h : Enum s p e) (h' : Enum t q f) {M : Matrix I J ℝ} {c} (H : OpLe (M.submatrix e f) c) : OpLe (blk s t M p q) c := by
  refine .of_rows h.1 (OpLe.of_rows (M := ((MD.blk s t M p q).submatrix e id)ᵀ) h'.1 (H.T.congr ?_) ?_).T ?_ <;>
    simp +contextual [MD.blk, h.2, h'.2]

#yield
lemma tS_eq (j u v a b c) : tS j u v a b c = TS j u v a b c := by
  induction j generalizing v a b c <;> rw [tS] <;> simp [TS, kr, S1, *]
#yield
lemma tD_eq (j a b c) : tD j a b c = TD j a b c := by
  induction j generalizing a b c <;> rw [tD] <;> simp [TD, kr, D1, *]

#yield
lemma raw_eq (z s) : raw z s = if z < 3 then (if s = 1 then sandS dD pT z else sandD dD (pT 2) z) else
    if s = 1 then ringS 6 else TD 6 := by
  ext a b c
  --> a b c : ℕ  ⊢ raw z s a b c = (if z < 3 then … else if s = 1 then ringS 6 else TD 6) a b c
  unfold raw
  --> ⊢ (if z < 3 then if s = 1 then ∑ u ∈ range 2, ∑ v ∈ range 2, pP z u v a b c else pP z 2 2 a b c else if s = 1 then ∑ u ∈ range 2, ↑(tS 6 u u a b c) else ↑(tD 6 a b c)) = …
  split_ifs <;> simp [pP, sandS, sandD, ringS, kr, tS_eq, tD_eq, sum_range_succ]

#yield
lemma mpoN_mul (n m : ℕ) (t t') : mpoN n t * mpoN m t' =
    mpoN (n * m) fun y x i j => ∑ w ∈ range 2, t y w (i / m) (j / m) * t' w x (i % m) (j % m) := by
  ext y x
  --> y x : Fin nW → Fin 2  ⊢ (mpoN n t * mpoN m t') y x = mpoN (n * m) (fun y x i j => …) y x
  refine (cyc_fuse (fun i (w : Fin 2) => sqM n (t (y i) w)) fun i w => sqM m (t' w (x i))).symm.trans (.symm ?_)
  --> ⊢ … = cyc fun i => ∑ m_1, kroneckerMap (fun x1 x2 => x1 * x2) (sqM n (t ↑(y i) ↑m_1)) (sqM m (t' ↑m_1 ↑(x i)))
  exact Fintype.sum_equiv (.piCongrRight fun _ => finProdFinEquiv.symm) _ _ fun _ => by simp [sqM, sum_range]

#yield
lemma mp_eq (z s a) : seg (alter (mpoN 2 (tH z))) s a = mpoN (2 ^ a) (mp a z s) := by
  induction a using Nat.strong_induction_on generalizing s with | _ a ih
  --> ih : ∀ m < a, ∀ (s : ℕ), seg (alter (mpoN 2 (tH z))) s m = mpoN (2 ^ m) (mp m z s)
  rw [show mp a z s = _ from funext₂ fun _ _ => funext₂ fun _ _ => mp.eq_1 ..]
  --> ⊢ seg (alter (mpoN 2 (tH z))) s a = mpoN (2 ^ a) fun x x_1 x_2 x_3 => if a = 0 then dlt x x_1 else if a = 1 then if s % 2 = 0 then tH z x x_1 x_2 x_3 else tH z x_1 x x_2 x_3 else ∑ w ∈ range 2, mp (a - a / 2) z s x w (x_2 / Pw (a / 2)) (x_3 / Pw (a / 2)) * mp (a / 2) z (s + (a - a / 2)) w x_1 (x_2 % Pw (a / 2)) (x_3 % Pw (a / 2))
  by_cases h0 : a = 0
  --> h0 : a = 0
  · subst h0
    --> ih : ∀ m < 0, ∀ (s : ℕ), seg (alter (mpoN 2 (tH z))) s m = mpoN (2 ^ m) (mp m z s)
    --> ⊢ seg (alter (mpoN 2 (tH z))) s 0 = mpoN (2 ^ 0) fun x x_1 x_2 x_3 => if 0 = 0 then dlt x x_1 else if 0 = 1 then … else ∑ w ∈ range 2, mp (0 - 0 / 2) z s x w (x_2 / Pw (0 / 2)) (x_3 / Pw (0 / 2)) * mp (0 / 2) z (s + (0 - 0 / 2)) w x_1 (x_2 % Pw (0 / 2)) (x_3 % Pw (0 / 2))
    ext y x
    --> y x : Fin nW → Fin 2
    --> ⊢ seg (alter (mpoN 2 (tH z))) s 0 y x = mpoN (2 ^ 0) (fun x x_1 x_2 x_3 => …) y x
    change _ = ∑ _ : Fin nW → Fin 1, ∏ i, dlt (y i) (x i)
    --> ⊢ seg (alter (mpoN 2 (tH z))) s 0 y x = ∑ x_1, ∏ i, dlt ↑(y i) ↑(x i)
    simp [seg, one_apply, Fintype.prod_boole, funext_iff]
  --> h0 : ¬a = 0
  by_cases h1 : a = 1
  --> h1 : a = 1
  · subst h1
    --> ih : ∀ m < 1, ∀ (s : ℕ), seg (alter (mpoN 2 (tH z))) s m = mpoN (2 ^ m) (mp m z s);  h0 : ¬1 = 0
    --> ⊢ seg (alter (mpoN 2 (tH z))) s 1 = mpoN (2 ^ 1) fun x x_1 x_2 x_3 => if 1 = 0 then dlt x x_1 else if 1 = 1 then … else ∑ w ∈ range 2, mp (1 - 1 / 2) z s x w (x_2 / Pw (1 / 2)) (x_3 / Pw (1 / 2)) * mp (1 / 2) z (s + (1 - 1 / 2)) w x_1 (x_2 % Pw (1 / 2)) (x_3 % Pw (1 / 2))
    by_cases h : s % 2 = 0 <;> simp only [seg, alter, add_zero, h, one_mul] <;> rfl
  --> h1 : ¬a = 1
  simp only [h0, h1, if_false, Pw]
  --> ⊢ seg (alter (mpoN 2 (tH z))) s a = mpoN (2 ^ a) fun x x_1 x_2 x_3 => ∑ w ∈ range 2, mp (a - a / 2) z s x w (x_2 / 2 ^ (a / 2)) (x_3 / 2 ^ (a / 2)) * mp (a / 2) z (s + (a - a / 2)) w x_1 (x_2 % 2 ^ (a / 2)) (x_3 % 2 ^ (a / 2))
  rw [show 2 ^ a = 2 ^ (a - a / 2) * 2 ^ (a / 2) by rw [← pow_add]; congr; omega, ← mpoN_mul, ← ih _ (by omega), ← ih _ (by omega)]
  --> ⊢ seg (alter (mpoN 2 (tH z))) s a = seg (alter (mpoN 2 (tH z))) s (a - a / 2) * seg (alter (mpoN 2 (tH z))) (s + (a - a / 2)) (a / 2)
  nth_rw 1 [← Nat.sub_add_cancel (a.div_le_self 2)]
  --> ⊢ seg (alter (mpoN 2 (tH z))) s (a - a / 2 + a / 2) = …
  generalize a - a / 2 = b
  --> b : ℕ
  --> ⊢ seg (alter (mpoN 2 (tH z))) s (b + a / 2) = seg (alter (mpoN 2 (tH z))) s b * seg (alter (mpoN 2 (tH z))) (s + b) (a / 2)
  induction a / 2 with
  --> ⊢ seg (alter (mpoN 2 (tH z))) s (b + 0) = seg (alter (mpoN 2 (tH z))) s b * seg (alter (mpoN 2 (tH z))) (s + b) 0
  | zero => simp [seg]
  --> k : ℕ
  --> ih : seg (alter (mpoN 2 (tH z))) s (b + k) = seg (alter (mpoN 2 (tH z))) s b * seg (alter (mpoN 2 (tH z))) (s + b) k
  --> ⊢ seg (alter (mpoN 2 (tH z))) s (b + (k + 1)) = seg (alter (mpoN 2 (tH z))) s b * seg (alter (mpoN 2 (tH z))) (s + b) (k + 1)
  | succ k ih => rw [← add_assoc, seg, seg, ih, mul_assoc, add_assoc]

#yield
lemma chain56 (hw : dW ≤ 4) (R : ℕ → ℕ → Prop) (h0 : R 0 0) (h1 : R 1 1)
    (h : ∀ l {a b}, R a (l + 1) → R b (l + 1 - cb (l + 2)) → R (a + b) (l + 2)) : R 56 8 ∧ R dW dW := by
  have e2 := h 0 h1 h1
  --> e2 : R (1 + 1) (0 + 2)
  have e3 := h 1 e2 h1
  --> e3 : R (1 + 1 + 1) (1 + 2)
  have e4 := h 2 e3 h1
  --> e4 : R (1 + 1 + 1 + 1) (2 + 2)
  have e := h 3 e4 e3
  --> e : R (1 + 1 + 1 + 1 + (1 + 1 + 1)) (3 + 2)
  replace e := h 4 e e
  --> e : R (1 + 1 + 1 + 1 + (1 + 1 + 1) + (1 + 1 + 1 + 1 + (1 + 1 + 1))) (4 + 2)
  replace e := h 5 e e
  --> e : R (1 + 1 + 1 + 1 + (1 + 1 + 1) + (1 + 1 + 1 + 1 + (1 + 1 + 1)) + …) (5 + 2)
  use h 6 e e
  --> ⊢ R dW dW
  generalize dW = w at *
  --> w : ℕ;  hw : w ≤ 4  ⊢ R w w
  interval_cases w <;> assumption

#yield
lemma trW_eq (h : dW ≤ 4) (z s a v) : trW z s a v = cyc fun _ : Fin nW => ∑ y : Fin v, sqM (2 ^ a) (mp a z s y y) := by
  obtain ⟨x, y⟩ := chain56 h (fun e l => (∑ y : Fin v, sqM (2 ^ a) (mp a z s y y)) ^ e = sqM _ (trW.pw z s a v l))
    (by ext; refine .trans ?_ (trW.pw.eq_1 ..).symm; exact (dlt_eq _ _).symm) (by ext; refine .trans ?_ (trW.pw.eq_1 ..).symm; /-> i✝ j✝ : Fin (2 ^ a)  ⊢ ((∑ y, sqM (2 ^ a) (mp a z s ↑y ↑y)) ^ 1) i✝ j✝ = if 1 = 0 then dlt ↑i✝ ↑j✝ else if 1 = 1 then ∑ y ∈ range v, mp a z s y y ↑i✝ ↑j✝ else ∑ k ∈ range (Pw a), trW.pw z s a v (1 - 1) (↑i✝) k * trW.pw z s a v (1 - 1 - cb 1) k ↑j✝ -/ simp [sqM, Matrix.sum_apply, sum_range])
    fun l _ _ x y => by rw [pow_add, x, y]; ext; refine .trans ?_ (trW.pw.eq_1 ..).symm; rw [sum_range (n := Pw a)]; rfl
  --> x : (∑ y, sqM (2 ^ a) (mp a z s ↑y ↑y)) ^ 56 = sqM (2 ^ a) (trW.pw z s a v 8)
  --> y : (∑ y, sqM (2 ^ a) (mp a z s ↑y ↑y)) ^ dW = sqM (2 ^ a) (trW.pw z s a v dW)
  rw [cyc_const, nW, pow_add, x, y]
  --> ⊢ trW z s a v = (sqM (2 ^ a) (trW.pw z s a v 8) * sqM (2 ^ a) (trW.pw z s a v dW)).trace
  simp only [trW, sum_range]
  --> ⊢ ∑ i, ∑ i_1, trW.pw z s a v 8 ↑i ↑i_1 * trW.pw z s a v dW ↑i_1 ↑i = …
  rfl

#yield
lemma trB_le (h : dW ≤ 4) {u} (hu : s + u < 2) (ok : 0 ≤ trB z s u) : Rounds u (trB z s u) (trW z s (2 * dSch z + 6) (u + 1)) := by
  rw [trW_eq h, cyc_const, nW, pow_add _ 56]
  --> ⊢ Rounds u (trB z s u) ((∑ y, sqM (2 ^ (2 * dSch z + 6)) (mp (2 * dSch z + 6) z s ↑y ↑y)) ^ 56 * (∑ y, sqM (2 ^ (2 * dSch z + 6)) (mp (2 * dSch z + 6) z s ↑y ↑y)) ^ dW).trace
  have e (i j : Fin (nS z)) : P1 z s u i j = (∑ y : Fin (u + 1), sqM (2 ^ (2 * dSch z + 6)) (mp (2 * dSch z + 6) z s y y)) i j * 268435456 :=
    (if_pos ⟨hu, i.2, j.2⟩).trans (congrArg (· * _) ((sum_range _).trans (by erw [Matrix.sum_apply]; /-> i j : Fin (nS z)  ⊢ ∑ i_1, mp (2 * dSch z + 6) z s ↑i_1 ↑i_1 ↑i ↑j = ∑ c, sqM (2 ^ (2 * dSch z + 6)) (mp (2 * dSch z + 6) z s ↑c ↑c) i j -/ rfl)))
  have ep := trB.pw.eq_1 z s u
  --> ep : ∀ (l i j : ℕ), trB.pw z s u l i j = if l = 0 then if i = j then 268435456 else 0 else if l = 1 then bis 536870912 (P1 z s u i j + 2e-3 * ↑u - 1e-3) 0 0 + u else (∑ k ∈ range (nS z), trB.pw z s u (l - 1) i k * trB.pw z s u (l - 1 - cb l) k j) / 268435456 + u
  simp only [trB] at ok ⊢
  --> ok : 0 ≤ if ∀ i < nS z, ∀ j < nS z, 0 ≤ P1 z s u i j ∧ (2 * ↑u - 1) * (P1 z s u i j - ↑(trB.pw z s u 1 i j)) ≤ 0 then ↑(∑ j ∈ range (nS z), ∑ i ∈ range (nS z), trB.pw z s u 8 j i * trB.pw z s u dW i j) / 72057594037927936 else -1
  --> ⊢ Rounds u (if ∀ i < nS z, ∀ j < nS z, 0 ≤ P1 z s u i j ∧ (2 * ↑u - 1) * (P1 z s u i j - ↑(trB.pw z s u 1 i j)) ≤ 0 then ↑(∑ j ∈ range (nS z), ∑ i ∈ range (nS z), trB.pw z s u 8 j i * trB.pw z s u dW i j) / 72057594037927936 else -1) …
  split_ifs at ok ⊢ with c
  swap; /-> c : ¬∀ i < nS z, ∀ j < nS z, 0 ≤ P1 z s u i j ∧ (2 * ↑u - 1) * (P1 z s u i j - ↑(trB.pw z s u 1 i j)) ≤ 0;  ok : 0 ≤ -1  ⊢ Rounds u (-1) … -/ norm_num at ok
  --> c : ∀ i < nS z, ∀ j < nS z, 0 ≤ P1 z s u i j ∧ (2 * ↑u - 1) * (P1 z s u i j - ↑(trB.pw z s u 1 i j)) ≤ 0
  --> ok : 0 ≤ ↑(∑ j ∈ range (nS z), ∑ i ∈ range (nS z), trB.pw z s u 8 j i * trB.pw z s u dW i j) / 72057594037927936
  --> ⊢ Rounds u (… / 72057594037927936) …
  unfold nS Pw at e ep c ⊢
  --> e : ∀ (i j : Fin (2 ^ (2 * dSch z + 6))), …
  --> ep : ∀ (l i j : ℕ), trB.pw z s u l i j = if l = 0 then if i = j then 268435456 else 0 else if l = 1 then … else (∑ k ∈ range (2 ^ (2 * dSch z + 6)), …) / 268435456 + u
  --> c : ∀ i < 2 ^ (2 * dSch z + 6), ∀ j < 2 ^ (2 * dSch z + 6), …
  --> ⊢ Rounds u (↑(∑ j ∈ range (2 ^ (2 * dSch z + 6)), ∑ i ∈ range (2 ^ (2 * dSch z + 6)), …) / 72057594037927936) …
  clear ok
  generalize ∑ y : Fin (u + 1), sqM _ _ = M, trB.pw z s u = p at *
  --> M : Matrix (Fin (2 ^ (2 * dSch z + 6))) (Fin (2 ^ (2 * dSch z + 6))) ℝ;  p : ℕ → ℕ → ℕ → ℕ
  --> e : ∀ (i j : Fin (2 ^ (2 * dSch z + 6))), P1 z s u ↑i ↑j = M i j * 268435456
  --> ep : ∀ (l i j : ℕ), p l i j = if l = 0 then if i = j then 268435456 else 0 else if l = 1 then … else (∑ k ∈ range (2 ^ (2 * dSch z + 6)), p (l - 1) i k * p (l - 1 - cb l) k j) / 268435456 + u
  --> c : ∀ i < 2 ^ (2 * dSch z + 6), ∀ j < 2 ^ (2 * dSch z + 6), 0 ≤ P1 z s u i j ∧ (2 * ↑u - 1) * (P1 z s u i j - ↑(p 1 i j)) ≤ 0
  --> ⊢ Rounds u (↑(∑ j ∈ range (2 ^ (2 * dSch z + 6)), ∑ i ∈ range (2 ^ (2 * dSch z + 6)), p 8 j i * p dW i j) / 72057594037927936) (M ^ 56 * M ^ dW).trace
  generalize 2 ^ (2 * dSch z + 6) = n at *
  --> n : ℕ;  M : Matrix (Fin n) (Fin n) ℝ;  e : ∀ (i j : Fin n), P1 z s u ↑i ↑j = M i j * 268435456
  --> ep : ∀ (l i j : ℕ), p l i j = if l = 0 then if i = j then 268435456 else 0 else if l = 1 then … else (∑ k ∈ range n, …) / 268435456 + u
  --> c : ∀ i < n, ∀ j < n, 0 ≤ P1 z s u i j ∧ (2 * ↑u - 1) * (P1 z s u i j - ↑(p 1 i j)) ≤ 0
  --> ⊢ Rounds u (↑(∑ j ∈ range n, ∑ i ∈ range n, p 8 j i * p dW i j) / 72057594037927936) (M ^ 56 * M ^ dW).trace
  replace hu : u = 0 ∨ u = 1 := by omega
  let R (e l : ℕ) := ∀ i j : Fin n, 0 ≤ (M ^ e) i j ∧ Rounds u (p l i j) ((M ^ e) i j * 2 ^ 28)
  have mul {a b l m} (x : R a l) (y : R b m) (i j : Fin n) : Rounds u (∑ k ∈ range n, p l i k * p m k j : ℕ) ((M ^ a * M ^ b) i j * (2 ^ 28 * 2 ^ 28)) := by
    simp only [mul_apply, sum_mul, sum_range, Nat.cast_sum, Nat.cast_mul, mul_mul_mul_comm _ ((M ^ b) _ _)]
    --> ⊢ Rounds u (∑ x, ↑(p l ↑i ↑x) * ↑(p m ↑x ↑j)) (∑ x, (M ^ a) i x * 2 ^ 28 * ((M ^ b) x j * 2 ^ 28))
    obtain rfl | rfl := hu <;> exact sum_le_sum fun k _ => mul_le_mul (x i k).2 (y k j).2 (by have := (y k j).1; positivity) (by have := (x i k).1; positivity)
  obtain ⟨x, y⟩ : R 56 8 ∧ R dW dW := by
    refine chain56 h R (fun i j => ?_) (fun i j => ?_) fun l a b x y i j => ?_ <;> rw [ep]
    --> i j : Fin n
    --> ⊢ 0 ≤ (M ^ 0) i j ∧ Rounds u (↑(if 0 = 0 then if ↑i = ↑j then 268435456 else 0 else if 0 = 1 then bis 536870912 (P1 z s u ↑i ↑j + 2e-3 * ↑u - 1e-3) 0 0 + u else (∑ k ∈ range n, p (0 - 1) (↑i) k * p (0 - 1 - cb 0) k ↑j) / 268435456 + u)) ((M ^ 0) i j * 2 ^ 28)
    · by_cases e : i = j <;> norm_num [Rounds, e, Fin.val_inj]
    --> i j : Fin n
    --> ⊢ 0 ≤ (M ^ 1) i j ∧ Rounds u (↑(if 1 = 0 then if ↑i = ↑j then 268435456 else 0 else if 1 = 1 then bis 536870912 (P1 z s u ↑i ↑j + 2e-3 * ↑u - 1e-3) 0 0 + u else (∑ k ∈ range n, p (1 - 1) (↑i) k * p (1 - 1 - cb 1) k ↑j) / 268435456 + u)) ((M ^ 1) i j * 2 ^ 28)
    · obtain ⟨a, b⟩ := c i i.2 j j.2
      --> a : 0 ≤ P1 z s u ↑i ↑j;  b : (2 * ↑u - 1) * (P1 z s u ↑i ↑j - ↑(p 1 ↑i ↑j)) ≤ 0
      rw [ep] at b
      --> b : (2 * ↑u - 1) * (P1 z s u ↑i ↑j - ↑(if 1 = 0 then if ↑i = ↑j then 268435456 else 0 else if 1 = 1 then bis 536870912 (P1 z s u ↑i ↑j + 2e-3 * ↑u - 1e-3) 0 0 + u else (∑ k ∈ range n, p (1 - 1) (↑i) k * p (1 - 1 - cb 1) k ↑j) / 268435456 + u)) ≤ 0
      simp only [e, pow_one, one_ne_zero, ↓reduceIte] at a b ⊢
      --> a : 0 ≤ M i j * 268435456
      --> b : (2 * ↑u - 1) * (M i j * 268435456 - ↑(bis 536870912 (M i j * 268435456 + 2e-3 * ↑u - 1e-3) 0 0 + u)) ≤ 0
      --> ⊢ 0 ≤ M i j ∧ Rounds u (↑(bis 536870912 (M i j * 268435456 + 2e-3 * ↑u - 1e-3) 0 0 + u)) (M i j * 2 ^ 28)
      generalize bis _ _ _ _ + _ = q at *
      --> q : ℕ;  b : (2 * ↑u - 1) * (M i j * 268435456 - ↑q) ≤ 0  ⊢ 0 ≤ M i j ∧ Rounds u (↑q) (M i j * 2 ^ 28)
      obtain rfl | rfl := hu <;> push_cast at b <;> exact ⟨by linarith only [a], show _ ≤ _ by linarith only [b]⟩
    --> l a b : ℕ;  x : R a (l + 1);  y : R b (l + 1 - cb (l + 2));  i j : Fin n
    --> ⊢ 0 ≤ (M ^ (a + b)) i j ∧ Rounds u (↑(if l + 2 = 0 then if ↑i = ↑j then 268435456 else 0 else if l + 2 = 1 then bis 536870912 (P1 z s u ↑i ↑j + 2e-3 * ↑u - 1e-3) 0 0 + u else (∑ k ∈ range n, p (l + 2 - 1) (↑i) k * p (l + 2 - 1 - cb (l + 2)) k ↑j) / 268435456 + u)) ((M ^ (a + b)) i j * 2 ^ 28)
    have := mul x y i j
    --> this : Rounds u (↑(∑ k ∈ range n, p (l + 1) (↑i) k * p (l + 1 - cb (l + 2)) k ↑j)) ((M ^ a * M ^ b) i j * (2 ^ 28 * 2 ^ 28))
    rw [pow_add, if_neg (by omega), if_neg (by omega), show l + 2 - 1 = l + 1 from rfl]
    --> ⊢ 0 ≤ (M ^ a * M ^ b) i j ∧ Rounds u (↑((∑ k ∈ range n, p (l + 1) (↑i) k * p (l + 1 - cb (l + 2)) k ↑j) / 268435456 + u)) ((M ^ a * M ^ b) i j * 2 ^ 28)
    use mul_apply.ge.trans' <| sum_nonneg fun k _ => mul_nonneg (x i k).1 (y k j).1
    --> ⊢ Rounds u (↑((∑ k ∈ range n, p (l + 1) (↑i) k * p (l + 1 - cb (l + 2)) k ↑j) / 268435456 + u)) ((M ^ a * M ^ b) i j * 2 ^ 28)
    generalize Finset.sum (M := ℕ) _ _ = T at *
    --> T : ℕ;  this : Rounds u (↑T) ((M ^ a * M ^ b) i j * (2 ^ 28 * 2 ^ 28))
    --> ⊢ Rounds u (↑(T / 268435456 + u)) ((M ^ a * M ^ b) i j * 2 ^ 28)
    obtain ⟨a, b⟩ : T / 268435456 * 2 ^ 28 ≤ T ∧ T ≤ (T / 268435456 + 1) * 2 ^ 28 := by omega using
    --> ⊢ Rounds u (↑(T / 268435456 + u)) ((M ^ a✝ * M ^ b✝) i j * 2 ^ 28)
    generalize T / 268435456 = q at *
    --> q : ℕ;  a : q * 2 ^ 28 ≤ T;  b : T ≤ (q + 1) * 2 ^ 28
    --> ⊢ Rounds u (↑(q + u)) ((M ^ a✝ * M ^ b✝) i j * 2 ^ 28)
    rify at a b
    --> a : ↑q * 2 ^ 28 ≤ ↑T;  b : ↑T ≤ (↑q + 1) * 2 ^ 28
    obtain rfl | rfl := hu <;> (change _ ≤ _ at this ⊢; push_cast; linarith only [a, b, this])
  have := fun j => mul x y j j
  --> this : ∀ (j : Fin n), Rounds u (↑(∑ k ∈ range n, p 8 (↑j) k * p dW k ↑j)) ((M ^ 56 * M ^ dW) j j * (2 ^ 28 * 2 ^ 28))
  rw [sum_range, Nat.cast_sum, show (72057594037927936 : ℝ) = 2 ^ 28 * 2 ^ 28 by norm_num]
  --> ⊢ Rounds u ((∑ x, ↑(∑ i ∈ range n, p 8 (↑x) i * p dW i ↑x)) / (2 ^ 28 * 2 ^ 28)) (M ^ 56 * M ^ dW).trace
  obtain rfl | rfl := hu
  --> e : ∀ (i j : Fin n), P1 z s 0 ↑i ↑j = M i j * 268435456
  --> ep : ∀ (l i j : ℕ), p l i j = if l = 0 then if i = j then 268435456 else 0 else if l = 1 then bis 536870912 (P1 z s 0 i j + 2e-3 * ↑0 - 1e-3) 0 0 + 0 else … + 0
  --> c : ∀ i < n, ∀ j < n, 0 ≤ P1 z s 0 i j ∧ (2 * ↑0 - 1) * (P1 z s 0 i j - ↑(p 1 i j)) ≤ 0
  --> mul : ∀ {a b l m : ℕ}, R a l → R b m → ∀ (i j : Fin n), Rounds 0 … …
  --> this : ∀ (j : Fin n), Rounds 0 (↑(∑ k ∈ range n, p 8 (↑j) k * p dW k ↑j)) ((M ^ 56 * M ^ dW) j j * (2 ^ 28 * 2 ^ 28))
  --> ⊢ Rounds 0 ((∑ x, ↑(∑ i ∈ range n, p 8 (↑x) i * p dW i ↑x)) / (2 ^ 28 * 2 ^ 28)) (M ^ 56 * M ^ dW).trace
  exacts [(div_le_iff₀ (by positivity)).2 ((sum_le_sum fun j _ => this j).trans (sum_mul ..).ge),
    (le_div_iff₀ (by positivity)).2 ((sum_mul ..).trans_le (sum_le_sum fun j _ => this j))]

#yield
lemma nu_mono {x y x' y'} (hx : x ≤ x') (hy : y ≤ y') (b s a) (h : 1 ≤ a ∧ a + b ≤ 2 * dSch z + 6) :
    nu b z x y s a ≤ nu b z x' y' s a ∧ (a + b < 2 * dSch z + 6 → nu b z x y s a = nu b z x' y' s a) := by
  induction b using Nat.strong_induction_on generalizing s a with | _ b ih
  --> ih : ∀ m < b, ∀ (s a : ℕ), 1 ≤ a ∧ a + m ≤ 2 * dSch z + 6 → nu m z x y s a ≤ nu m z x' y' s a ∧ (a + m < 2 * dSch z + 6 → nu m z x y s a = nu m z x' y' s a)
  rw [nu, nu.eq_1 b]
  by_cases e : b = 0
  --> e : b = 0  ⊢ (long)
  · simp +contextual only [e, if_true, add_zero, implies_true, and_true]
    --> ⊢ (if a < 2 * dSch z + 6 then mu z (s % 2) a else if s % 2 = 0 then x else y) ≤ if a < 2 * dSch z + 6 then mu z (s % 2) a else if s % 2 = 0 then x' else y'
    split_ifs; /-> h✝ : a < 2 * dSch z + 6  ⊢ mu z (s % 2) a ≤ mu z (s % 2) a -/ exacts [le_rfl, hx, hy]
  --> e : ¬b = 0  ⊢ (long)
  rw [if_neg e, if_neg e, (ih 0 (by omega) s a (by omega)).2 (by omega), (ih (b - 1) (by omega) (s + a) 1 (by omega)).2 (by omega)]
  --> ⊢ nu (b - 1) z x y s (a + 1) - nu 0 z x' y' s a * nu (b - 1) z x' y' (s + a) 1 ≤ nu (b - 1) z x' y' s (a + 1) - nu 0 z x' y' s a * nu (b - 1) z x' y' (s + a) 1 ∧ (a + b < 2 * dSch z + 6 → nu (b - 1) z x y s (a + 1) - nu 0 z x' y' s a * nu (b - 1) z x' y' (s + a) 1 = nu (b - 1) z x' y' s (a + 1) - nu 0 z x' y' s a * nu (b - 1) z x' y' (s + a) 1)
  exact (ih (b - 1) (by omega) s (a + 1) (by omega)).imp (sub_le_sub_right · _) fun h _ => by rw [h (by omega)]

variable [HF]

#yield
lemma nI_pos : 0 < nI := two_pos.trans_le (F_lower 0 (by simp)).1
#yield
lemma hW : 56 ≤ nW ∧ nW ≤ 60 := by have := (F_size 0 nI_pos).2.2.2; unfold nW; /-> this : dW ≤ 4  ⊢ 56 ≤ 56 + dW ∧ 56 + dW ≤ 60 -/ omega

#yield
lemma raw_sym (z s) : Sym3 (raw z s) := by
  have p : 0 < dD := Nat.pos_of_ne_zero (right_ne_zero_of_mul ((F_size 0 nI_pos).1.symm.trans_ne (nzA 0).1))
  have h (u) : Sym3 (pT u) := fun a b c => F_sym _ (by omega) _ (a.mod_lt p) _ (b.mod_lt p) _ (c.mod_lt p)
  rw [raw_eq]
  --> ⊢ Sym3 (if z < 3 then if s = 1 then sandS dD pT z else sandD dD (pT 2) z else if s = 1 then ringS 6 else TD 6)
  split_ifs
  --> h✝¹ : z < 3;  h✝ : s = 1  ⊢ Sym3 (sandS dD pT z)
  exacts [.sum fun u => .sum fun v => ((h u).kr _ (sym3_TS _ _ _)).kr _ (h v), ((h 2).kr _ (sym3_TD _)).kr _ (h 2),
    .sum fun u => sym3_TS _ _ _, sym3_TD _]

#yield
lemma raw1_sym (z s) : Sym3 (raw1 z s) := (raw_sym z s).g3 _ _

#yield
lemma scl_sym (z s) : Sym3 fun a b c => scl z s * g3 (nA z) (gG z s) (raw1 z s) a b c := fun _ _ _ =>
  ((raw1_sym z s).g3 ..).imp (congrArg (scl z s * ·)) (congrArg (scl z s * ·))

#yield
lemma VV_sym (z s) : Sym3 (VV z s) := fun a b c => by
  --> ⊢ VV z s a b c = VV z s b a c ∧ VV z s a b c = VV z s a c b
  simp only [VV_eq, sorted, max_comm b a, min_comm b a, true_and]
  --> ⊢ V3 z s (max (max a b) (max (min a b) c)) (min (max a b) (max (min a b) c)) (min (min a b) c) = V3 z s (max (max a c) (max (min a c) b)) (min (max a c) (max (min a c) b)) (min (min a c) b)
  cases le_total a b <;> cases le_total a c <;> cases le_total b c <;>
    simp only [*, max_eq_left, max_eq_right, min_eq_left, min_eq_right] <;> congr 1 <;> omega
#yield
lemma Vm_sym (z s) : Sym3 (Vm z s) := fun _ _ _ => VV_sym ..

variable (hz : z < nI)
include hz

#yield
/-- A sum of products of graded factors needs only the listed indices. -/
lemma psum (a b c : AA z) {d f g} (hf : Gr z a b f) (hg : Gr z c d g) :
    ∑ t ∈ range (Cn z a b c d), f (Ci z a b t) * g (Ci z a b t) = ∑ i ∈ range (nA z), f i * g i := by
  simp only [Cn, Ci, a.2, b.2, c.2, true_and]
  --> ⊢ ∑ t ∈ range (if (dOr z ↑a + dOr z ↑b + dOr z ↑c + dOr z d) % 2 = 0 then dCn z ((dOr z ↑a + dOr z ↑b) % 2) else 0), f (dIo z (2 * t + (dOr z ↑a + dOr z ↑b) % 2)) * g (dIo z (2 * t + (dOr z ↑a + dOr z ↑b) % 2)) = ∑ i ∈ range (nA z), f i * g i
  split_ifs with h
  swap; /-> h : ¬(dOr z ↑a + dOr z ↑b + dOr z ↑c + dOr z d) % 2 = 0  ⊢ ∑ x ∈ range 0, f (dIo z (2 * x + (dOr z ↑a + dOr z ↑b) % 2)) * g (dIo z (2 * x + (dOr z ↑a + dOr z ↑b) % 2)) = ∑ i ∈ range (nA z), f i * g i -/ exact (sum_eq_zero fun i hi => mul_eq_zero.2 ((hf i (mem_range.1 hi)).symm.imp id fun _ => (hg i (mem_range.1 hi)).resolve_left (by omega))).symm
  --> h : (dOr z ↑a + dOr z ↑b + dOr z ↑c + dOr z d) % 2 = 0
  --> ⊢ ∑ x ∈ range (dCn z ((dOr z ↑a + dOr z ↑b) % 2)), f (dIo z (2 * x + (dOr z ↑a + dOr z ↑b) % 2)) * g (dIo z (2 * x + (dOr z ↑a + dOr z ↑b) % 2)) = ∑ i ∈ range (nA z), f i * g i
  have l := F_list z hz ((dOr z a + dOr z b) % 2) (by omega)
  --> l : ∀ t < dCn z ((dOr z ↑a + dOr z ↑b) % 2), dIo z (2 * t + (dOr z ↑a + dOr z ↑b) % 2) < nA z ∧ dOr z (dIo z (2 * t + (dOr z ↑a + dOr z ↑b) % 2)) = 2 * t + (dOr z ↑a + dOr z ↑b) % 2
  refine sum_bij_ne_zero (fun t _ _ => Ci z a b t) ?_ ?_ ?_ fun _ _ _ => rfl <;> simp only [mem_range, Ci]
  --> ⊢ ∀ a_1 < dCn z ((dOr z ↑a + dOr z ↑b) % 2), f (dIo z (2 * a_1 + (dOr z ↑a + dOr z ↑b) % 2)) * g (dIo z (2 * a_1 + (dOr z ↑a + dOr z ↑b) % 2)) ≠ 0 → dIo z (2 * a_1 + (dOr z ↑a + dOr z ↑b) % 2) < nA z
  · exact fun t h _ => (l t h).1
  --> ⊢ ∀ a₁ < dCn z ((dOr z ↑a + dOr z ↑b) % 2), f (dIo z (2 * a₁ + (dOr z ↑a + dOr z ↑b) % 2)) * g (dIo z (2 * a₁ + (dOr z ↑a + dOr z ↑b) % 2)) ≠ 0 → ∀ a₂ < dCn z ((dOr z ↑a + dOr z ↑b) % 2), f (dIo z (2 * a₂ + (dOr z ↑a + dOr z ↑b) % 2)) * g (dIo z (2 * a₂ + (dOr z ↑a + dOr z ↑b) % 2)) ≠ 0 → dIo z (2 * a₁ + (dOr z ↑a + dOr z ↑b) % 2) = dIo z (2 * a₂ + (dOr z ↑a + dOr z ↑b) % 2) → a₁ = a₂
  · intro t x _ u y _ e
    --> t : ℕ;  x : t < dCn z ((dOr z ↑a + dOr z ↑b) % 2)
    --> h₁₂✝ : f (dIo z (2 * t + (dOr z ↑a + dOr z ↑b) % 2)) * g (dIo z (2 * t + (dOr z ↑a + dOr z ↑b) % 2)) ≠ 0
    --> u : ℕ;  y : u < dCn z ((dOr z ↑a + dOr z ↑b) % 2)
    --> h₂₂✝ : f (dIo z (2 * u + (dOr z ↑a + dOr z ↑b) % 2)) * g (dIo z (2 * u + (dOr z ↑a + dOr z ↑b) % 2)) ≠ 0
    --> e : dIo z (2 * t + (dOr z ↑a + dOr z ↑b) % 2) = dIo z (2 * u + (dOr z ↑a + dOr z ↑b) % 2)  ⊢ t = u
    have := (e ▸ (l t x).2).symm.trans (l u y).2
    --> this : 2 * t + (dOr z ↑a + dOr z ↑b) % 2 = 2 * u + (dOr z ↑a + dOr z ↑b) % 2
    omega
  --> ⊢ ∀ b_1 < nA z, f b_1 * g b_1 ≠ 0 → ∃ a_3, ∃ (_ : a_3 < dCn z ((dOr z ↑a + dOr z ↑b) % 2)) (_ : f (dIo z (2 * a_3 + (dOr z ↑a + dOr z ↑b) % 2)) * g (dIo z (2 * a_3 + (dOr z ↑a + dOr z ↑b) % 2)) ≠ 0), dIo z (2 * a_3 + (dOr z ↑a + dOr z ↑b) % 2) = b_1
  intro i hi n
  --> i : ℕ;  hi : i < nA z;  n : f i * g i ≠ 0
  --> ⊢ ∃ a_1, ∃ (_ : a_1 < dCn z ((dOr z ↑a + dOr z ↑b) % 2)) (_ : f (dIo z (2 * a_1 + (dOr z ↑a + dOr z ↑b) % 2)) * g (dIo z (2 * a_1 + (dOr z ↑a + dOr z ↑b) % 2)) ≠ 0), dIo z (2 * a_1 + (dOr z ↑a + dOr z ↑b) % 2) = i
  obtain ⟨-, x, y⟩ := F_listed z hz i hi
  --> x : dOr z i / 2 < dCn z (dOr z i % 2);  y : dIo z (dOr z i) = i
  have := (hf i hi).resolve_right (left_ne_zero_of_mul n)
  --> this : (dOr z ↑a + dOr z ↑b + dOr z i) % 2 = 0
  rw [show (dOr z a + dOr z b) % 2 = dOr z i % 2 by omega]
  --> ⊢ ∃ a, ∃ (_ : a < dCn z (dOr z i % 2)) (_ : f (dIo z (2 * a + dOr z i % 2)) * g (dIo z (2 * a + dOr z i % 2)) ≠ 0), dIo z (2 * a + dOr z i % 2) = i
  exact ⟨_, x, by rw [Nat.div_add_mod, y]; /-> ⊢ ∃ (_ : f i * g i ≠ 0), i = i -/ exact ⟨n, rfl⟩⟩

#yield
lemma UU_eq {a b c} (h : a < nA z ∧ b < nA z ∧ c < nA z) : UU z s a b c = raw1 z s a b c := by
  have key (f : ℕ → ℝ) {a} (h : a < nA z) : ∑ i ∈ range (nA z), f i * Gp z s a i = ∑ u ∈ range 2, f (dPi z a u) * dPc z s a u := by
    obtain ⟨x, y, -⟩ := F_first z hz a h a h
    --> x : dPi z a 0 < nA z;  y : dPi z a 1 < nA z
    simp [Gp, dlt, sum_range (n := 2), mul_add, sum_add_distrib, x, y]
  have v {a b c} (h : b ≤ a ∧ c ≤ b ∧ a < nA z) : V0 z s a b c = raw1 z s a b c := by
    simp only [V0, if_pos h, raw1, g3_eq, key _ h.2.2, key _ (h.1.trans_lt h.2.2), key _ (show c < _ by omega)]
  exact ((cache V0 ..).trans (v (by omega))).trans (sort3 (raw1_sym z s) ..)

#yield
lemma Vm_eq (hs : s < 2) : Vm z s = ten _ _ fun a b c => scl z s * g3 (nA z) (gG z s) (raw1 z s) a b c := by
  have v1 (a b c : AA z) : V1 z s b c a = ∑ i ∈ range (nA z), raw1 z s i b c * gG z s a i := by
    simp only [V1, skip, psum hz b c a (f := (UU z s · b c)) (g := gG z s a) (gr3 b c) (gr2 a)]
    --> ⊢ ∑ i ∈ range (nA z), UU z s i ↑b ↑c * gG z s (↑a) i = ∑ i ∈ range (nA z), raw1 z s i ↑b ↑c * gG z s (↑a) i
    exact sum_congr rfl fun i hi => by rw [UU_eq hz ⟨mem_range.1 hi, b.2, c.2⟩]
  have v3 {a b c} (h : b ≤ a ∧ c ≤ b ∧ a < nA z) : V3 z s a b c = scl z s * g3 (nA z) (gG z s) (raw1 z s) a b c := by
    lift c to AA z using by omega
    --> c : Fin (nA z);  h : b ≤ a ∧ ↑c ≤ b ∧ a < nA z
    --> ⊢ V3 z s a b ↑c = scl z s * g3 (nA z) (gG z s) (raw1 z s) a b ↑c
    lift b to AA z using by omega
    --> b : Fin (nA z);  h : ↑b ≤ a ∧ ↑c ≤ ↑b ∧ a < nA z
    --> ⊢ V3 z s a ↑b ↑c = scl z s * g3 (nA z) (gG z s) (raw1 z s) a ↑b ↑c
    lift a to AA z using h.2.2
    --> a : Fin (nA z);  h : ↑b ≤ ↑a ∧ ↑c ≤ ↑b ∧ ↑a < nA z
    --> ⊢ V3 z s ↑a ↑b ↑c = scl z s * g3 (nA z) (gG z s) (raw1 z s) ↑a ↑b ↑c
    rw [V3, if_neg (by omega), psum hz a b c (f := C2 z s a b) (g := gG z s c) (gr3 a b) (gr2 c), g3_eq, sum_range, sum_range]
    --> ⊢ scl z s * ∑ i, C2 z s ↑a ↑b ↑i * gG z s ↑c ↑i = scl z s * ∑ i, (∑ j ∈ range (nA z), (∑ i_1 ∈ range (nA z), raw1 z s i_1 j ↑i * gG z s (↑a) i_1) * gG z s (↑b) j) * gG z s ↑c ↑i
    congr! 3 with k
    --> k : Fin (nA z);  a✝ : k ∈ univ
    --> ⊢ C2 z s ↑a ↑b ↑k = ∑ j ∈ range (nA z), (∑ i ∈ range (nA z), raw1 z s i j ↑k * gG z s (↑a) i) * gG z s (↑b) j
    rw [show C2 z s a b k = _ from cache V2 .., max_eq_left h.1, min_eq_right h.1, V2, psum hz a k b (f := (C1 z s · k a)) (g := gG z s b) (gr3 a k) (gr2 b), sum_range, sum_range]
    --> ⊢ ∑ i, C1 z s ↑i ↑k ↑a * gG z s ↑b ↑i = ∑ i, (∑ i_1 ∈ range (nA z), raw1 z s i_1 ↑i ↑k * gG z s (↑a) i_1) * gG z s ↑b ↑i
    congr! 2 with j
    --> j : Fin (nA z);  a✝ : j ∈ univ
    --> ⊢ C1 z s ↑j ↑k ↑a = ∑ i ∈ range (nA z), raw1 z s i ↑j ↑k * gG z s (↑a) i
    exact ((cache V1 ..).trans (v1 a (max j k) (min j k))).trans (by simp only [Fin.coe_max, Fin.coe_min, sort2 _ (raw1_sym z s _ _ _).2])
  ext a b c
  --> a b c : Fin (nA z)
  --> ⊢ Vm z s a b c = ten (nA z) (nA z) (fun a b c => scl z s * g3 (nA z) (gG z s) (raw1 z s) a b c) a b c
  exact ((VV_eq ..).trans (v3 (by omega))).trans (sort3 (scl_sym z s) ..)

#yield
lemma gauge_inv : (sqM (nA z) (gG z 1))ᵀ * sqM (nA z) (gG z 0) = 1 := by
  have d : nA z = dA z + 1 := rfl
  have key (j : AA z) (t) (ht : t < 3 * nA z) : ∑ b : AA z, gV z (3 * dA z + 2 - b) j * gW z t b = gV z (3 * dA z + 2 - t) j := by
    induction t using Nat.strong_induction_on with | _ t ih
    --> ih : ∀ m < t, m < 3 * nA z → ∑ b, gV z (3 * dA z + 2 - ↑b) ↑j * gW z m ↑b = gV z (3 * dA z + 2 - m) ↑j
    unfold gW
    --> ⊢ (∑ x, gV z (3 * dA z + 2 - ↑x) ↑j * if t ≤ dA z then dlt t ↑x else if t < 3 * nA z ∧ ↑x < nA z then gW z (t - (dA z + 1)) ↑x + ∑ k ∈ range (dA z + 1), if gB z (t - (dA z + 1)) k = 0 then 0 else gB z (t - (dA z + 1)) k * gW z (t - (dA z + 1) + k) ↑x else 0) = gV z (3 * dA z + 2 - t) ↑j
    simp only [↓skip, ht, Fin.is_lt, and_self, if_true]
    --> ⊢ (∑ x, gV z (3 * dA z + 2 - ↑x) ↑j * if t ≤ dA z then dlt t ↑x else gW z (t - (dA z + 1)) ↑x + ∑ x_1 ∈ range (dA z + 1), gB z (t - (dA z + 1)) x_1 * gW z (t - (dA z + 1) + x_1) ↑x) = gV z (3 * dA z + 2 - t) ↑j
    split_ifs with h
    --> h : t ≤ dA z  ⊢ ∑ x, gV z (3 * dA z + 2 - ↑x) ↑j * dlt t ↑x = gV z (3 * dA z + 2 - t) ↑j
    · lift t to AA z using by omega
      --> t : Fin (nA z)
      --> ih : ∀ m < ↑t, m < 3 * nA z → ∑ b, gV z (3 * dA z + 2 - ↑b) ↑j * gW z m ↑b = gV z (3 * dA z + 2 - m) ↑j
      --> ht : ↑t < 3 * nA z;  h : ↑t ≤ dA z
      --> ⊢ ∑ x, gV z (3 * dA z + 2 - ↑x) ↑j * dlt ↑t ↑x = gV z (3 * dA z + 2 - ↑t) ↑j
      simp
    --> h : ¬t ≤ dA z
    --> ⊢ ∑ x, gV z (3 * dA z + 2 - ↑x) ↑j * (gW z (t - (dA z + 1)) ↑x + …) = gV z (3 * dA z + 2 - t) ↑j
    obtain ⟨t, rfl⟩ := Nat.exists_eq_add_of_le' (show dA z + 1 ≤ t by omega)
    --> ih : ∀ m < t + (dA z + 1), m < 3 * nA z → ∑ b, gV z (3 * dA z + 2 - ↑b) ↑j * gW z m ↑b = gV z (3 * dA z + 2 - m) ↑j
    --> ht : t + (dA z + 1) < 3 * nA z;  h : ¬t + (dA z + 1) ≤ dA z
    --> ⊢ ∑ x, gV z (3 * dA z + 2 - ↑x) ↑j * (gW z (t + (dA z + 1) - (dA z + 1)) ↑x + ∑ x_1 ∈ range (dA z + 1), gB z (t + (dA z + 1) - (dA z + 1)) x_1 * gW z (t + (dA z + 1) - (dA z + 1) + x_1) ↑x) = gV z (3 * dA z + 2 - (t + (dA z + 1))) ↑j
    simp only [mul_add, sum_add_distrib, mul_sum, Nat.add_sub_cancel, mul_left_comm (gV ..)]
    --> ⊢ ∑ x, gV z (3 * dA z + 2 - ↑x) ↑j * gW z t ↑x + ∑ x, ∑ x_1 ∈ range (dA z + 1), gB z t x_1 * (gV z (3 * dA z + 2 - ↑x) ↑j * gW z (t + x_1) ↑x) = …
    rw [sum_comm, ih t (by omega) (by omega), sum_congr rfl fun k hk => by
      --> k : ℕ;  hk : k ∈ range (dA z + 1)
      --> ⊢ ∑ x, gB z t k * (gV z (3 * dA z + 2 - ↑x) ↑j * gW z (t + k) ↑x) = ?m.204 k
      rw [← mul_sum, ih _ (by simpa using hk) (by simp at hk; omega)], sum_range_succ', add_zero]
    --> ⊢ gV z (3 * dA z + 2 - t) ↑j + (∑ k ∈ range (dA z), gB z t (k + 1) * gV z (3 * dA z + 2 - (t + (k + 1))) ↑j + gB z t 0 * gV z (3 * dA z + 2 - t) ↑j) = …
    have := gV.eq_1 z (3 * dA z + 2 - t) j
    rw [if_neg (by omega), if_pos (by omega), Nat.sub_sub_self (by omega), eq_div_iff (F_gauge z hz t (by omega))] at this
    --> this : gV z (3 * dA z + 2 - t) ↑j * (1 + gB z t 0) = gV z (3 * dA z + 2 - t - (dA z + 1)) ↑j - ∑ k ∈ range (dA z), if gB z t (k + 1) = 0 then 0 else gB z t (k + 1) * gV z (3 * dA z + 2 - t - (k + 1)) ↑j
    simp only [Nat.sub_sub, skip] at this
    --> this : … = gV z (3 * dA z + 2 - (t + (dA z + 1))) ↑j - ∑ x ∈ range (dA z), gB z t (x + 1) * gV z (3 * dA z + 2 - (t + (x + 1))) ↑j
    linarith
  rw [mul_eq_one_comm]
  --> ⊢ sqM (nA z) (gG z 0) * (sqM (nA z) (gG z 1))ᵀ = 1
  ext i j
  --> i j : Fin (nA z)  ⊢ (sqM (nA z) (gG z 0) * (sqM (nA z) (gG z 1))ᵀ) i j = 1 i j
  rw [one_apply, show (if i = j then 1 else 0) = gV z (3 * dA z + 2 - (2 * nA z + j)) i by
    rw [gV, if_pos (c := _ ≤ _) (by omega)]; exact if_congr (by omega) rfl rfl, ← key _ _ (by omega)]
  --> ⊢ … = ∑ b, gV z (3 * dA z + 2 - ↑b) ↑i * gW z (2 * nA z + ↑j) ↑b
  rfl

#yield
theorem net_eq (n : ℕ) [NeZero n] : (rowOp nW (Vm z 1) (Vm z 0) ^ n).trace =
    (scl z 1 * scl z 0) ^ (n * nW) * net (Γ := Fin n × Fin nW) (0, 1) (1, 0) (nA z) (fun _ => raw z 1) (raw z 0) := by
  rw [Vm_eq hz one_lt_two, Vm_eq hz two_pos, ← net_rows _ _ _ (scl_sym z 1) (scl_sym z 0), ← net_gauge _ _ _ (raw z 1) _ (Gp z 1) (Gp z 0)
    fun a b => by rw [← dlt_eq, ← (F_first z hz a a.2 b b.2).2.2, sum_range], ← raw1, ← raw1, ← net_gauge _ _ _ (raw1 z 1) _ (gG z 1) (gG z 0) (congrFun₂ (gauge_inv hz))]
  --> ⊢ (net (0, 1) (1, 0) (nA z) (fun x a b c => scl z 1 * g3 (nA z) (gG z 1) (raw1 z 1) a b c) fun a b c => scl z 0 * g3 (nA z) (gG z 0) (raw1 z 0) a b c) = (scl z 1 * scl z 0) ^ (n * nW) * net (0, 1) (1, 0) (nA z) (fun x => g3 (nA z) (gG z 1) (raw1 z 1)) (g3 (nA z) (gG z 0) (raw1 z 0))
  simp [net, mul_sum, mul_mul_mul_comm (scl z 1), prod_mul_distrib (f := fun _ => scl z 1 * scl z 0)]

#yield
lemma gam_op (hs : s < 2) : ∃ V : AA z → Matrix (AA z) (AA z) ℝ, OpLe (stack V) 1 ∧ ∀ y, Vm z s y = V y * Gam z s := by
  obtain ⟨G, e⟩ : ∃ G : Matrix (AA z) (AA z) ℝ, Gam z s * G = 1 := ⟨diagonal fun a => (dGam z s a)⁻¹, by
    --> ⊢ (Gam z s * diagonal fun a => (dGam z s ↑a)⁻¹) = 1
    simp [Gam, fun a : AA z => (F_gam z hz s hs a a.2).1.ne']⟩
  refine ⟨(Vm z s · * G), ⟨zero_le_one, fun x => le_of_sq (by positivity) ?_⟩, by simp [mul_assoc, mul_eq_one_comm.1 e]⟩
  --> x : AA z → ℝ  ⊢ n2 ((stack fun x => Vm z s x * G) *ᵥ x) ^ 2 ≤ (1 * n2 x) ^ 2
  simpa [e, stack_mul] using psd_tri (F_gamP z hz s hs) 1 0 (Gam z s) (stack (Vm z s)) (by
    --> ⊢ ∀ (k l : Fin (nA z)), dGam z s ↑k ^ 2 * dlt ↑k ↑l - ∑ y ∈ range (nA z), ∑ t ∈ range (Cn z (↑k) y (↑l) y), VV z s (↑k) y (Ci z (↑k) y t) * VV z s (↑l) y (Ci z (↑k) y t) = (1 • ((Gam z s)ᵀ * Gam z s) - 0 • 1 - (stack (Vm z s))ᵀ * stack (Vm z s)) k l
    have this (y i k) : Vm z s y i k = VV z s k y i := (Vm_sym z s ..).2.trans (Vm_sym z s ..).1
    simp only [sum_range (n := nA z), fun k l y => psum hz k y l (f := VV z s k y) (g := VV z s l y) (gr3 k y) (gr3 l y)]
    --> ⊢ ∀ (k l : Fin (nA z)), dGam z s ↑k ^ 2 * dlt ↑k ↑l - ∑ x, ∑ i, VV z s ↑k ↑x ↑i * VV z s ↑l ↑x ↑i = …
    simp [Gam, mul_apply, diagonal_apply, Fintype.sum_prod_type_right, sum_range, stack, this, sq]) (G *ᵥ x)

#yield
lemma Gam_op (hs : s < 2) : OpLe (Gam z s) 1.38 := .diagonal (by norm_num) fun a => by have := F_gam z hz s hs a a.2; /-> this : 0 < dGam z s ↑a ∧ dGam z s ↑a ≤ 1.38  ⊢ |dGam z s ↑a| ≤ 1.38 -/ grind

#yield
lemma Vm_op (hs : s < 2) : OpLe (stack (Vm z s)) 1.38 := by
  obtain ⟨V, h, e⟩ := gam_op hz hs
  --> V : AA z → Matrix (AA z) (AA z) ℝ;  h : OpLe (stack V) 1
  --> e : ∀ (y : Fin (nA z)), Vm z s y = V y * Gam z s
  simpa [stack_mul, ← e] using h.mul (Gam_op hz hs)

#yield
omit hz in
lemma Vt_eq (k y i : AA z) : Cb z s k y i = Vb z s k y i ∧ Ch z s k y i = Vh z s k y i := by
  refine ⟨(cache Vb ..).trans (sort2 (Vb z s · · i) ?_), (cache Vh ..).trans (sort2 (Vh z s · · i) ?_)⟩ <;> simp only [Vb, Vh, Cn, Ci, Fin.is_lt, (VV_sym z s k y _).1, add_comm (dOr z k)]

#yield
lemma Vb_eq (hs : s < 2) (k y i : AA z) : Cb z s k y i = (Vm z (1 - s) 0 * Vm z s y) i k := by
  rw [(Vt_eq ..).1, Vb, psum hz k y i (f := VV z s k y) (g := VV z (1 - s) 0 i) (gr3 k y) (gr2 i), sum_range, ← (Vm_sym z s).T]
  --> ⊢ ∑ i_1, VV z s ↑k ↑y ↑i_1 * VV z (1 - s) 0 ↑i ↑i_1 = (Vm z (1 - s) 0 * (Vm z s y)ᵀ) i k
  exact sum_congr rfl fun c _ => by rw [mul_comm, (VV_sym z s ..).1]; /-> c : Fin (nA z);  x✝ : c ∈ univ  ⊢ VV z (1 - s) 0 ↑i ↑c * VV z s ↑y ↑k ↑c = (fun j => Vm z (1 - s) 0 i j) c * (fun j => (Vm z s y)ᵀ j k) c -/ rfl

#yield
lemma bG_eq (hs : s < 2) (k l y : AA z) (q : Fin 2) : bG z s k l y q =
    ∑ i ∈ range (cnt (dA z) q), Cb z s k y (i + q) * Cb z s l y (i + q) := by
  simp only [bG, psum hz k y l (f := Cb z s k y) (g := Cb z s l y) (gr3 k y) (gr3 l y)]
  --> ⊢ (if ↑q = 0 then Cb z s (↑k) (↑y) 0 * Cb z s (↑l) (↑y) 0 else ∑ i ∈ range (nA z), Cb z s (↑k) (↑y) i * Cb z s (↑l) (↑y) i - Cb z s (↑k) (↑y) 0 * Cb z s (↑l) (↑y) 0) = …
  fin_cases q <;> simp [cnt, nA, sum_range_succ']

#yield
lemma Vm_hat (hs : s < 2) : Hat sec sec sec (Vm z (1 - s) 0 * Vm z s ·) fun y i k => dBh z s y i k := by
  rintro ⟨q, p⟩ r
  --> q p r : Fin 2
  --> ⊢ OpLe (blk (Prod.map sec sec) sec (stack fun x => Vm z (1 - s) 0 * Vm z s x) (q, p) r) (stack (fun y i k => dBh z s ↑y ↑i ↑k) (q, p) r)
  obtain ⟨h0, -, h⟩ := F_bh z hz s hs p p.2 q q.2 r r.2
  --> h0 : 0 ≤ dBh z s ↑p ↑q ↑r
  --> h : psd (cnt (dA z) ↑r) fun k l => if k < l then 0 else tri k l * (dBh z s ↑p ↑q ↑r ^ 2 * dlt k l - ∑ y ∈ range (cnt (dA z) ↑p), bG z s (k + ↑r) (l + ↑r) (y + ↑p) ↑q)
  choose e e1 e2 using enum_sec (n := nA z) rfl
  --> e : (p : Fin 2) → Fin (cnt (dA z) ↑p) → Fin (nA z);  e1 : ∀ (p : Fin 2), Enum sec p (e p)
  --> e2 : ∀ (p : Fin 2) (i : Fin (cnt (dA z) ↑p)), ↑(e p i) = ↑i + ↑p
  refine ((e1 q).prod (e1 p)).blk (e1 r) (op_tri h h0 ?_)
  --> ⊢ ∀ (k l : Fin (cnt (dA z) ↑r)), ∑ y ∈ range (cnt (dA z) ↑p), bG z s (↑k + ↑r) (↑l + ↑r) (y + ↑p) ↑q = ∑ i, ….submatrix (Prod.map (e q) (e p)) (e r) i k * (stack fun x => Vm z (1 - s) 0 * Vm z s x).submatrix (Prod.map (e q) (e p)) (e r) i l
  simp only [Fintype.sum_prod_type_right, sum_range, ← e2, bG_eq hz hs, Vb_eq hz hs]
  --> ⊢ ∀ (k l : Fin (cnt (dA z) ↑r)), ∑ x, ∑ x_1, (Vm z (1 - s) 0 * Vm z s (e p x)) (e q x_1) (e r k) * (Vm z (1 - s) 0 * Vm z s (e p x)) (e q x_1) (e r l) = ∑ y, ∑ x, … (Prod.map (e q) (e p)) (e r) (x, y) k * … (Prod.map (e q) (e p)) (e r) (x, y) l
  exact fun _ _ => rfl

#yield
lemma bh_le (hs : s < 2) (p q r : Fin 2) : dBh z s p q r ≤ hatb p q r := (F_bh z hz s hs p p.2 q q.2 r r.2).2.1.trans <| by
  --> ⊢ hatbN ↑p ↑q ↑r ≤ ↑(hatb p q r)
  fin_cases p <;> fin_cases q <;> fin_cases r <;> simp [hatbN, hatb]

#yield
lemma Vm_hard (hs : s < 2) : Hard (Vm z s) (dHr z s) := by
  obtain ⟨h0, -, h⟩ := F_hard z hz s hs
  --> h0 : 0 ≤ dHr z s
  --> h : psd (nA z) fun k l => if k < l then 0 else tri k l * (dHr z s ^ 2 * ∑ i ∈ range (nA z), dY z s i k * dY z s i l - 1e-9 * dlt k l - ∑ y ∈ range (nA z), if k = 0 ∨ l = 0 then 0 else ∑ t ∈ range (Cn z k y l y), Ch z s k y (Ci z k y t) * Ch z s l y (Ci z k y t))
  have e (k y i : AA z) : (sqM (nA z) (dY z s) * excT (Vm z s) y) i k = if k = 0 then 0 else Vh z s k y i := by
    rw [← excT_T (Vm_sym z s), mul_apply, Vh, psum hz k y i (f := VV z s k y) (g := Yx z s i) (gr3 k y) (gr2 i)]
    --> ⊢ ∑ j, sqM (nA z) (dY z s) i j * (excT (Vm z s) y)ᵀ j k = if k = 0 then 0 else ∑ i_1 ∈ range (nA z), VV z s (↑k) (↑y) i_1 * Yx z s (↑i) i_1
    simp [excT, exc, sum_range, sqM, Vm, ten, Yx, (VV_sym z s k y _).1, mul_comm (VV ..)]
    --> ⊢ (∑ j, if j = 0 then 0 else if k = 0 then 0 else dY z s ↑i ↑j * VV z s ↑y ↑k ↑j) = if k = 0 then 0 else ∑ x, if x = 0 then 0 else dY z s ↑i ↑x * VV z s ↑y ↑k ↑x
    split_ifs <;> simp
  have := psd_tri h (dHr z s ^ 2) 1e-9 (sqM (nA z) (dY z s)) (stack (sqM (nA z) (dY z s) * excT (Vm z s) ·)) fun k l => by
    --> k l : Fin (nA z)  ⊢ (long)
    simp only [stack, e]
    simp only [sum_range (n := nA z), Vt_eq, fun k l y : AA z =>
      psum hz k y l (f := Ch z s k y) (g := Ch z s l y) (gr3 k y) (gr3 l y)]
    --> ⊢ (dHr z s ^ 2 * ∑ i, dY z s ↑i ↑k * dY z s ↑i ↑l - 1e-9 * dlt ↑k ↑l - ∑ x, if ↑k = 0 ∨ ↑l = 0 then 0 else ∑ x_1, Vh z s ↑k ↑x ↑x_1 * Vh z s ↑l ↑x ↑x_1) = (dHr z s ^ 2 • ((sqM (nA z) (dY z s))ᵀ * sqM (nA z) (dY z s)) - 1e-9 • 1 - (of fun p j => if j = 0 then 0 else Vh z s ↑j ↑p.2 ↑p.1)ᵀ * of fun p j => if j = 0 then 0 else Vh z s ↑j ↑p.2 ↑p.1) k l
    generalize Vh z s = V
    --> V : ℕ → ℕ → ℕ → ℝ
    --> ⊢ (… - ∑ x, if ↑k = 0 ∨ ↑l = 0 then 0 else ∑ x_1, V ↑k ↑x ↑x_1 * V ↑l ↑x ↑x_1) = (… - (of fun p j => if j = 0 then 0 else V ↑j ↑p.2 ↑p.1)ᵀ * of fun p j => if j = 0 then 0 else V ↑j ↑p.2 ↑p.1) k l
    simp +contextual [mul_apply, one_apply, Fintype.sum_prod_type_right, sqM, ← ite_or, or_comm]
  --> this : ∀ (x : Fin (nA z) → ℝ), n2 ((stack fun x => sqM (nA z) (dY z s) * excT (Vm z s) x) *ᵥ x) ^ 2 + 1e-9 * n2 x ^ 2 ≤ dHr z s ^ 2 * n2 (sqM (nA z) (dY z s) *ᵥ x) ^ 2
  refine ⟨sqM (nA z) (dY z s), ?_, fun x => le_of_sq (by positivity) (by linarith [this x, sq_nonneg (n2 x)])⟩
  --> ⊢ IsUnit (sqM (nA z) (dY z s))
  rw [isUnit_iff_isUnit_det, isUnit_iff_ne_zero, Ne, ← exists_mulVec_eq_zero_iff]
  --> ⊢ ¬∃ v, v ≠ 0 ∧ sqM (nA z) (dY z s) *ᵥ v = 0
  rintro ⟨x, x0, e⟩
  --> x : Fin (nA z) → ℝ;  x0 : x ≠ 0;  e : sqM (nA z) (dY z s) *ᵥ x = 0  ⊢ False
  specialize this x
  --> this : n2 ((stack fun x => sqM (nA z) (dY z s) * excT (Vm z s) x) *ᵥ x) ^ 2 + 1e-9 * n2 x ^ 2 ≤ dHr z s ^ 2 * n2 (sqM (nA z) (dY z s) *ᵥ x) ^ 2
  rw [e, n2_zero] at this
  --> this : n2 ((stack fun x => sqM (nA z) (dY z s) * excT (Vm z s) x) *ᵥ x) ^ 2 + 1e-9 * n2 x ^ 2 ≤ dHr z s ^ 2 * 0 ^ 2
  replace x0 : n2 x ≠ 0 := by simpa [n2_eq_zero]
  exact this.not_gt (lt_of_eq_of_lt (b := 0) (by simp) (by positivity))

#yield
lemma Vm_gate (hs : s < 2) : GateLe (fun y x => Vm z (1 - s) x * Vm z s y)
    (gateHat (dBh z s · · ·) (dBh z (1 - s) · · ·) (dHr z s * dHr z (1 - s))) :=
  gate_le (Vm_sym _ _) (Vm_sym _ _) (Vm_hat hz hs) (by simpa [show 1 - (1 - s) = s by omega] using Vm_hat hz (oth s))
    (Vm_hard hz hs) (Vm_hard hz (oth s)) (F_hard z hz s hs).1 (F_hard z hz _ (oth s)).1

#yield
lemma gateHat_le (hs : s < 2) (y x i k) : gateHat (dBh z s · · ·) (dBh z (1 - s) · · ·) (dHr z s * dHr z (1 - s)) y x i k ≤
    (gateHat hatb hatb (0.557 * 0.557) y x i k : ℚ) := by
  unfold gateHat
  --> ⊢ (if x = 0 then … y i k else if i = 0 then (fun x1 x2 x3 => dBh z s ↑x1 ↑x2 ↑x3) k x y else if k = 0 then … i y x else if y = 0 then (fun x1 x2 x3 => dBh z (1 - s) ↑x1 ↑x2 ↑x3) x k i else dHr z s * dHr z (1 - s)) ≤ ↑(if x = 0 then hatb y i k else if i = 0 then hatb k x y else if k = 0 then hatb i y x else if y = 0 then hatb x k i else 0.557 * 0.557)
  split_ifs
  --> h✝ : x = 0  ⊢ (fun x1 x2 x3 => dBh z s ↑x1 ↑x2 ↑x3) y i k ≤ ↑(hatb y i k)
  iterate 4 exact bh_le hz (by omega) ..
  --> h✝³ : ¬x = 0;  h✝² : ¬i = 0;  h✝¹ : ¬k = 0;  h✝ : ¬y = 0
  --> ⊢ dHr z s * dHr z (1 - s) ≤ ↑(0.557 * 0.557)
  obtain ⟨a, b, -⟩ := F_hard z hz _ (oth s)
  --> a : 0 ≤ dHr z (1 - s);  b : dHr z (1 - s) ≤ 0.557
  grw [(F_hard z hz s hs).2.1, b]
  --> ⊢ 0.557 * 0.557 ≤ ↑(0.557 * 0.557)
  norm_num

#yield
theorem Vm_gap {c η : ℝ} {ℓ} (h : n2 (mps nW (Vm z 1 0 * Vm z 0 ·) - c • ℓ) ≤ η) :
    Gap (rowOp nW (Vm z 1) (Vm z 0)) ℓ 1.415 (dQ z 0 + 1e-6 + η) := by
  have tw := trW_eq (F_size z hz).2.2.2
  --> tw : ∀ (z s a v : ℕ), trW z s a v = cyc fun x => ∑ y, sqM (2 ^ a) (mp a z s ↑y ↑y)
  refine (Vm_gate hz two_pos).gap (fun y x => (gateHat_le hz two_pos ..).trans ?_) hW.1
    (by simp; linarith [(F_size z hz).2.1]) ?_ h
  --> y x : Fin 2  ⊢ ↑(gateHat hatb hatb (0.557 * 0.557) y x 1 1) ≤ 0.35
  · fin_cases y <;> fin_cases x <;> norm_num [gateHat, hatb]
  --> ⊢ Crude (mpo fun x => gateHat (fun x1 x2 x3 => dBh z 0 ↑x1 ↑x2 ↑x3) (fun x1 x2 x3 => dBh z (1 - 0) ↑x1 ↑x2 ↑x3) (dHr z 0 * dHr z (1 - 0)))ᵀ exc exc 0 (dQ z 0) (dQ z 0)
  rw [show gateHat _ _ _ = fun y x : Fin 2 => sqM 2 (tH z y x) by ext; /-> x✝³ x✝² x✝¹ x✝ : Fin 2  ⊢ gateHat … … (dHr z 0 * dHr z (1 - 0)) x✝³ x✝² x✝¹ x✝ = sqM 2 (tH z ↑x✝³ ↑x✝²) x✝¹ x✝ -/ simp [sqM, tH, gateHat]]
  --> ⊢ Crude (mpo fun x y x_1 => sqM 2 (tH z ↑y ↑x_1))ᵀ exc exc 0 (dQ z 0) (dQ z 0)
  have per (s a) : seg (alter (mpoN 2 (tH z))) s a 0 0 = trW z (s % 2) a 1 := by
    suffices seg (alter (mpoN 2 (tH z))) s a = seg (alter (mpoN 2 (tH z))) (s % 2) a by rw [this, tw, mp_eq, Fin.sum_univ_one]; /-> this : seg (alter (mpoN 2 (tH z))) s a = seg (alter (mpoN 2 (tH z))) (s % 2) a  ⊢ mpoN (2 ^ a) (mp a z (s % 2)) 0 0 = cyc fun x => sqM (2 ^ a) (mp a z (s % 2) ↑0 ↑0) -/ rfl
    induction a with
    --> ⊢ seg (alter (mpoN 2 (tH z))) s 0 = seg (alter (mpoN 2 (tH z))) (s % 2) 0
    | zero => rfl
    --> ih : seg (alter (mpoN 2 (tH z))) s a = seg (alter (mpoN 2 (tH z))) (s % 2) a
    --> ⊢ seg (alter (mpoN 2 (tH z))) s (a + 1) = seg (alter (mpoN 2 (tH z))) (s % 2) (a + 1)
    | succ a ih => simp only [seg, ih, alter, Nat.mod_add_mod]
  refine schatten (E := mpoN 2 (tH z)) (fun s a b => nu b z (trW z 0 (2 * dSch z + 6) 1) (trW z 1 (2 * dSch z + 6) 1) s a) (trQ z _ _) (fun s a ha => ?_) (fun s a b => ?_)
    (fun j => (trQ.eq_1 ..).trans (congrArg₂ _ ?_ rfl)) (k := dSch z) (c := dQ z 1) ?_
  --> s a : ℕ;  ha : a ≤ 2 * dSch z + 6
  --> ⊢ nu 0 z (trW z 0 (2 * dSch z + 6) 1) (trW z 1 (2 * dSch z + 6) 1) s a = seg (alter (mpoN 2 (tH z))) s a 0 0
  · rw [nu, if_pos rfl, per, mu]
    --> ⊢ (if a < 2 * dSch z + 6 then if a < 2 * dSch z + 6 then trW z (s % 2) a 1 else 0 else if s % 2 = 0 then trW z 0 (2 * dSch z + 6) 1 else trW z 1 (2 * dSch z + 6) 1) = trW z (s % 2) a 1
    split_ifs <;> apply congrArg₂ (trW z · · 1) <;> omega
  --> s a b : ℕ
  --> ⊢ nu (b + 1) z (trW z 0 (2 * dSch z + 6) 1) (trW z 1 (2 * dSch z + 6) 1) s a = nu b z (trW z 0 (2 * dSch z + 6) 1) (trW z 1 (2 * dSch z + 6) 1) s (a + 1) - nu 0 z (trW z 0 (2 * dSch z + 6) 1) (trW z 1 (2 * dSch z + 6) 1) s a * nu b z (trW z 0 (2 * dSch z + 6) 1) (trW z 1 (2 * dSch z + 6) 1) (s + a) 1
  · rw [nu]; rfl
  --> j : ℕ  ⊢ trW z 0 (2 * j + 2) 2 = (seg (alter (mpoN 2 (tH z))) 0 (2 * j + 2)).trace
  · rw [tw, mp_eq, cyc_sum]; /-> ⊢ (∑ x, cyc fun i => sqM (2 ^ (2 * j + 2)) (mp (2 * j + 2) z 0 ↑(x i) ↑(x i))) = (mpoN (2 ^ (2 * j + 2)) (mp (2 * j + 2) z 0)).trace -/ rfl
  obtain ⟨x, y, t, a, b, c, e⟩ := (ite_ne_right_iff.1 (F_sch z hz)).1
  --> h : n2 ((mps nW fun x => Vm z 1 0 * Vm z 0 x) - c✝ • ℓ) ≤ η;  x : 0 ≤ trB z 0 0;  y : 0 ≤ trB z 1 0
  --> t : 0 ≤ trB z 0 1;  a : 0 ≤ dQ z 0;  b : nu 1 z (trB z 0 0) (trB z 1 0) 0 1 ≤ dQ z 0 ^ 2
  --> c : dQ z 1 < dQ z 0 ^ 2
  --> e : trB z 0 1 - nuS z (trB z 0 0) (trB z 1 0) (dSch z + 2) - 2 * dQ z 1 * trQ z (trB z 0 0) (trB z 1 0) (dSch z + 1) + dQ z 1 ^ 2 * trQ z (trB z 0 0) (trB z 1 0) (dSch z) < (dQ z 0 ^ 2) ^ (dSch z + 1) * (dQ z 0 ^ 2 - dQ z 1) ^ 2
  --> ⊢ (long)
  have w := (F_size z hz).2.2.2
  --> w : dW ≤ 4  ⊢ (long)
  have m := nu_mono (z := z) (trB_le w (by simp) x) (trB_le w (by simp) y)
  --> m : ∀ (b s a : ℕ), 1 ≤ a ∧ a + b ≤ 2 * dSch z + 6 → nu b z (trB z 0 0) (trB z 1 0) s a ≤ nu b z (trW z 0 (2 * dSch z + 6) (0 + 1)) (trW z 1 (2 * dSch z + 6) (0 + 1)) s a ∧ (a + b < 2 * dSch z + 6 → nu b z (trB z 0 0) (trB z 1 0) s a = nu b z (trW z 0 (2 * dSch z + 6) (0 + 1)) (trW z 1 (2 * dSch z + 6) (0 + 1)) s a)
  --> ⊢ (long)
  refine ⟨a, ((m 1 0 1 (by omega)).2 (by omega)).ge.trans b, c, lt_of_le_of_lt ?_ e⟩
  have q (k) (hk : k < dSch z + 2) : nuS z (trB z 0 0) (trB z 1 0) k = nuS z (trW z 0 (2 * dSch z + 6) 1) (trW z 1 (2 * dSch z + 6) 1) k :=
    sum_congr rfl fun l hl => by simp only [mem_range] at hl; /-> k : ℕ;  hk : k < dSch z + 2;  l : ℕ;  hl : l < 2 * k + 2  ⊢ nu l z (trB z 0 0) (trB z 1 0) l (2 * k + 2 - l) = nu l z (trW z 0 (2 * dSch z + 6) 1) (trW z 1 (2 * dSch z + 6) 1) l (2 * k + 2 - l) -/ exact (m _ _ _ (by omega)).2 (by omega)
  simp only [trQ, q (dSch z) (by omega), q (dSch z + 1) (by omega)]
  gcongr ?_ - ?_ - _ + _
  --> ⊢ trW z 0 (2 * (dSch z + 2) + 2) 2 ≤ trB z 0 1
  exacts [trB_le w (by simp) t, sum_le_sum fun l hl => (m _ _ _ (by simp only [mem_range] at hl; omega)).1]

end
end MD

end

section -- M.Sparse


-- The families of matrices of the program, and their sparse lists.
settings
set_option autoImplicit false
namespace MD
open Finset Matrix Kronecker Numerics
noncomputable section

variable {z s f i m e : ℕ}

#yield
lemma ulp_pos : 0 < ulp z f := by simp [ulp]
#yield
lemma abs_cv (c) : |cv c| = (c / 2 : ℕ) := by simp [cv, apply_ite abs]
#yield
lemma abs_ent (j) : |ent z s f i m j| = (code z s f i m j / 2 : ℕ) * ulp z f := by rw [ent, abs_mul, abs_cv, abs_of_pos ulp_pos]
#yield
lemma mag_add (c) : mag c 0 + mag c 1 = c / 2 ∧ sqr (mag c 0) + sqr (mag c 1) = sqr (c / 2) ∧ cv c = mag c 0 - mag c 1 := by
  cases c.mod_two_eq_zero_or_one <;> simp [mag, cv, show sqr 0 = 0 by simp [sqr], *]
#yield
lemma code_comm (i m j) : code z s 0 i m j = code z s 0 j m i := by simp [code, max_comm, min_comm]
#yield
lemma ent_comm (i m j) : ent z s 0 i m j = ent z s 0 j m i := by rw [ent, ent, code_comm]
#yield
lemma Rm_T (m) : (Rm z s m)ᵀ = Rm z s m := Matrix.ext fun _ _ => ent_comm ..
#yield
lemma abs_sg (i) : |sg z s i| = 1 := by rw [sg, abs_ent]; simp [code, ulp, ex]; /-> ⊢ (if i = 0 ∨ dSg z s i = 0 then 2 else 3) / 2 = 1 -/ split <;> rfl
#yield
lemma sg_zero : sg z s 0 = 1 := by simp [sg, ent, code, ulp, ex, cv]
#yield
lemma Fm_2 : Fm z s 2 = (Fm z s 1)ᵀ := by ext; /-> i✝ j✝ : Fin (nX z)  ⊢ Fm z s 2 i✝ j✝ = (Fm z s 1)ᵀ i✝ j✝ -/ simp [Fm, sqM, ent, code, ulp, ex]
#yield
lemma Fm_T (hs : s < 2) (f) (hf : f = 3 ∨ f = 4 := by decide) : Fm z (1 - s) f = (Fm z s f)ᵀ := by
  ext; /-> i✝ j✝ : Fin (nX z)  ⊢ Fm z (1 - s) f i✝ j✝ = (Fm z s f)ᵀ i✝ j✝ -/ obtain rfl | rfl := hf <;> interval_cases s <;> simp [Fm, sqM, ent, code]
#yield
lemma Fm_diag (f) (hf : f ∈ [6, 7, 8, 9, 10, 11] := by decide) : Fm z s f = diagonal fun i : XX z => ent z s f i 0 i := by
  ext i j
  --> i j : Fin (nX z)  ⊢ Fm z s f i j = diagonal (fun i => ent z s f (↑i) 0 ↑i) i j
  obtain rfl | h := eq_or_ne i j
  --> ⊢ Fm z s f i i = diagonal (fun i => ent z s f (↑i) 0 ↑i) i i
  · simp [Fm, sqM]
  --> h : i ≠ j
  · fin_cases hf <;> simp [Fm, sqM, ent, code, cv, h, Fin.val_inj]
#yield
lemma Fm_6 : (Fm z s 6)ᵀ = Fm z s 6 := by rw [Fm_diag 6 (by decide), diagonal_transpose]
#yield
lemma Fm_7 : (Fm z s 7)ᵀ = Fm z s 7 := by rw [Fm_diag 7 (by decide), diagonal_transpose]
#yield
lemma Fm_8 : Fm z s 8 = 1 := by simp [Fm_diag 8 (by decide), ent, code, ulp, ex, cv]
#yield
lemma Fm_sca (f) (hf : f ∈ [9, 10, 11] := by decide) : Fm z s f = sca z s f • 1 := by
  rw [Fm_diag f (by grind), smul_one_eq_diagonal]
  --> ⊢ (diagonal fun i => ent z s f (↑i) 0 ↑i) = diagonal fun x => sca z s f
  fin_cases hf <;> simp [ent, code, sca]

#yield
lemma Fq_eq (j) : Fq z s f i j = Fs z s f i j ∨ f = 0 ∧ nX z ≤ max i j := by
  have : Fs z s 0 (max i j) (min i j) = Fs z s 0 i j := by cases le_total i j <;> simp [Fs, code_comm j, *]
  by_cases h : f = 0 <;> simp [Fq, F0, h, this]
  --> h : f = 0  ⊢ ((i < nX z → nX z ≤ j) → 0 = Fs z s 0 i j) ∨ nX z ≤ i ∨ nX z ≤ j
  omega

#yield
lemma Fq_le (i j : XX z) : (n2 fun m : AA z => ent z s 0 i m j) ^ 2 ≤ Fq z s 0 i j / 2 ^ 56 := by
  rw [(Fq_eq _).resolve_right (by omega), Fs, show nM z 0 = nA z by simp [nM], sum_range, n2_sq, Nat.cast_sum, sum_div]
  --> ⊢ ∑ i_1, ent z s 0 ↑i ↑i_1 ↑j ^ 2 ≤ ∑ i_1, ↑(sqr (code z s 0 ↑i ↑i_1 ↑j / 2)) / 2 ^ 56
  refine sum_le_sum fun m _ => ?_
  --> m : AA z;  x✝ : m ∈ univ  ⊢ ent z s 0 ↑i ↑m ↑j ^ 2 ≤ ↑(sqr (code z s 0 ↑i ↑m ↑j / 2)) / 2 ^ 56
  rw [← sq_abs, abs_ent, sqr]
  --> ⊢ (↑(code z s 0 ↑i ↑m ↑j / 2) * ulp z 0) ^ 2 ≤ ↑((code z s 0 ↑i ↑m ↑j / 2 + 4294967295) / 4294967296 * ((code z s 0 ↑i ↑m ↑j / 2 + 4294967295) / 4294967296)) / 2 ^ 56
  generalize code z s 0 i m j / 2 = c
  --> c : ℕ
  --> ⊢ (↑c * ulp z 0) ^ 2 ≤ ↑((c + 4294967295) / 4294967296 * ((c + 4294967295) / 4294967296)) / 2 ^ 56
  have := (@ulp_pos z 0).le
  --> this : 0 ≤ ulp z 0
  nth_grw 1 [show c ≤ (c + 4294967295) / 4294967296 * 2 ^ 32 by omega]
  --> ⊢ (↑((c + 4294967295) / 4294967296 * 2 ^ 32) * ulp z 0) ^ 2 ≤ …
  norm_num [ulp, ex]
  --> ⊢ (↑((c + 4294967295) / 4294967296) * 4294967296 * (1 / 1152921504606846976)) ^ 2 ≤ ↑((c + 4294967295) / 4294967296) * ↑((c + 4294967295) / 4294967296) / 72057594037927936
  linarith

#yield
lemma F1_le (i j : XX z) : (n2 fun m : AA z => ent z s 0 i m j) ≤ F1 z s i j / 268435456 := le_of_sq (by positivity) <| by
  --> ⊢ (n2 fun m => ent z s 0 ↑i ↑m ↑j) ^ 2 ≤ (↑(F1 z s ↑i ↑j) / 268435456) ^ 2
  have this (x h) : x ≤ (if x = 0 then 0 else root x h) ^ 2 := by unfold root; /-> ⊢ x ≤ (if x = 0 then 0 else if x ≤ h * h then h else x) ^ 2 -/ split_ifs <;> nlinarith
  grw [Fq_le, show Fq z s 0 i j ≤ F1 z s i j ^ 2 from this _ _]
  --> ⊢ ↑(F1 z s ↑i ↑j ^ 2) / 2 ^ 56 ≤ (↑(F1 z s ↑i ↑j) / 268435456) ^ 2
  push_cast
  --> ⊢ ↑(F1 z s ↑i ↑j) ^ 2 / 2 ^ 56 ≤ (↑(F1 z s ↑i ↑j) / 268435456) ^ 2
  linarith

variable [HF] (hz : z < nI) (hs : s < 2)
include hz hs

section
variable (hf : f < 14) (hi : i < nR z f) (hm : m < nM z f) (he : e < 2)
include hf hi hm

open scoped Syntax893
#yield
include he in
lemma listed : Ln (rw' e) ≤ dMx z f i ∧ dMx z f i < 4096 ∧ (∀ t < 4 * Ln (rw' e), Ro (Pt (rw' e) + t / 4) % 4096 = i ∧ JJ (rw' e) t < nC z f) ∧
    ∃ S ⊆ range (nC z f), ∀ F : ℕ → ℕ → ℝ, (∀ j, F 0 j = 0) →
      ∑ t ∈ range (4 * Ln (rw' e)), F (VL (rw' e) t) (JJ (rw' e) t) = ∑ j ∈ S, F (mag (code z s f i m j) e) j := by
  obtain ⟨h0, h1, h2⟩ := (ite_ne_right_iff.1 ((F_good z hz s hs i (by grind [nR, nX]) f hf m hm e he).resolve_left hi.not_ge)).1
  --> h0 : Ln (rw' e) ≤ dMx z f i;  h1 : dMx z f i < 4096
  --> h2 : ∀ t < 4 * Ln (rw' e), Ro (Pt (rw' e) + t / 4) % 4096 = i ∧ JJ (rw' e) t < nC z f ∧ (VL (rw' e) t = 0 ∨ VL (rw' e) t = mag (code z s f i m (JJ (rw' e) t)) e ∧ (t = 0 ∨ VL (rw' e) (t - 1) ≠ 0 ∧ JJ (rw' e) (t - 1) < JJ (rw' e) t))
  refine ⟨h0, h1, fun t h => ⟨(h2 t h).1, (h2 t h).2.1⟩, ?_⟩
  --> ⊢ ∃ S ⊆ range (nC z f), ∀ (F : ℕ → ℕ → ℝ), (∀ (j : ℕ), F 0 j = 0) → ∑ t ∈ range (4 * Ln (rw' e)), F (VL (rw' e) t) (JJ (rw' e) t) = ∑ j ∈ S, F (mag (code z s f i m j) e) j
  clear h0 h1 hi hm
  generalize code z s f i m = c, 4 * Ln (rw' e) = n, nC z f = N, VL (rw' e) = v, JJ (rw' e) = J at *
  --> c : ℕ → ℕ;  n N : ℕ;  v J : ℕ → ℕ
  --> h2 : ∀ t < n, Ro (Pt (rw' e) + t / 4) % 4096 = i ∧ J t < N ∧ (v t = 0 ∨ v t = mag (c (J t)) e ∧ (t = 0 ∨ v (t - 1) ≠ 0 ∧ J (t - 1) < J t))
  --> ⊢ ∃ S ⊆ range N, ∀ (F : ℕ → ℕ → ℝ), (∀ (j : ℕ), F 0 j = 0) → ∑ t ∈ range n, F (v t) (J t) = ∑ j ∈ S, F (mag (c j) e) j
  let S := {t ∈ range n | v t ≠ 0}
  refine ⟨S.image J, by simp +contextual [image_subset_iff, S, h2], fun F F0 => ?_⟩
  --> F : ℕ → ℕ → ℝ;  F0 : ∀ (j : ℕ), F 0 j = 0
  --> ⊢ ∑ t ∈ range n, F (v t) (J t) = ∑ j ∈ image J S, F (mag (c j) e) j
  rw [sum_image (StrictMonoOn.injOn ?_), sum_filter]
  --> ⊢ ∑ t ∈ range n, F (v t) (J t) = ∑ a ∈ range n, if v a ≠ 0 then F (mag (c (J a)) e) (J a) else 0
  · exact sum_congr rfl fun t ht => by specialize h2 t (mem_range.1 ht); /-> t : ℕ;  h2 : Ro (Pt (rw' e) + t / 4) % 4096 = i ∧ J t < N ∧ (v t = 0 ∨ v t = mag (c (J t)) e ∧ (t = 0 ∨ v (t - 1) ≠ 0 ∧ J (t - 1) < J t));  ht : t ∈ range n  ⊢ F (v t) (J t) = if v t ≠ 0 then F (mag (c (J t)) e) (J t) else 0 -/ grind
  --> ⊢ StrictMonoOn J ↑S
  rintro u - t
  --> u t : ℕ  ⊢ t ∈ ↑S → u < t → J u < J t
  simp only [S, coe_filter, mem_range, Set.mem_ofPred_eq]
  --> ⊢ t < n ∧ v t ≠ 0 → u < t → J u < J t
  induction t with
  --> ⊢ 0 < n ∧ v 0 ≠ 0 → u < 0 → J u < J 0
  | zero => simp
  --> ih : t < n ∧ v t ≠ 0 → u < t → J u < J t  ⊢ t + 1 < n ∧ v (t + 1) ≠ 0 → u < t + 1 → J u < J (t + 1)
  | succ t ih => specialize h2 (t + 1); /-> h2 : t + 1 < n → Ro (Pt (rw' e) + (t + 1) / 4) % 4096 = i ∧ J (t + 1) < N ∧ (v (t + 1) = 0 ∨ v (t + 1) = mag (c (J (t + 1))) e ∧ (t + 1 = 0 ∨ v (t + 1 - 1) ≠ 0 ∧ J (t + 1 - 1) < J (t + 1))) -/ grind

#yield
include he in
lemma sparse (F : ℕ → ℕ → ℝ) (F0 : ∀ j, F 0 j = 0 := by simp) :
    ∑ t ∈ range (4 * Ln (rw' e)), F (VL (rw' e) t) (JJ (rw' e) t) = ∑ j ∈ range (nC z f), F (mag (code z s f i m j) e) j := by
  have le (p) (hp : p ∈ range (nM z f) ×ˢ range 2) := (listed hz hs hf hi (m := p.1) (e := p.2) (by grind) (by grind)).2.2.2
  --> le : ∀ p ∈ range (nM z f) ×ˢ range 2, ∃ S ⊆ range (nC z f), ∀ (F : ℕ → ℕ → ℝ), (∀ (j : ℕ), F 0 j = 0) → ∑ t ∈ range (4 * Ln (Numerics.row z s f i p.1 p.2)), F (VL (Numerics.row z s f i p.1 p.2) t) (JJ (Numerics.row z s f i p.1 p.2) t) = ∑ j ∈ S, F (mag (code z s f i p.1 j) p.2) j
  choose! S sub key using le
  --> S : ℕ × ℕ → Finset ℕ;  sub : ∀ p ∈ range (nM z f) ×ˢ range 2, S p ⊆ range (nC z f)
  --> key : ∀ p ∈ range (nM z f) ×ˢ range 2, ∀ (F : ℕ → ℕ → ℝ), (∀ (j : ℕ), F 0 j = 0) → ∑ t ∈ range (4 * Ln (Numerics.row z s f i p.1 p.2)), F (VL (Numerics.row z s f i p.1 p.2) t) (JJ (Numerics.row z s f i p.1 p.2) t) = ∑ j ∈ S p, F (mag (code z s f i p.1 j) p.2) j
  have ms (p) (hp : p ∈ range (nM z f) ×ˢ range 2) : mass (Numerics.row z s f i p.1 p.2) = ∑ j ∈ S p, sqr (mag (code z s f i p.1 j) p.2) := by
    rw [mass]
    --> ⊢ ∑ t ∈ range (4 * Ln (Numerics.row z s f i p.1 p.2)), sqr (VL (Numerics.row z s f i p.1 p.2) t) = …
    exact_mod_cast key p hp (fun c _ => sqr c) (by simp [sqr])
  have iX : i < nX z := by grind [nR, nX]
  have h := (F_full z hz s hs i iX f hf).resolve_left hi.not_ge
  --> h : ∑ m ∈ range (nM z f), ∑ e ∈ range 2, mass (rw' e) = ∑ j ∈ range (nC z f), Fq z s f i j
  have hp : (m, e) ∈ range (nM z f) ×ˢ range 2 := by simp [hm, he]
  rw [← sum_product', sum_congr rfl ms, sum_congr rfl fun j hj => (Fq_eq j).resolve_right (by grind [nC])] at h
  --> h : ∑ x ∈ range (nM z f) ×ˢ range 2, ∑ j ∈ S x, sqr (mag (code z s f i x.1 j) x.2) = ∑ j ∈ range (nC z f), Fs z s f i j
  simp only [Fs, ← (mag_add _).2.1] at h
  --> h : … = ∑ j ∈ range (nC z f), ∑ x ∈ range (nM z f), (sqr (mag (code z s f i x j) 0) + sqr (mag (code z s f i x j) 1))
  replace h := (sum_eq_sum_iff_of_le fun p hp => sum_le_sum_of_subset (sub p hp)).1
    (h.trans (by rw [sum_comm, sum_product]; simp only [sum_range_succ, sum_range_zero, zero_add, sum_add_distrib])) _ hp
  --> h : ∑ x ∈ S (m, e), sqr (mag (code z s f i (m, e).1 x) (m, e).2) = ∑ x ∈ range (nC z f), sqr (mag (code z s f i (m, e).1 x) (m, e).2)
  refine (key _ hp F F0).trans (sum_subset (sub _ hp) fun j a b => ?_)
  --> j : ℕ;  a : j ∈ range (nC z f);  b : j ∉ S (m, e)  ⊢ F (mag (code z s f i (m, e).1 j) (m, e).2) j = 0
  rw [← F0 j]
  --> ⊢ F (mag (code z s f i (m, e).1 j) (m, e).2) j = F 0 j
  congr 1
  --> ⊢ mag (code z s f i (m, e).1 j) (m, e).2 = 0
  by_contra! c
  --> c : mag (code z s f i (m, e).1 j) (m, e).2 ≠ 0  ⊢ False
  exact (sum_lt_sum_of_subset (sub _ hp) a b (by rw [sqr]; apply Nat.mul_pos <;> omega) (by simp)).ne h

#yield
lemma sparseAbs (x : ℕ → ℝ) (h : nC z f = nX z := by simp [nC]) : (∑ t ∈ range (4 * Ln (rw' 0)), VL (rw' 0) t * x (JJ (rw' 0) t) +
    ∑ t ∈ range (4 * Ln (rw' 1)), VL (rw' 1) t * x (JJ (rw' 1) t)) * ulp z f = ∑ j : XX z, |ent z s f i m j| * x j := by
  rw [sparse hz hs hf hi hm two_pos (· * x ·) (by simp), sparse hz hs hf hi hm one_lt_two (· * x ·) (by simp), ← sum_add_distrib, h, sum_range, sum_mul]
  --> ⊢ ∑ i_1, (↑(mag (code z s f i m ↑i_1) 0) * x ↑i_1 + ↑(mag (code z s f i m ↑i_1) 1) * x ↑i_1) * ulp z f = ∑ j, |ent z s f i m ↑j| * x ↑j
  exact sum_congr rfl fun _ _ => by rw [abs_ent, ← (mag_add _).1, Nat.cast_add]; /-> x✝¹ : Fin (nX z);  x✝ : x✝¹ ∈ univ  ⊢ (↑(mag (code z s f i m ↑x✝¹) 0) * x ↑x✝¹ + ↑(mag (code z s f i m ↑x✝¹) 1) * x ↑x✝¹) * ulp z f = (↑(mag (code z s f i m ↑x✝¹) 0) + ↑(mag (code z s f i m ↑x✝¹) 1)) * ulp z f * x ↑x✝¹ -/ ring

end

#yield
lemma Rm_hat : HatR (Rm z s) := by
  rintro ⟨q, p⟩ r
  --> q p r : Fin 2
  --> ⊢ OpLe (blk (Prod.map sec sec) sec (stack (Rm z s)) (q, p) r) (stack (fun x => rat (hatR x)) (q, p) r)
  obtain ⟨e, h0⟩ : stack (rat <| hatR ·) (q, p) r = hatRN p q r ∧ 0 ≤ hatRN p q r := by
    fin_cases p <;> fin_cases q <;> fin_cases r <;> norm_num [hatRN, hatR, stack, rat]
  rw [e]
  --> ⊢ OpLe (blk (Prod.map sec sec) sec (stack (Rm z s)) (q, p) r) (hatRN ↑p ↑q ↑r)
  obtain rfl | rfl : q = 0 ∨ q = 1 := by omega
  --> ⊢ OpLe (blk (Prod.map sec sec) sec (stack (Rm z s)) (0, p) r) (hatRN ↑p ↑0 ↑r)
  · obtain ⟨e, e1, e2⟩ := enum_sec (n := nA z) rfl p
    --> e : Fin (cnt (dA z) ↑p) → Fin (nA z);  e1 : Enum sec p e
    --> e2 : ∀ (i : Fin (cnt (dA z) ↑p)), ↑(e i) = ↑i + ↑p
    obtain ⟨f, f1, f2⟩ := enum_sec (n := nX z) rfl r
    --> f : Fin (cnt (dX z) ↑r) → Fin (nX z);  f1 : Enum sec r f
    --> f2 : ∀ (i : Fin (cnt (dX z) ↑r)), ↑(f i) = ↑i + ↑r
    refine Enum.blk (e := (0, e ·)) ⟨(Prod.mk_right_injective _).comp e1.1, by simp [e1.2, @eq_comm (XX z) 0]⟩ f1
      (op_tri (M := _ᵀ) (F_exit z hz s hs p p.2 r r.2) h0 ?_).T
    --> ⊢ ∀ (k l : Fin (cnt (dA z) ↑p)), ∑ j ∈ range (cnt (dX z) ↑r), ent z s 0 0 (↑k + ↑p) (j + ↑r) * ent z s 0 0 (↑l + ↑p) (j + ↑r) = ∑ i, (fun i j => Rm z s ((fun x => (0, e x)) i).2 ((fun x => (0, e x)) i).1 (f j))ᵀ i k * (fun i j => Rm z s ((fun x => (0, e x)) i).2 ((fun x => (0, e x)) i).1 (f j))ᵀ i l
    intro k l
    --> k l : Fin (cnt (dA z) ↑p)
    simp only [sum_range, ← e2, ← f2]
    --> ⊢ ∑ x, ent z s 0 0 ↑(e k) ↑(f x) * ent z s 0 0 ↑(e l) ↑(f x) = ∑ x, (fun i j => Rm z s (e i) 0 (f j))ᵀ x k * (fun i j => Rm z s (e i) 0 (f j))ᵀ x l
    rfl
  --> ⊢ OpLe (blk (Prod.map sec sec) sec (stack (Rm z s)) (1, p) r) (hatRN ↑p ↑1 ↑r)
  have sc {n} [NeZero n] (i : Fin n) : secN i = sec i := by simp [secN, sec, apply_ite Fin.val]
  refine .of_schur (dWt z s ·) h0 fun j => ?_
  --> j : Fin (nX z)
  --> ⊢ 0 < dWt z s ↑j ∧ ∑ i, |blk (Prod.map sec sec) sec (stack (Rm z s)) (1, p) r i j| * ∑ k, |blk (Prod.map sec sec) sec (stack (Rm z s)) (1, p) r i k| * dWt z s ↑k ≤ hatRN ↑p ↑1 ↑r ^ 2 * dWt z s ↑j
  obtain ⟨a, b⟩ := F_schur z hz s hs j j.2 p p.2
  --> a : 0 < dWt z s ↑j
  --> b : (∑ m ∈ range (nA z), if secN m = ↑p then W2 z s m ↑j else 0) ≤ hatRN (↑p) 1 (secN ↑j) ^ 2 * dWt z s ↑j
  refine ⟨a, ?_⟩
  --> ⊢ ∑ i, |blk (Prod.map sec sec) sec (stack (Rm z s)) (1, p) r i j| * ∑ k, |blk (Prod.map sec sec) sec (stack (Rm z s)) (1, p) r i k| * dWt z s ↑k ≤ hatRN ↑p ↑1 ↑r ^ 2 * dWt z s ↑j
  obtain h | rfl := ne_or_eq (sec j) r
  --> h : sec j ≠ r
  · simp [blk, h]; /-> ⊢ 0 ≤ hatRN (↑p) 1 ↑r ^ 2 * dWt z s ↑j -/ positivity
  --> e : stack (fun x => rat (hatR x)) (1, p) (sec j) = hatRN ↑p ↑1 ↑(sec j)
  --> h0 : 0 ≤ hatRN ↑p ↑1 ↑(sec j)
  --> ⊢ ∑ i, |blk (Prod.map sec sec) sec (stack (Rm z s)) (1, p) (sec j) i j| * ∑ k, |blk (Prod.map sec sec) sec (stack (Rm z s)) (1, p) (sec j) i k| * dWt z s ↑k ≤ hatRN ↑p ↑1 ↑(sec j) ^ 2 * dWt z s ↑j
  simp only [sum_range, sc, Fin.val_inj] at b
  --> b : (∑ x, if sec x = p then W2 z s ↑x ↑j else 0) ≤ hatRN (↑p) 1 ↑(sec j) ^ 2 * dWt z s ↑j
  refine le_of_eq_of_le ((Fintype.sum_prod_type_right _).trans (sum_congr rfl fun m _ => ?_)) b
  --> m : AA z;  x✝ : m ∈ univ
  --> ⊢ ∑ x, |blk (Prod.map sec sec) sec (stack (Rm z s)) (1, p) (sec j) (x, m) j| * ∑ k, |blk (Prod.map sec sec) sec (stack (Rm z s)) (1, p) (sec j) (x, m) k| * dWt z s ↑k = if sec m = p then W2 z s ↑m ↑j else 0
  obtain h | rfl := ne_or_eq (sec m) p
  --> h : sec m ≠ p
  · simp [blk, h]
  --> e : stack (fun x => rat (hatR x)) (1, sec m) (sec j) = hatRN ↑(sec m) ↑1 ↑(sec j)
  --> h0 : 0 ≤ hatRN ↑(sec m) ↑1 ↑(sec j)
  --> b : (∑ x, if sec x = sec m then W2 z s ↑x ↑j else 0) ≤ hatRN (↑(sec m)) 1 ↑(sec j) ^ 2 * dWt z s ↑j
  --> ⊢ ∑ x, |blk (Prod.map sec sec) sec (stack (Rm z s)) (1, sec m) (sec j) (x, m) j| * ∑ k, |blk (Prod.map sec sec) sec (stack (Rm z s)) (1, sec m) (sec j) (x, m) k| * dWt z s ↑k = if sec m = sec m then W2 z s ↑m ↑j else 0
  rw [if_pos rfl]
  --> ⊢ … = W2 z s ↑m ↑j
  have sp (i : XX z) (x) := sparseAbs hz hs (f := 0) (by simp) i.2 m.2 x (by simp [nC])
  --> sp : ∀ (i : XX z) (x : ℕ → ℝ), (∑ t ∈ range (4 * Ln (Numerics.row z s 0 (↑i) (↑m) 0)), ↑(VL (Numerics.row z s 0 (↑i) (↑m) 0) t) * x (JJ (Numerics.row z s 0 (↑i) (↑m) 0) t) + ∑ t ∈ range (4 * Ln (Numerics.row z s 0 (↑i) (↑m) 1)), ↑(VL (Numerics.row z s 0 (↑i) (↑m) 1) t) * x (JJ (Numerics.row z s 0 (↑i) (↑m) 1) t)) * ulp z 0 = ∑ j, |ent z s 0 ↑i ↑m ↑j| * x ↑j
  refine .trans (sum_congr rfl fun i _ => ?_) (sp j fun i =>
    if i = 0 then 0 else if j.1 = 0 then |ent z s 0 i m 0| * dWt z s 0 else W1 z s m i).symm
  --> i : Fin (nX z);  x✝ : i ∈ univ
  --> ⊢ |blk (Prod.map sec sec) sec (stack (Rm z s)) (1, sec m) (sec j) (i, m) j| * ∑ k, |blk (Prod.map sec sec) sec (stack (Rm z s)) (1, sec m) (sec j) (i, m) k| * dWt z s ↑k = |ent z s 0 ↑j ↑m ↑i| * if ↑i = 0 then 0 else if ↑j = 0 then |ent z s 0 (↑i) (↑m) 0| * dWt z s 0 else W1 z s ↑m ↑i
  simp only [W1, Wa, i.2, m.2, and_self, if_true, sp i fun j => if j = 0 then 0 else dWt z s j, ent_comm j]
  --> ⊢ … = |ent z s 0 ↑i ↑m ↑j| * if ↑i = 0 then 0 else if ↑j = 0 then |ent z s 0 (↑i) (↑m) 0| * dWt z s 0 else ∑ j, |ent z s 0 ↑i ↑m ↑j| * if ↑j = 0 then 0 else dWt z s ↑j
  by_cases hi : i = 0 <;> by_cases hj : j = 0 <;> simp [blk, stack, Rm, sqM, sec, hi, hj, apply_ite abs]

#yield
lemma Sm_inv : Fm z s 1 * (Fm z s 1)⁻¹ = 1 := mul_nonsing_inv _ <| by
  --> ⊢ IsUnit (Fm z s 1).det
  rw [det_of_lowerTriangular _ fun i j (h : i < j) => by simp [Fm, sqM, ent, code, h, cv]]
  --> ⊢ IsUnit (∏ i, Fm z s 1 i i)
  exact (prod_ne_zero_iff.2 fun (i : XX z) _ => (F_diag z hz s hs i i.2).1).isUnit

#yield
noncomputable def side : Side (AA z) (XX z) where
  R := Rm z s
  sg i := sg z s i
  V := Vm z s
  V' := Vm z (1 - s)
  sym := Rm_T
  sign _ := abs_sg _
  hat := Rm_hat hz hs
  hsR := le_of_sq (by norm_num) <| by
    --> ⊢ MD.hs (stack (Rm z s)) ^ 2 ≤ 1.45 ^ 2
    have := F_hsR z hz s hs
    --> this : ↑(∑ i ∈ range (nX z), ∑ j ∈ range (nX z), Fq z s 0 i j) ≤ 2.1 * 72057594037927936
    refine le_of_eq_of_le ?_ ((sum_le_sum (s := univ) fun i _ => sum_le_sum (s := univ) fun j _ => Fq_le (z := z) (s := s) i j).trans ?_)
    --> ⊢ MD.hs (stack (Rm z s)) ^ 2 = ∑ i, ∑ i_1, (n2 fun m => ent z s 0 ↑i ↑m ↑i_1) ^ 2
    · simp [← hs_cat, hs_sq, n2_sq, Fintype.sum_prod_type, cat, Rm, sqM]
    --> ⊢ ∑ i, ∑ i_1, ↑(Fq z s 0 ↑i ↑i_1) / 2 ^ 56 ≤ 1.45 ^ 2
    · simp only [sum_range, Nat.cast_sum, ← sum_div] at this ⊢
      --> this : ∑ x, ∑ x_1, ↑(Fq z s 0 ↑x ↑x_1) ≤ 2.1 * 72057594037927936
      --> ⊢ (∑ i, ∑ i_1, ↑(Fq z s 0 ↑i ↑i_1)) / 2 ^ 56 ≤ 1.45 ^ 2
      linarith
  sV := Vm_sym _ _
  sV' := Vm_sym _ _
  oV := Vm_op hz hs
  oV' := Vm_op hz (oth s)
  gate p q := (Vm_gate hz hs p q).mono (gateHat_le hz hs ..)
  cA := by simp; /-> ⊢ nA z ≤ 225 -/ linarith [(F_size z hz).2.1]
  cX := by simpa using (F_size z hz).2.2.1

end
end MD

end

section -- M.Fix


-- Fixed-point arithmetic: the error of the sum over one list.
settings
set_option autoImplicit false
namespace MD
open Finset Numerics
noncomputable section

#yield
lemma cast_div (a b : ℕ) : ((a / b : ℕ) : ℝ) ≤ a / b ∧ (a / b : ℝ) ≤ (a / b : ℕ) + 1 := by
  rw [← Nat.floor_div_eq_div (K := ℝ)]
  exact ⟨Nat.floor_le (by positivity), (Nat.lt_floor_add_one _).le⟩

#yield
lemma cast_mod (a b : ℕ) : ((a % b : ℕ) : ℝ) = a - b * (a / b : ℕ) := eq_sub_of_add_eq (mod_cast a.mod_add_div b)

#yield
lemma Pw_sub {a b} (h : b ≤ a) : (Pw (a - b) : ℝ) = 2 ^ a / 2 ^ b := by simp [Pw, pow_sub₀, h, div_eq_mul_inv]

#yield
lemma shf_eq (m x y) : shf m x y = if m = 0 then 0 else if y ≤ x then m * Pw (x - y) else m / Pw (y - x) := by
  clean [shf]
  --> ⊢ (if m = 0 then 0 else if y ≤ x then m * Pw (x - y) else if y - x < 64 then m / Pw (y - x) else m / Pw (y - x - (y - x) / 2) / Pw ((y - x) / 2)) = …
  simp only [ite_self, Nat.div_div_eq_div_mul, Pw, ← pow_add, Nat.sub_add_cancel (Nat.div_le_self ..)]

#yield
lemma shf_le (m x y) : Floor (shf m x y) (m * 2 ^ x / 2 ^ y) := by
  rw [shf_eq]
  --> ⊢ Floor (if m = 0 then 0 else if y ≤ x then m * Pw (x - y) else m / Pw (y - x)) (↑m * 2 ^ x / 2 ^ y)
  split_ifs with a b
  --> a : m = 0  ⊢ Floor 0 (↑m * 2 ^ x / 2 ^ y)
  · simp [Floor, a]
  --> a : ¬m = 0;  b : y ≤ x  ⊢ Floor (m * Pw (x - y)) (↑m * 2 ^ x / 2 ^ y)
  · simp [Floor, Pw_sub b, mul_div_assoc]
  --> a : ¬m = 0;  b : ¬y ≤ x  ⊢ Floor (m / Pw (y - x)) (↑m * 2 ^ x / 2 ^ y)
  · have := cast_div m (Pw (y - x))
    --> this : ↑(m / Pw (y - x)) ≤ ↑m / ↑(Pw (y - x)) ∧ ↑m / ↑(Pw (y - x)) ≤ ↑(m / Pw (y - x)) + 1
    rwa [Pw_sub (by omega), div_div_eq_mul_div] at this

#yield
lemma cof_le (m x l y th) (hl : l < 64) : Floor (cof m (x * 64 + l) y 0 0) (m * 2 ^ x / 2 ^ y) ∧
    Floor (cof m (x * 64 + l) y th 1) (2 ^ l * (m * 2 ^ x / 2 ^ y - cof m (x * 64 + l) y th 0)) := by
  obtain ⟨a, b⟩ : (x * 64 + l) / 64 = x ∧ (x * 64 + l) % 64 = l := by omega
  simp only [cof, digit, a, b, Nat.not_lt_zero, one_ne_zero, if_false, if_true]
  --> ⊢ Floor (if m = 0 then 0 else shf m x y) (↑m * 2 ^ x / 2 ^ y) ∧ Floor (if m = 0 then 0 else shf (if shf m x y < th then m else m % Pw (y - x)) (x + l) y) (2 ^ l * (↑m * 2 ^ x / 2 ^ y - ↑(if m = 0 then 0 else if shf m x y < th then 0 else shf m x y)))
  split_ifs
  --> h✝ : m = 0  ⊢ Floor 0 (↑m * 2 ^ x / 2 ^ y) ∧ Floor 0 (2 ^ l * (↑m * 2 ^ x / 2 ^ y - ↑0))
  · simp [Floor, ‹m = 0›]
  --> h✝¹ : ¬m = 0;  h✝ : shf m x y < th
  --> ⊢ Floor (shf m x y) (↑m * 2 ^ x / 2 ^ y) ∧ Floor (shf m (x + l) y) (2 ^ l * (↑m * 2 ^ x / 2 ^ y - ↑0))
  all_goals refine ⟨shf_le .., cast (congrArg _ ?_) (shf_le ..)⟩
  --> ⊢ ↑m * 2 ^ (x + l) / 2 ^ y = 2 ^ l * (↑m * 2 ^ x / 2 ^ y - ↑0)
  · push_cast; /-> ⊢ ↑m * 2 ^ (x + l) / 2 ^ y = 2 ^ l * (↑m * 2 ^ x / 2 ^ y - 0) -/ ring
  --> h✝ : ¬shf m x y < th
  --> ⊢ ↑(m % Pw (y - x)) * 2 ^ (x + l) / 2 ^ y = 2 ^ l * (↑m * 2 ^ x / 2 ^ y - ↑(shf m x y))
  rw [shf_eq, if_neg ‹_›]
  --> ⊢ … = 2 ^ l * (↑m * 2 ^ x / 2 ^ y - ↑(if y ≤ x then m * Pw (x - y) else m / Pw (y - x)))
  split_ifs with h
  --> h : y ≤ x
  --> ⊢ ↑(m % Pw (y - x)) * 2 ^ (x + l) / 2 ^ y = 2 ^ l * (↑m * 2 ^ x / 2 ^ y - ↑(m * Pw (x - y)))
  · simp [Pw_sub h, h, Pw.eq_1 0, Nat.mod_one, mul_div_assoc]
  --> h : ¬y ≤ x
  --> ⊢ ↑(m % Pw (y - x)) * 2 ^ (x + l) / 2 ^ y = 2 ^ l * (↑m * 2 ^ x / 2 ^ y - ↑(m / Pw (y - x)))
  · rw [cast_mod, Pw_sub (by omega), pow_add]; /-> ⊢ (↑m - 2 ^ y / 2 ^ x * ↑(m / Pw (y - x))) * (2 ^ x * 2 ^ l) / 2 ^ y = … -/ field_simp

#yield
lemma dif_eq {x y} (h : dif x y < 2 ^ 65) : (dif x y : ℝ) = x - y := by
  unfold dif at *
  --> h : (if y ≤ x then x - y else 9223372036854775808 * 4) < 2 ^ 65
  --> ⊢ ↑(if y ≤ x then x - y else 9223372036854775808 * 4) = ↑x - ↑y
  split_ifs at * with c
  --> c : y ≤ x;  h : x - y < 2 ^ 65  ⊢ ↑(x - y) = ↑x - ↑y
  exacts [Nat.cast_sub c, by omega]

#yield
lemma scale_eq {x y g} (h : scale x y (Pw g) ≤ 2 ^ 61) : x ≤ y + 2 ^ 61 ∧ (scale x y (Pw g) : ℝ) = 2 ^ 60 + (x - y) * 2 ^ g := by
  refine (and_iff_right_of_imp fun e => ?_).2 ?_
  --> e : ↑(scale x y (Pw g)) = 2 ^ 60 + (↑x - ↑y) * 2 ^ g  ⊢ x ≤ y + 2 ^ 61
  · rify at h ⊢
    --> h : ↑(scale x y (Pw g)) ≤ 2 ^ 61  ⊢ ↑x ≤ ↑y + 2 ^ 61
    nlinarith [one_le_pow₀ (n := g) (one_le_two (α := ℝ))]
  --> ⊢ ↑(scale x y (Pw g)) = 2 ^ 60 + (↑x - ↑y) * 2 ^ g
  rw [scale] at *
  --> h : dif (1152921504606846976 + (x - y) * Pw g) ((y - x) * Pw g) ≤ 2 ^ 61
  --> ⊢ ↑(dif (1152921504606846976 + (x - y) * Pw g) ((y - x) * Pw g)) = 2 ^ 60 + (↑x - ↑y) * 2 ^ g
  rw [dif_eq (by omega)]
  --> ⊢ ↑(1152921504606846976 + (x - y) * Pw g) - ↑((y - x) * Pw g) = 2 ^ 60 + (↑x - ↑y) * 2 ^ g
  obtain c | c := le_total x y <;> simp [c, Pw] <;> ring

#yield
lemma low_le (w l g) (h : g ≤ 48) : low w l g ≤ 2 ^ 48 := by
  grw [low, Nat.mod_lt _ (by simp [Pw]), Pw, Pw, ← pow_add, Nat.sub_add_cancel h]

#yield
lemma high_eq {x w o l g} (h : high x w o l g ≤ 2 ^ 61) (hl : l ≤ 48) (hg : g ≤ 48) (ho : 2 ^ 48 ∣ o) : x ≤ 2 * o + 2 ^ 61 ∧
    (high x w o l g + low w l g / 2 ^ 48 : ℝ) = 2 ^ 60 + (x - o + (w - o) / 2 ^ l) * 2 ^ g := by
  rw [high] at *
  --> h : scale (x + w / Pw l) (o + o / Pw l) (Pw g) + frac w l / Pw (48 - g) ≤ 2 ^ 61
  --> ⊢ x ≤ 2 * o + 2 ^ 61 ∧ ↑(scale (x + w / Pw l) (o + o / Pw l) (Pw g) + frac w l / Pw (48 - g)) + ↑(low w l g) / 2 ^ 48 = …
  obtain ⟨a, b⟩ := scale_eq (Nat.le_of_add_right_le h)
  --> a : x + w / Pw l ≤ o + o / Pw l + 2 ^ 61
  --> b : ↑(scale (x + w / Pw l) (o + o / Pw l) (Pw g)) = 2 ^ 60 + (↑(x + w / Pw l) - ↑(o + o / Pw l)) * 2 ^ g
  refine ⟨by linarith [o.div_le_self (Pw l), (w / Pw l).zero_le], ?_⟩
  --> ⊢ ↑(scale (x + w / Pw l) (o + o / Pw l) (Pw g) + frac w l / Pw (48 - g)) + ↑(low w l g) / 2 ^ 48 = 2 ^ 60 + (↑x - ↑o + (↑w - ↑o) / 2 ^ l) * 2 ^ g
  rw [Nat.cast_add, b, low, Nat.cast_mul, cast_mod, Nat.cast_add, Nat.cast_add, Nat.cast_div_charZero (n := Pw l) ((pow_dvd_pow 2 hl).trans ho)]
  --> ⊢ 2 ^ 60 + (↑x + ↑(w / Pw l) - (↑o + ↑o / ↑(Pw l))) * 2 ^ g + ↑(frac w l / Pw (48 - g)) + (↑(frac w l) - ↑(Pw (48 - g)) * ↑(frac w l / Pw (48 - g))) * ↑(Pw g) / 2 ^ 48 = …
  generalize frac w l / _ = q
  --> q : ℕ  ⊢ … + ↑q + (↑(frac w l) - ↑(Pw (48 - g)) * ↑q) * ↑(Pw g) / 2 ^ 48 = …
  rw [frac, Nat.cast_mul, cast_mod, Pw_sub hl, Pw_sub hg]
  --> ⊢ … + ((↑w - ↑(Pw l) * ↑(w / Pw l)) * (2 ^ 48 / 2 ^ l) - 2 ^ 48 / 2 ^ g * ↑q) * ↑(Pw g) / 2 ^ 48 = …
  simp only [Pw, Nat.cast_pow, Nat.cast_ofNat]
  --> ⊢ 2 ^ 60 + (↑x + ↑(w / 2 ^ l) - (↑o + ↑o / 2 ^ l)) * 2 ^ g + ↑q + ((↑w - 2 ^ l * ↑(w / 2 ^ l)) * (2 ^ 48 / 2 ^ l) - 2 ^ 48 / 2 ^ g * ↑q) * 2 ^ g / 2 ^ 48 = …
  field

#yield
lemma lsum_eq (r F) : lsum r F = ∑ b ∈ range (Ln r), ∑ k ∈ range 4, F (Pt r + b) k := by
  unfold lsum
  --> ⊢ ∑ t ∈ range (4 * Ln r), F (Pt r + t / 4) (t % 4) = ∑ b ∈ range (Ln r), ∑ k ∈ range 4, F (Pt r + b) k
  induction Ln r <;> simp [mul_add, sum_range_succ, *, add_assoc, Nat.mul_add_div]

#yield
lemma sum_chunks {n m k} (h : n ≤ m * k) (F : ℕ → ℕ) : ∑ q ∈ range m, ∑ i ∈ range (min k (n - q * k)), F (q * k + i) = ∑ b ∈ range n, F b := by
  refine .trans (b := ∑ b ∈ range (min n (m * k)), F b) ?_ (by rw [min_eq_left h])
  --> ⊢ ∑ q ∈ range m, ∑ i ∈ range (min k (n - q * k)), F (q * k + i) = ∑ b ∈ range (min n (m * k)), F b
  clear h
  induction m with
  --> ⊢ ∑ q ∈ range 0, ∑ i ∈ range (min k (n - q * k)), F (q * k + i) = ∑ b ∈ range (min n (0 * k)), F b
  | zero => simp
  | succ m ih =>
    --> ih : ∑ q ∈ range m, ∑ i ∈ range (min k (n - q * k)), F (q * k + i) = ∑ b ∈ range (min n (m * k)), F b
    --> ⊢ ∑ q ∈ range (m + 1), ∑ i ∈ range (min k (n - q * k)), F (q * k + i) = ∑ b ∈ range (min n ((m + 1) * k)), F b
    rw [sum_range_succ, ih, add_one_mul]
    --> ⊢ ∑ b ∈ range (min n (m * k)), F b + ∑ i ∈ range (min k (n - m * k)), F (m * k + i) = ∑ b ∈ range (min n (m * k + k)), F b
    obtain h | h := le_total n (m * k)
    · simp [h, le_add_right h]
    --> h : m * k ≤ n
    rw [min_eq_right h, ← sum_range_add]; congr 2; /-> ⊢ m * k + min k (n - m * k) = min n (m * k + k) -/ omega

#yield
lemma sum_seven {n r} (h : n < 50) (G : ℕ → ℕ) : ∑ q ∈ range ((n * 37 + 222) / 256 % 8), ∑ i ∈ range (min 7 (n - q % 8 * 7) % 8),
    G ((r + q % 8 * 143360) / 4096 + i % 8 * 5 % 64) = ∑ b ∈ range n, G (r / 4096 + 5 * b) := by
  refine .trans (sum_congr rfl fun q hq => ?_) (sum_chunks (k := 7) (by revert n; decide) _)
  --> q : ℕ;  hq : q ∈ range ((n * 37 + 222) / 256 % 8)
  --> ⊢ … = ∑ i ∈ range (min 7 (n - q * 7)), G (r / 4096 + 5 * (q * 7 + i))
  have e {q n} (h : q ∈ range (n % 8)) : q % 8 = q := by rw [mem_range] at h; /-> h : q < n % 8 -/ omega
  rw [e hq]
  --> ⊢ ∑ i ∈ range (min 7 (n - q * 7) % 8), G ((r + q * 143360) / 4096 + i % 8 * 5 % 64) = …
  exact sum_congr (congrArg _ (by omega)) fun i hi => congrArg G (by have := (mem_range.1 hi).trans_le (min_le_left ..); /-> i : ℕ;  hi : i ∈ range (min 7 (n - q * 7));  this : i < 7  ⊢ (r + q * 143360) / 4096 + i % 8 * 5 % 64 = r / 4096 + 5 * (q * 7 + i) -/ rw [@Nat.mod_eq_of_lt i 8, Nat.mod_eq_of_lt] <;> omega)

#yield
lemma line_eq (c) : J.longf c = max c 65535 ∧ J.shortf c = max c 65535 := by constructor <;> exact congrArg (max c) (by omega)

variable {z s t e c f l r : ℕ} {a a' : ℕ → ℕ → ℕ} (M : ℕ → ℕ)

#yield
lemma last_le (p n x) : J.last z s t p n x ≤ n ∧ ∀ b < n, J.last z s t p n x ≤ b → ∀ k < 4, J.A z s t (p + 5 * b - (4 - k)) < x := by
  unfold J.last
  --> ⊢ (have m := min n (blen (∑ q ∈ range (min n 64), J.big z s t p x q * Pw q)); if ∑ q ∈ range (n - m), J.big z s t p x (m + q) = 0 then m else n) ≤ n ∧ ∀ b < n, (have m := min n (blen (∑ q ∈ range (min n 64), J.big z s t p x q * Pw q)); if ∑ q ∈ range (n - m), J.big z s t p x (m + q) = 0 then m else n) ≤ b → …
  extract_lets m
  --> m : ℕ  ⊢ (if … then m else n) ≤ n ∧ ∀ b < n, (if … then m else n) ≤ b → …
  split_ifs with h
  swap; /-> h : ¬∑ q ∈ range (n - m), J.big z s t p x (m + q) = 0  ⊢ n ≤ n ∧ ∀ b < n, n ≤ b → ∀ k < 4, J.A z s t (p + 5 * b - (4 - k)) < x -/ exact ⟨le_rfl, by omega⟩
  --> h : ∑ q ∈ range (n - m), J.big z s t p x (m + q) = 0
  --> ⊢ m ≤ n ∧ ∀ b < n, m ≤ b → ∀ k < 4, J.A z s t (p + 5 * b - (4 - k)) < x
  refine ⟨min_le_left .., fun b l e => ?_⟩
  --> b : ℕ;  l : b < n;  e : m ≤ b
  obtain ⟨q, rfl⟩ := Nat.le.dest e
  --> q : ℕ;  l : m + q < n;  e : m ≤ m + q  ⊢ ∀ k < 4, J.A z s t (p + 5 * (m + q) - (4 - k)) < x
  simpa [J.big, Nat.forall_lt_succ_right, and_assoc, -Order.lt_two_iff] using sum_eq_zero_iff.1 h q (mem_range.2 (by omega))

#yield
lemma piece_eq {m n p} (hl : l / 4096 = p ∧ l % 4096 = n) (h : m ≤ n ∧ n < 50)
    (H : ∀ b < n, m ≤ b → ∀ k < 4, J.A z s t (p + 5 * b - (4 - k)) < 4294967296) :
    J.piece z s t M e l m c = ∑ b ∈ range n, J.long1 z s t M e c (p + 5 * b) := by
  obtain ⟨k, rfl⟩ := Nat.le.dest h.1
  --> k : ℕ;  hl : l / 4096 = p ∧ l % 4096 = m + k;  h : m ≤ m + k ∧ m + k < 50
  --> H : ∀ b < m + k, m ≤ b → ∀ k < 4, J.A z s t (p + 5 * b - (4 - k)) < 4294967296
  --> ⊢ J.piece z s t M e l m c = ∑ b ∈ range (m + k), J.long1 z s t M e c (p + 5 * b)
  have E : m % 64 = m ∧ (l - m) % 64 = k ∧ l % 64 = m + k ∧ (l + m * 20480) / 4096 = p + 5 * m := by omega
  simp only [J.piece, J.long, J.short, J.long7, J.short7, E, hl, @sum_seven m _ (by omega using h), @sum_seven k _ (by omega using h), line_eq]
  --> ⊢ ((if m = 0 then 0 else if e ≤ max c 65535 then 0 else ∑ x ∈ range m, J.long1 z s t M e c (p + 5 * x)) + if m + k = m then 0 else if e ≤ max c 65535 then 0 else ∑ x ∈ range k, J.short1 z s t M e c (p + 5 * m + 5 * x)) = ∑ x ∈ range (m + k), J.long1 z s t M e c (p + 5 * x)
  clear E hl h
  by_cases h : e ≤ max c 65535 <;> simp only [h, if_true, if_false]
  --> h : e ≤ max c 65535
  --> ⊢ ((if m = 0 then 0 else 0) + if m + k = m then 0 else 0) = ∑ x ∈ range (m + k), J.long1 z s t M e c (p + 5 * x)
  · simp [J.long1, J.long4, line_eq, h, -le_sup_iff]
  --> h : ¬e ≤ max c 65535  ⊢ ((if m = 0 then 0 else …) + if m + k = m then 0 else …) = …
  rw [sum_range_add, ite_eq_right_iff.2 (by simp +contextual), ite_eq_right_iff.2 (by simp +contextual)]
  --> ⊢ … + … = ∑ x ∈ range m, J.long1 z s t M e c (p + 5 * x) + ∑ x ∈ range k, J.long1 z s t M e c (p + 5 * (m + x))
  refine congrArg _ (sum_congr rfl fun q hq => ?_)
  --> q : ℕ;  hq : q ∈ range k
  --> ⊢ J.short1 z s t M e c (p + 5 * m + 5 * q) = J.long1 z s t M e c (p + 5 * (m + q))
  rw [mem_range] at hq
  --> hq : q < k
  replace H (k h) := Nat.div_eq_of_lt (H (m + q) (by omega) (by omega) k h)
  --> H : ∀ k < 4, J.A z s t (p + 5 * (m + q) - (4 - k)) / 4294967296 = 0
  simp only [Nat.forall_lt_succ_right, Nat.reduceSub] at H
  --> H : ((((∀ m_1 < 0, J.A z s t (p + 5 * (m + q) - (4 - m_1)) / 4294967296 = 0) ∧ J.A z s t (p + 5 * (m + q) - 4) / 4294967296 = 0) ∧ J.A z s t (p + 5 * (m + q) - 3) / 4294967296 = 0) ∧ J.A z s t (p + 5 * (m + q) - 2) / 4294967296 = 0) ∧ J.A z s t (p + 5 * (m + q) - 1) / 4294967296 = 0
  rw [add_assoc, ← mul_add]
  --> ⊢ J.short1 z s t M e c (p + 5 * (m + q)) = J.long1 z s t M e c (p + 5 * (m + q))
  simp only [J.short1, J.long1, J.short4, J.long4, line_eq, H, zero_mul, zero_add, add_zero]

#yield
lemma dot_eq (m c) : J.dot z s t M e (J.Ls z s t m) (J.Lg z s t m) c = dots z s t M e (J.Ls z s t m) c := by
  rw [J.Lg]
  --> ⊢ J.dot z s t M e (J.Ls z s t m) (J.last z s t (J.Ls z s t m / 4096) (J.Ls z s t m % 4096) 4294967296) c = dots z s t M e (J.Ls z s t m) c
  generalize J.Ls z s t m = l
  --> l : ℕ  ⊢ J.dot z s t M e l (J.last z s t (l / 4096) (l % 4096) 4294967296) c = dots z s t M e l c
  obtain ⟨h, H⟩ := @last_le z s t (l / 4096) (l % 4096) 4294967296
  --> h : J.last z s t (l / 4096) (l % 4096) 4294967296 ≤ l % 4096
  --> H : ∀ b < l % 4096, J.last z s t (l / 4096) (l % 4096) 4294967296 ≤ b → ∀ k < 4, J.A z s t (l / 4096 + 5 * b - (4 - k)) < 4294967296
  generalize J.last z s t _ _ _ = m at *
  --> h : m ≤ l % 4096
  --> H : ∀ b < l % 4096, m ≤ b → ∀ k < 4, J.A z s t (l / 4096 + 5 * b - (4 - k)) < 4294967296
  --> ⊢ J.dot z s t M e l m c = dots z s t M e l c
  rw [J.dot]
  --> ⊢ (if l % 4096 < 50 then J.piece z s t M e l m c else J.pieces z s t M e l m c) = dots z s t M e l c
  split_ifs with k
  --> k : l % 4096 < 50  ⊢ J.piece z s t M e l m c = dots z s t M e l c
  · exact piece_eq M ⟨rfl, rfl⟩ ⟨h, k⟩ H
  --> k : ¬l % 4096 < 50  ⊢ J.pieces z s t M e l m c = dots z s t M e l c
  rw [J.pieces, dots]
  --> ⊢ ∑ q ∈ range ((l % 4096 + 48) / 49), J.piece z s t M e ((l / 4096 + 245 * q) * 4096 + min 49 (l % 4096 - q * 49)) (min 49 (m - q * 49)) c = ∑ b ∈ range (l % 4096), J.long1 z s t M e c (l / 4096 + 5 * b)
  generalize l / 4096 = p, l % 4096 = n at *
  --> p n : ℕ;  h : m ≤ n;  H : ∀ b < n, m ≤ b → ∀ k < 4, J.A z s t (p + 5 * b - (4 - k)) < 4294967296
  --> k : ¬n < 50
  --> ⊢ ∑ q ∈ range ((n + 48) / 49), J.piece z s t M e ((p + 245 * q) * 4096 + min 49 (n - q * 49)) (min 49 (m - q * 49)) c = ∑ b ∈ range n, J.long1 z s t M e c (p + 5 * b)
  refine .trans (sum_congr rfl fun q _ => ?_) (sum_chunks (k := 49) (by omega) _)
  --> q : ℕ;  x✝ : q ∈ range ((n + 48) / 49)
  --> ⊢ … = ∑ i ∈ range (min 49 (n - q * 49)), J.long1 z s t M e c (p + 5 * (q * 49 + i))
  have E (b) : p + 5 * (q * 49 + b) = p + 245 * q + 5 * b := by omega
  simp only [E]
  --> ⊢ … = ∑ x ∈ range (min 49 (n - q * 49)), J.long1 z s t M e c (p + 245 * q + 5 * x)
  exact piece_eq M (by omega) (by omega) fun b x y => E b ▸ H _ (by omega) (by omega)

#yield
lemma fine_eq (m n c f) : J.fine z s t M e m n c f =
    J.rem z s t M e (J.Ls z s t m) c + dots z s t M e (J.Ls z s t m) f + J.Of z s t n % 16 * 17592186044416 := by
  simp only [J.fine, dot_eq]
  --> ⊢ (if J.Ls z s t m % 4096 = 0 then 0 else …) + J.Of z s t n % 16 * 17592186044416 = J.rem z s t M e (J.Ls z s t m) c + dots z s t M e (J.Ls z s t m) f + J.Of z s t n % 16 * 17592186044416
  rw [ite_eq_right_iff.2 (by simp +contextual [J.rem, dots])]

#yield
lemma blk_le {p q} {a : ℕ → ℕ} (hp : 4 ≤ p) (hc : 65535 ≤ c ∧ c < e) (h : J.A z s t p = Qd q ∧ ∀ k < 4, J.A z s t (p - (4 - k)) = a k) :
    let x : ℝ := ∑ k ∈ range 4, (a k * M (c - Jx q k) / 2 ^ 64 : ℝ) - J.long1 z s t M e c p
    x ∈ Set.Icc 0 5 ∧ 2 ^ 48 * x - J.rem4 z s t M e c p ∈ Set.Icc 0 4 := by
  have one (a x : ℕ) : ∃ u : ℕ, u < 65536 ∧ a % 4294967296 * (x % 4294967296) / 65536 < 2 ^ 48 ∧
      a * x = 2 ^ 64 * (a / 4294967296 * (x / 4294967296)) + 2 ^ 32 * (a / 4294967296 * (x % 4294967296) + a % 4294967296 * (x / 4294967296)) +
        65536 * (a % 4294967296 * (x % 4294967296) / 65536) + u := by
    have h := Nat.mul_lt_mul'' (a.mod_lt (y := 4294967296) (by simp)) (x.mod_lt (y := 4294967296) (by simp))
    --> h : a % 4294967296 * (x % 4294967296) < 4294967296 * 4294967296
    refine ⟨a % 4294967296 * (x % 4294967296) % 65536, by omega, by omega, ?_⟩
    --> ⊢ a * x = … + a % 4294967296 * (x % 4294967296) % 65536
    rw [add_assoc, Nat.div_add_mod]
    --> ⊢ a * x = … + a % 4294967296 * (x % 4294967296)
    linarith [congrArg₂ (· * ·) (a.div_add_mod 4294967296) (x.div_add_mod 4294967296)]
  suffices ∃ u, u ≤ 4 * 65536 ∧ J.rem4 z s t M e c p + 4 ≤ 5 * 2 ^ 48 ∧
      ∑ k ∈ range 4, a k * M (c - Jx q k) = 2 ^ 64 * J.long1 z s t M e c p + 65536 * J.rem4 z s t M e c p + u by
    --> this : ∃ u ≤ 4 * 65536, J.rem4 z s t M e c p + 4 ≤ 5 * 2 ^ 48 ∧ ∑ k ∈ range 4, a k * M (c - Jx q k) = 2 ^ 64 * J.long1 z s t M e c p + 65536 * J.rem4 z s t M e c p + u
    obtain ⟨u, h⟩ := this
    --> u : ℕ
    --> h : u ≤ 4 * 65536 ∧ J.rem4 z s t M e c p + 4 ≤ 5 * 2 ^ 48 ∧ ∑ k ∈ range 4, a k * M (c - Jx q k) = 2 ^ 64 * J.long1 z s t M e c p + 65536 * J.rem4 z s t M e c p + u
    have := u.cast_nonneg (α := ℝ)
    --> this : 0 ≤ ↑u
    have := (J.rem4 z s t M e c p).cast_nonneg (α := ℝ)
    --> this : 0 ≤ ↑(J.rem4 z s t M e c p)
    rify at h
    --> h : ↑u ≤ 4 * 65536 ∧ ↑(J.rem4 z s t M e c p) + 4 ≤ 5 * 2 ^ 48 ∧ ∑ x ∈ range 4, ↑(a x) * ↑(M (c - Jx q x)) = 2 ^ 64 * ↑(J.long1 z s t M e c p) + 65536 * ↑(J.rem4 z s t M e c p) + ↑u
    simp only [← sum_div, Set.mem_Icc]
    --> ⊢ (0 ≤ (∑ i ∈ range 4, ↑(a i) * ↑(M (c - Jx q i))) / 2 ^ 64 - ↑(J.long1 z s t M e c p) ∧ (∑ i ∈ range 4, ↑(a i) * ↑(M (c - Jx q i))) / 2 ^ 64 - ↑(J.long1 z s t M e c p) ≤ 5) ∧ 0 ≤ 2 ^ 48 * ((∑ i ∈ range 4, ↑(a i) * ↑(M (c - Jx q i))) / 2 ^ 64 - ↑(J.long1 z s t M e c p)) - ↑(J.rem4 z s t M e c p) ∧ 2 ^ 48 * ((∑ i ∈ range 4, ↑(a i) * ↑(M (c - Jx q i))) / 2 ^ 64 - ↑(J.long1 z s t M e c p)) - ↑(J.rem4 z s t M e c p) ≤ 4
    and_intros <;> linarith
  choose u hu using fun k => one (a k) (M (c - Jx q k))
  --> u : ℕ → ℕ
  --> hu : ∀ (k : ℕ), u k < 65536 ∧ a k % 4294967296 * (M (c - Jx q k) % 4294967296) / 65536 < 2 ^ 48 ∧ a k * M (c - Jx q k) = 2 ^ 64 * (a k / 4294967296 * (M (c - Jx q k) / 4294967296)) + 2 ^ 32 * (a k / 4294967296 * (M (c - Jx q k) % 4294967296) + a k % 4294967296 * (M (c - Jx q k) / 4294967296)) + 65536 * (a k % 4294967296 * (M (c - Jx q k) % 4294967296) / 65536) + u k
  have H := And.intro (And.intro (hu 0) (hu 1)) (And.intro (hu 2) (hu 3))
  use u 0 + u 1 + u 2 + u 3
  --> ⊢ u 0 + u 1 + u 2 + u 3 ≤ 4 * 65536 ∧ … ∧ ∑ k ∈ range 4, a k * M (c - Jx q k) = … + (u 0 + u 1 + u 2 + u 3)
  simp only [Nat.forall_lt_succ_right, Nat.reduceSub] at h
  --> h : J.A z s t p = Qd q ∧ ((((∀ m < 0, J.A z s t (p - (4 - m)) = a m) ∧ J.A z s t (p - 4) = a 0) ∧ J.A z s t (p - 3) = a 1) ∧ J.A z s t (p - 2) = a 2) ∧ J.A z s t (p - 1) = a 3
  simp only [J.long1, J.long4, J.rem4, ↓reduceIte, hp.not_gt, line_eq, fun j => show ¬c < j % 65536 by omega using hc, max_eq_left hc.1, hc.2.not_ge, h,
    sum_range_succ, sum_range_zero, Jx, quarter, Nat.div_one, Nat.reduceEqDiff] at H ⊢
  clear h hu one
  generalize M (c - Qd q % _) = x0, M (c - Qd q / 65536 % _) = x1, M (c - Qd q / 4294967296 % _) = x2, M (c - Qd q / 281474976710656 % _) = x3 at *
  --> x0 x1 x2 x3 : ℕ  ⊢ (long)
  omega

namespace Seg
variable (h : Seg z s t l r a)
include h

#yield
lemma sum (x : ℕ → ℕ → ℝ) : lsum r (fun q k => a q k * x q k) = ∑ b ∈ range (l % 4096), ∑ k ∈ range 4, a (Pt r + b) k * x (Pt r + b) k :=
  (lsum_eq ..).trans (sum_subset (range_mono h.le.1) fun b x y => sum_eq_zero fun k hk => by simp_all [h.le.2]).symm

#yield
lemma total : J.total z s t l = lsum r (a · ·) := by
  refine .trans ?_ (by simpa using (h.sum 1).symm)
  --> ⊢ ↑(J.total z s t l) = ∑ x ∈ range (l % 4096), ∑ x_1 ∈ range 4, ↑(a (Pt r + x) x_1)
  rw [J.total, Nat.cast_sum]
  --> ⊢ ∑ x ∈ range (l % 4096), ↑(J.quad4 z s t (l / 4096 + 5 * x)) = …
  refine sum_congr rfl fun b hb => ?_
  --> b : ℕ;  hb : b ∈ range (l % 4096)
  --> ⊢ ↑(J.quad4 z s t (l / 4096 + 5 * b)) = ∑ x ∈ range 4, ↑(a (Pt r + b) x)
  simp [sum_range_succ, J.quad4, ← (h.get b ((mem_range.1 hb).trans_le h.le.1)).2]

#yield
lemma dot (hc : 65535 ≤ c ∧ c < e) : let x := lsum r (fun q k => a q k * M (c - Jx q k)) / 2 ^ 64 - dots z s t M e l c
    x ∈ Set.Icc 0 (Ln r * 5 : ℝ) ∧ 2 ^ 48 * x - J.rem z s t M e l c ∈ Set.Icc 0 (Ln r * 4 : ℝ) := by
  have b (b) (hb : b ∈ range (l % 4096)) := blk_le M (le_add_right h.pos) hc (h.get b ((mem_range.1 hb).trans_le h.le.1))
  --> b : ∀ b ∈ range (l % 4096), have x := ∑ k ∈ range 4, ↑(a (Pt r + b) k) * ↑(M (c - Jx (Pt r + b) k)) / 2 ^ 64 - ↑(J.long1 z s t M e c (l / 4096 + 5 * b)); x ∈ Set.Icc 0 5 ∧ 2 ^ 48 * x - ↑(J.rem4 z s t M e c (l / 4096 + 5 * b)) ∈ Set.Icc 0 4
  have sm {F : ℕ → ℝ} {c : ℝ} (c0 : 0 ≤ c) (H : ∀ b ∈ range (l % 4096), F b ∈ Set.Icc 0 c) : ∑ b ∈ range (l % 4096), F b ∈ Set.Icc 0 (Ln r * c) :=
    ⟨sum_nonneg (H · · |>.1), by grw [sum_le_card_nsmul _ _ _ (H · · |>.2), ← h.le.1]; /-> hc : 65535 ≤ c✝ ∧ c✝ < e;  b : ∀ b ∈ range (l % 4096), have x := ∑ k ∈ range 4, ↑(a (Pt r + b) k) * ↑(M (c✝ - Jx (Pt r + b) k)) / 2 ^ 64 - ↑(J.long1 z s t M e c✝ (l / 4096 + 5 * b)); x ∈ Set.Icc 0 5 ∧ 2 ^ 48 * x - ↑(J.rem4 z s t M e c✝ (l / 4096 + 5 * b)) ∈ Set.Icc 0 4;  F : ℕ → ℝ;  c : ℝ;  c0 : 0 ≤ c;  H : ∀ b ∈ range (l % 4096), F b ∈ Set.Icc 0 c  ⊢ #(range (l % 4096)) • c ≤ ↑(l % 4096) * c -/ simp⟩
  simp only [h.sum, dots, J.rem, max_eq_left hc.1, max_eq_left (le_add_right h.pos), Nat.cast_sum, sum_div, ← sum_sub_distrib, mul_sum (range (l % 4096))]
  --> ⊢ ∑ x ∈ range (l % 4096), (∑ i ∈ range 4, ↑(a (Pt r + x) i) * ↑(M (c - Jx (Pt r + x) i)) / 2 ^ 64 - ↑(J.long1 z s t M e c (l / 4096 + 5 * x))) ∈ Set.Icc 0 (↑(Ln r) * 5) ∧ ∑ x ∈ range (l % 4096), (2 ^ 48 * (∑ i ∈ range 4, ↑(a (Pt r + x) i) * ↑(M (c - Jx (Pt r + x) i)) / 2 ^ 64 - ↑(J.long1 z s t M e c (l / 4096 + 5 * x))) - ↑(J.rem4 z s t M e c (l / 4096 + 5 * x))) ∈ Set.Icc 0 (↑(Ln r) * 4)
  exact ⟨sm (by simp) (b · · |>.1), sm (by simp) (b · · |>.2)⟩

#yield
lemma coarse (hc : 65535 ≤ c ∧ c < e) {α : ℕ → ℕ → ℝ} {ξ : ℕ → ℝ} (hα : ∀ q k, Floor (a q k) (α q k))
    (hξ : ∀ t < 4 * Ln r, M (c - JJ r t) ≤ 2 ^ 61 ∧ Floor (M (c - JJ r t)) (ξ (JJ r t) + 2 ^ 60)) :
    |lsum r (fun q k => α q k * ξ (Jx q k)) / 2 ^ 64 + J.total z s t l / 16 - dots z s t M e l c - 2.5 * Ln r| ≤ (3 * Ln r + 1 : ℝ) := by
  obtain ⟨a1, a2⟩ := (h.dot M hc).1
  --> a1 : 0 ≤ (lsum r fun q k => ↑(a q k) * ↑(M (c - Jx q k))) / 2 ^ 64 - ↑(dots z s t M e l c)
  --> a2 : (lsum r fun q k => ↑(a q k) * ↑(M (c - Jx q k))) / 2 ^ 64 - ↑(dots z s t M e l c) ≤ ↑(Ln r) * 5
  have lt := h.lt
  --> lt : J.total z s t l < 2 ^ 64
  rify at lt
  --> lt : ↑(J.total z s t l) < 2 ^ 64
  suffices |lsum r (fun q k => α q k * ξ (Jx q k)) + 2 ^ 60 * J.total z s t l - lsum r (fun q k => a q k * M (c - Jx q k))| ≤
    (J.total z s t l + 4 * Ln r * 2 ^ 61 : ℝ) from abs_le.2 ⟨by linarith [abs_le.1 this], by linarith [abs_le.1 this]⟩
  simp only [h.total, lsum, mul_sum, ← sum_add_distrib, ← sum_sub_distrib]
  --> ⊢ |∑ x ∈ range (4 * Ln r), (α (Pt r + x / 4) (x % 4) * ξ (Jx (Pt r + x / 4) (x % 4)) + 2 ^ 60 * ↑(a (Pt r + x / 4) (x % 4)) - ↑(a (Pt r + x / 4) (x % 4)) * ↑(M (c - Jx (Pt r + x / 4) (x % 4))))| ≤ ∑ x ∈ range (4 * Ln r), ↑(a (Pt r + x / 4) (x % 4)) + 4 * ↑(Ln r) * 2 ^ 61
  refine (abs_sum_le_sum_abs _ _).trans ((sum_le_sum (g := fun t => (a (Pt r + t / 4) (t % 4) + 2 ^ 61 : ℝ)) fun t ht => ?_).trans (by simp [sum_add_distrib]))
  --> h : Seg z s t✝ l r a
  --> a1 : 0 ≤ (lsum r fun q k => ↑(a q k) * ↑(M (c - Jx q k))) / 2 ^ 64 - ↑(dots z s t✝ M e l c)
  --> a2 : (lsum r fun q k => ↑(a q k) * ↑(M (c - Jx q k))) / 2 ^ 64 - ↑(dots z s t✝ M e l c) ≤ ↑(Ln r) * 5
  --> lt : ↑(J.total z s t✝ l) < 2 ^ 64;  ht : t ∈ range (4 * Ln r)
  --> ⊢ |α (Pt r + t / 4) (t % 4) * ξ (Jx (Pt r + t / 4) (t % 4)) + 2 ^ 60 * ↑(a (Pt r + t / 4) (t % 4)) - ↑(a (Pt r + t / 4) (t % 4)) * ↑(M (c - Jx (Pt r + t / 4) (t % 4)))| ≤ ↑(a (Pt r + t / 4) (t % 4)) + 2 ^ 61
  obtain ⟨b1, b2, b3⟩ := hξ t (mem_range.1 ht)
  --> b1 : M (c - JJ r t) ≤ 2 ^ 61;  b2 : ↑(M (c - JJ r t)) ≤ ξ (JJ r t) + 2 ^ 60
  --> b3 : ξ (JJ r t) + 2 ^ 60 ≤ ↑(M (c - JJ r t)) + 1
  obtain ⟨c1, c2⟩ := hα (Pt r + t / 4) (t % 4)
  --> c1 : ↑(a (Pt r + t / 4) (t % 4)) ≤ α (Pt r + t / 4) (t % 4)
  --> c2 : α (Pt r + t / 4) (t % 4) ≤ ↑(a (Pt r + t / 4) (t % 4)) + 1
  rw [← JJ]
  --> ⊢ |α (Pt r + t / 4) (t % 4) * ξ (JJ r t) + … - ↑(a (Pt r + t / 4) (t % 4)) * ↑(M (c - JJ r t))| ≤ …
  generalize M _ = m, ξ _ = x, α _ _ = y, a _ _ = n at b1 b2 b3 c1 c2 ⊢
  --> m : ℕ;  x y : ℝ;  n : ℕ;  b1 : m ≤ 2 ^ 61;  b2 : ↑m ≤ x + 2 ^ 60;  b3 : x + 2 ^ 60 ≤ ↑m + 1
  --> c1 : ↑n ≤ y;  c2 : y ≤ ↑n + 1  ⊢ |y * x + 2 ^ 60 * ↑n - ↑n * ↑m| ≤ ↑n + 2 ^ 61
  clear a1 a2 lt
  rify at b1
  --> b1 : ↑m ≤ 2 ^ 61
  have m0 := m.cast_nonneg (α := ℝ)
  --> m0 : 0 ≤ ↑m
  grw [show y * x + 2 ^ 60 * n - n * m = n * (x + 2 ^ 60 - m) + (y - n) * x by ring, abs_add_le, abs_mul, abs_mul,
    show |x + 2 ^ 60 - m| ≤ 1 from abs_le.2 ⟨by linarith, by linarith⟩, show |y - n| ≤ 1 from abs_le.2 ⟨by linarith, by linarith⟩,
    show |x| ≤ 2 ^ 61 from abs_le.2 ⟨by linarith, by linarith⟩]
  --> ⊢ |↑n| * 1 + 1 * 2 ^ 61 ≤ ↑n + 2 ^ 61
  simp

#yield
lemma fine (hc : 65535 ≤ c ∧ c < e) (hf : 65535 ≤ f ∧ f < e) : |2 ^ 48 * (lsum r (fun q k => a q k * (M (c - Jx q k) - 2 ^ 60 + M (f - Jx q k) / 2 ^ 48)) /
    2 ^ 64 + J.total z s t l / 16 - dots z s t M e l c) - J.rem z s t M e l c - dots z s t M e l f - 4.5 * Ln r| ≤ (4.5 * Ln r : ℝ) := by
  obtain ⟨a1, a2⟩ := (h.dot M hc).2
  --> a1 : 0 ≤ 2 ^ 48 * ((lsum r fun q k => ↑(a q k) * ↑(M (c - Jx q k))) / 2 ^ 64 - ↑(dots z s t M e l c)) - ↑(J.rem z s t M e l c)
  --> a2 : 2 ^ 48 * ((lsum r fun q k => ↑(a q k) * ↑(M (c - Jx q k))) / 2 ^ 64 - ↑(dots z s t M e l c)) - ↑(J.rem z s t M e l c) ≤ ↑(Ln r) * 4
  obtain ⟨b1, b2⟩ := (h.dot M hf).1
  --> b1 : 0 ≤ (lsum r fun q k => ↑(a q k) * ↑(M (f - Jx q k))) / 2 ^ 64 - ↑(dots z s t M e l f)
  --> b2 : (lsum r fun q k => ↑(a q k) * ↑(M (f - Jx q k))) / 2 ^ 64 - ↑(dots z s t M e l f) ≤ ↑(Ln r) * 5
  simp only [h.total, lsum, mul_add, mul_sub, ← mul_div_assoc, sum_add_distrib, sum_sub_distrib, ← sum_div, ← sum_mul] at *
  --> a1 : 0 ≤ (2 ^ 48 * ∑ x ∈ range (4 * Ln r), ↑(a (Pt r + x / 4) (x % 4)) * ↑(M (c - Jx (Pt r + x / 4) (x % 4)))) / 2 ^ 64 - 2 ^ 48 * ↑(dots z s t M e l c) - ↑(J.rem z s t M e l c)
  --> a2 : (2 ^ 48 * ∑ x ∈ range (4 * Ln r), ↑(a (Pt r + x / 4) (x % 4)) * ↑(M (c - Jx (Pt r + x / 4) (x % 4)))) / 2 ^ 64 - 2 ^ 48 * ↑(dots z s t M e l c) - ↑(J.rem z s t M e l c) ≤ ↑(Ln r) * 4
  --> b1 : 0 ≤ (∑ x ∈ range (4 * Ln r), ↑(a (Pt r + x / 4) (x % 4)) * ↑(M (f - Jx (Pt r + x / 4) (x % 4)))) / 2 ^ 64 - ↑(dots z s t M e l f)
  --> b2 : (∑ x ∈ range (4 * Ln r), ↑(a (Pt r + x / 4) (x % 4)) * ↑(M (f - Jx (Pt r + x / 4) (x % 4)))) / 2 ^ 64 - ↑(dots z s t M e l f) ≤ ↑(Ln r) * 5
  --> ⊢ (long)
  exact abs_le.2 ⟨by linarith, by linarith⟩

end Seg
end
end MD

end

section -- M.Machine


-- The memory of a job that passes: each entry is close to the sum that defines it.
settings
set_option autoImplicit false
namespace MD
open Finset Numerics
noncomputable section

variable {d : Chance.Draw} {z s t K c a u lo y k i b p e e' : ℕ}

#yield
lemma flat (ha : a < nAr t) (i) : (36 * i + a) % 36 = a ∧ (36 * i + a) / 36 = i := by
  have : nAr t ≤ 36 := by unfold nAr; /-> ⊢ (if t < 2 then if t < 1 then 32 else 14 else if t < 3 then 36 else if t < 4 then 19 else 5) ≤ 36 -/ split_ifs <;> decide
  omega

#yield
lemma memory_eq (e) : memory d z s t e = H.Mem d z s t (memory d z s t) e := by kernel_fix

#yield
noncomputable def run (hz : z < nI) (hs : s < 2) (eK : nK z t = K) (h : job d z s t ≠ 0) : Run d z s t K :=
  ⟨memory d z s t, job.rad z s t, job.sol z s t (J.val z s t (memory d z s t)), job.solR z s t, by rw [← H.job_eq]; /-> ⊢ H.job d z s t (memory d z s t) (job.rad z s t) (job.sol z s t (J.val z s t (memory d z s t))) (job.solR z s t) ≠ 0 -/ exact ne_of_eq_of_ne (by kernel_rfl) h,
    fun _ => by rw [← H.Mem_eq]; exact memory_eq _, fun _ _ => (job.rad.eq_def ..).trans (by kernel_rfl), job.sol.eq_def _ _ _ _,
    job.solR.eq_def _ _ _, hz, hs, eK⟩

#yield
lemma abs_scaled {x y c : ℝ} (h : |y| ≤ c) (H : x * 2 ^ e = y) : |x| ≤ c / 2 ^ e := by simpa [← H, le_div_iff₀] using h

#yield
lemma Pt_succ (r) : Pt (r + 1) = Pt r + Ln r := by rw [Pt]; /-> ⊢ (if r + 1 = 0 then 0 else Pt (r + 1 - 1) + Ln (r + 1 - 1)) = Pt r + Ln r -/ simp
#yield
lemma Pt_mono : Monotone Pt := monotone_nat_of_le_succ (by simp [Pt_succ])

#yield
lemma eL_le : eL z s t a i ≤ 44 := by rw [eL]; /-> ⊢ (if i < dNh z s t a then if mode t a = 6 then 44 else min (dE z s t a i / 256 % 256) 44 else 0) ≤ 44 -/ split_ifs <;> simp

#yield
lemma pos_eq {n} (h : b < n) (hi : i < k) : let y := i * n + (n - 1 - b); y / n = i ∧ n - 1 - y % n = b ∧ y < k * n := by
  have l : n - 1 - b < n := by omega
  obtain ⟨a, c⟩ := (Nat.div_mod_unique (a := i * n + (n - 1 - b)) (d := i) h.pos).2 ⟨by ring, l⟩
  --> a : (i * n + (n - 1 - b)) / n = i;  c : (i * n + (n - 1 - b)) % n = n - 1 - b
  exact ⟨a, by rw [c]; omega, by nlinarith only [l, hi]⟩

#yield
lemma pair_eq {M} (h : mode t a = 5 ∧ u = 1 ∧ J.Nh z s t a ≤ i) :
    J.pair z s t M e a i b = J.entry d z s t M e a u lo y (mode t a) (if mode t a = 5 then i else b) (if mode t a = 5 then b else i) := by
  simp [J.entry, h, J.head, h.2.2.not_gt, J.NP, nP, sum_range_succ, J.term, pU, pL, pC, bias, J.pair, J.half, mul_add, add_assoc, add_comm (J.SB ..)]

namespace Run
variable (R : Run d z s t K)
include R

open scoped Syntax972
open scoped Syntax973
open scoped Syntax974
open scoped Syntax975
#yield
lemma side : sid s t a u < 2 := by grind [sid, R.hs]

#yield
lemma page (hc : c < 3) (ha : a < nAr t) (hu : u < 2) (hl : lo < 2) : 65536 ≤ B c (4 * a + 2 * u + lo) ∧
    J.TS z s t (3 * (4 * a + 2 * u + lo) + c) = size z s t c a u lo ∧
    ((4 * a + 2 * u + lo) / 4 = a ∧ (4 * a + 2 * u + lo) / 2 % 2 = u ∧ (4 * a + 2 * u + lo) % 2 = lo) ∧
    (∀ y < size z s t c a u lo, J.Pg z s t ((B c (4 * a + 2 * u + lo) + y) / 4096 * 4 + c) = 4 * a + 2 * u + lo) ∧
      ∀ v ≤ 4 * nAr t, 4 * a + 2 * u + lo < v → B c (4 * a + 2 * u + lo) + size z s t c a u lo ≤ B c v := by
  obtain ⟨h1, h2, h3, h4⟩ := (ite_ne_right_iff.1 ((OK).2.2.1 c hc a ha u hu lo hl)).1
  --> h1 : J.TS z s t (3 * (4 * a + 2 * u + lo) + c) = size z s t c a u lo
  --> h2 : 16 ≤ J.TB z s t (3 * (4 * a + 2 * u + lo) + c)
  --> h3 : ∀ y < (size z s t c a u lo + 4095) / 4096, J.Pg z s t ((J.TB z s t (3 * (4 * a + 2 * u + lo) + c) + y) * 4 + c) = 4 * a + 2 * u + lo
  --> h4 : ∀ b < 4 * nAr t + 1, b ≤ 4 * a + 2 * u + lo ∨ B c (4 * a + 2 * u + lo) + size z s t c a u lo ≤ B c b
  refine ⟨by rw [J.B]; omega, h1, by omega, fun y hy => .trans (congrArg _ ?_) (h3 (y / 4096) (by omega)), fun v _ _ => ?_⟩
  --> y : ℕ;  hy : y < size z s t c a u lo
  --> ⊢ (B c (4 * a + 2 * u + lo) + y) / 4096 * 4 + c = (J.TB z s t (3 * (4 * a + 2 * u + lo) + c) + y / 4096) * 4 + c
  · rw [J.B]; /-> ⊢ (4096 * … + y) / 4096 * 4 + c = (J.TB z s t (3 * (4 * a + 2 * u + lo) + c) + y / 4096) * 4 + c -/ omega
  --> v : ℕ;  x✝¹ : v ≤ 4 * nAr t;  x✝ : 4 * a + 2 * u + lo < v
  · specialize h4 v; /-> h4 : v < 4 * nAr t + 1 → v ≤ 4 * a + 2 * u + lo ∨ B c (4 * a + 2 * u + lo) + size z s t c a u lo ≤ B c v -/ omega

#yield
lemma seg (ha : a < nAr t) (hu : u < 2) (hl : lo < 2) (hy : y < nL z s t a u lo) {r α} (er : r0 z s t a u + y = r) (hn : Ln r < 4096)
    (eα : ∀ b < Ln r, ∀ k, α (Pt r + b) k =
      cof (Vl (Pt r + b) k) (cD z s t a (Ro (Pt r + b) % 4096)) (cY z s t a u (Jx (Pt r + b) k)) (cT z s t a (Ro (Pt r + b) % 4096)) lo) : Seg z s t (J.Ls z s t (B 2 (4 * a + 2 * u + lo) + y)) r α := by
  obtain ⟨-, a1, v, a2, -⟩ := R.page (c := 1) (by simp) ha hu hl
  --> a1 : J.TS z s t (3 * (4 * a + 2 * u + lo) + 1) = size z s t 1 a u lo
  --> v : (4 * a + 2 * u + lo) / 4 = a ∧ (4 * a + 2 * u + lo) / 2 % 2 = u ∧ (4 * a + 2 * u + lo) % 2 = lo
  --> a2 : ∀ y < size z s t 1 a u lo, J.Pg z s t ((B 1 (4 * a + 2 * u + lo) + y) / 4096 * 4 + 1) = 4 * a + 2 * u + lo
  obtain ⟨-, b1, -, b2, b3⟩ := R.page (c := 2) (by simp) ha hu hl
  --> b1 : J.TS z s t (3 * (4 * a + 2 * u + lo) + 2) = size z s t 2 a u lo
  --> b2 : ∀ y < size z s t 2 a u lo, J.Pg z s t ((B 2 (4 * a + 2 * u + lo) + y) / 4096 * 4 + 2) = 4 * a + 2 * u + lo
  --> b3 : ∀ v ≤ 4 * nAr t, 4 * a + 2 * u + lo < v → B 2 (4 * a + 2 * u + lo) + size z s t 2 a u lo ≤ B 2 v
  simp only [size, Nat.reduceEqDiff, ↓reduceIte] at a1 a2 b1 b2 b3
  --> a1 : J.TS z s t (3 * (4 * a + 2 * u + lo) + 1) = 5 * (Pt (r0 z s t a u + nL z s t a u lo) - Pt (r0 z s t a u))
  --> a2 : ∀ y < 5 * (Pt (r0 z s t a u + nL z s t a u lo) - Pt (r0 z s t a u)), …
  --> b1 : J.TS z s t (3 * (4 * a + 2 * u + lo) + 2) = nL z s t a u lo
  --> b2 : ∀ y < nL z s t a u lo, J.Pg z s t ((B 2 (4 * a + 2 * u + lo) + y) / 4096 * 4 + 2) = 4 * a + 2 * u + lo
  --> b3 : ∀ v ≤ 4 * nAr t, 4 * a + 2 * u + lo < v → B 2 (4 * a + 2 * u + lo) + nL z s t a u lo ≤ B 2 v
  have lt := (OK).2.1 _ ((Nat.add_lt_add_left hy _).trans_le (b3 _ le_rfl (by omega)))
  --> lt : J.Of z s t (B 2 (4 * a + 2 * u + lo) + y) ≤ 18446744073709551615
  have e := J.Ls.eq_1 z s t (B 2 (4 * a + 2 * u + lo) + y)
  simp only [b2 y hy, b1, v, ← J.B.eq_1, Nat.add_sub_cancel_left, hy, if_true, J.listAt, er, J.Q0, flat ha] at e
  --> e : J.Ls z s t (B 2 (4 * a + 2 * u + lo) + y) = (B 1 (4 * a + 2 * u + lo) + 5 * (Pt r - Pt (r0 z s t a u)) + 4) * 4096 + J.last z s t (B 1 (4 * a + 2 * u + lo) + 5 * (Pt r - Pt (r0 z s t a u)) + 4) (Ln r) 1
  rw [J.Of] at lt
  --> lt : J.total z s t (J.Ls z s t (B 2 (4 * a + 2 * u + lo) + y)) ≤ 18446744073709551615
  generalize J.Ls z s t _ = l, ep : B 1 _ + _ + 4 = p at e lt ⊢
  --> l p : ℕ;  ep : B 1 (4 * a + 2 * u + lo) + 5 * (Pt r - Pt (r0 z s t a u)) + 4 = p
  --> e : l = p * 4096 + J.last z s t p (Ln r) 1;  lt : J.total z s t l ≤ 18446744073709551615
  --> ⊢ Seg z s t l r α
  obtain ⟨t1, t2⟩ := @last_le z s t p (Ln r) 1
  --> t1 : J.last z s t p (Ln r) 1 ≤ Ln r
  --> t2 : ∀ b < Ln r, J.last z s t p (Ln r) 1 ≤ b → ∀ k < 4, J.A z s t (p + 5 * b - (4 - k)) < 1
  have m1 := Pt_mono (Nat.le.intro er)
  --> m1 : Pt (r0 z s t a u) ≤ Pt r
  have m2 := Pt_succ r ▸ Pt_mono (show r + 1 ≤ r0 z s t a u + nL z s t a u lo by omega)
  --> m2 : Pt r + Ln r ≤ Pt (r0 z s t a u + nL z s t a u lo)
  have key (b) (hb : b < Ln r) (k) (hk : k ≤ 4) : J.A z s t (p + 5 * b - (4 - k)) = if k = 4 then Qd (Pt r + b) else α (Pt r + b) k := by
    obtain ⟨y, ey⟩ : ∃ y, y = 5 * (Pt r - Pt (r0 z s t a u) + b) + k := ⟨_, rfl⟩
    rw [show p + 5 * b - (4 - k) = B 1 (4 * a + 2 * u + lo) + y by omega using ep ey hk, eα b hb]
    --> ⊢ J.A z s t (B 1 (4 * a + 2 * u + lo) + y) = if k = 4 then Qd (Pt r + b) else cof (Vl (Pt r + b) k) (cD z s t a (Ro (Pt r + b) % 4096)) (cY z s t a u (Jx (Pt r + b) k)) (cT z s t a (Ro (Pt r + b) % 4096)) lo
    have l : y < 5 * (Pt (r0 z s t a u + nL z s t a u lo) - Pt (r0 z s t a u)) := by omega using ey hk hb m1 m2
    simp only [J.A, a2 y l, a1, v, ← J.B.eq_1, Nat.add_sub_cancel_left, J.coefAt, J.Q0, J.XD, J.XY, J.XT, Jx, l, if_true, flat ha, Vl,
      show ∀ k, (2 * k + u) % 2 = u ∧ (2 * k + u) / 2 = k by omega using hu,
      show y % 5 = k ∧ Pt (r0 z s t a u) + y / 5 = Pt r + b by omega using ey hk m1]
  replace ep := Nat.le_of_add_left_le ep.le
  --> ep : 4 ≤ p
  clear * - key t1 t2 e lt hn ep
  obtain rfl : l / 4096 = p := by omega
  refine ⟨⟨by omega, fun b x y k hk => ?_⟩, by omega, fun b hb => ⟨by simpa using key b hb 4, fun k hk => (key b hb k hk.le).trans (if_neg hk.ne)⟩, by omega⟩
  --> b : ℕ;  x : b < Ln r;  y : l % 4096 ≤ b;  k : ℕ;  hk : k < 4  ⊢ α (Pt r + b) k = 0
  exact ((key b x k hk.le).trans (if_neg hk.ne)).symm.trans (Nat.lt_one_iff.1 (t2 b x (by omega) k hk))

section
variable (hk : k < K) (ha : a < nAr t) (hi : i < nX z) (hb : b < wid z t a)
include hk ha hi hb

#yield
lemma word (v) (hv : v = 2 ∨ v < 2 ∧ ((md = 0 ∨ md ≠ 5 ∧ 0 < dNh z s t a) ∨ i < dNh z s t a) := by omega) : let e := R.adr k a i b v
    R.M e < 2 ^ 64 ∧ R.M e = J.entry d z s t R.M e a (v / 2) (v % 2) (pos z t a i b) md i b ∧ (e - J.x z s t e = k * sz ∧ e / sz = k) ∧
      65536 ≤ e ∧ ∀ w ≤ 4 * nAr t, 4 * a + v < w → e < k * sz + B 0 w := by
  obtain ⟨a0, a1, a3, a2, a4⟩ := R.page (u := v / 2) (lo := v % 2) three_pos ha (by omega) (by omega)
  --> a0 : 65536 ≤ B 0 (4 * a + 2 * (v / 2) + v % 2)
  --> a1 : J.TS z s t (3 * (4 * a + 2 * (v / 2) + v % 2) + 0) = size z s t 0 a (v / 2) (v % 2)
  --> a3 : (4 * a + 2 * (v / 2) + v % 2) / 4 = a ∧ (4 * a + 2 * (v / 2) + v % 2) / 2 % 2 = v / 2 ∧ (4 * a + 2 * (v / 2) + v % 2) % 2 = v % 2
  --> a2 : ∀ y < size z s t 0 a (v / 2) (v % 2), J.Pg z s t ((B 0 (4 * a + 2 * (v / 2) + v % 2) + y) / 4096 * 4 + 0) = 4 * a + 2 * (v / 2) + v % 2
  --> a4 : ∀ v_1 ≤ 4 * nAr t, 4 * a + 2 * (v / 2) + v % 2 < v_1 → B 0 (4 * a + 2 * (v / 2) + v % 2) + size z s t 0 a (v / 2) (v % 2) ≤ B 0 v_1
  rw [add_assoc, v.div_add_mod] at a0 a1 a2 a3 a4
  --> a0 : 65536 ≤ B 0 (4 * a + v);  a1 : J.TS z s t (3 * (4 * a + v) + 0) = size z s t 0 a (v / 2) (v % 2)
  --> a3 : (4 * a + v) / 4 = a ∧ (4 * a + v) / 2 % 2 = v / 2 ∧ (4 * a + v) % 2 = v % 2
  --> a2 : ∀ y < size z s t 0 a (v / 2) (v % 2), J.Pg z s t ((B 0 (4 * a + v) + y) / 4096 * 4 + 0) = 4 * a + v
  --> a4 : ∀ v_1 ≤ 4 * nAr t, 4 * a + v < v_1 → B 0 (4 * a + v) + size z s t 0 a (v / 2) (v % 2) ≤ B 0 v_1
  have p1 := pos_eq hi hb
  --> p1 : have y := b * nX z + (nX z - 1 - i); y / nX z = b ∧ nX z - 1 - y % nX z = i ∧ y < wid z t a * nX z
  have p2 := pos_eq hb hi
  --> p2 : have y := i * wid z t a + (wid z t a - 1 - b); y / wid z t a = i ∧ wid z t a - 1 - y % wid z t a = b ∧ y < nX z * wid z t a
  have hy : pos z t a i b < size z s t 0 a (v / 2) (v % 2) := by
    have := @pos_eq (dNh z s t a) i _ _ hb
    --> this : i < dNh z s t a → have y := i * wid z t a + (wid z t a - 1 - b); y / wid z t a = i ∧ wid z t a - 1 - y % wid z t a = b ∧ y < dNh z s t a * wid z t a
    clear * - this p1 p2 hv
    rw [size, if_pos rfl, if_pos (by omega), pos, J.Li]
    --> ⊢ ((if md = 5 then i else b) * if md = 5 then wid z t a else nX z) + ((if md = 5 then wid z t a else nX z) - 1 - if md = 5 then b else i) < (if (md = 0 ∨ md ≠ 5 ∧ 0 < dNh z s t a) ∨ v / 2 = 1 then nX z else dNh z s t a) * wid z t a
    rw [mul_comm (wid ..)] at p1
    --> p1 : have y := b * nX z + (nX z - 1 - i); y / nX z = b ∧ nX z - 1 - y % nX z = i ∧ y < nX z * wid z t a
    split_ifs <;> dsimp only at this p1 p2 <;> omega
  specialize a2 _ hy
  --> a2 : J.Pg z s t ((B 0 (4 * a + v) + pos z t a i b) / 4096 * 4 + 0) = 4 * a + v
  intro e
  --> e : ℕ
  --> ⊢ R.M e < 2 ^ 64 ∧ R.M e = J.entry d z s t R.M e a (v / 2) (v % 2) (pos z t a i b) md i b ∧ (e - J.x z s t e = k * sz ∧ e / sz = k) ∧ 65536 ≤ e ∧ ∀ w ≤ 4 * nAr t, 4 * a + v < w → e < k * sz + B 0 w
  have l := (Nat.add_lt_add_left hy _).trans_le (a4 _ le_rfl (by omega))
  --> l : B 0 (4 * a + v) + pos z t a i b < B 0 (4 * nAr t)
  have ee : e = _ := adr.eq_1 ..
  --> ee : e = k * sz + pos z t a i b + B 0 (4 * a + v)
  clear_value e
  obtain ⟨d1, d2⟩ := (Nat.div_mod_unique (a := e) (b := sz) (d := k) l.pos).2 ⟨by rw [ee]; ring, l⟩
  --> d1 : e / sz = k;  d2 : e % sz = B 0 (4 * a + v) + pos z t a i b
  have := (OK).1 e (Nat.lt_mul_of_div_lt (by rwa [d1, R.eK]) l.pos)
  --> this : R.M e ≤ 18446744073709551615
  refine ⟨Nat.lt_succ_of_le this, ?_, ⟨by rw [J.x, d2]; omega using ee, d1⟩, by omega using ee a0, fun w x y => by specialize a4 w x y; /-> w : ℕ;  a4 : B 0 (4 * a + v) + size z s t 0 a (v / 2) (v % 2) ≤ B 0 w;  x : w ≤ 4 * nAr t;  y : 4 * a + v < w -/ omega using a4 ee hy⟩
  --> ⊢ R.M e = J.entry d z s t R.M e a (v / 2) (v % 2) (pos z t a i b) md i b
  simp only [R.eM e, J.Mem, ← J.B.eq_1, J.Md, J.x, d2, a2, a1, a3, Nat.add_sub_cancel_left, hy, if_true, J.wordAt, ite_eq_right_iff.2 (pair_eq (d := d) (lo := v % 2) (y := pos z t a i b))]
  --> ⊢ J.entry d z s t R.M e a (v / 2) (v % 2) (pos z t a i b) md (if md = 5 then pos z t a i b / J.Li z t a else J.Li z t a - 1 - pos z t a i b % J.Li z t a) (if md = 5 then J.Li z t a - 1 - pos z t a i b % J.Li z t a else pos z t a i b / J.Li z t a) = …
  apply congrArg₂ <;> split_ifs with h <;> simp only [pos, J.Li, h, if_true, if_false, p1.1, p1.2, p2.1, p2.2]

#yield
lemma hi_le : R.M (R.adr k a i b 2) ≤ 2 ^ 61 ∧ R.M (R.adr k a i b 2) = if md = 0 then input d z s t k a i b else
    J.head z s t R.M (R.adr k a i b 2) a (pos z t a i b) md i b := by
  obtain ⟨l, e, x, -⟩ := R.word hk ha hi hb 2 (by omega)
  --> l : R.M (R.adr k a i b 2) < 2 ^ 64
  --> e : R.M (R.adr k a i b 2) = J.entry d z s t R.M (R.adr k a i b 2) a (2 / 2) (2 % 2) (pos z t a i b) md i b
  --> x : R.adr k a i b 2 - J.x z s t (R.adr k a i b 2) = k * sz ∧ R.adr k a i b 2 / sz = k
  rw [J.entry, if_neg (by simp), x.2] at e
  --> e : R.M (R.adr k a i b 2) = cap (if md = 0 then input d z s t k a i b else J.head z s t R.M (R.adr k a i b 2) a (pos z t a i b) md i b)
  generalize ite (α := ℕ) (md = 0) _ _ = y at e ⊢
  --> y : ℕ;  e : R.M (R.adr k a i b 2) = cap y
  --> ⊢ R.M (R.adr k a i b 2) ≤ 2 ^ 61 ∧ R.M (R.adr k a i b 2) = y
  rw [cap] at e
  --> e : R.M (R.adr k a i b 2) = if y ≤ 2305843009213693952 then y else 9223372036854775808 * 4
  split_ifs at e <;> omega

#yield
lemma old (v) (hv : v = 1 ∨ v = 2) (h : i < dNh z s t a) :
    J.old R.M (R.adr k a i b v) (k * sz + B 0 (4 * a) + pos z t a i b) = R.M (R.adr k a i b 0) := by
  have := (R.word hk ha hi hb 0 (by omega)).2.2.2.2 (4 * a + v)
  --> this : 4 * a + v ≤ 4 * nAr t → 4 * a + 0 < 4 * a + v → R.adr k a i b 0 < k * sz + B 0 (4 * a + v)
  rw [J.old]
  --> ⊢ (if k * sz + B 0 (4 * a) + pos z t a i b < R.adr k a i b v then R.M … else 0) = R.M (R.adr k a i b 0)
  unfold adr at this ⊢
  --> this : 4 * a + v ≤ 4 * nAr t → 4 * a + 0 < 4 * a + v → k * sz + pos z t a i b + B 0 (4 * a + 0) < k * sz + B 0 (4 * a + v)
  --> ⊢ (if … < k * sz + pos z t a i b + B 0 (4 * a + v) then … else 0) = R.M (k * sz + pos z t a i b + B 0 (4 * a + 0))
  rw [add_zero] at this ⊢
  --> this : 4 * a + v ≤ 4 * nAr t → 4 * a < 4 * a + v → k * sz + pos z t a i b + B 0 (4 * a) < k * sz + B 0 (4 * a + v)
  --> ⊢ … = R.M (k * sz + pos z t a i b + B 0 (4 * a))
  rw [if_pos (by omega), add_right_comm]

#yield
lemma lo_eq (h : (md = 0 ∨ md ≠ 5 ∧ 0 < dNh z s t a) ∨ i < dNh z s t a) :
    R.M (R.adr k a i b 1) = if i < dNh z s t a then low (R.M (R.adr k a i b 0)) (eL z s t a i) (eG z s t a i) else 0 := by
  rw [(R.word hk ha hi hb 1 (by omega)).2.1, J.entry, if_pos (by simp)]
  --> ⊢ (if i < J.Nh z s t a then if 1 % 2 = 0 then J.accW z s t R.M (R.adr k a i b 1) a md i b else low (J.old R.M (R.adr k a i b 1) (R.adr k a i b 1 - J.x z s t (R.adr k a i b 1) + B 0 (4 * a) + pos z t a i b)) (J.XL z s t a i) (J.XE z s t a i) else 0) = …
  exact ite_congr rfl (fun h => by rw [if_neg (by simp), (R.word hk ha hi hb 1 (by omega)).2.2.1.1, R.old hk ha hi hb 1 (by simp) h, J.XL, J.XE]) fun _ => rfl

#yield
omit hk ha hi hb in
lemma val_eq : J.val z s t R.M k a i b * 2 ^ eS z s t a i =
    R.M (R.adr k a i b 2) - 2 ^ 60 + (if (md = 0 ∨ md ≠ 5 ∧ 0 < dNh z s t a) ∨ i < dNh z s t a then R.M (R.adr k a i b 1) else 0 : ℕ) / 2 ^ 48 := by
  simp only [J.val, P2, adr, J.Nh, pos]
  norm_num

#yield
lemma stored : Floor (R.M (R.adr k a i b 2)) (J.val z s t R.M k a i b * 2 ^ eS z s t a i + 2 ^ 60) := by
  rw [R.val_eq]
  --> ⊢ Floor (R.M (R.adr k a i b 2)) (↑(R.M (R.adr k a i b 2)) - 2 ^ 60 + ↑(if (md = 0 ∨ md ≠ 5 ∧ 0 < dNh z s t a) ∨ i < dNh z s t a then R.M (R.adr k a i b 1) else 0) / 2 ^ 48 + 2 ^ 60)
  split_ifs with h
  swap; /-> h : ¬((md = 0 ∨ md ≠ 5 ∧ 0 < dNh z s t a) ∨ i < dNh z s t a)  ⊢ Floor (R.M (R.adr k a i b 2)) (↑(R.M (R.adr k a i b 2)) - 2 ^ 60 + ↑0 / 2 ^ 48 + 2 ^ 60) -/ simp [Floor]
  --> h : (md = 0 ∨ md ≠ 5 ∧ 0 < dNh z s t a) ∨ i < dNh z s t a
  --> ⊢ Floor (R.M (R.adr k a i b 2)) (↑(R.M (R.adr k a i b 2)) - 2 ^ 60 + ↑(R.M (R.adr k a i b 1)) / 2 ^ 48 + 2 ^ 60)
  have : R.M (R.adr k a i b 1) ≤ 2 ^ 48 := by
    rw [R.lo_eq hk ha hi hb h]
    --> ⊢ (if i < dNh z s t a then low (R.M (R.adr k a i b 0)) (eL z s t a i) (eG z s t a i) else 0) ≤ 2 ^ 48
    split_ifs
    --> h✝ : i < dNh z s t a  ⊢ low (R.M (R.adr k a i b 0)) (eL z s t a i) (eG z s t a i) ≤ 2 ^ 48
    exacts [low_le _ _ _ (min_le_right ..), Nat.zero_le _]
  rify at this
  --> this : ↑(R.M (R.adr k a i b 1)) ≤ 2 ^ 48
  constructor <;> linarith [(R.M (R.adr k a i b 1)).cast_nonneg (α := ℝ)]

variable [HF]

#yield
lemma half (hp : p < nP z md) (eu : pU md p = u) (he : k * sz + B 0 (4 * a) ≤ e) {h f l : ℕ} {N : ℝ}
    (eh : k * sz + pC md i b p (pM b) (pB b) * J.SC z t a + J.SB z s t (2 * a + u) = h)
    (ef : k * sz + pC md i b p (pM b) (pB b) * J.SC z t a + J.SF z s t (2 * a + u) = f)
    (el : 2 * (J.LR z s t (36 * i + a) + pL md b p (pM b) (pB b)) = l) (hN : dMx z (fam t a u) (if md = 6 then 0 else i) ≤ N) :
    (65535 ≤ h ∧ h < e) ∧ ∃ S : ℕ → ℝ, 2 ^ eA z s t a i * R.part k a i b p = S 0 - S 1 ∧ ∀ ε < 2,
      let m := J.Ls z s t (B 2 (4 * a + 2 * u) + l + ε)
      let n := J.Ls z s t (B 2 (4 * a + 2 * u + 1) + l + ε)
      let x := S ε + J.total z s t m / 16 - dots z s t R.M e m h
      |(if i < dNh z s t a then 2 ^ eL z s t a i * (x - (J.rem z s t R.M e m h + dots z s t R.M e m f) / 2 ^ 48) +
        J.total z s t n / 16 - dots z s t R.M e n h else x) - 3 * N| ≤ 3.5 * N + 1 := by
  have hu : u < nU md ∧ u < 2 := by clear * - hp eu; grind only [nU, nP, pU]
  obtain ⟨c1, c2, c3, c4, c5, c6⟩ := (ite_ne_right_iff.1 ((OK).2.2.2.1 a ha u hu.1)).1
  --> c1 : src t a u < a;  c2 : fam t a u < 14;  c3 : nC z (fam t a u) = J.SC z t a
  --> c4 : J.Li z t (src t a u) = J.SC z t a
  --> c5 : ∀ b < wid z t a, ∀ p < nP z md, pL md b p (pM b) (pB b) < nM z (fam t a u) ∧ pC md 0 b p (pM b) (pB b) < wid z t (src t a u) ∧ pU md p < nU md
  --> c6 : if md = 6 then mode t (src t a u) = 5 ∧ (12 ≤ fam t a u ∧ nR z (fam t a u) = 2 ∧ dMx z (fam t a u) 1 ≤ dMx z (fam t a u) 0) ∧ J.Nh z s t a ≤ J.Nh z s t (src t a u) ∧ ∀ i < nX z, eS z s t (src t a u) i = eA z s t a i + 2 + 25 * lw z s t a i else mode t (src t a u) ≠ 5 ∧ nR z (fam t a u) = nX z ∧ nM z (fam t a u) = J.SL z t a ∧ (J.Nh z s t a = 0 ∨ mode t (src t a u) = 0 ∨ 0 < J.Nh z s t (src t a u))
  obtain ⟨c5, c7, -⟩ := c5 b hb p hp
  --> c5 : pL md b p (pM b) (pB b) < nM z (fam t a u);  c7 : pC md 0 b p (pM b) (pB b) < wid z t (src t a u)
  rw [part, eu]
  --> ⊢ (65535 ≤ h ∧ h < e) ∧ ∃ S, 2 ^ eA z s t a i * ∑ j ∈ range (nC z (fam t a u)), ent z (sid s t a u) (fam t a u) (if md = 6 then 0 else i) (pL md b p (pM b) (pB b)) j * J.val z s t R.M k (src t a u) (if md = 6 then i else j) (if md = 6 then j else pC md i b p (pM b) (pB b)) = S 0 - S 1 ∧ …
  simp only [J.SB, J.SF, show (2 * a + u) / 2 = a ∧ (2 * a + u) % 2 = u by omega using hu] at eh ef
  --> eh : k * sz + pC md i b p (pM b) (pB b) * J.SC z t a + (B 0 (4 * src t a u + 2) + (J.SC z t a - 1)) = h
  --> ef : k * sz + pC md i b p (pM b) (pB b) * J.SC z t a + (B 0 (4 * src t a u + 1) + (J.SC z t a - 1)) = f
  simp only [J.Nh] at c6
  --> c6 : if md = 6 then mode t (src t a u) = 5 ∧ … ∧ dNh z s t a ≤ dNh z s t (src t a u) ∧ … else mode t (src t a u) ≠ 5 ∧ nR z (fam t a u) = nX z ∧ nM z (fam t a u) = J.SL z t a ∧ (dNh z s t a = 0 ∨ mode t (src t a u) = 0 ∨ 0 < dNh z s t (src t a u))
  obtain ⟨I, eI, hI, eL', eD, eT⟩ : ∃ I, (code z (sid s t a u) (fam t a u) (if md = 6 then 0 else i) = code z (sid s t a u) (fam t a u) I ∧
      dMx z (fam t a u) I ≤ dMx z (fam t a u) (if md = 6 then 0 else i)) ∧ (I < nR z (fam t a u) ∧ (i < dNh z s t a → I ≤ i ∧ I < nR z (fam t a u) - if md = 6 then 1 else 0)) ∧
      J.LR z s t (36 * i + a) = I * nM z (fam t a u) ∧ cD z s t a I + 1600 * lw z s t a i = cD z s t a (if md = 6 then 0 else i) ∧ cT z s t a I = cT z s t a i := by
    simp only [J.LR, flat ha, Nat.mod_eq_of_lt ha]
    --> ⊢ ∃ I, … ∧ … ∧ i * J.SL z t a + lw z s t a i * nA z = I * nM z (fam t a u) ∧ …
    split_ifs at c6 ⊢ with h
    swap; use i; simp [c6, hi, lw, h]
    --> eh : k * sz + pC md i b p (pM b) (pB b) * J.SC z t a + (B 0 (4 * src t a u + 2) + (J.SC z t a - 1)) = h✝
    --> h : md = 6
    --> c6 : mode t (src t a u) = 5 ∧ (12 ≤ fam t a u ∧ nR z (fam t a u) = 2 ∧ dMx z (fam t a u) 1 ≤ dMx z (fam t a u) 0) ∧ dNh z s t a ≤ dNh z s t (src t a u) ∧ ∀ i < nX z, eS z s t (src t a u) i = eA z s t a i + 2 + 25 * lw z s t a i
    --> ⊢ ∃ I, (code z (sid s t a u) (fam t a u) 0 = code z (sid s t a u) (fam t a u) I ∧ dMx z (fam t a u) I ≤ dMx z (fam t a u) 0) ∧ (I < nR z (fam t a u) ∧ (i < dNh z s t a → I ≤ i ∧ I < nR z (fam t a u) - 1)) ∧ … ∧ cD z s t a I + 1600 * lw z s t a i = cD z s t a 0 ∧ cT z s t a I = cT z s t a i
    use lw z s t a i
    --> ⊢ (code z (sid s t a u) (fam t a u) 0 = code z (sid s t a u) (fam t a u) (lw z s t a i) ∧ dMx z (fam t a u) (lw z s t a i) ≤ dMx z (fam t a u) 0) ∧ (lw z s t a i < nR z (fam t a u) ∧ (i < dNh z s t a → lw z s t a i ≤ i ∧ lw z s t a i < nR z (fam t a u) - 1)) ∧ … = lw z s t a i * nM z (fam t a u) ∧ cD z s t a (lw z s t a i) + 1600 * lw z s t a i = cD z s t a 0 ∧ cT z s t a (lw z s t a i) = cT z s t a i
    replace c6 := c6.2.1
    --> c6 : 12 ≤ fam t a u ∧ nR z (fam t a u) = 2 ∧ dMx z (fam t a u) 1 ≤ dMx z (fam t a u) 0
    have l : lw z s t a i = 0 ∨ lw z s t a i = 1 ∧ ¬i < dNh z s t a := by clear * -; unfold lw; /-> ⊢ (if md ≠ 6 ∨ i < dNh z s t a then 0 else dE z s t a i / 256 % 2) = 0 ∨ (if md ≠ 6 ∨ i < dNh z s t a then 0 else dE z s t a i / 256 % 2) = 1 ∧ ¬i < dNh z s t a -/ split_ifs <;> omega
    refine ⟨⟨?_, ?_⟩, ?_⟩
    --> ⊢ code z (sid s t a u) (fam t a u) 0 = code z (sid s t a u) (fam t a u) (lw z s t a i)
    · obtain e | e : fam t a u = 12 ∨ fam t a u = 13 := by omega using c6 c2
      all_goals rw [e]; rfl
    --> ⊢ dMx z (fam t a u) (lw z s t a i) ≤ dMx z (fam t a u) 0
    all_goals obtain l | l := l <;> simp [c6, J.SL, cD, cT, h, l, nM]
  obtain ⟨ξ, hξ⟩ : ∃ ξ : ℕ → ℝ, ∀ j < nC z (fam t a u), (65535 ≤ h - j ∧ h - j < e) ∧ (R.M (h - j) ≤ 2 ^ 61 ∧ Floor (R.M (h - j)) (ξ j + 2 ^ 60)) ∧
      (i < dNh z s t a → (65535 ≤ f - j ∧ f - j < e) ∧ ξ j = R.M (h - j) - 2 ^ 60 + R.M (f - j) / 2 ^ 48) ∧
      2 ^ (cD z s t a I / 64) / 2 ^ cY z s t a u j * ξ j / 2 ^ 64 = 2 ^ eA z s t a i * ulp z (fam t a u) *
        J.val z s t R.M k (src t a u) (if md = 6 then i else j) (if md = 6 then j else pC md i b p (pM b) (pB b)) := by
    refine ⟨fun j => J.val z s t R.M k (src t a u) (if md = 6 then i else j) (if md = 6 then j else pC md i b p (pM b) (pB b)) *
      2 ^ eS z s t (src t a u) (if md = 6 then i else j), fun j hj => ?_⟩
    --> j : ℕ;  hj : j < nC z (fam t a u)  ⊢ (long)
    beta_reduce
    generalize e1 : (if md = 6 then i else j) = i', e2 : (if md = 6 then j else pC md i b p (pM b) (pB b)) = b'
    --> i' b' : ℕ;  e1 : (if md = 6 then i else j) = i'
    --> e2 : (if md = 6 then j else pC md i b p (pM b) (pB b)) = b'
    --> ⊢ (65535 ≤ h - j ∧ h - j < e) ∧ (R.M (h - j) ≤ 2 ^ 61 ∧ Floor (R.M (h - j)) (J.val z s t R.M k (src t a u) i' b' * 2 ^ eS z s t (src t a u) i' + 2 ^ 60)) ∧ (i < dNh z s t a → (65535 ≤ f - j ∧ f - j < e) ∧ J.val z s t R.M k (src t a u) i' b' * 2 ^ eS z s t (src t a u) i' = …) ∧ … * (J.val z s t R.M k (src t a u) i' b' * 2 ^ eS z s t (src t a u) i') / 2 ^ 64 = … * J.val z s t R.M k (src t a u) i' b'
    obtain ⟨g1, g2, g3, g4⟩ : i' < nX z ∧ b' < wid z t (src t a u) ∧ (i < dNh z s t a → (mode t (src t a u) = 0 ∨ mode t (src t a u) ≠ 5 ∧ 0 < dNh z s t (src t a u)) ∨ i' < dNh z s t (src t a u)) ∧
        pos z t (src t a u) i' b' = pC md i b p (pM b) (pB b) * J.SC z t a + (J.SC z t a - 1 - j) := by
      have := J.Li.eq_1 z t (src t a u)
      --> this : J.Li z t (src t a u) = if mode t (src t a u) = 5 then wid z t (src t a u) else nX z
      have : md < 7 := by unfold mode ins; simp only [apply_ite (· % 10 < 7), Nat.reduceMod, Nat.reduceLT, ite_self]
      rw [pos, c4]
      --> ⊢ i' < nX z ∧ b' < wid z t (src t a u) ∧ … ∧ (if mode t (src t a u) = 5 then i' else b') * J.SC z t a + (J.SC z t a - 1 - if mode t (src t a u) = 5 then b' else i') = …
      clear eh ef el eL' eD eT eI hI he hN hu hp
      split_ifs at c6 <;> grind only [pC]
    have w (v hv) := (R.word hk (c1.trans ha) g1 g2 v hv).2.2.2.imp (le_trans (a := 65535) (by simp)) (· (4 * a) (by omega using ha) (by omega using c1 hv) |>.trans_le he)
    --> w : ∀ (v : ℕ), v = 2 ∨ v < 2 ∧ ((mode t (src t a u) = 0 ∨ mode t (src t a u) ≠ 5 ∧ 0 < dNh z s t (src t a u)) ∨ i' < dNh z s t (src t a u)) → 65535 ≤ R.adr k (src t a u) i' b' v ∧ R.adr k (src t a u) i' b' v < e
    rw [show h - j = R.adr k (src t a u) i' b' 2 by rw [adr]; omega using eh g4 hj c3, show f - j = R.adr k (src t a u) i' b' 1 by rw [adr]; /-> ⊢ f - j = k * sz + pos z t (src t a u) i' b' + B 0 (4 * src t a u + 1) -/ omega using ef g4 hj c3]
    --> ⊢ (65535 ≤ R.adr k (src t a u) i' b' 2 ∧ R.adr k (src t a u) i' b' 2 < e) ∧ (R.M (R.adr k (src t a u) i' b' 2) ≤ 2 ^ 61 ∧ Floor (R.M (R.adr k (src t a u) i' b' 2)) …) ∧ (i < dNh z s t a → (65535 ≤ R.adr k (src t a u) i' b' 1 ∧ R.adr k (src t a u) i' b' 1 < e) ∧ … = ↑(R.M (R.adr k (src t a u) i' b' 2)) - 2 ^ 60 + ↑(R.M (R.adr k (src t a u) i' b' 1)) / 2 ^ 48) ∧ …
    refine ⟨w 2 (.inl rfl), ⟨(R.hi_le hk (c1.trans ha) g1 g2).1, R.stored hk (c1.trans ha) g1 g2⟩,
      fun h => ⟨w 1 (.inr ⟨one_lt_two, g3 h⟩), by rw [R.val_eq, if_pos (g3 h)]⟩, ?_⟩
    --> ⊢ 2 ^ (cD z s t a I / 64) / 2 ^ cY z s t a u j * (J.val z s t R.M k (src t a u) i' b' * 2 ^ eS z s t (src t a u) i') / 2 ^ 64 = 2 ^ eA z s t a i * ulp z (fam t a u) * J.val z s t R.M k (src t a u) i' b'
    have : cD z s t a I / 64 + eS z s t (src t a u) i' + ex z (fam t a u) = eA z s t a i + cY z s t a u j + 64 := by
      have := @eL_le z s t a i
      --> this : eL z s t a i ≤ 44
      clear * - this c6 e1 g1 eD
      generalize cD z s t a I = x at *
      --> x : ℕ;  eD : x + 1600 * lw z s t a i = cD z s t a (if md = 6 then 0 else i)
      --> ⊢ x / 64 + eS z s t (src t a u) i' + ex z (fam t a u) = eA z s t a i + cY z s t a u j + 64
      split_ifs at c6 e1 eD with h <;> subst e1 <;> simp only [cD, cY, h, ne_eq, not_true, false_and, ↓reduceIte] at eD ⊢
      --> h : md = 6
      --> c6 : mode t (src t a u) = 5 ∧ (12 ≤ fam t a u ∧ nR z (fam t a u) = 2 ∧ dMx z (fam t a u) 1 ≤ dMx z (fam t a u) 0) ∧ dNh z s t a ≤ dNh z s t (src t a u) ∧ ∀ i < nX z, eS z s t (src t a u) i = eA z s t a i + 2 + 25 * lw z s t a i
      --> g1 : i < nX z;  eD : x + 1600 * lw z s t a i = 4012
      --> ⊢ x / 64 + eS z s t (src t a u) i + ex z (fam t a u) = eA z s t a i + (ex z (fam t a u) + 0) + 64
      · have := c6.2.2.2 i g1; /-> this : eS z s t (src t a u) i = eA z s t a i + 2 + 25 * lw z s t a i -/ omega
      --> h : ¬md = 6
      --> c6 : mode t (src t a u) ≠ 5 ∧ nR z (fam t a u) = nX z ∧ nM z (fam t a u) = J.SL z t a ∧ (dNh z s t a = 0 ∨ mode t (src t a u) = 0 ∨ 0 < dNh z s t (src t a u))
      --> g1 : j < nX z;  eD : x + 1600 * lw z s t a i = (eA z s t a i + 64) * 64 + eL z s t a i
      --> ⊢ x / 64 + eS z s t (src t a u) j + ex z (fam t a u) = eA z s t a i + (ex z (fam t a u) + if ¬False ∧ j < nX z then eS z s t (src t a u) j else 0) + 64
      rw [lw, if_pos (.inl h)] at eD
      --> eD : x + 1600 * 0 = (eA z s t a i + 64) * 64 + eL z s t a i
      rw [if_pos ⟨not_false, g1⟩]; /-> ⊢ … = eA z s t a i + (ex z (fam t a u) + eS z s t (src t a u) j) + 64 -/ omega
    replace := congrArg ((2 : ℝ) ^ ·) this
    --> this : 2 ^ (… + ex z (fam t a u)) = 2 ^ (eA z s t a i + cY z s t a u j + 64)
    simp only [pow_add] at this
    --> this : 2 ^ (cD z s t a I / 64) * 2 ^ eS z s t (src t a u) i' * 2 ^ ex z (fam t a u) = 2 ^ eA z s t a i * 2 ^ cY z s t a u j * 2 ^ 64
    simp only [ulp, Nat.cast_ofNat]
    --> ⊢ … = 2 ^ eA z s t a i * (1 / 2 ^ ex z (fam t a u)) * J.val z s t R.M k (src t a u) i' b'
    field_simp
    --> ⊢ 2 ^ (cD z s t a I / 64) * J.val z s t R.M k (src t a u) i' b' * 2 ^ eS z s t (src t a u) i' * 2 ^ ex z (fam t a u) = 2 ^ cY z s t a u j * J.val z s t R.M k (src t a u) i' b' * 2 ^ 64 * 2 ^ eA z s t a i
    linear_combination J.val z s t R.M k (src t a u) i' b' * this
  obtain ⟨z1, -, z2, -⟩ := hξ 0 (by rw [nC, Tr]; /-> ⊢ 0 < if fam t a u < 12 then nX z else if nA z = 0 then 0 else Tr (nA z - 1) + nA z -/ simp [nX, nA, apply_ite])
  --> z1 : 65535 ≤ h - 0 ∧ h - 0 < e
  --> z2 : i < dNh z s t a → (65535 ≤ f - 0 ∧ f - 0 < e) ∧ ξ 0 = ↑(R.M (h - 0)) - 2 ^ 60 + ↑(R.M (f - 0)) / 2 ^ 48
  simp only [Nat.sub_zero] at z1 z2
  --> z1 : 65535 ≤ h ∧ h < e
  --> z2 : i < dNh z s t a → (65535 ≤ f ∧ f < e) ∧ ξ 0 = ↑(R.M h) - 2 ^ 60 + ↑(R.M f) / 2 ^ 48
  let r := Numerics.row z (sid s t a u) (fam t a u) I (pL md b p (pM b) (pB b))
  refine ⟨z1, fun ε => lsum (r ε) (fun q k => Vl q k * 2 ^ (cD z s t a I / 64) / 2 ^ cY z s t a u (Jx q k) * ξ (Jx q k)) / 2 ^ 64, ?_, fun ε hε => ?_⟩
  --> ⊢ … = (fun ε => (lsum (r ε) fun q k => ↑(Vl q k) * 2 ^ (cD z s t a I / 64) / 2 ^ cY z s t a u (Jx q k) * ξ (Jx q k)) / 2 ^ 64) 0 - (fun ε => (lsum (r ε) fun q k => ↑(Vl q k) * 2 ^ (cD z s t a I / 64) / 2 ^ cY z s t a u (Jx q k) * ξ (Jx q k)) / 2 ^ 64) 1
  · simp only [lsum, ← VL.eq_1, ← JJ.eq_1, eI]
    --> ⊢ … = (∑ x ∈ range (4 * Ln (r 0)), ↑(VL (r 0) x) * 2 ^ (cD z s t a I / 64) / 2 ^ cY z s t a u (JJ (r 0) x) * ξ (JJ (r 0) x)) / 2 ^ 64 - (∑ x ∈ range (4 * Ln (r 1)), ↑(VL (r 1) x) * 2 ^ (cD z s t a I / 64) / 2 ^ cY z s t a u (JJ (r 1) x) * ξ (JJ (r 1) x)) / 2 ^ 64
    have sp (ε h) := sparse (e := ε) (F0 := by simp) R.hz (R.side (a := a) (u := u)) c2 hI.1 c5 h fun m j => m * 2 ^ (cD z s t a I / 64) / 2 ^ cY z s t a u j * ξ j
    rw [sp 0 two_pos, sp 1 one_lt_two, ← sub_div, ← sum_sub_distrib, sum_div, mul_sum]
    refine sum_congr rfl fun j hj => ?_
    --> j : ℕ;  hj : j ∈ range (nC z (fam t a u))
    --> ⊢ 2 ^ eA z s t a i * (… * …) = (↑(mag (code z (sid s t a u) (fam t a u) I (pL md b p (pM b) (pB b)) j) 0) * 2 ^ (cD z s t a I / 64) / 2 ^ cY z s t a u j * ξ j - ↑(mag (code z (sid s t a u) (fam t a u) I (pL md b p (pM b) (pB b)) j) 1) * 2 ^ (cD z s t a I / 64) / 2 ^ cY z s t a u j * ξ j) / 2 ^ 64
    rw [ent, eI.1, (mag_add _).2.2]
    generalize code _ _ _ _ _ _ = c
    --> c : ℕ
    --> ⊢ 2 ^ eA z s t a i * ((↑(mag c 0) - ↑(mag c 1)) * ulp z (fam t a u) * …) = (↑(mag c 0) * 2 ^ (cD z s t a I / 64) / 2 ^ cY z s t a u j * ξ j - ↑(mag c 1) * 2 ^ (cD z s t a I / 64) / 2 ^ cY z s t a u j * ξ j) / 2 ^ 64
    linear_combination (mag c 1 - mag c 0 : ℝ) * (hξ j (mem_range.1 hj)).2.2.2
  --> ε : ℕ;  hε : ε < 2
  --> ⊢ let m := …; let n := …; let x := (fun ε => (lsum (r ε) fun q k => ↑(Vl q k) * 2 ^ (cD z s t a I / 64) / 2 ^ cY z s t a u (Jx q k) * ξ (Jx q k)) / 2 ^ 64) ε + ↑(J.total z s t m) / 16 - ↑(dots z s t R.M e m h); …
  obtain ⟨l1, l2, l3, -⟩ := listed R.hz (R.side (a := a) (u := u)) c2 hI.1 c5 hε
  --> l1 : Ln (row z (sid s t a u) (fam t a u) I (pL md b p (pM b) (pB b)) ε) ≤ dMx z (fam t a u) I
  --> l2 : dMx z (fam t a u) I < 4096
  --> l3 : ∀ t_1 < 4 * Ln (row z (sid s t a u) (fam t a u) I (pL md b p (pM b) (pB b)) ε), Ro (Pt (row z (sid s t a u) (fam t a u) I (pL md b p (pM b) (pB b)) ε) + t_1 / 4) % 4096 = I ∧ JJ (row z (sid s t a u) (fam t a u) I (pL md b p (pM b) (pB b)) ε) t_1 < nC z (fam t a u)
  have sg (lo) (hl : lo = 0 ∨ lo = 1 ∧ i < dNh z s t a) := R.seg (lo := lo) (y := l + ε) (r := r ε)
    (α := fun q k => cof (Vl q k) (cD z s t a I) (cY z s t a u (Jx q k)) (cT z s t a i) lo) ha hu.2 (by omega using hl) (by
      --> lo : ℕ;  hl : lo = 0 ∨ lo = 1 ∧ i < dNh z s t a  ⊢ l + ε < nL z s t a u lo
      grw [nL, if_pos hu.1, ← show I + 1 ≤ ite (lo = 0) (nR z (fam t a u)) (min (nR z (fam t a u) - if md = 6 then 1 else 0) (dNh z s t a)) by
        clear * - hl hI; generalize ite (md = 6) 1 0 = x at *; /-> x : ℕ;  hI : I < nR z (fam t a u) ∧ (i < dNh z s t a → I ≤ i ∧ I < nR z (fam t a u) - x)  ⊢ I + 1 ≤ if lo = 0 then nR z (fam t a u) else min (nR z (fam t a u) - x) (dNh z s t a) -/ split_ifs <;> omega]
      --> ⊢ l + ε < (I + 1) * nM z (fam t a u) * 2
      linarith only [el, eL', c5, hε]) (by simp only [r, Numerics.row, r0]; linarith only [el, eL']) (l1.trans_lt l2) fun b hb k => by
      --> hk : k✝ < K;  hb✝ : b✝ < wid z t a;  he : k✝ * sz + B 0 (4 * a) ≤ e
      --> el : 2 * (J.LR z s t (36 * i + a) + pL md b✝ p (pM b✝) (pB b✝)) = l
      --> c5 : pL md b✝ p (pM b✝) (pB b✝) < nM z (fam t a u)
      --> c7 : pC md 0 b✝ p (pM b✝) (pB b✝) < wid z t (src t a u)
      --> eh : k✝ * sz + pC md i b✝ p (pM b✝) (pB b✝) * J.SC z t a + (B 0 (4 * src t a u + 2) + (J.SC z t a - 1)) = h
      --> ef : k✝ * sz + pC md i b✝ p (pM b✝) (pB b✝) * J.SC z t a + (B 0 (4 * src t a u + 1) + (J.SC z t a - 1)) = f
      --> hξ : ∀ j < nC z (fam t a u), (65535 ≤ h - j ∧ h - j < e) ∧ … ∧ … ∧ … = … * J.val z s t R.M k✝ (src t a u) (if md = 6 then i else j) (if md = 6 then j else pC md i b✝ p (pM b✝) (pB b✝))
      --> l1 : Ln (row z (sid s t a u) (fam t a u) I (pL md b✝ p (pM b✝) (pB b✝)) ε) ≤ dMx z (fam t a u) I
      --> l3 : ∀ t_1 < 4 * Ln (row z (sid s t a u) (fam t a u) I (pL md b✝ p (pM b✝) (pB b✝)) ε), Ro (Pt (row z (sid s t a u) (fam t a u) I (pL md b✝ p (pM b✝) (pB b✝)) ε) + t_1 / 4) % 4096 = I ∧ JJ (row z (sid s t a u) (fam t a u) I (pL md b✝ p (pM b✝) (pB b✝)) ε) t_1 < nC z (fam t a u)
      --> lo : ℕ;  hl : lo = 0 ∨ lo = 1 ∧ i < dNh z s t a;  hb : b < Ln (r ε)
      --> ⊢ cof (Vl (Pt (r ε) + b) k) (cD z s t a I) (cY z s t a u (Jx (Pt (r ε) + b) k)) (cT z s t a i) lo = cof (Vl (Pt (r ε) + b) k) (cD z s t a (Ro (Pt (r ε) + b) % 4096)) (cY z s t a u (Jx (Pt (r ε) + b) k)) (cT z s t a (Ro (Pt (r ε) + b) % 4096)) lo
      have := (l3 (4 * b) (by simpa using hb)).1
      --> this : Ro (Pt (row z (sid s t a u) (fam t a u) I (pL md b✝ p (pM b✝) (pB b✝)) ε) + 4 * b / 4) % 4096 = I
      rw [Nat.mul_div_right _ four_pos] at this
      --> this : Ro (Pt (row z (sid s t a u) (fam t a u) I (pL md b✝ p (pM b✝) (pB b✝)) ε) + b) % 4096 = I
      rw [this, eT]
  --> sg : ∀ (lo : ℕ), lo = 0 ∨ lo = 1 ∧ i < dNh z s t a → Seg z s t (J.Ls z s t (B 2 (4 * a + 2 * u + lo) + (l + ε))) (r ε) fun q k => cof (Vl q k) (cD z s t a I) (cY z s t a u (Jx q k)) (cT z s t a i) lo
  replace l1 : Ln (r ε) ≤ N := (Nat.cast_le.2 (l1.trans eI.2)).trans hN
  replace l3 (t) (h : t < 4 * Ln (r ε)) := hξ (JJ (r ε) t) (l3 t h).2
  have L := @eL_le z s t a i
  --> L : eL z s t a i ≤ 44
  have cf (q k) := cof_le (Vl q k) (cD z s t a I / 64) (cD z s t a I % 64) (cY z s t a u (Jx q k)) (cT z s t a i) (by omega using)
  simp only [Nat.div_add_mod', ← add_assoc] at sg cf ⊢
  --> sg : ∀ (lo : ℕ), lo = 0 ∨ lo = 1 ∧ i < dNh z s t a → Seg z s t (J.Ls z s t (B 2 (4 * a + 2 * u + lo) + l + ε)) (r ε) …
  --> cf : ∀ (q k : ℕ), Floor (cof (Vl q k) (cD z s t a I) (cY z s t a u (Jx q k)) 0 0) (↑(Vl q k) * 2 ^ (cD z s t a I / 64) / 2 ^ cY z s t a u (Jx q k)) ∧ Floor (cof (Vl q k) (cD z s t a I) (cY z s t a u (Jx q k)) (cT z s t a i) 1) (2 ^ (cD z s t a I % 64) * (↑(Vl q k) * 2 ^ (cD z s t a I / 64) / 2 ^ cY z s t a u (Jx q k) - ↑(cof (Vl q k) (cD z s t a I) (cY z s t a u (Jx q k)) (cT z s t a i) 0)))
  --> ⊢ (long)
  generalize r ε = r at sg l1 l3 ⊢
  --> r : ℕ;  sg : ∀ (lo : ℕ), lo = 0 ∨ lo = 1 ∧ i < dNh z s t a → Seg z s t … r …;  l1 : ↑(Ln r) ≤ N
  --> ⊢ (long)
  clear * - sg cf l1 l3 z1 z2 L eD
  have l0 := (Ln r).cast_nonneg (α := ℝ)
  --> l0 : 0 ≤ ↑(Ln r)  ⊢ (long)
  split_ifs with H
  swap
  --> H : ¬i < dNh z s t a
  --> ⊢ |(lsum r …) / 2 ^ 64 + ↑(J.total z s t (J.Ls z s t (B 2 (4 * a + 2 * u) + l + ε))) / 16 - ↑(dots z s t R.M e (J.Ls z s t (B 2 (4 * a + 2 * u) + l + ε)) h) - 3 * N| ≤ 3.5 * N + 1
  · have := (sg 0 (.inl rfl)).coarse R.M z1 (by simpa only [cT, H, and_false, if_false] using (cf · · |>.1)) (l3 · · |>.2.1)
    --> this : |(lsum r fun q k => ↑(Vl q k) * 2 ^ (cD z s t a I / 64) / 2 ^ cY z s t a u (Jx q k) * ξ (Jx q k)) / 2 ^ 64 + ↑(J.total z s t (J.Ls z s t (B 2 (4 * a + 2 * u + 0) + l + ε))) / 16 - ↑(dots z s t R.M e (J.Ls z s t (B 2 (4 * a + 2 * u + 0) + l + ε)) h) - 2.5 * ↑(Ln r)| ≤ 3 * ↑(Ln r) + 1
    rw [add_zero, abs_le] at this
    exact abs_le.2 ⟨by linarith, by linarith⟩
  --> H : i < dNh z s t a  ⊢ (long)
  rw [show cD z s t a I % 64 = eL z s t a i by
    generalize cD z s t a I = x at eD
    --> x : ℕ;  eD : x + 1600 * lw z s t a i = cD z s t a (if md = 6 then 0 else i)  ⊢ x % 64 = eL z s t a i
    by_cases h : md = 6 <;> simp only [cD, h, ↓reduceIte] at eD
    --> z1 : 65535 ≤ h✝ ∧ h✝ < e
    --> z2 : i < dNh z s t a → (65535 ≤ f ∧ f < e) ∧ ξ 0 = ↑(R.M h✝) - 2 ^ 60 + ↑(R.M f) / 2 ^ 48;  h : md = 6
    --> eD : x + 1600 * lw z s t a i = 4012
    on_goal 1 => rw [eL, if_pos H, if_pos h]
    --> ⊢ x % 64 = 44
    all_goals omega using L eD] at cf
  --> cf : ∀ (q k : ℕ), … ∧ Floor … (2 ^ eL z s t a i * …)  ⊢ (long)
  have A := (sg 1 (.inr ⟨rfl, H⟩)).coarse R.M z1 (cf · · |>.2) (l3 · · |>.2.1)
  --> A : |(lsum r fun q k => 2 ^ eL z s t a i * (↑(Vl q k) * 2 ^ (cD z s t a I / 64) / 2 ^ cY z s t a u (Jx q k) - ↑(cof (Vl q k) (cD z s t a I) (cY z s t a u (Jx q k)) (cT z s t a i) 0)) * ξ (Jx q k)) / 2 ^ 64 + ↑(J.total z s t (J.Ls z s t (B 2 (4 * a + 2 * u + 1) + l + ε))) / 16 - ↑(dots z s t R.M e (J.Ls z s t (B 2 (4 * a + 2 * u + 1) + l + ε)) h) - 2.5 * ↑(Ln r)| ≤ 3 * ↑(Ln r) + 1
  --> ⊢ (long)
  have C := (sg 0 (.inl rfl)).fine R.M z1 (z2 H).1
  rw [lsum, sum_congr rfl fun t ht => by rw [← JJ, ← ((l3 t (mem_range.1 ht)).2.2.1 H).2]] at C
  simp only [lsum, JJ, add_zero, mul_assoc (2 ^ eL z s t a i : ℝ), sub_mul, ← mul_sum, sum_sub_distrib, abs_le] at A C ⊢
  have p0 := pow_nonneg (zero_le_two (α := ℝ)) (eL z s t a i)
  --> p0 : 0 ≤ 2 ^ eL z s t a i  ⊢ (long)
  have p1 := mul_le_mul_of_nonneg_left (pow_le_pow_right₀ one_le_two L) l0
  --> p1 : ↑(Ln r) * 2 ^ eL z s t a i ≤ ↑(Ln r) * 2 ^ 44  ⊢ (long)
  exact ⟨by linarith only [A.1, mul_le_mul_of_nonneg_left C.1 p0, l1], by linarith only [A.2, mul_le_mul_of_nonneg_left C.2 p0, l0, l1, p1]⟩

#yield
lemma term (hp : p < nP z md) (he : k * sz + B 0 (4 * a) ≤ e') (ee : e' ≤ e) {o T W : ℕ}
    (eT : J.term z s t R.M e a (pU md p) (J.LR z s t (36 * i + a) + pL md b p (pM b) (pB b)) (k * sz + pC md i b p (pM b) (pB b) * J.SC z t a) o = T)
    (eW : J.termW z s t R.M e' a (pU md p) (J.LR z s t (36 * i + a) + pL md b p (pM b) (pB b)) (k * sz + pC md i b p (pM b) (pB b) * J.SC z t a) o (Pw (48 - eL z s t a i)) = W)
    (hT : T < 2 ^ 65) (hW : i < dNh z s t a → W < 2 ^ 65) :
    |(T - o + (if i < dNh z s t a then W - o else 0 : ℝ) / 2 ^ eL z s t a i) / 2 ^ eA z s t a i - (-1) ^ pU md p * R.part k a i b p| ≤ eps z s t a i := by
  obtain ⟨m0, hu⟩ : md ≠ 0 ∧ (pU md p = 0 ∨ pU md p = 1) := by clear * - hp; grind only [nU, nP, pU]
  rw [eps, if_neg m0]
  --> ⊢ … ≤ (7 * ↑(max (dMx z (fam t a 0) (if md = 6 then 0 else i)) (dMx z (fam t a 1) (if md = 6 then 0 else i))) + 6) / 2 ^ (eA z s t a i + eL z s t a i)
  generalize eN : max (dMx ..) _ = N
  --> N : ℕ
  --> eN : max (dMx z (fam t a 0) (if md = 6 then 0 else i)) (dMx z (fam t a 1) (if md = 6 then 0 else i)) = N
  --> ⊢ … ≤ (7 * ↑N + 6) / 2 ^ (eA z s t a i + eL z s t a i)
  obtain ⟨z1, S, eS, H⟩ := R.half hk ha hi hb hp rfl he rfl rfl rfl (N := N) (by obtain h | h := hu <;> simp [h, ← eN])
  --> z1 : 65535 ≤ k * sz + pC md i b p (pM b) (pB b) * J.SC z t a + J.SB z s t (2 * a + pU md p) ∧ k * sz + pC md i b p (pM b) (pB b) * J.SC z t a + J.SB z s t (2 * a + pU md p) < e'
  --> S : ℕ → ℝ;  eS : 2 ^ eA z s t a i * R.part k a i b p = S 0 - S 1
  have ed {c} (h : 65535 ≤ c ∧ c < e') (l) : dots z s t R.M e l c = dots z s t R.M e' l c := by
    simp only [dots, J.long1, J.long4, line_eq, max_eq_left h.1, h.2.not_ge, (h.2.trans_le ee).not_ge]
  suffices |2 ^ eL z s t a i * (T - o - (-1) ^ pU md p * (S 0 - S 1)) + (if i < dNh z s t a then W - o else 0 : ℝ)| ≤ 7 * N + (6 : ℝ) by
    --> this : |2 ^ eL z s t a i * (↑T - ↑o - (-1) ^ pU md p * (S 0 - S 1)) + if i < dNh z s t a then ↑W - ↑o else 0| ≤ 7 * ↑N + 6
    refine abs_scaled this ?_
    --> ⊢ (… - (-1) ^ pU md p * R.part k a i b p) * 2 ^ (eA z s t a i + eL z s t a i) = 2 ^ eL z s t a i * (↑T - ↑o - (-1) ^ pU md p * (S 0 - S 1)) + if i < dNh z s t a then ↑W - ↑o else 0
    rw [← eS, pow_add]
    --> ⊢ … * (2 ^ eA z s t a i * 2 ^ eL z s t a i) = 2 ^ eL z s t a i * (↑T - ↑o - (-1) ^ pU md p * (2 ^ eA z s t a i * R.part k a i b p)) + …
    field
  have H0 := H 0 two_pos
  have H1 := H 1 one_lt_two
  dsimp only at H0 H1
  simp only [J.term, J.termW, J.coarse, dot_eq, J.LB, ed z1, J.Of] at eT eW
  replace eT := eT ▸ dif_eq (eT.trans_lt hT)
  replace eW (h) := eW ▸ dif_eq (eW.trans_lt (hW h))
  generalize pU md p = u, _ + J.SB z s t _ = h, 2 * (_ + pL md b p (pM b) (pB b)) = l, _ + J.SF z s t _ = f at eT eW H0 H1 hu ⊢
  --> u h l f : ℕ
  --> eT : ↑T = ↑(o + (dots z s t R.M e' (J.Ls z s t (B 2 (4 * a + 2 * u) + l + u)) h + J.total z s t (J.Ls z s t (B 2 (4 * a + 2 * u) + l + (1 - u))) / 16)) - ↑(dots z s t R.M e' (J.Ls z s t (B 2 (4 * a + 2 * u) + l + (1 - u))) h + J.total z s t (J.Ls z s t (B 2 (4 * a + 2 * u) + l + u)) / 16)
  --> hu : u = 0 ∨ u = 1
  --> ⊢ |2 ^ eL z s t a i * (↑T - ↑o - (-1) ^ u * (S 0 - S 1)) + if i < dNh z s t a then ↑W - ↑o else 0| ≤ 7 * ↑N + 6
  clear * - eT eW H0 H1 hu
  generalize HAdd.hAdd (β := ℕ) (B 2 (4 * a + 2 * u) + l) = m, HAdd.hAdd (β := ℕ) (B 2 (4 * a + 2 * u + 1) + l) = n at *
  --> m n : ℕ → ℕ
  --> eT : ↑T = ↑(o + (dots z s t R.M e' (J.Ls z s t (m u)) h + J.total z s t (J.Ls z s t (m (1 - u))) / 16)) - ↑(dots z s t R.M e' (J.Ls z s t (m (1 - u))) h + J.total z s t (J.Ls z s t (m u)) / 16)
  --> eW : i < dNh z s t a → ↑W = ↑(o + (dots z s t R.M e' (J.Ls z s t (n u)) h + J.total z s t (J.Ls z s t (n (1 - u))) / 16) + J.fine z s t R.M e' (m u) (m (1 - u)) h f / Pw (48 - eL z s t a i)) - ↑(dots z s t R.M e' (J.Ls z s t (n (1 - u))) h + J.total z s t (J.Ls z s t (n u)) / 16 + J.fine z s t R.M e' (m (1 - u)) (m u) h f / Pw (48 - eL z s t a i))
  have q (l) := cast_div (J.total z s t (J.Ls z s t l)) 16
  --> q : ∀ (l : ℕ), ↑(J.total z s t (J.Ls z s t l) / 16) ≤ ↑(J.total z s t (J.Ls z s t l)) / ↑16 ∧ ↑(J.total z s t (J.Ls z s t l)) / ↑16 ≤ ↑(J.total z s t (J.Ls z s t l) / 16) + 1
  rw [Nat.cast_ofNat] at q
  --> q : ∀ (l : ℕ), … ≤ ↑(J.total z s t (J.Ls z s t l)) / 16 ∧ ↑(J.total z s t (J.Ls z s t l)) / 16 ≤ …
  by_cases H : i < dNh z s t a <;> simp only [H, if_true, if_false, abs_le] at H0 H1 ⊢
  --> H : i < dNh z s t a
  --> ⊢ -(7 * ↑N + 6) ≤ … + (↑W - ↑o) ∧ 2 ^ eL z s t a i * (↑T - ↑o - (-1) ^ u * (S 0 - S 1)) + (↑W - ↑o) ≤ 7 * ↑N + 6
  · have x (u v) := cast_div (J.fine z s t R.M e' (m u) (m v) h f) (Pw (48 - eL z s t a i))
    --> x : ∀ (u v : ℕ), ↑(J.fine z s t R.M e' (m u) (m v) h f / Pw (48 - eL z s t a i)) ≤ ↑(J.fine z s t R.M e' (m u) (m v) h f) / ↑(Pw (48 - eL z s t a i)) ∧ ↑(J.fine z s t R.M e' (m u) (m v) h f) / ↑(Pw (48 - eL z s t a i)) ≤ ↑(J.fine z s t R.M e' (m u) (m v) h f / Pw (48 - eL z s t a i)) + 1
    rw [Pw_sub (by unfold eL; split_ifs <;> omega)] at x
    --> x : ∀ (u v : ℕ), … ≤ … / (2 ^ 48 / 2 ^ eL z s t a i) ∧ … / (2 ^ 48 / 2 ^ eL z s t a i) ≤ …
    have y (m n) := congrArg (Nat.cast (R := ℝ)) (@fine_eq z s t e' R.M m n h f)
    --> y : ∀ (m n : ℕ), ↑(J.fine z s t R.M e' m n h f) = ↑(J.rem z s t R.M e' (J.Ls z s t m) h + dots z s t R.M e' (J.Ls z s t m) f + J.Of z s t n % 16 * 17592186044416)
    simp only [y, div_div_eq_mul_div, Nat.cast_add, Nat.cast_mul, cast_mod, J.Of, Nat.cast_ofNat] at x
    obtain rfl | rfl := hu <;> simp only [eT, eW H, Nat.cast_add, Nat.sub_zero, Nat.sub_self]
    on_goal 2 => symm
    --> eT : ↑T = ↑(o + (dots z s t R.M e' (J.Ls z s t (m 0)) h + J.total z s t (J.Ls z s t (m (1 - 0))) / 16)) - ↑(dots z s t R.M e' (J.Ls z s t (m (1 - 0))) h + J.total z s t (J.Ls z s t (m 0)) / 16)
    --> eW : i < dNh z s t a → ↑W = ↑(o + (dots z s t R.M e' (J.Ls z s t (n 0)) h + J.total z s t (J.Ls z s t (n (1 - 0))) / 16) + J.fine z s t R.M e' (m 0) (m (1 - 0)) h f / Pw (48 - eL z s t a i)) - ↑(dots z s t R.M e' (J.Ls z s t (n (1 - 0))) h + J.total z s t (J.Ls z s t (n 0)) / 16 + J.fine z s t R.M e' (m (1 - 0)) (m 0) h f / Pw (48 - eL z s t a i))
    --> ⊢ (long)
    all_goals exact ⟨by linarith only [H0.2, H1.1, (x 0 1).2, (x 1 0).1, (q (n 0)).1, (q (n 1)).2], by linarith only [H0.1, H1.2, (x 0 1).1, (x 1 0).2, (q (n 0)).2, (q (n 1)).1]⟩
  --> H : ¬i < dNh z s t a
  --> H0 : -(3.5 * ↑N + 1) ≤ S 0 + ↑(J.total z s t (J.Ls z s t (m 0))) / 16 - ↑(dots z s t R.M e' (J.Ls z s t (m 0)) h) - 3 * ↑N ∧ S 0 + ↑(J.total z s t (J.Ls z s t (m 0))) / 16 - ↑(dots z s t R.M e' (J.Ls z s t (m 0)) h) - 3 * ↑N ≤ 3.5 * ↑N + 1
  --> H1 : -(3.5 * ↑N + 1) ≤ S 1 + ↑(J.total z s t (J.Ls z s t (m 1))) / 16 - ↑(dots z s t R.M e' (J.Ls z s t (m 1)) h) - 3 * ↑N ∧ S 1 + ↑(J.total z s t (J.Ls z s t (m 1))) / 16 - ↑(dots z s t R.M e' (J.Ls z s t (m 1)) h) - 3 * ↑N ≤ 3.5 * ↑N + 1
  --> ⊢ -(7 * ↑N + 6) ≤ … + 0 ∧ 2 ^ eL z s t a i * (↑T - ↑o - (-1) ^ u * (S 0 - S 1)) + 0 ≤ 7 * ↑N + 6
  · rw [eL, if_neg H]
    --> ⊢ -(7 * ↑N + 6) ≤ 2 ^ 0 * (↑T - ↑o - (-1) ^ u * (S 0 - S 1)) + 0 ∧ 2 ^ 0 * (↑T - ↑o - (-1) ^ u * (S 0 - S 1)) + 0 ≤ 7 * ↑N + 6
    obtain rfl | rfl := hu <;> simp only [eT, Nat.cast_add, Nat.sub_zero, Nat.sub_self] <;> constructor <;> linarith only [H0, H1, q (m 0), q (m 1)]

#yield
theorem step (m0 : md ≠ 0) : |J.val z s t R.M k a i b - ∑ p ∈ range (nP z md), (-1) ^ pU md p * R.part k a i b p| ≤ nP z md * eps z s t a i := by
  obtain ⟨l, e⟩ := R.hi_le hk ha hi hb
  --> l : R.M (R.adr k a i b 2) ≤ 2 ^ 61
  --> e : R.M (R.adr k a i b 2) = if md = 0 then input d z s t k a i b else J.head z s t R.M (R.adr k a i b 2) a (pos z t a i b) md i b
  have v := R.val_eq (k := k) (a := a) (i := i) (b := b)
  --> v : J.val z s t R.M k a i b * 2 ^ eS z s t a i = ↑(R.M (R.adr k a i b 2)) - 2 ^ 60 + ↑(if (md = 0 ∨ md ≠ 5 ∧ 0 < dNh z s t a) ∨ i < dNh z s t a then R.M (R.adr k a i b 1) else 0) / 2 ^ 48
  have o : 2 ^ 48 ∣ nP z md * bias md ∧ nP z md * bias md ≤ 2 ^ 63 := by
    have := (F_size z R.hz).2.1
    --> this : nA z ≤ 104
    unfold nP bias nU
    --> ⊢ (2 ^ 48 ∣ (if md = 4 then nA z else if md = 5 then 2 else if md = 0 then 0 else if md % 4 = 2 then 2 else 1) * if md = 4 then 72057594037927936 else 2305843009213693952) ∧ ((if md = 4 then nA z else if md = 5 then 2 else if md = 0 then 0 else if md % 4 = 2 then 2 else 1) * if md = 4 then 72057594037927936 else 2305843009213693952) ≤ 2 ^ 63
    split_ifs <;> omega
  simp only [if_neg m0, J.head, J.Nh, J.XG, flat ha, J.XL, J.XE, J.NP, (R.word hk ha hi hb 2 (by omega)).2.2.1.1] at e
  generalize eT : Finset.sum (M := ℕ) _ _ = T at e
  --> T : ℕ
  --> eT : ∑ p ∈ range (nP z md), J.term z s t R.M (R.adr k a i b 2) a (pU md p) (J.LR z s t (36 * i + a) + pL md b p (pM b) (pB b)) (k * sz + pC md i b p (pM b) (pB b) * J.SC z t a) (bias md) = T
  --> e : R.M (R.adr k a i b 2) = if i < dNh z s t a then high T (J.old R.M (R.adr k a i b 2) (k * sz + B 0 (4 * a) + pos z t a i b)) (nP z md * bias md) (eL z s t a i) (eG z s t a i) else scale T (nP z md * bias md) (Pw (eG z s t a i))
  have le {F : ℕ → ℕ} {T p} (e : ∑ p ∈ range (nP z md), F p = T) (hp : p ∈ range (nP z md)) (h : T < 2 ^ 65) : F p < 2 ^ 65 :=
    ((single_le_sum (by simp) hp).trans e.le).trans_lt h
  obtain ⟨hT, ev⟩ : T < 2 ^ 65 ∧ J.val z s t R.M k a i b * 2 ^ eS z s t a i = (T - (nP z md * bias md : ℕ) +
      (if i < dNh z s t a then R.M (R.adr k a i b 0) - (nP z md * bias md : ℕ) else 0 : ℝ) / 2 ^ eL z s t a i) * 2 ^ eG z s t a i := by
    rw [v, ite_congr rfl (R.lo_eq hk ha hi hb) fun _ => rfl, e]
    --> ⊢ T < 2 ^ 65 ∧ ↑(if i < dNh z s t a then high T (J.old R.M (R.adr k a i b 2) (k * sz + B 0 (4 * a) + pos z t a i b)) (nP z md * bias md) (eL z s t a i) (eG z s t a i) else scale T (nP z md * bias md) (Pw (eG z s t a i))) - 2 ^ 60 + ↑(if (md = 0 ∨ md ≠ 5 ∧ 0 < dNh z s t a) ∨ i < dNh z s t a then if i < dNh z s t a then low (R.M (R.adr k a i b 0)) (eL z s t a i) (eG z s t a i) else 0 else 0) / 2 ^ 48 = …
    rw [e] at l
    --> l : (if i < dNh z s t a then high T (J.old R.M (R.adr k a i b 2) (k * sz + B 0 (4 * a) + pos z t a i b)) (nP z md * bias md) (eL z s t a i) (eG z s t a i) else scale T (nP z md * bias md) (Pw (eG z s t a i))) ≤ 2 ^ 61
    clear v e eT le
    by_cases h : i < dNh z s t a <;> simp only [h, if_true, if_false, or_true, ite_self] at l ⊢
    --> h : i < dNh z s t a
    --> l : high T (J.old R.M (R.adr k a i b 2) (k * sz + B 0 (4 * a) + pos z t a i b)) (nP z md * bias md) (eL z s t a i) (eG z s t a i) ≤ 2 ^ 61
    --> ⊢ T < 2 ^ 65 ∧ ↑(high T … (nP z md * bias md) (eL z s t a i) (eG z s t a i)) - 2 ^ 60 + ↑(low (R.M (R.adr k a i b 0)) (eL z s t a i) (eG z s t a i)) / 2 ^ 48 = (↑T - ↑(nP z md * bias md) + (↑(R.M (R.adr k a i b 0)) - ↑(nP z md * bias md)) / 2 ^ eL z s t a i) * 2 ^ eG z s t a i
    · rw [R.old hk ha hi hb 2 (by simp) h] at l ⊢
      --> l : high T (R.M (R.adr k a i b 0)) (nP z md * bias md) (eL z s t a i) (eG z s t a i) ≤ 2 ^ 61
      --> ⊢ T < 2 ^ 65 ∧ ↑(high T (R.M (R.adr k a i b 0)) (nP z md * bias md) (eL z s t a i) (eG z s t a i)) - 2 ^ 60 + … = …
      obtain ⟨x, y⟩ := high_eq l (by unfold eL; split_ifs <;> omega) (min_le_right ..) o.1
      --> x : T ≤ 2 * (nP z md * bias md) + 2 ^ 61
      --> y : ↑(high T (R.M (R.adr k a i b 0)) (nP z md * bias md) (eL z s t a i) (eG z s t a i)) + ↑(low (R.M (R.adr k a i b 0)) (eL z s t a i) (eG z s t a i)) / 2 ^ 48 = 2 ^ 60 + (↑T - ↑(nP z md * bias md) + (↑(R.M (R.adr k a i b 0)) - ↑(nP z md * bias md)) / 2 ^ eL z s t a i) * 2 ^ eG z s t a i
      exact ⟨by omega, by linarith only [y]⟩
    --> h : ¬i < dNh z s t a;  l : scale T (nP z md * bias md) (Pw (eG z s t a i)) ≤ 2 ^ 61
    --> ⊢ T < 2 ^ 65 ∧ ↑(scale T (nP z md * bias md) (Pw (eG z s t a i))) - 2 ^ 60 + ↑0 / 2 ^ 48 = (↑T - ↑(nP z md * bias md) + 0 / 2 ^ eL z s t a i) * 2 ^ eG z s t a i
    · obtain ⟨x, y⟩ := scale_eq l
      --> x : T ≤ nP z md * bias md + 2 ^ 61
      --> y : ↑(scale T (nP z md * bias md) (Pw (eG z s t a i))) = 2 ^ 60 + (↑T - ↑(nP z md * bias md)) * 2 ^ eG z s t a i
      exact ⟨by omega, by rw [y]; /-> ⊢ 2 ^ 60 + (↑T - ↑(nP z md * bias md)) * 2 ^ eG z s t a i - 2 ^ 60 + ↑0 / 2 ^ 48 = … -/ simp⟩
  have w (h) := R.word hk ha hi hb 0 (.inr ⟨two_pos, .inr h⟩)
  --> w : i < dNh z s t a → have e := R.adr k a i b 0; R.M e < 2 ^ 64 ∧ R.M e = J.entry d z s t R.M e a (0 / 2) (0 % 2) (pos z t a i b) md i b ∧ (e - J.x z s t e = k * sz ∧ e / sz = k) ∧ 65536 ≤ e ∧ ∀ w ≤ 4 * nAr t, 4 * a + 0 < w → e < k * sz + B 0 w
  have eW (h) := (w h).2.1.symm
  --> eW : i < dNh z s t a → J.entry d z s t R.M (R.adr k a i b 0) a (0 / 2) (0 % 2) (pos z t a i b) md i b = R.M (R.adr k a i b 0)
  simp +contextual only [J.entry, J.Nh, Nat.zero_div, Nat.zero_mod, ↓reduceIte, J.accW, J.NP, J.XL, fun h => (w h).2.2.1.1] at eW
  --> eW : i < dNh z s t a → ∑ p ∈ range (nP z md), J.termW z s t R.M (R.adr k a i b 0) a (pU md p) (J.LR z s t (36 * i + a) + pL md b p (pM b) (pB b)) (k * sz + pC md i b p (pM b) (pB b) * J.SC z t a) (bias md) (Pw (48 - eL z s t a i)) = R.M (R.adr k a i b 0)
  have m := (R.page three_pos ha two_pos two_pos).2.2.2.2 (4 * a + 2)
  --> m : 4 * a + 2 ≤ 4 * nAr t → 4 * a + 2 * 0 + 0 < 4 * a + 2 → B 0 (4 * a + 2 * 0 + 0) + size z s t 0 a 0 0 ≤ B 0 (4 * a + 2)
  simp only [mul_zero, add_zero] at m
  --> m : 4 * a + 2 ≤ 4 * nAr t → 4 * a < 4 * a + 2 → B 0 (4 * a) + size z s t 0 a 0 0 ≤ B 0 (4 * a + 2)
  have key (p) (hp : p ∈ range (nP z md)) := R.term (e := R.adr k a i b 2) (e' := R.adr k a i b 0) (o := bias md) hk ha hi hb (mem_range.1 hp)
    (by simp [adr]) (by rw [adr, adr, add_zero]; omega) rfl rfl (le eT hp hT :) fun h => (le (eW h) hp ((w h).1.trans (by norm_num)) :)
  refine le_of_eq_of_le (congrArg abs ?_) ((abs_sum_le_sum_abs _ _).trans ((sum_le_sum key).trans (by simp)))
  rw [eq_div_of_mul_eq (by positivity) ev, ← eT, eS, pow_add]
  split_ifs with h
  --> h : i < dNh z s t a  ⊢ (long)
  on_goal 1 => rw [← eW h]
  all_goals
    simp only [sum_sub_distrib, ← sum_div, sum_add_distrib, sum_const, card_range, nsmul_eq_mul, Nat.cast_sum, Nat.cast_mul, mul_zero]
    rw [mul_div_mul_right _ _ (by positivity)]

end
end Run
end
end MD

end

section -- M.Gauss



-- A matrix that maps a few Gaussian vectors to a matrix of small operator norm has small Hilbert-Schmidt norm.
settings
set_option autoImplicit false
namespace MD
open Finset Matrix MeasureTheory ProbabilityTheory Chance Real

open scoped Syntax1007
open scoped Syntax1008
#yield
lemma gauss_law : MeasurePreserving gauss law γ := ⟨by unfold gauss; fun_prop, rfl⟩

variable {I J L : Type} [Fintype I] [Fintype J] [Fintype L] {h : ℕ} {t : ℝ}

#yield
@[fun_prop] lemma n2_meas : Measurable (n2 (I := I)) := by unfold n2; /-> ⊢ Measurable fun x => √(∑ i, x i ^ 2) -/ fun_prop

#yield
lemma lint_mat [DecidableEq I] {U : Matrix I I ℝ} (e : |U.det| = t) (ht : 0 < t) (f) (hf : Measurable f) :
    ∫⁻ v, f (U *ᵥ v) = .ofReal t⁻¹ * ∫⁻ v, f v := by
  refine (lintegral_map (g := toLin' U) hf (continuous_const.matrix_mulVec continuous_id).measurable).symm.trans ?_
  --> ⊢ ∫⁻ (a : I → ℝ), f a ∂Measure.map ⇑(toLin' U) ℙ = ENNReal.ofReal t⁻¹ * ∫⁻ (v : I → ℝ), f v
  rw [map_matrix_volume_pi_eq_smul_volume_pi (abs_pos.1 (e ▸ ht)), lintegral_smul_measure, abs_inv, e, smul_eq_mul]

#yield
lemma lint_scale (ht : 0 < t) (f) (hf : Measurable f) :
    ∫⁻ v : Fin h → ℝ, f (t * n2 v ^ 2) = .ofReal (√t ^ h)⁻¹ * ∫⁻ v : Fin h → ℝ, f (n2 v ^ 2) := by
  rw [← lint_mat (U := √t • 1) (by simp [abs_of_nonneg]) (pow_pos (sqrt_pos.2 ht) h) _ (by fun_prop)]
  --> ⊢ ∫⁻ (v : Fin h → ℝ), f (t * n2 v ^ 2) = ∫⁻ (v : Fin h → ℝ), f (n2 ((√t • 1) *ᵥ v) ^ 2)
  simp [smul_mulVec, n2_smul, mul_pow, ht.le]

#yield
lemma ball_vol (h) (ht : 0 < t) : volume {v : Fin h → ℝ | n2 v ^ 2 < t} = .ofReal (√t ^ h) * volume {v : Fin h → ℝ | n2 v ^ 2 < 1} := by
  simp (disch := exact measurableSet_lt (by fun_prop) (by fun_prop)) only [← lintegral_indicator_one]
  --> ⊢ ∫⁻ (a : Fin h → ℝ), {v | n2 v ^ 2 < t}.indicator 1 a = ENNReal.ofReal (√t ^ h) * ∫⁻ (a : Fin h → ℝ), {v | n2 v ^ 2 < 1}.indicator 1 a
  simpa [Set.indicator, inv_mul_lt_one₀ ht] using lint_scale (h := h) (inv_pos.2 ht) _ (measurable_one.indicator (measurableSet_Iio (a := 1)))

#yield
lemma lint_shift (a : ℝ) (f : ℝ → ENNReal) (s) : ∫⁻ x in (· + a) ⁻¹' s, f (x + a) = ∫⁻ x in s, f x :=
  (measurePreserving_add_right volume a).setLIntegral_comp_preimage_emb (measurableEmbedding_addRight a) f s

#yield
lemma lint_prod {X : Type} [MeasurableSpace X] [Zero X] (μ : I → Measure X) [∀ i, SigmaFinite (μ i)] (F : I → X → ENNReal) (m : ∀ i, Measurable (F i)) :
    ∫⁻ g, ∏ i, F i (g i) ∂.pi μ = ∏ i, ∫⁻ x, F i x ∂μ i := by
  classical
  suffices ∀ s c, lmarginal μ s (fun g => c * ∏ i ∈ s, F i (g i)) 0 = c * ∏ i ∈ s, ∫⁻ x, F i x ∂μ i by simpa using this univ 1
  refine Finset.induction (by simp) fun i s hi ih c => ?_
  --> i : I;  s : Finset I;  hi : i ∉ s
  --> ih : ∀ (c : ENNReal), (∫⋯∫⁻_s, fun g => c * ∏ i ∈ s, F i (g i) ∂μ) 0 = c * ∏ i ∈ s, ∫⁻ (x : X), F i x ∂μ i
  --> c : ENNReal
  --> ⊢ (∫⋯∫⁻_insert i s, fun g => c * ∏ i ∈ insert i s, F i (g i) ∂μ) 0 = c * ∏ i ∈ insert i s, ∫⁻ (x : X), F i x ∂μ i
  rw [lmarginal_insert' _ (by fun_prop) hi, prod_insert hi, ← mul_assoc, ← ih]
  --> ⊢ (∫⋯∫⁻_s, fun x => ∫⁻ (xᵢ : X), c * ∏ i_1 ∈ insert i s, F i_1 (Function.update x i xᵢ i_1) ∂μ i ∂μ) 0 = (∫⋯∫⁻_s, fun g => (c * ∫⁻ (x : X), F i x ∂μ i) * ∏ i ∈ s, F i (g i) ∂μ) 0
  congr 1; ext g
  --> g : I → X  ⊢ ∫⁻ (xᵢ : X), c * ∏ i_1 ∈ insert i s, F i_1 (Function.update g i xᵢ i_1) ∂μ i = …
  simp only [prod_insert hi, Function.update_self, Function.apply_update F, prod_update_of_notMem hi, ← mul_assoc]
  --> ⊢ ∫⁻ (xᵢ : X), c * F i xᵢ * ∏ k ∈ s, F k (g k) ∂μ i = (c * ∫⁻ (x : X), F i x ∂μ i) * ∏ k ∈ s, F k (g k)
  rw [lintegral_mul_const _ (by fun_prop), lintegral_const_mul _ (m i)]

#yield
lemma E_add (x y : ℝ) : E[(x + y)] = E[x] * E[y] := by rw [neg_add, add_div, exp_add, ENNReal.ofReal_mul (exp_nonneg _)]

#yield
lemma mom_shift (h t) : ∫⁻ s in .Ioi t, .ofReal ((s - t) ^ h) * E[s] = mom h * E[t] := by
  rw [← lint_shift t, mom, ← lintegral_mul_const _ (by fun_prop)]
  --> ⊢ ∫⁻ (x : ℝ) in (fun x => x + t) ⁻¹' Set.Ioi t, ENNReal.ofReal ((x + t - t) ^ h) * ENNReal.ofReal (rexp (-(x + t) / 2)) = ∫⁻ (a : ℝ) in Set.Ioi 0, ENNReal.ofReal (a ^ h) * ENNReal.ofReal (rexp (-a / 2)) * ENNReal.ofReal (rexp (-t / 2))
  simp only [Set.preimage_add_const_Ioi, sub_self, add_sub_cancel_right, E_add, mul_assoc]

#yield
lemma mom_zero : mom 0 ≠ 0 := by simp (disch := fun_prop) [mom, lintegral_eq_zero_iff, Filter.EventuallyEq, fun x => (exp_pos x).not_ge]

#yield
lemma mom_top (h) : mom h ≠ ⊤ := by
  refine (((lintegral_mono_set fun s l => ?_).trans (lintegral_iUnion_le (fun n : ℕ => Set.Ico (n : ℝ) (n + 1)) _)).trans_lt ?_).ne
  --> s : ℝ;  l : s ∈ Set.Ioi 0  ⊢ s ∈ ⋃ i, Set.Ico (↑i) (↑i + 1)
  · exact Set.mem_iUnion.2 ⟨_, Nat.floor_le (le_of_lt l), Nat.lt_floor_add_one s⟩
  --> ⊢ ∑' (i : ℕ), ∫⁻ (a : ℝ) in Set.Ico (↑i) (↑i + 1), ENNReal.ofReal (a ^ h) * ENNReal.ofReal (rexp (-a / 2)) < ⊤
  refine (ENNReal.tsum_le_tsum (g := fun n => .ofReal (4 ^ h * h.factorial) * .ofReal (exp (-4⁻¹)) ^ n) fun n => ?_).trans_lt ?_
  swap; rw [ENNReal.tsum_mul_left]; /-> ⊢ ENNReal.ofReal (4 ^ h * ↑h.factorial) * ∑' (i : ℕ), ENNReal.ofReal (rexp (-4⁻¹)) ^ i < ⊤ -/ exact ENNReal.mul_lt_top ENNReal.ofReal_lt_top (tsum_geometric_lt_top.2 (by simp))
  --> n : ℕ
  --> ⊢ ∫⁻ (a : ℝ) in Set.Ico (↑n) (↑n + 1), … ≤ ENNReal.ofReal (4 ^ h * ↑h.factorial) * ENNReal.ofReal (rexp (-4⁻¹)) ^ n
  refine (setLIntegral_mono' measurableSet_Ico fun s l => ?_).trans ((setLIntegral_const _ _).trans_le (mul_le_of_le_one_right' (by simp)))
  --> s : ℝ;  l : s ∈ Set.Ico (↑n) (↑n + 1)  ⊢ ENNReal.ofReal (s ^ h) * ENNReal.ofReal (rexp (-s / 2)) ≤ …
  have := n.cast_nonneg.trans l.1
  --> this : 0 ≤ s
  simp (disch := positivity) only [← ENNReal.ofReal_mul, ← ENNReal.ofReal_pow, ← exp_nat_mul]
  --> ⊢ ENNReal.ofReal (s ^ h * rexp (-s / 2)) ≤ ENNReal.ofReal (4 ^ h * ↑h.factorial * rexp (↑n * -4⁻¹))
  have e := pow_div_factorial_le_exp (s / 4) (by positivity) h
  --> e : (s / 4) ^ h / ↑h.factorial ≤ rexp (s / 4)
  rw [div_pow, div_div, div_le_iff₀' (by positivity)] at e
  --> e : s ^ h ≤ 4 ^ h * ↑h.factorial * rexp (s / 4)
  grw [e, mul_assoc, ← exp_add]
  --> ⊢ ENNReal.ofReal (4 ^ h * ↑h.factorial * rexp (s / 4 + -s / 2)) ≤ …
  gcongr; /-> ⊢ s / 4 + -s / 2 ≤ ↑n * -4⁻¹ -/ linarith only [l.1]

#yield
lemma mom_succ (h : ℕ) : .ofReal (1.9999998 * (h + 1)) * mom h ≤ mom (h + 1) := by
  have : .ofReal 0.9999999 * (mom (h + 1) + .ofReal ((h + 1) * 2e-7) * mom h) ≤ mom (h + 1) := by
    refine le_trans ?_ (lintegral_mono_set (Set.Ioi_subset_Ioi (show (0 : ℝ) ≤ 2e-7 by norm_num)))
    --> ⊢ … ≤ ∫⁻ (x : ℝ) in Set.Ioi 2e-7, ENNReal.ofReal (x ^ (h + 1)) * ENNReal.ofReal (rexp (-x / 2))
    rw [← lint_shift 2e-7, Set.preimage_add_const_Ioi, sub_self]
    --> ⊢ … ≤ ∫⁻ (x : ℝ) in Set.Ioi 0, ENNReal.ofReal ((x + 2e-7) ^ (h + 1)) * ENNReal.ofReal (rexp (-(x + 2e-7) / 2))
    simp (disch := fun_prop) only [mom, ← lintegral_const_mul, ← lintegral_add_left]
    --> ⊢ ∫⁻ (a : ℝ) in Set.Ioi 0, ENNReal.ofReal 0.9999999 * (ENNReal.ofReal (a ^ (h + 1)) * ENNReal.ofReal (rexp (-a / 2)) + ENNReal.ofReal ((↑h + 1) * 2e-7) * (ENNReal.ofReal (a ^ h) * ENNReal.ofReal (rexp (-a / 2)))) ≤ …
    refine setLIntegral_mono' measurableSet_Ioi fun s (l : 0 < s) => ?_
    --> s : ℝ;  l : 0 < s
    --> ⊢ ENNReal.ofReal 0.9999999 * (ENNReal.ofReal (s ^ (h + 1)) * ENNReal.ofReal (rexp (-s / 2)) + ENNReal.ofReal ((↑h + 1) * 2e-7) * (ENNReal.ofReal (s ^ h) * ENNReal.ofReal (rexp (-s / 2)))) ≤ ENNReal.ofReal ((s + 2e-7) ^ (h + 1)) * ENNReal.ofReal (rexp (-(s + 2e-7) / 2))
    grw [E_add, ← add_one_le_exp (-2e-7 / 2), ← pow_add_mul_le_add_pow l.le (by positivity)]
    --> ⊢ … ≤ ENNReal.ofReal (s ^ (h + 1) + ↑(h + 1) * s ^ (h + 1 - 1) * 2e-7) * (ENNReal.ofReal (rexp (-s / 2)) * ENNReal.ofReal (-2e-7 / 2 + 1))
    simp (disch := positivity) only [← ENNReal.ofReal_mul, ← ENNReal.ofReal_add]
    --> ⊢ ENNReal.ofReal (0.9999999 * (s ^ (h + 1) * rexp (-s / 2) + (↑h + 1) * 2e-7 * (s ^ h * rexp (-s / 2)))) ≤ ENNReal.ofReal (… * (rexp (-s / 2) * (-2e-7 / 2 + 1)))
    exact (congrArg _ (by push_cast; ring)).le
  replace := ENNReal.toReal_mono (mom_top _) this
  --> this : (ENNReal.ofReal 0.9999999 * …).toReal ≤ (mom (h + 1)).toReal
  rw [ENNReal.toReal_mul, ENNReal.toReal_add (mom_top _) (ENNReal.mul_ne_top ENNReal.ofReal_ne_top (mom_top _))] at this
  --> this : (ENNReal.ofReal 0.9999999).toReal * ((mom (h + 1)).toReal + (ENNReal.ofReal ((↑h + 1) * 2e-7) * mom h).toReal) ≤ (mom (h + 1)).toReal
  rw [← ENNReal.toReal_le_toReal (ENNReal.mul_ne_top ENNReal.ofReal_ne_top (mom_top _)) (mom_top _)]
  --> ⊢ (ENNReal.ofReal (1.9999998 * (↑h + 1)) * mom h).toReal ≤ (mom (h + 1)).toReal
  simp (disch := positivity) only [ENNReal.toReal_mul, ENNReal.toReal_ofReal] at this ⊢
  --> this : 0.9999999 * ((mom (h + 1)).toReal + (↑h + 1) * 2e-7 * (mom h).toReal) ≤ (mom (h + 1)).toReal
  --> ⊢ 1.9999998 * (↑h + 1) * (mom h).toReal ≤ (mom (h + 1)).toReal
  linear_combination 10 ^ 7 * this

#yield
lemma mom_ge (h : ℕ) : .ofReal (1.9999998 ^ h * h.factorial) * mom 0 ≤ mom h := by
  induction h with
  --> ⊢ ENNReal.ofReal (1.9999998 ^ 0 * ↑(Nat.factorial 0)) * mom 0 ≤ mom 0
  | zero => simp
  | succ h ih =>
    --> ih : ENNReal.ofReal (1.9999998 ^ h * ↑h.factorial) * mom 0 ≤ mom h
    --> ⊢ ENNReal.ofReal (1.9999998 ^ (h + 1) * ↑(h + 1).factorial) * mom 0 ≤ mom (h + 1)
    grw [← mom_succ h, ← ih, ← mul_assoc, ← ENNReal.ofReal_mul (by positivity), Nat.factorial_succ]
    --> ⊢ ENNReal.ofReal (1.9999998 ^ (h + 1) * ↑((h + 1) * h.factorial)) * mom 0 ≤ ENNReal.ofReal (1.9999998 * (↑h + 1) * (1.9999998 ^ h * ↑h.factorial)) * mom 0
    exact (congrArg (ENNReal.ofReal · * _) (by push_cast; ring)).le

#yield
lemma mom_half (h : ℕ) : .ofReal (ballC h) * mom 0 ≤ ∫⁻ s in .Ioi 0, .ofReal (√s ^ h) * E[s] := by
  grw [ballC, ENNReal.ofReal_mul (by positivity), mul_right_comm, mom_ge]
  --> ⊢ mom (h / 2) * ENNReal.ofReal (√(1.9999998 * ↑(h / 2)) ^ (h % 2)) ≤ …
  conv_rhs => rw [← h.div_add_mod 2]
  --> ⊢ … ≤ ∫⁻ (s : ℝ) in Set.Ioi 0, ENNReal.ofReal (√s ^ (2 * (h / 2) + h % 2)) * ENNReal.ofReal (rexp (-s / 2))
  generalize h / 2 = k
  --> k : ℕ
  --> ⊢ mom k * ENNReal.ofReal (√(1.9999998 * ↑k) ^ (h % 2)) ≤ ∫⁻ (s : ℝ) in Set.Ioi 0, ENNReal.ofReal (√s ^ (2 * k + h % 2)) * ENNReal.ofReal (rexp (-s / 2))
  obtain e | e := h.mod_two_eq_zero_or_one <;> simp only [e, pow_zero, pow_one, pow_add, pow_mul, ENNReal.ofReal_one, mul_one]
  --> e : h % 2 = 0
  --> ⊢ mom k ≤ ∫⁻ (s : ℝ) in Set.Ioi 0, ENNReal.ofReal ((√s ^ 2) ^ k) * ENNReal.ofReal (rexp (-s / 2))
  · exact setLIntegral_mono' measurableSet_Ioi fun s (l : 0 < s) => by rw [sq_sqrt l.le]
  --> e : h % 2 = 1
  --> ⊢ mom k * ENNReal.ofReal √(1.9999998 * ↑k) ≤ ∫⁻ (s : ℝ) in Set.Ioi 0, ENNReal.ofReal ((√s ^ 2) ^ k * √s) * ENNReal.ofReal (rexp (-s / 2))
  obtain _ | k := k
  --> ⊢ mom 0 * ENNReal.ofReal √(1.9999998 * ↑0) ≤ ∫⁻ (s : ℝ) in Set.Ioi 0, ENNReal.ofReal ((√s ^ 2) ^ 0 * √s) * ENNReal.ofReal (rexp (-s / 2))
  · simp
  --> ⊢ mom (k + 1) * ENNReal.ofReal √(1.9999998 * ↑(k + 1)) ≤ ∫⁻ (s : ℝ) in Set.Ioi 0, ENNReal.ofReal ((√s ^ 2) ^ (k + 1) * √s) * ENNReal.ofReal (rexp (-s / 2))
  obtain ⟨r, r0, e⟩ : ∃ r > (0 : ℝ), r ^ 2 = 1.9999998 * (k + 1) := ⟨√(1.9999998 * (k + 1)), by positivity, sq_sqrt (by positivity)⟩
  rw [Nat.cast_succ, ← e, sqrt_sq r0.le]
  --> ⊢ mom (k + 1) * ENNReal.ofReal r ≤ …
  refine ENNReal.le_of_add_le_add_left (ENNReal.mul_ne_top (ENNReal.ofReal_ne_top (r := r / 2)) (mom_top (k + 1))) ?_
  --> ⊢ ENNReal.ofReal (r / 2) * mom (k + 1) + mom (k + 1) * ENNReal.ofReal r ≤ ENNReal.ofReal (r / 2) * mom (k + 1) + …
  nth_grw 3 [← mom_succ k]
  --> ⊢ … ≤ ENNReal.ofReal (r / 2) * (ENNReal.ofReal (1.9999998 * (↑k + 1)) * mom k) + …
  simp (disch := fun_prop) only [mom, ← lintegral_const_mul, ← lintegral_mul_const, ← lintegral_add_left, ← e]
  --> ⊢ ∫⁻ (a : ℝ) in Set.Ioi 0, ENNReal.ofReal (r / 2) * (ENNReal.ofReal (a ^ (k + 1)) * ENNReal.ofReal (rexp (-a / 2))) + ENNReal.ofReal (a ^ (k + 1)) * ENNReal.ofReal (rexp (-a / 2)) * ENNReal.ofReal r ≤ ∫⁻ (a : ℝ) in Set.Ioi 0, ENNReal.ofReal (r / 2) * (ENNReal.ofReal (r ^ 2) * (ENNReal.ofReal (a ^ k) * ENNReal.ofReal (rexp (-a / 2)))) + ENNReal.ofReal ((√a ^ 2) ^ (k + 1) * √a) * ENNReal.ofReal (rexp (-a / 2))
  refine setLIntegral_mono' measurableSet_Ioi fun s (l : 0 < s) => ?_
  --> s : ℝ;  l : 0 < s
  --> ⊢ ENNReal.ofReal (r / 2) * (ENNReal.ofReal (s ^ (k + 1)) * ENNReal.ofReal (rexp (-s / 2))) + ENNReal.ofReal (s ^ (k + 1)) * ENNReal.ofReal (rexp (-s / 2)) * ENNReal.ofReal r ≤ ENNReal.ofReal (r / 2) * (ENNReal.ofReal (r ^ 2) * (ENNReal.ofReal (s ^ k) * ENNReal.ofReal (rexp (-s / 2)))) + ENNReal.ofReal ((√s ^ 2) ^ (k + 1) * √s) * ENNReal.ofReal (rexp (-s / 2))
  obtain ⟨x, x0, rfl⟩ : ∃ x ≥ 0, x ^ 2 = s := ⟨_, sqrt_nonneg s, sq_sqrt l.le⟩
  --> ⊢ ENNReal.ofReal (r / 2) * (ENNReal.ofReal ((x ^ 2) ^ (k + 1)) * ENNReal.ofReal (rexp (-x ^ 2 / 2))) + ENNReal.ofReal ((x ^ 2) ^ (k + 1)) * ENNReal.ofReal (rexp (-x ^ 2 / 2)) * ENNReal.ofReal r ≤ ENNReal.ofReal (r / 2) * (ENNReal.ofReal (r ^ 2) * (ENNReal.ofReal ((x ^ 2) ^ k) * ENNReal.ofReal (rexp (-x ^ 2 / 2)))) + ENNReal.ofReal ((√(x ^ 2) ^ 2) ^ (k + 1) * √(x ^ 2)) * ENNReal.ofReal (rexp (-x ^ 2 / 2))
  simp (disch := positivity) only [← ENNReal.ofReal_mul, ← ENNReal.ofReal_add, sqrt_sq]
  --> ⊢ ENNReal.ofReal (r / 2 * ((x ^ 2) ^ (k + 1) * rexp (-x ^ 2 / 2)) + (x ^ 2) ^ (k + 1) * rexp (-x ^ 2 / 2) * r) ≤ ENNReal.ofReal (r / 2 * (r ^ 2 * ((x ^ 2) ^ k * rexp (-x ^ 2 / 2))) + (x ^ 2) ^ (k + 1) * x * rexp (-x ^ 2 / 2))
  have : 0 ≤ (x ^ 2) ^ k * exp (-x ^ 2 / 2) * (x - r) ^ 2 * (x + r / 2) := by positivity
  exact ENNReal.ofReal_le_ofReal (by linear_combination this)

#yield
lemma cake (μ : Measure (I → ℝ)) [SFinite μ] : mom 0 * ∫⁻ v, E[n2 v ^ 2] ∂μ = ∫⁻ s, μ {v | n2 v ^ 2 < s} * E[s] := by
  simp (disch := fun_prop) only [← lintegral_const_mul, ← mom_shift, ← lintegral_indicator measurableSet_Ioi, pow_zero, ENNReal.ofReal_one, one_mul]
  --> ⊢ ∫⁻ (a : I → ℝ), ∫⁻ (a_1 : ℝ), (Set.Ioi (n2 a ^ 2)).indicator (fun a => ENNReal.ofReal (rexp (-a / 2))) a_1 ∂μ = …
  refine (lintegral_lintegral_swap (Measurable.aemeasurable ?_)).trans (lintegral_congr fun s => ?_)
  --> ⊢ Measurable (Function.uncurry fun a => (Set.Ioi (n2 a ^ 2)).indicator fun a => ENNReal.ofReal (rexp (-a / 2)))
  · exact .ite (measurableSet_lt (by fun_prop) measurable_snd) (by fun_prop) measurable_const
  --> s : ℝ  ⊢ ∫⁻ (x : I → ℝ), (Set.Ioi (n2 x ^ 2)).indicator … s ∂μ = …
  rw [mul_comm, ← lintegral_indicator_const (measurableSet_lt (by fun_prop) (by fun_prop))]; /-> ⊢ … = ∫⁻ (a : I → ℝ), {a | n2 a ^ 2 < s}.indicator (fun x => ENNReal.ofReal (rexp (-s / 2))) a ∂μ -/ rfl

#yield
lemma plane_tail : ∃ c ≠ ⊤, ∀ t ≥ 0, plane {v | t ≤ n2 v ^ 2} = c * E[t] := by
  obtain ⟨κ, k, e⟩ : ∃ κ ≠ ⊤, ∀ t, volume {v : Fin 2 → ℝ | n2 v ^ 2 < t} = .ofReal t * κ := by
    refine ⟨volume {v : Fin 2 → ℝ | n2 v ^ 2 < 1}, measure_ne_top_of_subset (s := .Icc (-1) 1) (fun v l => ?_) (by simp [volume_Icc_pi]), fun t => ?_⟩
    --> v : Fin 2 → ℝ;  l : v ∈ {v | n2 v ^ 2 < 1}  ⊢ v ∈ Set.Icc (-1) 1
    · exact forall_and.1 fun i => abs_le.1 ((abs_le_n2 v i).trans (le_of_lt (by simpa using l)))
    --> t : ℝ  ⊢ ℙ {v | n2 v ^ 2 < t} = ENNReal.ofReal t * ℙ {v | n2 v ^ 2 < 1}
    by_cases! l : 0 < t
    --> l : 0 < t
    · exact (ball_vol 2 l).trans (by rw [sq_sqrt l.le])
    --> l : t ≤ 0
    · simp [ENNReal.ofReal_of_nonpos l, fun x => (l.trans (sq_nonneg x)).not_gt]
  have z := mom_zero
  --> z : mom 0 ≠ 0
  refine ⟨κ * mom 1 / mom 0, ENNReal.div_ne_top (ENNReal.mul_ne_top k (mom_top 1)) z, fun t l => (ENNReal.mul_right_inj z (mom_top 0)).1 ?_⟩
  --> t : ℝ;  l : t ≥ 0
  --> ⊢ mom 0 * plane {v | t ≤ n2 v ^ 2} = mom 0 * (κ * mom 1 / mom 0 * ENNReal.ofReal (rexp (-t / 2)))
  have m (t) : MeasurableSet {v : Fin 2 → ℝ | n2 v ^ 2 < t} := measurableSet_lt (by fun_prop) (by fun_prop)
  simp only [← not_lt, ← Set.compl_ofPred]
  --> ⊢ mom 0 * plane {a | n2 a ^ 2 < t}ᶜ = mom 0 * (κ * mom 1 / mom 0 * ENNReal.ofReal (rexp (-t / 2)))
  rw [plane, withDensity_apply _ (m t).compl, cake, ← mul_assoc, ENNReal.mul_div_cancel z (mom_top 0), mul_assoc, ← mom_shift, ← lintegral_const_mul' _ _ k,
    ← lintegral_indicator measurableSet_Ioi]
  --> ⊢ ∫⁻ (s : ℝ), (ℙ.restrict {v | n2 v ^ 2 < t}ᶜ) {v | n2 v ^ 2 < s} * ENNReal.ofReal (rexp (-s / 2)) = ∫⁻ (a : ℝ), (Set.Ioi t).indicator (fun a => κ * (ENNReal.ofReal ((a - t) ^ 1) * ENNReal.ofReal (rexp (-a / 2)))) a
  refine lintegral_congr fun s => ?_
  --> s : ℝ  ⊢ … = (Set.Ioi t).indicator … s
  rw [Measure.restrict_apply (m s), ← Set.sdiff_eq, measure_sdiff' _ (m t).nullMeasurableSet (e t ▸ ENNReal.mul_ne_top ENNReal.ofReal_ne_top k)]
  --> ⊢ (ℙ ({v | n2 v ^ 2 < s} ∪ {v | n2 v ^ 2 < t}) - ℙ {v | n2 v ^ 2 < t}) * ENNReal.ofReal (rexp (-s / 2)) = …
  simp only [← Set.ofPred_or, ← lt_max_iff, e, ← ENNReal.sub_mul fun _ _ => k, ← ENNReal.ofReal_sub _ l]
  --> ⊢ ENNReal.ofReal (max s t - t) * κ * ENNReal.ofReal (rexp (-s / 2)) = …
  by_cases! c : t < s <;> simp [c, le_of_lt, mul_left_comm κ, mul_assoc]

#yield
lemma plane_angle (f) (hf : Measurable f) : ∫⁻ v, (∫⁻ w in .Icc 0 1, f (n2 v * cos (2 * π * w - π))) ∂plane = (∫⁻ x, E[x ^ 2] * f x) * ∫⁻ x, E[x ^ 2] := by
  have e (v : Fin 2 → ℝ) : ∫⁻ w in .Icc 0 1, f (n2 v * cos (2 * π * w - π)) = ∫⁻ w in .Ioc 0 1, f (cos (2 * π * w) * v 0 + sin (2 * π * w) * v 1) := by
    obtain ⟨a, x, y⟩ : ∃ a, n2 v * cos a = v 0 ∧ n2 v * sin a = v 1 := by
      rw [show n2 v = ‖(⟨v 0, v 1⟩ : ℂ)‖ by simp [n2, Complex.norm_def, sq]]
      --> ⊢ ∃ a, ‖{ re := v 0, im := v 1 }‖ * cos a = v 0 ∧ ‖{ re := v 0, im := v 1 }‖ * sin a = v 1
      exact ⟨_, Complex.norm_mul_cos_arg _, Complex.norm_mul_sin_arg _⟩
    obtain ⟨b, e⟩ : ∃ b, 2 * π * b = π - a := ⟨_, mul_div_cancel₀ _ two_pi_pos.ne'⟩
    have d (a) := isAddFundamentalDomain_Ioc one_pos a
    --> d : ∀ (a : ℝ), IsAddFundamentalDomain (↥(AddSubgroup.zmultiples 1)) (Set.Ioc a (a + 1)) ℙ
    rw [← restrict_Ioc_eq_restrict_Icc, ← zero_add 1, (d 0).setLIntegral_eq (d b), ← lint_shift b, Set.preimage_add_const_Ioc, sub_self, add_sub_cancel_left, zero_add]
    --> ⊢ ∫⁻ (x : ℝ) in Set.Ioc 0 1, f (n2 v * cos (2 * π * (x + b) - π)) = …
    · congr! 3 with w
      --> w : ℝ  ⊢ n2 v * cos (2 * π * (w + b) - π) = cos (2 * π * w) * v 0 + sin (2 * π * w) * v 1
      rw [← x, ← y, show 2 * π * (w + b) - π = 2 * π * w - a by linarith only [e], cos_sub]; /-> ⊢ n2 v * (cos (2 * π * w) * cos a + sin (2 * π * w) * sin a) = cos (2 * π * w) * (n2 v * cos a) + sin (2 * π * w) * (n2 v * sin a) -/ ring
    --> ⊢ ∀ (g : ↥(AddSubgroup.zmultiples 1)) (x : ℝ), f (n2 v * cos (2 * π * (g +ᵥ x) - π)) = f (n2 v * cos (2 * π * x - π))
    rintro ⟨_, n, rfl⟩ w
    --> n : ℤ;  w : ℝ
    --> ⊢ f (n2 v * cos (2 * π * (⟨(fun x => x • 1) n, ⋯⟩ +ᵥ w) - π)) = f (n2 v * cos (2 * π * w - π))
    rw [← cos_add_int_mul_two_pi (2 * π * w - π) n]
    --> ⊢ f (n2 v * cos (2 * π * (⟨(fun x => x • 1) n, ⋯⟩ +ᵥ w) - π)) = f (n2 v * cos (2 * π * w - π + ↑n * (2 * π)))
    congr 3
    --> ⊢ 2 * π * (⟨(fun x => x • 1) n, ⋯⟩ +ᵥ w) - π = 2 * π * w - π + ↑n * (2 * π)
    simp; /-> ⊢ 2 * π * (↑n + w) - π = 2 * π * w - π + ↑n * (2 * π) -/ ring
  simp only [e]
  --> ⊢ ∫⁻ (v : Fin 2 → ℝ), ∫⁻ (w : ℝ) in Set.Ioc 0 1, f (cos (2 * π * w) * v 0 + sin (2 * π * w) * v 1) ∂plane = …
  rw [lintegral_lintegral_swap (μ := plane) (by fun_prop)]
  --> ⊢ ∫⁻ (y : ℝ) in Set.Ioc 0 1, ∫⁻ (x : Fin 2 → ℝ), f (cos (2 * π * y) * x 0 + sin (2 * π * y) * x 1) ∂plane = …
  refine (lintegral_congr fun w => ?_).trans ((setLIntegral_const _ _).trans (.trans (congrArg _ (by simp)) (mul_one _)))
  --> w : ℝ  ⊢ ∫⁻ (x : Fin 2 → ℝ), f (cos (2 * π * w) * x 0 + sin (2 * π * w) * x 1) ∂plane = …
  generalize 2 * π * w = w
  --> ⊢ ∫⁻ (x : Fin 2 → ℝ), f (cos w * x 0 + sin w * x 1) ∂plane = …
  have p := lint_prod (fun _ => volume) ![fun x => E[x ^ 2] * f x, fun x => E[x ^ 2]] (by simp; /-> ⊢ (Measurable fun x => …) ∧ Measurable fun x => ENNReal.ofReal (rexp (-x ^ 2 / 2)) -/ constructor <;> fun_prop)
  --> p : (∫⁻ (g : Fin (Nat.succ 0).succ → ℝ), ∏ i, ![fun x => ENNReal.ofReal (rexp (-x ^ 2 / 2)) * f x, fun x => ENNReal.ofReal (rexp (-x ^ 2 / 2))] i (g i) ∂Measure.pi fun x => ℙ) = ∏ i, ∫⁻ (x : ℝ), ![fun x => ENNReal.ofReal (rexp (-x ^ 2 / 2)) * f x, fun x => ENNReal.ofReal (rexp (-x ^ 2 / 2))] i x
  simp only [Fin.prod_univ_two, Matrix.cons_val, mul_right_comm _ (f _), ← E_add, ← volume_pi] at p
  --> p : ∫⁻ (g : Fin (Nat.succ 0).succ → ℝ), ENNReal.ofReal (rexp (-(g 0 ^ 2 + g 1 ^ 2) / 2)) * f (g 0) ∂ℙ = (∫⁻ (x : ℝ), …) * ∫⁻ (x : ℝ), ENNReal.ofReal (rexp (-x ^ 2 / 2))
  rw [plane, lintegral_withDensity_eq_lintegral_mul _ (by fun_prop) (by fun_prop), ← p]
  --> ⊢ ∫⁻ (a : Fin 2 → ℝ), ((fun v => ENNReal.ofReal (rexp (-n2 v ^ 2 / 2))) * fun x => f (cos w * x 0 + sin w * x 1)) a ∂ℙ = ∫⁻ (g : Fin (Nat.succ 0).succ → ℝ), ENNReal.ofReal (rexp (-(g 0 ^ 2 + g 1 ^ 2) / 2)) * f (g 0) ∂ℙ
  refine .trans (lintegral_congr fun v => ?_) ((lint_mat (U := !![cos w, sin w; -sin w, cos w]) (by simp [← sq]) one_pos
    (fun v => E[(v 0 ^ 2 + v 1 ^ 2)] * f (v 0)) (by fun_prop)).trans (by simp))
  --> v : Fin 2 → ℝ
  --> ⊢ … v = ENNReal.ofReal (rexp (-((!![cos w, sin w; -sin w, cos w] *ᵥ v) 0 ^ 2 + (!![cos w, sin w; -sin w, cos w] *ᵥ v) 1 ^ 2) / 2)) * f ((!![cos w, sin w; -sin w, cos w] *ᵥ v) 0)
  simp only [Pi.mul_apply, n2_sq, mulVec, dotProduct, Fin.sum_univ_two, of_apply, Matrix.cons_val]
  --> ⊢ ENNReal.ofReal (rexp (-(v 0 ^ 2 + v 1 ^ 2) / 2)) * f (cos w * v 0 + sin w * v 1) = ENNReal.ofReal (rexp (-((cos w * v 0 + sin w * v 1) ^ 2 + (-sin w * v 0 + cos w * v 1) ^ 2) / 2)) * f (cos w * v 0 + sin w * v 1)
  congr 5
  --> ⊢ v 0 ^ 2 + v 1 ^ 2 = (cos w * v 0 + sin w * v 1) ^ 2 + (-sin w * v 0 + cos w * v 1) ^ 2
  linear_combination -(v 0 ^ 2 + v 1 ^ 2) * sin_sq_add_cos_sq w

#yield
lemma gauss_int : ∃ C, ∀ f, Measurable f → ∫⁻ x, f x ∂γ = (∫⁻ x, E[x ^ 2] * f x) * C := by
  obtain ⟨c, top, H⟩ := plane_tail
  --> c : ENNReal;  top : c ≠ ⊤;  H : ∀ t ≥ 0, plane {v | t ≤ n2 v ^ 2} = c * ENNReal.ofReal (rexp (-t / 2))
  have u : plane .univ = c := by simpa [sq_nonneg] using H 0
  have : IsFiniteMeasure plane := ⟨u ▸ top.lt_top⟩
  have z : c ≠ 0 := by
    simp (disch := fun_prop) [← u, plane, lintegral_eq_zero_iff, Filter.EventuallyEq, fun x => (exp_pos x).not_ge]
    --> ⊢ ¬ℙ = 0
    rw [← Measure.measure_univ_eq_zero, volume_pi, Measure.pi_univ]; /-> ⊢ ¬∏ i, ℙ Set.univ = 0 -/ simp
  have r : plane.map n2 = c • (volume.restrict (.Icc 0 1)).map fun u => √(-2 * log u) := Measure.ext_of_Ici _ _ fun a => by
    --> a : ℝ
    --> ⊢ (Measure.map n2 plane) (Set.Ici a) = (c • Measure.map (fun u => √(-2 * log u)) (ℙ.restrict (Set.Icc 0 1))) (Set.Ici a)
    simp (disch := fun_prop) only [Measure.smul_apply, Measure.map_apply _ measurableSet_Ici, Measure.restrict_apply' measurableSet_Icc, Set.preimage, Set.mem_Ici]
    --> ⊢ plane {x | a ≤ n2 x} = c • ℙ ({x | a ≤ √(-2 * log x)} ∩ Set.Icc 0 1)
    by_cases! l : a ≤ 0
    --> l : a ≤ 0
    · simp [l.trans (n2_nonneg _), l.trans (sqrt_nonneg _), u]
    --> l : 0 < a
    simp only [← sq_le_sq₀ l.le (n2_nonneg _), H _ (sq_nonneg a), le_sqrt' l]
    --> ⊢ c * ENNReal.ofReal (rexp (-a ^ 2 / 2)) = c • ℙ ({x | a ^ 2 ≤ -2 * log x} ∩ Set.Icc 0 1)
    rw [show _ ∩ _ = Set.Ioc 0 (exp (-a ^ 2 / 2)) from Set.ext fun u => ?_]; /-> ⊢ c * ENNReal.ofReal (rexp (-a ^ 2 / 2)) = c • ℙ (Set.Ioc 0 (rexp (-a ^ 2 / 2))) -/ simp
    --> u : ℝ  ⊢ u ∈ {x | a ^ 2 ≤ -2 * log x} ∩ Set.Icc 0 1 ↔ u ∈ Set.Ioc 0 (rexp (-a ^ 2 / 2))
    have := pow_pos l 2
    --> this : 0 < a ^ 2
    obtain p | rfl | p := lt_trichotomy u 0
    --> p : u < 0
    · simp [p.not_ge, p.not_gt]
    --> u : plane Set.univ = c
    --> ⊢ 0 ∈ {x | a ^ 2 ≤ -2 * log x} ∩ Set.Icc 0 1 ↔ 0 ∈ Set.Ioc 0 (rexp (-a ^ 2 / 2))
    · simp [l.ne']
    --> p : 0 < u
    simp only [Set.mem_inter_iff, Set.mem_ofPred_eq, Set.mem_Icc, Set.mem_Ioc, ← log_le_iff_le_exp p, ← log_nonpos_iff p.le]
    --> ⊢ a ^ 2 ≤ -2 * log u ∧ 0 ≤ u ∧ log u ≤ 0 ↔ 0 < u ∧ log u ≤ -a ^ 2 / 2
    exact ⟨fun h => ⟨p, by linarith [h.1]⟩, fun ⟨_, h⟩ => ⟨by linarith, p.le, by linarith⟩⟩
  refine ⟨(∫⁻ y, E[y ^ 2]) / c, fun f hf => ?_⟩
  --> f : ℝ → ENNReal;  hf : Measurable f
  --> ⊢ ∫⁻ (x : ℝ), f x ∂γ = … * ((∫⁻ (y : ℝ), ENNReal.ofReal (rexp (-y ^ 2 / 2))) / c)
  have e := (indepFun_iff_map_prod_eq_prod_map_map (by fun_prop) (by fun_prop)).1 (indep_uniform.indepFun zero_ne_one)
  --> e : Measure.map (fun ω => (uniform ω 0, uniform ω 1)) law = (Measure.map (fun d => uniform d 0) law).prod (Measure.map (fun d => uniform d 1) law)
  rw [(law_uniform 0).map_eq, (law_uniform 1).map_eq] at e
  --> e : … = (ℙ.restrict (Set.Icc 0 1)).prod (ℙ.restrict (Set.Icc 0 1))
  have m : Measurable fun r => ∫⁻ w in .Icc 0 1, f (r * cos (2 * π * w - π)) := .lintegral_prod_right (by fun_prop)
  rw [← mul_div_assoc, ENNReal.eq_div_iff z top, ← plane_angle f hf, ← lintegral_map m n2_meas, r, lintegral_smul_measure, lintegral_map m (by fun_prop),
    normalLaw, lintegral_map hf gauss_law.1, lintegral_lintegral (by fun_prop), ← e, lintegral_map (by fun_prop) (by fun_prop)]
  --> ⊢ c * ∫⁻ (a : Draw), f (gauss a) ∂law = c • ∫⁻ (a : Draw), f (√(-2 * log (uniform a 0, uniform a 1).1) * cos (2 * π * (uniform a 0, uniform a 1).2 - π)) ∂law
  rfl

#yield
lemma gs_int (I : Type) [Fintype I] : ∃ C, (∫⁻ v : I → ℝ, E[n2 v ^ 2]) * C = 1 ∧ ∀ f, Measurable f → ∫⁻ v, f v ∂gs I = (∫⁻ v, E[n2 v ^ 2] * f v) * C := by
  obtain ⟨C, H⟩ := gauss_int
  --> C : ENNReal
  --> H : ∀ (f : ℝ → ENNReal), Measurable f → ∫⁻ (x : ℝ), f x ∂γ = (∫⁻ (x : ℝ), ENNReal.ofReal (rexp (-x ^ 2 / 2)) * f x) * C
  replace H (s) (hs : MeasurableSet s) : γ s = (∫⁻ x in s, E[x ^ 2]) * C := by
    simpa [← Set.indicator_mul_right s fun x => E[x ^ 2], hs] using H _ (measurable_one.indicator hs)
  have e : gs I = C ^ Fintype.card I • volume.withDensity fun v => E[n2 v ^ 2] := Measure.pi_eq fun s hs => by
    --> s : I → Set ℝ;  hs : ∀ (i : I), MeasurableSet (s i)
    --> ⊢ (C ^ Fintype.card I • ℙ.withDensity fun v => …) (Set.univ.pi s) = ∏ i, γ (s i)
    simp only [Measure.smul_apply, withDensity_apply _ (.univ_pi hs), volume_pi, Measure.restrict_pi_pi, H _ (hs _), n2_sq, ← sum_neg_distrib, sum_div,
      exp_sum, prod_mul_distrib, prod_const, ENNReal.ofReal_prod_of_nonneg fun _ _ => exp_nonneg _]
    --> ⊢ (C ^ Fintype.card I • ∫⁻ (v : I → ℝ), ∏ i, ENNReal.ofReal (rexp (-v i ^ 2 / 2)) ∂Measure.pi fun i => ℙ.restrict (s i)) = (∏ x, ∫⁻ (x : ℝ) in s x, ENNReal.ofReal (rexp (-x ^ 2 / 2))) * C ^ #univ
    rw [lint_prod _ (fun _ x => E[x ^ 2]) (by fun_prop)]
    --> ⊢ C ^ Fintype.card I • ∏ i, ∫⁻ (x : ℝ) in s i, ENNReal.ofReal (rexp (-x ^ 2 / 2)) ∂ℙ = …
    exact mul_comm _ _
  refine ⟨C ^ Fintype.card I, (and_iff_right_of_imp fun h => by simpa using (h 1 measurable_one).symm).2 fun f hf => ?_⟩
  --> f : (I → ℝ) → ENNReal;  hf : Measurable f
  --> ⊢ ∫⁻ (v : I → ℝ), f v ∂gs I = (∫⁻ (v : I → ℝ), ENNReal.ofReal (rexp (-n2 v ^ 2 / 2)) * f v) * C ^ Fintype.card I
  rw [e, lintegral_smul_measure, lintegral_withDensity_eq_lintegral_mul _ (by fun_prop) hf]
  --> ⊢ C ^ Fintype.card I • ∫⁻ (a : I → ℝ), ((fun v => …) * f) a ∂ℙ = (∫⁻ (v : I → ℝ), ENNReal.ofReal (rexp (-n2 v ^ 2 / 2)) * f v) * C ^ Fintype.card I
  exact mul_comm _ _

#yield
lemma small_ball (ht : 0 < t) (c0 : 0 < ballC h) : gs (Fin h) {v | t * n2 v ^ 2 ≤ 1} ≤ .ofReal (ballC h * √0.9999999 ^ h * √t ^ h)⁻¹ := by
  obtain ⟨C, one, H⟩ := gs_int (Fin h)
  --> C : ENNReal;  one : (∫⁻ (v : Fin h → ℝ), ENNReal.ofReal (rexp (-n2 v ^ 2 / 2))) * C = 1
  --> H : ∀ (f : (Fin h → ℝ) → ENNReal), Measurable f → ∫⁻ (v : Fin h → ℝ), f v ∂gs (Fin h) = (∫⁻ (v : Fin h → ℝ), ENNReal.ofReal (rexp (-n2 v ^ 2 / 2)) * f v) * C
  have a := (setLIntegral_le_lintegral (.Ioi 0) _).trans (cake (I := Fin h) volume).ge
  --> a : ∫⁻ (x : ℝ) in Set.Ioi 0, ℙ {v | n2 v ^ 2 < x} * ENNReal.ofReal (rexp (-x / 2)) ≤ mom 0 * ∫⁻ (v : Fin h → ℝ), ENNReal.ofReal (rexp (-n2 v ^ 2 / 2)) ∂ℙ
  grw [setLIntegral_congr_fun measurableSet_Ioi fun s l => by rw [ball_vol h l, mul_right_comm], lintegral_mul_const _ (by fun_prop), ← mom_half h,
    mul_comm _ (mom 0), mul_assoc, ENNReal.mul_le_mul_iff_right mom_zero (mom_top 0)] at a
  --> a : ENNReal.ofReal (ballC h) * ℙ {v | n2 v ^ 2 < 1} ≤ ∫⁻ (v : Fin h → ℝ), ENNReal.ofReal (rexp (-n2 v ^ 2 / 2)) ∂ℙ
  have m : MeasurableSet {v : Fin h → ℝ | n2 v ^ 2 < 0.9999999⁻¹ / t} := measurableSet_lt (by fun_prop) (by fun_prop)
  refine (measure_mono fun v l => ?_).trans ((lintegral_indicator_one m).ge.trans ?_)
  --> v : Fin h → ℝ;  l : v ∈ {v | t * n2 v ^ 2 ≤ 1}  ⊢ v ∈ {v | n2 v ^ 2 < 0.9999999⁻¹ / t}
  · exact (lt_div_iff₀' ht).2 (lt_of_le_of_lt l (by norm_num))
  --> ⊢ ∫⁻ (a : Fin h → ℝ), {v | n2 v ^ 2 < 0.9999999⁻¹ / t}.indicator 1 a ∂gs (Fin h) ≤ …
  grw [H _ (measurable_one.indicator m), lintegral_mono fun v => mul_le_of_le_one_left' (by simp [neg_div, div_nonneg, sq_nonneg]), lintegral_indicator_one m,
    ball_vol h (by positivity), ← mul_one (ENNReal.ofReal _⁻¹), ← one, ← a, ← mul_assoc, ← mul_assoc, ← ENNReal.ofReal_mul (by positivity), sqrt_div' _ ht.le, sqrt_inv, div_pow, inv_pow]
  --> ⊢ ENNReal.ofReal ((√0.9999999 ^ h)⁻¹ / √t ^ h) * ℙ {v | n2 v ^ 2 < 1} * C ≤ ENNReal.ofReal (… * ballC h) * ℙ {v | n2 v ^ 2 < 1} * C
  gcongr ENNReal.ofReal ?_ * _ * _
  --> ⊢ (√0.9999999 ^ h)⁻¹ / √t ^ h ≤ (ballC h * √0.9999999 ^ h * √t ^ h)⁻¹ * ballC h
  apply le_of_eq; /-> ⊢ (√0.9999999 ^ h)⁻¹ / √t ^ h = (ballC h * √0.9999999 ^ h * √t ^ h)⁻¹ * ballC h -/ field_simp

#yield
lemma laplace (ht : 0 ≤ t) : ∫⁻ v, .ofReal (exp (-t * n2 v ^ 2)) ∂gs (Fin h) = .ofReal (√(1 + 2 * t) ^ h)⁻¹ := by
  obtain ⟨C, one, H⟩ := gs_int (Fin h)
  --> C : ENNReal;  one : (∫⁻ (v : Fin h → ℝ), ENNReal.ofReal (rexp (-n2 v ^ 2 / 2))) * C = 1
  --> H : ∀ (f : (Fin h → ℝ) → ENNReal), Measurable f → ∫⁻ (v : Fin h → ℝ), f v ∂gs (Fin h) = (∫⁻ (v : Fin h → ℝ), ENNReal.ofReal (rexp (-n2 v ^ 2 / 2)) * f v) * C
  have e (x : ℝ) : E[x] * .ofReal (exp (-t * x)) = E[(1 + 2 * t) * x] := by rw [← ENNReal.ofReal_mul (exp_nonneg _), ← exp_add]; /-> ⊢ ENNReal.ofReal (rexp (-x / 2 + -t * x)) = ENNReal.ofReal (rexp (-((1 + 2 * t) * x) / 2)) -/ ring_nf
  rw [H _ (by fun_prop)]
  --> ⊢ (∫⁻ (v : Fin h → ℝ), ENNReal.ofReal (rexp (-n2 v ^ 2 / 2)) * …) * C = ENNReal.ofReal (√(1 + 2 * t) ^ h)⁻¹
  simp only [e]
  --> ⊢ (∫⁻ (v : Fin h → ℝ), ENNReal.ofReal (rexp (-((1 + 2 * t) * n2 v ^ 2) / 2))) * C = ENNReal.ofReal (√(1 + 2 * t) ^ h)⁻¹
  rw [lint_scale (by positivity) (fun x => E[x]) (by fun_prop), mul_assoc, one, mul_one]

variable {ℓ q b s m c : ℝ}

#yield
lemma Factor.diag (H : Factor h ℓ q b s m c) {x : I → ℝ} (x0 : ∀ i, 0 ≤ x i) (hx : ℓ + s * t ≤ h * (b * ∑ i, x i)) :
    (Measure.pi fun _ => gs (Fin h)).real {g | (∀ i, x i * n2 (g i) ^ 2 ≤ 1) ∧ ∑ i, x i * n2 (g i) ^ 2 ≤ t} ≤
      (exp ℓ)⁻¹ := by
  obtain ⟨h0, q0, b0, s0, m0, c0, hq, h1, h2, h3, h4⟩ := H
  --> h0 : 0 < h;  q0 : 0 < q;  b0 : 0 < b;  s0 : 0 < s;  m0 : 0 < m;  c0 : 0 < c
  --> hq : √q ^ h ≤ ballC h * √0.9999999 ^ h;  h1 : rexp (2 * b * m) ≤ 1 + 2 * s * m
  --> h2 : rexp (2 * b * m) ≤ q * m;  h3 : rexp (2 * b * c) ≤ q * c;  h4 : rexp ℓ ≤ √(q * c) ^ h
  have sb {t} (ht : 0 < t) : gs (Fin h) {v | t * n2 v ^ 2 ≤ 1} ≤ .ofReal (√(q * t) ^ h)⁻¹ := by
    grw [small_ball ht (pos_of_mul_pos_left (lt_of_lt_of_le (by positivity) hq) (by positivity)), ← hq, sqrt_mul q0.le, mul_pow]
  rw [← mul_div_cancel_left₀ b two_ne_zero] at hx
  --> hx : ℓ + s * t ≤ ↑h * (2 * b / 2 * ∑ i, x i)
  generalize 2 * b = b at *
  --> b0 : 0 < b✝;  hx : ℓ + s * t ≤ ↑h * (b / 2 * ∑ i, x i);  h1 : rexp (b * m) ≤ 1 + 2 * s * m
  --> h2 : rexp (b * m) ≤ q * m;  h3 : rexp (b * c) ≤ q * c
  refine ENNReal.toReal_le_of_le_ofReal (by positivity) ?_
  --> ⊢ (Measure.pi fun x => gs (Fin h)) … ≤ ENNReal.ofReal (rexp ℓ)⁻¹
  by_cases! big : ∃ i, c < x i
  --> big : ∃ i, c < x i
  · obtain ⟨i, hi⟩ := big
    --> i : I;  hi : c < x i
    grw [h4]
    --> ⊢ … ≤ ENNReal.ofReal (√(q * c) ^ h)⁻¹
    refine le_trans (measure_mono fun g hg => ?_) (((measurePreserving_eval _ i).measure_preimage
      (measurableSet_le (by fun_prop) (by fun_prop)).nullMeasurableSet).trans_le (sb c0))
    --> g : I → Fin h → ℝ;  hg : g ∈ {g | (∀ (i : I), x i * n2 (g i) ^ 2 ≤ 1) ∧ ∑ i, x i * n2 (g i) ^ 2 ≤ t}
    --> ⊢ g ∈ Function.eval i ⁻¹' {a | c * n2 a ^ 2 ≤ 1}
    exact le_trans (by gcongr) (hg.1 i)
  --> big : ∀ (i : I), x i ≤ c
  let F (i) := Set.indicator {v : Fin h → ℝ | x i * n2 v ^ 2 ≤ 1} fun v => ENNReal.ofReal (exp (-(s * x i) * n2 v ^ 2))
  have ms (i) : MeasurableSet {v : Fin h → ℝ | x i * n2 v ^ 2 ≤ 1} := measurableSet_le (by fun_prop) (by fun_prop)
  have mF (i) : Measurable (F i) := .indicator (by fun_prop) (ms i)
  have conv {u v t} (A B : ℝ) (hu : exp (b * u) ≤ A + B * u) (hv : exp (b * v) ≤ A + B * v) (ht : u ≤ t ∧ t ≤ v) :
      exp (b * t) ≤ A + B * t := by
    obtain rfl | l := ht.1.eq_or_lt
    --> hx : ℓ + s * t ≤ ↑h * (b / 2 * ∑ i, x i);  ht : u ≤ u ∧ u ≤ v  ⊢ rexp (b * u) ≤ A + B * u
    · exact hu
    --> l : u < t
    have e (u) : (b * u - b * t + 1) * exp (b * t) ≤ exp (b * u) := by grw [add_one_le_exp, ← exp_add, sub_add_cancel]
    refine le_of_mul_le_mul_left ?_ (sub_pos.2 (l.trans_le ht.2))
    --> ⊢ (v - u) * rexp (b * t) ≤ (v - u) * (A + B * t)
    linear_combination mul_le_mul_of_nonneg_left ((e u).trans hu) (sub_nonneg.2 ht.2) + mul_le_mul_of_nonneg_left ((e v).trans hv) (sub_nonneg.2 ht.1)
  have one (i) : ∫⁻ v, F i v ∂gs _ ≤ .ofReal (exp (b / 2 * x i) ^ h)⁻¹ := by
    rw [div_mul_eq_mul_div, exp_half]
    --> ⊢ ∫⁻ (v : Fin h → ℝ), F i v ∂gs (Fin h) ≤ ENNReal.ofReal (√(rexp (b * x i)) ^ h)⁻¹
    have := x0 i
    --> this : 0 ≤ x i
    rw [lintegral_indicator (ms i)]
    --> ⊢ ∫⁻ (a : Fin h → ℝ) in {v | x i * n2 v ^ 2 ≤ 1}, ENNReal.ofReal (rexp (-(s * x i) * n2 a ^ 2)) ∂gs (Fin h) ≤ …
    obtain l | l := le_total (x i) m
    --> l : x i ≤ m
    · grw [setLIntegral_le_lintegral, laplace (by positivity), ← mul_assoc, ← conv 1 _ (by simp) h1 ⟨this, l⟩]
    --> l : m ≤ x i
    · refine (lintegral_mono fun v => by simp; positivity).trans ((setLIntegral_one _).trans_le ?_)
      --> ⊢ (gs (Fin h)) {v | x i * n2 v ^ 2 ≤ 1} ≤ ENNReal.ofReal (√(rexp (b * x i)) ^ h)⁻¹
      grw [sb (m0.trans_le l), conv 0 q (by simpa) (by simpa) ⟨l, big i⟩, zero_add]
  --> one : ∀ (i : I), ∫⁻ (v : Fin h → ℝ), F i v ∂gs (Fin h) ≤ ENNReal.ofReal (rexp (b / 2 * x i) ^ h)⁻¹
  refine (measure_mono fun g hg => ?_).trans ((meas_ge_le_lintegral_div (f := fun g : I → _ => ∏ i, F i (g i)) (Measurable.aemeasurable (by fun_prop))
    (ENNReal.ofReal_pos.2 (exp_pos (-s * t))).ne' ENNReal.ofReal_ne_top).trans ?_)
  --> g : I → Fin h → ℝ;  hg : g ∈ {g | (∀ (i : I), x i * n2 (g i) ^ 2 ≤ 1) ∧ ∑ i, x i * n2 (g i) ^ 2 ≤ t}
  --> ⊢ g ∈ {x | ENNReal.ofReal (rexp (-s * t)) ≤ ∏ i, F i (x i)}
  · rw [Set.mem_ofPred_eq, prod_congr rfl fun i _ => Set.indicator_of_mem (by exact hg.1 i) _, ← ENNReal.ofReal_prod_of_nonneg fun _ _ => exp_nonneg _, ← exp_sum]
    --> ⊢ ENNReal.ofReal (rexp (-s * t)) ≤ ENNReal.ofReal (rexp (∑ x_1, -(s * x x_1) * n2 (g x_1) ^ 2))
    gcongr
    --> ⊢ -s * t ≤ ∑ x_1, -(s * x x_1) * n2 (g x_1) ^ 2
    simp only [← neg_mul, mul_assoc, ← mul_sum]
    --> ⊢ -s * t ≤ -s * ∑ i, x i * n2 (g i) ^ 2
    linear_combination s * hg.2
  --> ⊢ (∫⁻ (a : I → Fin h → ℝ), ∏ i, F i (a i) ∂Measure.pi fun x => gs (Fin h)) / ENNReal.ofReal (rexp (-s * t)) ≤ ENNReal.ofReal (rexp ℓ)⁻¹
  grw [lint_prod _ F mF, prod_le_prod' fun i _ => one i, ← ENNReal.ofReal_prod_of_nonneg fun _ _ => by positivity, prod_inv_distrib, prod_pow, ← exp_sum, ← mul_sum,
    ← ENNReal.ofReal_div_of_pos (exp_pos _), le_sub_iff_add_le.2 hx, ← exp_nat_mul, ← Real.exp_neg, ← Real.exp_neg, ← exp_sub]
  --> ⊢ ENNReal.ofReal (rexp (-(↑h * (b / 2 * ∑ i, x i)) - -s * t)) ≤ ENNReal.ofReal (rexp (-(↑h * (b / 2 * ∑ i, x i) - s * t)))
  apply le_of_eq; /-> ⊢ ENNReal.ofReal (rexp (-(↑h * (b / 2 * ∑ i, x i)) - -s * t)) = ENNReal.ofReal (rexp (-(↑h * (b / 2 * ∑ i, x i) - s * t))) -/ ring_nf

#yield
lemma gs_rot (U : Matrix I I ℝ) (hU : ∀ v, n2 (U *ᵥ v) = n2 v) : MeasurePreserving (U *ᵥ ·) (gs I) (gs I) := by
  classical
  have q (v) : v ⬝ᵥ (Uᵀ * U) *ᵥ v = v ⬝ᵥ v := by rw [gram_dot, hU, n2_sq']
  have e : Uᵀ * U = 1 := Matrix.ext fun i j => by
    --> i j : I  ⊢ (Uᵀ * U) i j = 1 i j
    have s : (Uᵀ * U) j i = (Uᵀ * U) i j := dotProduct_comm _ _
    have d (i) := q (Pi.single i 1)
    --> d : ∀ (i : I), Pi.single i 1 ⬝ᵥ (Uᵀ * U) *ᵥ Pi.single i 1 = Pi.single i 1 ⬝ᵥ Pi.single i 1
    have := q (Pi.single i 1 + Pi.single j 1)
    --> this : (Pi.single i 1 + Pi.single j 1) ⬝ᵥ (Uᵀ * U) *ᵥ (Pi.single i 1 + Pi.single j 1) = (Pi.single i 1 + Pi.single j 1) ⬝ᵥ (Pi.single i 1 + Pi.single j 1)
    simp at d
    --> d : ∀ (i : I), (Uᵀ * U) i i = 1
    by_cases h : i = j
    --> h : i = j
    · rw [h, d, one_apply_eq]
    --> h : ¬i = j
    simp [mulVec_add, d, s, h] at this ⊢
    --> this : 1 + (Uᵀ * U) i j + ((Uᵀ * U) i j + 1) = 1 + 1  ⊢ (Uᵀ * U) i j = 0
    linarith
  have d : |U.det| = 1 := by rw [← abs_one, abs_eq_iff_mul_self_eq]; /-> ⊢ U.det * U.det = 1 * 1 -/ simpa using congrArg det e
  have m : Measurable (U *ᵥ ·) := (continuous_const.matrix_mulVec continuous_id).measurable
  obtain ⟨C, -, H⟩ := gs_int I
  --> C : ENNReal
  --> H : ∀ (f : (I → ℝ) → ENNReal), Measurable f → ∫⁻ (v : I → ℝ), f v ∂gs I = (∫⁻ (v : I → ℝ), ENNReal.ofReal (rexp (-n2 v ^ 2 / 2)) * f v) * C
  refine ⟨m, Measure.ext_of_lintegral _ fun f hf => ?_⟩
  --> f : (I → ℝ) → ENNReal;  hf : Measurable f
  --> ⊢ ∫⁻ (a : I → ℝ), f a ∂Measure.map (fun x => U *ᵥ x) (gs I) = ∫⁻ (a : I → ℝ), f a ∂gs I
  rw [lintegral_map hf m, H _ hf, H _ (by fun_prop)]
  --> ⊢ (∫⁻ (v : I → ℝ), ENNReal.ofReal (rexp (-n2 v ^ 2 / 2)) * f (U *ᵥ v)) * C = (∫⁻ (v : I → ℝ), ENNReal.ofReal (rexp (-n2 v ^ 2 / 2)) * f v) * C
  exact congrArg (· * C) (by simpa [hU] using lint_mat d one_pos (fun v => E[n2 v ^ 2] * f v) (by fun_prop))

#yield
lemma Likely.mono {P Q} (h : Likely ℓ P) (H : ∀ d, P d → Q d) : Likely ℓ Q := h.trans_le (measureReal_mono H)

#yield
lemma Likely.exists {P} (h : Likely ℓ P) : ∃ d, P d := nonempty_of_measureReal_ne_zero (lt_trans (by positivity) h).ne'

#yield
/-- Independent tests share the chance of passing. -/
theorem levels {n : I → ℕ} (hn : n.Injective) (P : I → Draw → Prop) {Q : Draw → Prop} (h : (1 : ℝ) / 10 ^ 9 < law.real {d | Q d})
    (H : ∀ d, Q d → ∀ i, P i (part d (n i))) : ∑ i, level (P i) < 100 ∧ ∀ i, ∀ v ≥ level (P i), Likely (0.2073 * (v + 1)) (P i) := by
  have e := congrArg ENNReal.toReal ((indep_part.precomp hn).measure_inter_preimage_eq_mul univ
    fun i _ => measurableSet_toMeasurable law {d | P i d})
  --> e : (law (⋂ i ∈ univ, (fun d => part d (n i)) ⁻¹' toMeasurable law {d | P i d})).toReal = (∏ i, law ((fun d => part d (n i)) ⁻¹' toMeasurable law {d | P i d})).toReal
  simp only [(law_part _).measure_preimage (measurableSet_toMeasurable _ _).nullMeasurableSet, measure_toMeasurable,
    ENNReal.toReal_prod, ← measureReal_def] at e
  --> e : law.real (⋂ i ∈ univ, (fun d => part d (n i)) ⁻¹' toMeasurable law {d | P i d}) = ∏ i, law.real {d | P i d}
  replace h : _ < ∏ i, law.real {d | P i d} := h.trans_le <| e ▸ measureReal_mono (Set.subset_iInter₂ fun i _ =>
    subset_trans (fun d q => H d q i) (Set.preimage_mono (f := (part · (n i))) (subset_toMeasurable law {d | P i d})))
  --> h : 1 / 10 ^ 9 < ∏ i, law.real {d | P i d}
  have p (i) := prod_ne_zero_iff.1 (lt_trans (by norm_num) h).ne' i (mem_univ i)
  --> p : ∀ (i : I), law.real {d | P i d} ≠ 0
  refine ⟨?_, fun i v hv => ?_⟩
  --> ⊢ ∑ i, level (P i) < 100
  · replace h := log_lt_log (by norm_num) h
    --> h : log (1 / 10 ^ 9) < log (∏ i, law.real {d | P i d})
    rw [log_prod fun i _ => p i, one_div, log_inv] at h
    --> h : -log (10 ^ 9) < ∑ i, log (law.real {d | P i d})
    have : log (10 ^ 9) < 9 * (2303 / 1000) := by
      rw [log_pow]
      --> ⊢ ↑9 * log 10 < 9 * (2303 / 1000)
      exact mul_lt_mul_of_pos_left ((log_lt_iff_lt_exp (by simp)).2 (lt_of_lt_of_le (by norm_num [sum_range_succ, Nat.factorial])
        (sum_le_exp_of_nonneg (by norm_num) 10))) (by simp)
    rify
    --> ⊢ ∑ x, ↑(level (P x)) < 100
    refine (sum_le_sum fun i _ => Nat.floor_le (div_nonneg (neg_nonneg.2 (log_nonpos (by simp) (by simp))) (by norm_num))).trans_lt ?_
    --> ⊢ ∑ i, -log (law.real {d | P i d}) / 0.2073 < 100
    rw [← sum_div, sum_neg_distrib, div_lt_iff₀ (by norm_num)]
    --> ⊢ -∑ x, log (law.real {d | P x d}) < 100 * 0.2073
    exact ((neg_lt.1 h).trans this).trans (by norm_num)
  --> i : I;  v : ℕ;  hv : v ≥ level (P i)
  · rw [Likely, ← Real.exp_neg, ← lt_log_iff_exp_lt (measureReal_nonneg.lt_of_ne' (p i)), neg_lt, ← div_lt_iff₀' (by norm_num)]
    --> ⊢ -log (law.real {d | P i d}) / 0.2073 < ↑v + 1
    exact (Nat.lt_floor_add_one _).trans_le (by gcongr; /-> ⊢ ⌊-log (law.real {d | P i d}) / 0.2073⌋₊ ≤ v -/ exact hv)

#yield
lemma Small.near {M N : Matrix I J ℝ} {a e : ℝ} (H : Small N (a - e) (t - e)) (h : hs (N - M) ≤ e) : Small M a t :=
  ⟨by simpa using H.1.sub (.of_hs h), by simpa using (hs_sub _ _).trans (add_le_add H.2 h)⟩

#yield
theorem Factor.probe (H : Factor h ℓ q b s m c) {M : Matrix L I ℝ} {e : I × Fin h → ℕ} (he : e.Injective) {a : ℝ}
    (hp : Likely ℓ fun d => Small (M * Matrix.of fun i k => gauss (part d (e (i, k)))) a t) :
    hs M ≤ √((ℓ * a ^ 2 + s * t ^ 2) / (h * b)) := by
  classical
  have ⟨h0, _, b0, s0, _⟩ := H
  --> h0 : 0 < h;  left✝ : 0 < q;  b0 : 0 < b;  s0 : 0 < s
  --> right✝ : 0 < m ∧ 0 < c ∧ √q ^ h ≤ ballC h * √0.9999999 ^ h ∧ rexp (2 * b * m) ≤ 1 + 2 * s * m ∧ rexp (2 * b * m) ≤ q * m ∧ rexp (2 * b * c) ≤ q * c ∧ rexp ℓ ≤ √(q * c) ^ h
  obtain ⟨_, ⟨a0, -⟩, -⟩ := hp.exists
  --> w✝ : Draw;  a0 : 0 ≤ a
  refine ge_of_tendsto (Continuous.continuousWithinAt (f := fun a => √((ℓ * a ^ 2 + s * t ^ 2) / (h * b)))
    (s := .Ioi a) (by fun_prop)) (eventually_nhdsWithin_of_forall fun r (ar : a < r) => ?_)
  --> r : ℝ;  ar : a < r  ⊢ hs M ≤ √((ℓ * r ^ 2 + s * t ^ 2) / (↑h * b))
  by_contra! lt
  --> lt : √((ℓ * r ^ 2 + s * t ^ 2) / (↑h * b)) < hs M  ⊢ False
  rw [sqrt_lt' ((sqrt_nonneg _).trans_lt lt), div_lt_iff₀ (by positivity)] at lt
  --> lt : ℓ * r ^ 2 + s * t ^ 2 < hs M ^ 2 * (↑h * b)
  have r0 := a0.trans_lt ar
  --> r0 : 0 < r
  obtain ⟨x, u, e1, e2, e3⟩ := spectral (T := Mᵀ * M) (transpose_mul _ _)
  --> x : I → ℝ;  u : I → I → ℝ;  e1 : ∀ (i : I), n2 (u i) = 1 ∧ (Mᵀ * M) *ᵥ u i = x i • u i
  --> e2 : ∀ (j : ℕ), ((Mᵀ * M) ^ j).trace = ∑ i, x i ^ j
  --> e3 : ∀ (ψ : I → ℝ) (j : ℕ), ψ ⬝ᵥ (Mᵀ * M) ^ j *ᵥ ψ = ∑ i, (u i ⬝ᵥ ψ) ^ 2 * x i ^ j
  have x0 (i) : 0 ≤ x i := by
    have := gram_dot M (u i)
    --> this : u i ⬝ᵥ (Mᵀ * M) *ᵥ u i = n2 (M *ᵥ u i) ^ 2
    rw [(e1 i).2, dotProduct_smul, ← n2_sq', (e1 i).1, one_pow, smul_eq_mul, mul_one] at this
    --> this : x i = n2 (M *ᵥ u i) ^ 2
    exact this ▸ sq_nonneg _
  have e4 (v) := e3 v 1
  --> e4 : ∀ (v : I → ℝ), v ⬝ᵥ (Mᵀ * M) ^ 1 *ᵥ v = ∑ i, (u i ⬝ᵥ v) ^ 2 * x i ^ 1
  simp only [pow_one, gram_dot] at e4
  --> e4 : ∀ (v : I → ℝ), n2 (M *ᵥ v) ^ 2 = ∑ x_1, (u x_1 ⬝ᵥ v) ^ 2 * x x_1
  have m0 (p) := gauss_law.comp (law_part (e p))
  --> m0 : ∀ (p : I × Fin h), MeasurePreserving (gauss ∘ fun x => part x (e p)) law γ
  have m1 : MeasurePreserving (fun d p => gauss (part d (e p))) law (gs _) := ⟨measurable_pi_lambda _ fun p => (m0 p).1,
    (((indep_part.precomp he).comp _ fun _ => gauss_law.1).map_fun_eq_pi_map fun p => (m0 p).aemeasurable).trans
    (congrArg _ (funext fun p => (m0 p).2))⟩
  --> m1 : MeasurePreserving (fun d p => gauss (part d (e p))) law (gs (I × Fin h))
  have kr (v : I × Fin h → ℝ) (i k) : (kronecker (of u) 1 *ᵥ v) (i, k) = u i ⬝ᵥ (v ⟨·, k⟩) := by
    simp [mulVec, dotProduct, Fintype.sum_prod_type, one_apply]
  have m2 := gs_rot (kronecker (of u) (1 : Matrix (Fin h) _ ℝ)) fun v => congrArg Real.sqrt <| by
    --> v : I × Fin h → ℝ  ⊢ ∑ i, ((of u).kronecker 1 *ᵥ v) i ^ 2 = ∑ i, v i ^ 2
    simp only [Fintype.sum_prod_type_right, kr]
    --> ⊢ ∑ x, ∑ x_1, (u x_1 ⬝ᵥ fun x_2 => v (x_2, x)) ^ 2 = ∑ y, ∑ x, v (x, y) ^ 2
    exact sum_congr rfl fun k _ => by simpa [← n2_sq', n2_sq] using (e3 (v ⟨·, k⟩) 0).symm
  --> m2 : MeasurePreserving (fun x => (of u).kronecker 1 *ᵥ x) (gs (I × Fin h)) (gs (I × Fin h))
  have m3 : MeasurePreserving (MeasurableEquiv.curry I (Fin h) ℝ) (gs _) (.pi fun _ => gs _) :=
    ⟨by fun_prop, by simpa only [Measure.infinitePi_eq_pi] using Measure.infinitePi_map_curry fun (_ : I) (_ : Fin h) => γ⟩
  --> m3 : MeasurePreserving (⇑(MeasurableEquiv.curry I (Fin h) ℝ)) (gs (I × Fin h)) (Measure.pi fun x => gs (Fin h))
  have := H.diag (x := (x · / r ^ 2)) (t := t ^ 2 / r ^ 2) (fun i => div_nonneg (x0 i) (sq_nonneg _)) (by
    --> ⊢ ℓ + s * (t ^ 2 / r ^ 2) ≤ ↑h * (b * ∑ i, x i / r ^ 2)
    rw [← sum_div, show ∑ i, x i = hs M ^ 2 by rw [hs_sq, sum_comm]; /-> ⊢ ∑ i, x i = ∑ y, ∑ x, M x y ^ 2 -/ simpa [trace, mul_apply, sq] using (e2 1).symm]
    --> ⊢ ℓ + s * (t ^ 2 / r ^ 2) ≤ ↑h * (b * (hs M ^ 2 / r ^ 2))
    field_simp
    --> ⊢ ℓ * r ^ 2 + s * t ^ 2 ≤ ↑h * b * hs M ^ 2
    linarith)
  --> this : (Measure.pi fun x => gs (Fin h)).real {g | (∀ (i : I), x i / r ^ 2 * n2 (g i) ^ 2 ≤ 1) ∧ ∑ i, x i / r ^ 2 * n2 (g i) ^ 2 ≤ t ^ 2 / r ^ 2} ≤ (rexp ℓ)⁻¹
  rw [← (m3.comp (m2.comp m1)).measureReal_preimage (MeasurableSet.nullMeasurableSet (by simp only [measurableSet_setOfPred]; fun_prop))] at this
  --> this : law.real ((⇑(MeasurableEquiv.curry I (Fin h) ℝ) ∘ (fun x => (of u).kronecker 1 *ᵥ x) ∘ fun d p => gauss (part d (e p))) ⁻¹' …) ≤ (rexp ℓ)⁻¹
  refine hp.not_ge (le_trans (measureReal_mono fun d hd => ?_) this)
  --> d : Draw;  hd : d ∈ {d | (fun d => Small (M * of fun i k => gauss (part d (e (i, k)))) a t) d}
  --> ⊢ d ∈ (⇑(MeasurableEquiv.curry I (Fin h) ℝ) ∘ (fun x => (of u).kronecker 1 *ᵥ x) ∘ fun d p => gauss (part d (e p))) ⁻¹' {g | (∀ (i : I), x i / r ^ 2 * n2 (g i) ^ 2 ≤ 1) ∧ ∑ i, x i / r ^ 2 * n2 (g i) ^ 2 ≤ t ^ 2 / r ^ 2}
  have ht := hd.2
  --> ht : hs (M * of fun i k => gauss (part d (e (i, k)))) ≤ t
  replace hd := OpLe.mono hd.1 ar.le
  --> hd : OpLe (M * of fun i k => gauss (part d (e (i, k)))) r
  set G := of fun i k => gauss (part d (e (i, k)))
  refine Set.mem_of_eq_of_mem (y := (u · ᵥ* G)) (funext₂ (kr fun p => gauss (part d (e p)))) ?_
  --> ⊢ (fun x => u x ᵥ* G) ∈ Membership.mem …
  simp only [Set.mem_ofPred_eq, div_mul_eq_mul_div, ← sum_div, div_le_iff₀' (pow_pos r0 2)]
  --> ⊢ (fun x => u x ᵥ* G) ∈ Membership.mem {g | (∀ (i : I), x i * n2 (g i) ^ 2 ≤ r ^ 2 * 1) ∧ ∑ i, x i * n2 (g i) ^ 2 ≤ r ^ 2 * (t ^ 2 / r ^ 2)}
  constructor
  --> ⊢ ∀ (i : I), x i * n2 ((fun x => u x ᵥ* G) i) ^ 2 ≤ r ^ 2 * 1
  · intro i
    --> i : I
    have := (single_le_sum (fun i _ => mul_nonneg (sq_nonneg _) (x0 i)) (mem_univ i)).trans (e4 (G *ᵥ (u i ᵥ* G))).ge
    --> this : (u i ⬝ᵥ G *ᵥ u i ᵥ* G) ^ 2 * x i ≤ n2 (M *ᵥ G *ᵥ u i ᵥ* G) ^ 2
    rw [mulVec_mulVec] at this
    --> this : (u i ⬝ᵥ G *ᵥ u i ᵥ* G) ^ 2 * x i ≤ n2 ((M * G) *ᵥ u i ᵥ* G) ^ 2
    replace := this.trans (pow_le_pow_left₀ (n2_nonneg _) (hd.2 _) 2)
    --> this : (u i ⬝ᵥ G *ᵥ u i ᵥ* G) ^ 2 * x i ≤ (r * n2 (u i ᵥ* G)) ^ 2
    rw [dotProduct_mulVec, ← n2_sq', mul_pow] at this
    --> this : (n2 (u i ᵥ* G) ^ 2) ^ 2 * x i ≤ r ^ 2 * n2 (u i ᵥ* G) ^ 2
    obtain z | z := (sq_nonneg (n2 (u i ᵥ* G))).eq_or_lt
    --> z : 0 = n2 (u i ᵥ* G) ^ 2
    · simp [← z, sq_nonneg]
    --> z : 0 < n2 (u i ᵥ* G) ^ 2
    · exact le_of_mul_le_mul_right (by linarith) z
  --> ⊢ ∑ i, x i * n2 ((fun x => u x ᵥ* G) i) ^ 2 ≤ r ^ 2 * (t ^ 2 / r ^ 2)
  · have := pow_le_pow_left₀ (hs_nonneg _) ht 2
    --> this : hs (M * G) ^ 2 ≤ t ^ 2
    rw [← hs_transpose, hs, n2_sq] at this
    --> this : ∑ i, (n2 fun j => (M * G)ᵀ i j) ^ 2 ≤ t ^ 2
    refine le_of_eq_of_le (.trans ?_ (sum_congr rfl fun k _ => (e4 (G · k)).symm)) (this.trans_eq (by field_simp))
    --> ⊢ ∑ i, x i * n2 ((fun x => u x ᵥ* G) i) ^ 2 = ∑ k, ∑ x_1, (u x_1 ⬝ᵥ fun x => G x k) ^ 2 * x x_1
    rw [sum_comm]
    --> ⊢ ∑ i, x i * n2 ((fun x => u x ᵥ* G) i) ^ 2 = ∑ y, ∑ x_1, (u y ⬝ᵥ fun x => G x x_1) ^ 2 * x y
    simp only [n2_sq, mul_comm (x _), sum_mul]
    --> ⊢ ∑ x_1, ∑ i, (u x_1 ᵥ* G) i ^ 2 * x x_1 = ∑ y, ∑ x_1, (u y ⬝ᵥ fun x => G x x_1) ^ 2 * x y
    rfl

#yield
/-- The same for rounded probes. -/
theorem Factor.rounded (H : Factor h ℓ q b s m c) (l0 : 0 ≤ ℓ) {M : Matrix L I ℝ} {e : I × Fin h → ℕ} (he : e.Injective) {a δ : ℝ}
    (hp : Likely ℓ fun d => ∃ G, hs (G - Matrix.of fun i k => gauss (part d (e (i, k)))) ≤ δ ∧ Small (M * G) a t)
    (hδ : δ * √((ℓ * 1 ^ 2 + s * 1 ^ 2) / (h * b)) ≤ 0.001) : hs M ≤ 1.002 * √((ℓ * a ^ 2 + s * t ^ 2) / (h * b)) := by
  have ⟨h0, _, b0, s0, _⟩ := H
  --> h0 : 0 < h;  left✝ : 0 < q;  b0 : 0 < b;  s0 : 0 < s
  --> right✝ : 0 < m ∧ 0 < c ∧ √q ^ h ≤ ballC h * √0.9999999 ^ h ∧ rexp (2 * b * m) ≤ 1 + 2 * s * m ∧ rexp (2 * b * m) ≤ q * m ∧ rexp (2 * b * c) ≤ q * c ∧ rexp ℓ ≤ √(q * c) ^ h
  have := H.probe he (M := M) (a := a + hs M * δ) (t := t + hs M * δ) (hp.mono fun d ⟨G, g, h⟩ =>
    .near (N := M * G) (e := hs M * δ) (by simpa) (Matrix.mul_sub M G _ ▸ (OpLe.of_hs le_rfl).hsL' g))
  --> this : hs M ≤ √((ℓ * (a + hs M * δ) ^ 2 + s * (t + hs M * δ) ^ 2) / (↑h * b))
  have e (a t) : √((ℓ * a ^ 2 + s * t ^ 2) / (h * b)) = n2 ![√(ℓ / (h * b)) * a, √(s / (h * b)) * t] := by
    simp (disch := positivity) only [n2, Fin.sum_univ_two, Matrix.cons_val, mul_pow, sq_sqrt, div_mul_eq_mul_div, add_div]
  simp only [e] at this hδ ⊢
  --> this : hs M ≤ n2 ![√(ℓ / (↑h * b)) * (a + hs M * δ), √(s / (↑h * b)) * (t + hs M * δ)]
  --> hδ : δ * n2 ![√(ℓ / (↑h * b)) * 1, √(s / (↑h * b)) * 1] ≤ 1e-3
  --> ⊢ hs M ≤ 1.002 * n2 ![√(ℓ / (↑h * b)) * a, √(s / (↑h * b)) * t]
  generalize √(ℓ / _) = x, √(s / _) = y at *
  --> x y : ℝ;  e : ∀ (a t : ℝ), √((ℓ * a ^ 2 + s * t ^ 2) / (↑h * b)) = n2 ![x * a, y * t]
  --> this : hs M ≤ n2 ![x * (a + hs M * δ), y * (t + hs M * δ)];  hδ : δ * n2 ![x * 1, y * 1] ≤ 1e-3
  --> ⊢ hs M ≤ 1.002 * n2 ![x * a, y * t]
  obtain ⟨_, _, g, -⟩ := hp.exists
  --> w✝¹ : Draw;  w✝ : Matrix I (Fin h) ℝ;  g : hs (w✝ - of fun i k => gauss (part w✝¹ (e✝ (i, k)))) ≤ δ
  have d0 := (hs_nonneg _).trans g
  --> d0 : 0 ≤ δ
  grw [show ![_, _] = ![x * a, y * t] + (hs M * δ) • ![x * 1, y * 1] by simp [mul_add, mul_comm], n2_add, n2_smul,
    abs_of_nonneg (by positivity), mul_assoc, hδ] at this
  --> this : hs M ≤ n2 ![x * a, y * t] + hs M * 1e-3
  linarith [hs_nonneg M]

end MD

end

section -- M.Run



-- Each array of a job is close to a product of matrices, and what its observations say.
settings
set_option autoImplicit false
namespace MD
open Finset Matrix Kronecker Numerics
noncomputable section

section
variable {I J : Type} [Fintype I] [Fintype J]

#yield
lemma hs_sqrt (M : Matrix I J ℝ) : hs M = √(∑ j, ∑ i, M i j ^ 2) := by rw [sum_comm, ← hs_sq, Real.sqrt_sq (hs_nonneg _)]

#yield
lemma OpLe.root {M : Matrix I J ℝ} {c} {G} (h : OpLe G c) (e : ∀ k l, G k l = ∑ i, M i k * M i l) : OpLe M √c :=
  ⟨by positivity, fun x => le_of_sq (by positivity) <| by
    --> ⊢ n2 (M *ᵥ x) ^ 2 ≤ (√c * n2 x) ^ 2
    grw [← gram_dot, (h.congr (M' := Mᵀ * M) e).dot, mul_pow, Real.sq_sqrt h.1]
    --> ⊢ n2 x * (c * n2 x) ≤ c * n2 x ^ 2
    linarith⟩

#yield
lemma n2_tri {x y v : I → ℝ} {a b} (h : n2 x ≤ a) (h' : n2 y ≤ b) (e : ∀ i, v i = x i + y i) : n2 v ≤ a + b := by
  grw [← h, ← h', ← n2_add, show v = x + y from funext e]

#yield
lemma n2_comb {x : J → I → ℝ} {r : J → ℝ} (h : ∀ j, n2 (x j) ≤ r j) : (n2 fun i => ∑ j, x j i) ≤ ∑ j, r j := by
  grw [← sum_fn, n2_sum, h]

#yield
lemma n2_outer (x : I → ℝ) (y : J → ℝ) : (n2 fun p : J × I => x p.2 * y p.1) = n2 x * n2 y := by
  simp only [n2, mul_pow, Fintype.sum_prod_type_right, ← sum_mul_sum]
  --> ⊢ √((∑ i, x i ^ 2) * ∑ j, y j ^ 2) = √(∑ i, x i ^ 2) * √(∑ i, y i ^ 2)
  exact Real.sqrt_mul (by positivity) _

end

variable {d : Chance.Draw} {z s t K c c' w : ℕ} [HF]

#yield
lemma sum_pairs (hz : z < nI) (F : ℕ → ℝ) :
    ∑ p ∈ range (Tr (nA z)), tri (pM p) (pB p) * F p = ∑ m ∈ range (nA z), ∑ b ∈ range (nA z), F (pI m b) := by
  have a := F_pair z hz
  --> a : ∀ a < nA z, ∀ b < nA z, pI a b < Tr (nA z) ∧ pM (pI a b) = max a b ∧ pB (pI a b) = min a b
  rw [← sum_product', ← sum_fiberwise_of_maps_to' (t := range (Tr (nA z))) (by simp +contextual [a]) F]
  --> ⊢ … = ∑ j ∈ range (Tr (nA z)), ∑ i ∈ range (nA z) ×ˢ range (nA z) with pI i.1 i.2 = j, F j
  refine sum_congr rfl fun p hp => ?_
  --> p : ℕ;  hp : p ∈ range (Tr (nA z))
  --> ⊢ tri (pM p) (pB p) * F p = ∑ i ∈ range (nA z) ×ˢ range (nA z) with pI i.1 i.2 = p, F p
  have b := (F_unpair z hz p (mem_range.1 hp)).2
  --> b : pM p < nA z ∧ pB p < nA z ∧ pI (pM p) (pB p) = p ∧ pI (pB p) (pM p) = p
  rw [show filter _ _ = {(pM p, pB p), (pB p, pM p)} by ext ⟨m, b⟩; replace a := (a m · b); /-> m b : ℕ;  a : m < nA z → b < nA z → pI m b < Tr (nA z) ∧ pM (pI m b) = max m b ∧ pB (pI m b) = min m b  ⊢ (m, b) ∈ {i ∈ range (nA z) ×ˢ range (nA z) | pI i.1 i.2 = p} ↔ (m, b) ∈ {(pM p, pB p), (pB p, pM p)} -/ grind]
  --> ⊢ tri (pM p) (pB p) * F p = ∑ i ∈ {(pM p, pB p), (pB p, pM p)}, F p
  by_cases h : pM p = pB p <;> simp [tri, h]

namespace Run
variable (R : Run d z s t K)

open scoped Syntax1072
open scoped Syntax1073
open scoped Syntax1074
#yield
lemma restart (w a) : R.Holds 1 a (R.arr w a) := by simp [Holds, arr]

#yield
lemma near {a md} (h : R.Is a md w) (m0 : md ≠ 0) (k : Fin K) (i : XX z) (b) (hb : b < w) :
    |val k a i b - ∑ p ∈ range (nP z md), (-1) ^ pU md p * R.part k a i b p| ≤ nP z md * eps z s t a i := by
  simp only [Is, Prod.mk.injEq, decide_eq_true_eq] at h
  --> h : a < nAr t ∧ mode t a = md ∧ wid z t a = w
  obtain ⟨h, rfl, rfl⟩ := h
  --> h : a < nAr t;  m0 : mode t a ≠ 0;  hb : b < wid z t a
  --> ⊢ |J.val z s t R.M (↑k) a (↑i) b - ∑ p ∈ range (nP z (mode t a)), (-1) ^ pU (mode t a) p * R.part (↑k) a (↑i) b p| ≤ ↑(nP z (mode t a)) * eps z s t a ↑i
  exact R.step k.2 h i.2 hb m0

#yield
omit [HF] in
lemma eps_pos (a i) : 0 ≤ eps z s t a i := by unfold eps; /-> ⊢ 0 ≤ (if mode t a = 0 then 1 else 7 * ↑(max (dMx z (fam t a 0) (if mode t a = 6 then 0 else i)) (dMx z (fam t a 1) (if mode t a = 6 then 0 else i))) + 6) / 2 ^ (eA z s t a i + eL z s t a i) -/ positivity

#yield
lemma row_le {a md i} (h : R.Is a md w) (m : md < 4) {x : Fin w → ℝ} (H : ∀ b, |x b| ≤ 2 * eps z s t a i) : n2 x ≤ rnd z s t a i := by
  simp only [Is, Prod.mk.injEq] at h
  --> h : decide (a < nAr t) = true ∧ mode t a = md ∧ wid z t a = w
  rw [rnd, if_neg (by omega), if_neg (by omega)]
  --> ⊢ n2 x ≤ √↑(wid z t a) * (2 * eps z s t a i + 0)
  simpa [h] using n2_le_card (by simp [eps_pos]) H

#yield
lemma near' {a md} (h : R.Is a md w) (k : Fin K) (i : XX z) (m : md ≠ 0 ∧ md < 4 := by decide) :
    (n2 fun b : Fin w => val k a i b - ∑ p ∈ range (nP z md), (-1) ^ pU md p * R.part k a i b p) ≤ rnd z s t a i :=
  R.row_le h m.2 fun b => (R.near h m.1 k i b b.2).trans <| mul_le_mul_of_nonneg_right (by norm_cast; clear * - m; grind [nP, nU]) (eps_pos ..)

#yield
lemma input (a w) (h : R.Is a 0 w) : R.Holds (w := w) 0 a (.of fun p k => inp d z t k a p.1 p.2) := fun k i => by
  --> ⊢ (n2 fun b => J.val z s t R.M (↑k) a ↑i ↑b - of (fun p k => inp d z t (↑k) a ↑p.1 ↑p.2) (i, b) k) ≤ if 0 = 0 then R.rad a ↑i else 0
  refine (R.row_le (i := i) h four_pos fun b => ?_).trans ?_ <;> simp only [Is, Prod.mk.injEq, decide_eq_true_eq] at h
  swap; /-> h : a < nAr t ∧ mode t a = 0 ∧ wid z t a = w  ⊢ rnd z s t a ↑i ≤ if 0 = 0 then R.rad a ↑i else 0 -/ simp [R.eR, J.rad, h, nU]
  --> b : Fin w;  h : a < nAr t ∧ mode t a = 0 ∧ wid z t a = w
  --> ⊢ |J.val z s t R.M (↑k) a ↑i ↑b - of (fun p k => inp d z t (↑k) a ↑p.1 ↑p.2) (i, b) k| ≤ 2 * eps z s t a ↑i
  obtain ⟨ha, m, rfl⟩ := h
  --> ha : a < nAr t;  m : mode t a = 0;  b : Fin (wid z t a)
  have n : dNh z s t a = 0 := ((OK).2.2.2.2.1 a ha).2.neg_resolve_left m
  obtain ⟨l, e⟩ := R.hi_le k.2 ha i.2 b.2
  --> l : R.M (R.adr (↑k) a (↑i) (↑b) 2) ≤ 2 ^ 61
  --> e : R.M (R.adr (↑k) a (↑i) (↑b) 2) = if mode t a = 0 then Numerics.input d z s t (↑k) a ↑i ↑b else J.head z s t R.M (R.adr (↑k) a (↑i) (↑b) 2) a (pos z t a ↑i ↑b) (mode t a) ↑i ↑b
  have v := R.val_eq (k := k) (a := a) (i := i) (b := b)
  --> v : J.val z s t R.M (↑k) a ↑i ↑b * 2 ^ eS z s t a ↑i = ↑(R.M (R.adr (↑k) a (↑i) (↑b) 2)) - 2 ^ 60 + ↑(if (mode t a = 0 ∨ mode t a ≠ 5 ∧ 0 < dNh z s t a) ∨ ↑i < dNh z s t a then R.M (R.adr (↑k) a (↑i) (↑b) 1) else 0) / 2 ^ 48
  have q {x f g y} (e : y = quant x f g) (l : y ≤ 2 ^ 61) : |y - x| ≤ 2 * f := by
    unfold quant at e
    --> e : y = have h := if |↑g - x| ≤ 2 * ↑f then g else bis 1152921504606846976 (x + 0.31) 0 f; if |↑h - x| ≤ 2 * ↑f then h else 9223372036854775808
    extract_lets h at e
    --> h : ℕ;  e : y = if |↑h - x| ≤ 2 * ↑f then h else 9223372036854775808
    split_ifs at e with c
    --> c : |↑h - x| ≤ 2 * ↑f;  e : y = h
    exacts [e ▸ mod_cast c, by omega]
  rw [if_pos m, Numerics.input] at e
  --> e : R.M (R.adr (↑k) a (↑i) (↑b) 2) = quant (inp d z t (↑k) a ↑i ↑b * P2 (eS z s t a ↑i) + 1152921504606846976) (Pw (eG z s t a ↑i)) (if t < 3 then guess (Chance.part d (cell z t (↑k) a ↑i ↑b)) (Pw (60 - eS z s t a ↑i)) else 1152921504606846976)
  rw [R.lo_eq k.2 ha i.2 b.2 (by omega)] at v
  --> v : … = … + ↑(if … then if ↑i < dNh z s t a then low (R.M (R.adr (↑k) a (↑i) (↑b) 0)) (eL z s t a ↑i) (eG z s t a ↑i) else 0 else 0) / 2 ^ 48
  simp only [eps, eL, m, n, Nat.not_lt_zero, ↓reduceIte, ite_self, Nat.cast_zero, of_apply] at v ⊢
  --> v : J.val z s t R.M (↑k) a ↑i ↑b * 2 ^ eS z s t a ↑i = ↑(R.M (R.adr (↑k) a (↑i) (↑b) 2)) - 2 ^ 60 + 0 / 2 ^ 48
  --> ⊢ |J.val z s t R.M (↑k) a ↑i ↑b - inp d z t (↑k) a ↑i ↑b| ≤ 2 * (1 / 2 ^ (eA z s t a ↑i + 0))
  have p : (0 : ℝ) < 2 ^ eS z s t a i := by positivity
  rw [← mul_le_mul_iff_left₀ (abs_pos_of_pos p), ← abs_mul, abs_of_pos p]
  --> ⊢ |(J.val z s t R.M (↑k) a ↑i ↑b - inp d z t (↑k) a ↑i ↑b) * 2 ^ eS z s t a ↑i| ≤ 2 * (1 / 2 ^ (eA z s t a ↑i + 0)) * 2 ^ eS z s t a ↑i
  refine le_of_eq_of_le (congrArg _ ?_) ((q e l).trans_eq ?_)
  --> ⊢ … = ↑(R.M (R.adr (↑k) a (↑i) (↑b) 2)) - (inp d z t (↑k) a ↑i ↑b * P2 (eS z s t a ↑i) + 1152921504606846976)
  · rw [P2]; /-> ⊢ … = ↑(R.M (R.adr (↑k) a (↑i) (↑b) 2)) - (inp d z t (↑k) a ↑i ↑b * 2 ^ eS z s t a ↑i + 1152921504606846976) -/ linarith only [v]
  --> ⊢ 2 * ↑(Pw (eG z s t a ↑i)) = 2 * (1 / 2 ^ (eA z s t a ↑i + 0)) * 2 ^ eS z s t a ↑i
  · simp [eS, Pw, pow_add, field]

open scoped Syntax1085
variable {R} {X Y : Matrix (XX z × Fin w) (Fin K) ℝ}

#yield
lemma Holds.src (h : R.Holds (fresh t c) c X) {a} (l : c < a) (k : Fin K) (i : XX z) :
    (n2 fun b : Fin w => val k c i b - X (i, b) k) ≤ prev a c i := by simpa [J.prev, l] using h k i

#yield
lemma Holds.flow (h : R.Holds (fresh t c) c X) {a u o f} (U : R.Uses a u c o f) (hf : f ≠ 0 ∧ f < 12) (k : Fin K) (i : XX z) :
    (n2 fun b : Fin w => ∑ j ∈ range (nC z f), ent z o f i 0 j * val k c j b - (up (A := Fin w) (Fm z o f) * X) (i, b) k) ≤ J.flow z t R.rad a i o f c := by
  decode
  --> U : c < a ∧ Numerics.src t a u = c ∧ sid s t a u = o ∧ fam t a u = f
  rw [J.flow, if_neg hf.1, J.along, J.along, sparseAbs R.hz (U.2.2.1 ▸ R.side) (by omega) (by simp [nR, hf]) (by simp [nM, hf, hf.2.not_ge]) _ (if_pos hf.2)]
  --> ⊢ … ≤ ∑ j, |ent z o f (↑i) 0 ↑j| * J.prev t R.rad a c ↑j
  refine le_of_eq_of_le ?_ (n2_comb fun j => (n2_smul _ _).trans_le (mul_le_mul_of_nonneg_left (h.src U.1 k j) (abs_nonneg _)))
  --> ⊢ … = n2 fun i_1 => ∑ j, (ent z o f (↑i) 0 ↑j • fun b => J.val z s t R.M (↑k) c ↑j ↑b - X (j, b) k) i_1
  simp [nC, hf, sum_range, up, mul_apply, Fintype.sum_prod_type, one_apply, mul_sub, Fm, sqM]

#yield
lemma Holds.flowR (h : R.Holds (fresh t c) c X) {a} (l : c < a) (o) (k : Fin K) (i : XX z) {I : Type} [Fintype I] (x : XX z → I → ℝ)
    (H : ∀ j, n2 (x j) ≤ (n2 fun m : AA z => ent z o 0 i m j) * n2 fun b : Fin w => val k c j b - X (j, b) k) :
    (n2 fun b => ∑ j, x j b) ≤ J.flow z t R.rad a i o 0 c := by
  rw [J.flow, if_pos rfl, sum_range, sum_div]
  --> ⊢ (n2 fun b => ∑ j, x j b) ≤ ∑ i_1, ↑(F1 z o ↑i ↑i_1) * J.prev t R.rad a c ↑i_1 / 268435456
  exact n2_comb fun j => by grw [H, F1_le, h.src l, div_mul_eq_mul_div]

#yield
lemma Holds.lin (h : R.Holds (fresh t c) c X) (a o f) (I : R.Is a 1 w) (U : R.Uses a 0 c o f) (hf : f ≠ 0 ∧ f < 12 := by decide) :
    R.Holds 0 a (up (A := Fin w) (Fm z o f) * X) := fun k i => by
  --> ⊢ (n2 fun b => J.val z s t R.M (↑k) a ↑i ↑b - (up (Fm z o f) * X) (i, b) k) ≤ if 0 = 0 then R.rad a ↑i else 0
  refine (n2_tri (R.near' I k i (by decide)) (h.flow U hf k i) ?_).trans ?_ <;> decode <;> simp [R.eR, J.rad, nU, nP, pU, pL, pC, part, I, U]

#yield
lemma Holds.sub (h : R.Holds (fresh t c) c X) (h' : R.Holds (fresh t c') c' Y) (a o f o' f') (I : R.Is a 2 w) (U : R.Uses a 0 c o f)
    (V : R.Uses a 1 c' o' f') (hf : (f ≠ 0 ∧ f < 12) ∧ f' ≠ 0 ∧ f' < 12 := by decide) :
    R.Holds 0 a (up (A := Fin w) (Fm z o f) * X - up (A := Fin w) (Fm z o' f') * Y) := fun k i => by
  --> ⊢ (n2 fun b => J.val z s t R.M (↑k) a ↑i ↑b - (up (Fm z o f) * X - up (Fm z o' f') * Y) (i, b) k) ≤ if 0 = 0 then R.rad a ↑i else 0
  refine (n2_tri (R.near' I k i (by decide)) ((n2_sub _ _).trans (add_le_add (h.flow U hf.1 k i) (h'.flow V hf.2 k i))) fun b => ?_).trans ?_ <;>
    decode <;> simp [R.eR, J.rad, nU, nP, pU, pL, pC, part, I, U, V, sum_range_succ]
  --> b : Fin w;  I : a < nAr t ∧ mode t a = 2 ∧ wid z t a = w
  --> U : c < a ∧ Numerics.src t a 0 = c ∧ sid s t a 0 = o ∧ fam t a 0 = f
  --> V : c' < a ∧ Numerics.src t a 1 = c' ∧ sid s t a 1 = o' ∧ fam t a 1 = f'  ⊢ (long)
  ring

#yield
lemma Holds.out {X} (h : R.Holds (w := 1) (fresh t c) c X) (a o) (I : R.Is a 3 (nA z)) (U : R.Uses a 0 c o 0) :
    R.Holds 0 a (stack (Rm z o) * (ρ z * X)) := fun k i => by
  --> ⊢ (n2 fun b => J.val z s t R.M (↑k) a ↑i ↑b - (stack (Rm z o) * (ρ z * X)) (i, b) k) ≤ if 0 = 0 then R.rad a ↑i else 0
  have := R.near' I k i (by decide)
  --> this : (n2 fun b => J.val z s t R.M (↑k) a ↑i ↑b - ∑ p ∈ range (nP z 3), (-1) ^ pU 3 p * R.part (↑k) a (↑i) (↑b) p) ≤ rnd z s t a ↑i
  decode
  --> I : a < nAr t ∧ mode t a = 3 ∧ wid z t a = nA z
  --> U : c < a ∧ Numerics.src t a 0 = c ∧ sid s t a 0 = o ∧ fam t a 0 = 0
  --> ⊢ … ≤ if True then R.rad a ↑i else 0
  refine (n2_tri this (h.flowR U.1 o k i (fun j => (val k c j 0 - X (j, 0) k) • fun m : AA z => ent z o 0 i m j) fun j => ?_) ?_).trans ?_
  --> j : XX z
  --> ⊢ n2 ((J.val z s t R.M (↑k) c (↑j) 0 - X (j, 0) k) • fun m => ent z o 0 ↑i ↑m ↑j) ≤ (n2 fun m => ent z o 0 ↑i ↑m ↑j) * n2 fun b => J.val z s t R.M (↑k) c ↑j ↑b - X (j, b) k
  · simp [n2_smul, n2.eq_1 (I := Fin 1), Real.sqrt_sq_eq_abs, mul_comm]
  --> ⊢ ∀ (i_1 : Fin (nA z)), J.val z s t R.M (↑k) a ↑i ↑i_1 - (stack (Rm z o) * (ρ z * X)) (i, i_1) k = J.val z s t R.M (↑k) a ↑i ↑i_1 - ∑ p ∈ range (nP z 3), (-1) ^ pU 3 p * R.part (↑k) a (↑i) (↑i_1) p + ∑ j, ((J.val z s t R.M (↑k) c (↑j) 0 - X (j, 0) k) • fun m => ent z o 0 ↑i ↑m ↑j) i_1
  all_goals simp [R.eR, J.rad, nU, nP, pU, pL, pC, part, I, U, nC, sum_range, mul_apply, ρ, cat, stack, Fintype.sum_prod_type, one_apply, Rm, sqM,
    mul_comm _ (ent ..), mul_sub]

#yield
lemma Holds.shut {X} (h : R.Holds (w := nA z) (fresh t c) c X) (a o) (I : R.Is a 4 1) (U : R.Uses a 0 c o 0) :
    R.Holds 0 a ((ρ z)ᵀ * (cat (Rm z o) * X)) := fun k i => by
  --> ⊢ (n2 fun b => J.val z s t R.M (↑k) a ↑i ↑b - ((ρ z)ᵀ * (cat (Rm z o) * X)) (i, b) k) ≤ if 0 = 0 then R.rad a ↑i else 0
  have := n2_le_card (mul_nonneg (by simp) (eps_pos ..)) fun b : Fin 1 => R.near I (by simp) k i b b.2
  --> this : (n2 fun b => J.val z s t R.M (↑k) a ↑i ↑b - ∑ p ∈ range (nP z 4), (-1) ^ pU 4 p * R.part (↑k) a (↑i) (↑b) p) ≤ √↑(Fintype.card (Fin 1)) * (↑(nP z 4) * eps z s t a ↑i)
  decode
  --> I : a < nAr t ∧ mode t a = 4 ∧ wid z t a = 1
  --> U : c < a ∧ Numerics.src t a 0 = c ∧ sid s t a 0 = o ∧ fam t a 0 = 0
  --> ⊢ … ≤ if True then R.rad a ↑i else 0
  refine (n2_tri this (h.flowR U.1 o k i (I := Fin 1) (fun j _ => ∑ m : AA z, ent z o 0 i m j * (val k c j m - X (j, m) k)) fun j =>
    le_of_eq_of_le ?_ (abs_dot_le _ _)) ?_).trans ?_
  --> j : XX z
  --> ⊢ (n2 fun x => ∑ m, ent z o 0 ↑i ↑m ↑j * (J.val z s t R.M (↑k) c ↑j ↑m - X (j, m) k)) = |(fun m => ent z o 0 ↑i ↑m ↑j) ⬝ᵥ fun b => J.val z s t R.M (↑k) c ↑j ↑b - X (j, b) k|
  · simp [n2, Real.sqrt_sq_eq_abs, dotProduct]
  --> ⊢ ∀ (i_1 : Fin 1), J.val z s t R.M (↑k) a ↑i ↑i_1 - ((ρ z)ᵀ * (cat (Rm z o) * X)) (i, i_1) k = J.val z s t R.M (↑k) a ↑i ↑i_1 - ∑ p ∈ range (nP z 4), (-1) ^ pU 4 p * R.part (↑k) a (↑i) (↑i_1) p + ∑ j, ∑ m, ent z o 0 ↑i ↑m ↑j * (J.val z s t R.M (↑k) c ↑j ↑m - X (j, m) k)
  all_goals simp [R.eR, J.rad, rnd, nU, nP, pU, pL, pC, part, I, U, nC, sum_range, mul_apply, ρ, cat, Fintype.sum_prod_type, one_apply, Rm, sqM,
    sum_comm (γ := AA z), mul_sub]

#yield
lemma Holds.thin {X} (h : R.Holds (w := nA z) (fresh t c) c X) (a n o v) (I : R.Is a 5 (Tr (nA z))) (U : R.Uses a 0 c o 0)
    (N : R.Is n 6 (nA z)) (V : R.Uses n 0 a v 12) (W : R.Uses n 1 a v 13) (F : fresh t a = 0) :
    R.Holds 0 n (thin (Rm z o) (Vm z v) * X) := fun k i => by
  --> ⊢ (n2 fun b => J.val z s t R.M (↑k) n ↑i ↑b - (MD.thin (Rm z o) (Vm z v) * X) (i, b) k) ≤ if 0 = 0 then R.rad n ↑i else 0
  have A := R.near I (by simp) k i
  --> A : ∀ b < Tr (nA z), |J.val z s t R.M (↑k) a (↑i) b - ∑ p ∈ range (nP z 5), (-1) ^ pU 5 p * R.part (↑k) a (↑i) b p| ≤ ↑(nP z 5) * eps z s t a ↑i
  have B := R.near N (by simp) k i
  --> B : ∀ b < nA z, |J.val z s t R.M (↑k) n (↑i) b - ∑ p ∈ range (nP z 6), (-1) ^ pU 6 p * R.part (↑k) n (↑i) b p| ≤ ↑(nP z 6) * eps z s t n ↑i
  decode
  --> I : a < nAr t ∧ mode t a = 5 ∧ wid z t a = Tr (nA z)
  --> U : c < a ∧ Numerics.src t a 0 = c ∧ sid s t a 0 = o ∧ fam t a 0 = 0
  --> N : n < nAr t ∧ mode t n = 6 ∧ wid z t n = nA z
  --> V : a < n ∧ Numerics.src t n 0 = a ∧ sid s t n 0 = v ∧ fam t n 0 = 12
  --> W : a < n ∧ Numerics.src t n 1 = a ∧ sid s t n 1 = v ∧ fam t n 1 = 13
  --> ⊢ … ≤ if True then R.rad n ↑i else 0
  simp [nU, nP, pU, pL, pC, part, I, U, N, V, W, nC, sum_range_succ] at A B
  --> A : ∀ b < Tr (nA z), |J.val z s t R.M (↑k) a (↑i) b - (∑ x ∈ range (nX z), ent z o 0 (↑i) (pM b) x * J.val z s t R.M (↑k) c x (pB b) + ∑ x ∈ range (nX z), ent z o 0 (↑i) (pB b) x * J.val z s t R.M (↑k) c x (pM b))| ≤ 2 * eps z s t a ↑i
  --> B : ∀ b < nA z, |J.val z s t R.M (↑k) n (↑i) b - (∑ x ∈ range (Tr (nA z)), ent z v 12 0 b x * J.val z s t R.M (↑k) a (↑i) x + -∑ x ∈ range (Tr (nA z)), ent z v 13 0 b x * J.val z s t R.M (↑k) a (↑i) x)| ≤ 2 * eps z s t n ↑i
  let P (m b) := val k a i (pI m b) / 2
  let Y (m b) := ∑ j ∈ range (nX z), ent z o 0 i m j * val k c j b
  have a1 := n2_le_card (x := fun p : AA z × AA z => P p.1 p.2 - (Y p.1 p.2 + Y p.2 p.1) / 2) (@eps_pos z s t a i) fun ⟨m, b⟩ => by
    --> x✝ : AA z × AA z;  m b : AA z
    --> ⊢ |P ↑(m, b).1 ↑(m, b).2 - (Y ↑(m, b).1 ↑(m, b).2 + Y ↑(m, b).2 ↑(m, b).1) / 2| ≤ eps z s t a ↑i
    obtain ⟨l, e⟩ := F_pair z R.hz m m.2 b b.2
    --> l : pI ↑m ↑b < Tr (nA z);  e : pM (pI ↑m ↑b) = max ↑m ↑b ∧ pB (pI ↑m ↑b) = min ↑m ↑b
    have := abs_le.1 (A _ l)
    rw [e.1, e.2] at this
    obtain l | l := le_total m.1 b <;> simp only [P, Y, l, sup_of_le_left, sup_of_le_right, inf_of_le_left, inf_of_le_right, abs_le] at this ⊢ <;>
      constructor <;> linarith only [this]
  --> a1 : (n2 fun p => P ↑p.1 ↑p.2 - (Y ↑p.1 ↑p.2 + Y ↑p.2 ↑p.1) / 2) ≤ √↑(Fintype.card (AA z × AA z)) * eps z s t a ↑i
  have a2 := (n2_add _ _).trans (add_le_add a1 (h.flowR U.1 o k i _ fun j => (n2_outer _ _).le))
  --> a2 : n2 ((fun p => P ↑p.1 ↑p.2 - (Y ↑p.1 ↑p.2 + Y ↑p.2 ↑p.1) / 2) + fun b => ∑ j, ent z o 0 ↑i ↑b.2 ↑j * (J.val z s t R.M (↑k) c ↑j ↑b.1 - X (j, b.1) k)) ≤ √↑(Fintype.card (AA z × AA z)) * eps z s t a ↑i + J.flow z t R.rad a (↑i) o 0 c
  have hv : v < 2 := V.2.2.1 ▸ R.side
  have a3 := n2_le_card (x := fun α : AA z => val k n i α - ∑ p ∈ range (Tr (nA z)), Vp z v α p * val k a i p)
    (c := 2 * eps z s t n i + 123 * dSt (dVq z) / 2 ^ (eA z s t n i + 44)) (by have := @eps_pos z s t n i; positivity) fun α => by
    --> α : AA z
    --> ⊢ |J.val z s t R.M (↑k) n ↑i ↑α - ∑ p ∈ range (Tr (nA z)), Vp z v (↑α) p * J.val z s t R.M (↑k) a (↑i) p| ≤ 2 * eps z s t n ↑i + 123 * ↑(dSt (dVq z)) / 2 ^ (eA z s t n ↑i + 44)
    refine (abs_sub_le _ _ _).trans (add_le_add (B α α.2) ?_)
    --> ⊢ |∑ x ∈ range (Tr (nA z)), ent z v 12 0 (↑α) x * J.val z s t R.M (↑k) a (↑i) x + -∑ x ∈ range (Tr (nA z)), ent z v 13 0 (↑α) x * J.val z s t R.M (↑k) a (↑i) x - …| ≤ …
    rw [← sub_eq_add_neg, ← sum_sub_distrib, ← sum_sub_distrib]
    --> ⊢ |∑ x ∈ range (Tr (nA z)), (… - … - Vp z v (↑α) x * J.val z s t R.M (↑k) a (↑i) x)| ≤ …
    grw [abs_sum_le_sum_abs, sum_le_card_nsmul _ _ (0.36 * dSt (dVq z) / 2 ^ 106 * ((2 ^ 60 + 1) / 2 ^ eS z s t a i) : ℝ) fun p hp => ?_]
    --> ⊢ #(range (Tr (nA z))) • (0.36 * ↑(dSt (dVq z)) / 2 ^ 106 * ((2 ^ 60 + 1) / 2 ^ eS z s t a ↑i)) ≤ …
    · have := (ite_ne_right_iff.1 ((OK).2.2.2.1 n N.1 0 (by simp [N, nU]))).1.2.2.2.2.2
      rw [if_pos N.2.1, V.2.1] at this
      --> this : mode t a = 5 ∧ (12 ≤ fam t n 0 ∧ nR z (fam t n 0) = 2 ∧ dMx z (fam t n 0) 1 ≤ dMx z (fam t n 0) 0) ∧ J.Nh z s t n ≤ J.Nh z s t a ∧ ∀ i < nX z, eS z s t a i = eA z s t n i + 2 + 25 * lw z s t n i
      have l := (F_unpair z R.hz _ (F_pair z R.hz α α.2 α α.2).1).1
      --> l : Tr (nA z) ≤ 5460
      grw [← pow_le_pow_right₀ (a := (2 : ℝ)) one_le_two (Nat.le.intro (this.2.2.2 i i.2).symm), card_range, nsmul_eq_mul, l, pow_add, pow_add _ _ 44]
      --> ⊢ ↑5460 * (0.36 * ↑(dSt (dVq z)) / (2 ^ 62 * 2 ^ 44) * ((2 ^ 60 + 1) / (2 ^ eA z s t n ↑i * 2 ^ 2))) ≤ …
      generalize eA z s t n i = e
      --> e : ℕ  ⊢ ↑5460 * (… * ((2 ^ 60 + 1) / (2 ^ e * 2 ^ 2))) ≤ 123 * ↑(dSt (dVq z)) / 2 ^ (e + 44)
      have : (0 : ℝ) ≤ dSt (dVq z) / 2 ^ e := by positivity
      linear_combination (123 / 2 ^ 44 - 5460 * 0.36 / 2 ^ 108 * (2 ^ 60 + 1)) * this
    --> p : ℕ;  hp : p ∈ range (Tr (nA z))
    --> ⊢ |ent z v 12 0 (↑α) p * J.val z s t R.M (↑k) a (↑i) p - ent z v 13 0 (↑α) p * J.val z s t R.M (↑k) a (↑i) p - Vp z v (↑α) p * J.val z s t R.M (↑k) a (↑i) p| ≤ 0.36 * ↑(dSt (dVq z)) / 2 ^ 106 * ((2 ^ 60 + 1) / 2 ^ eS z s t a ↑i)
    rw [mem_range] at hp
    --> hp : p < Tr (nA z)
    rw [← sub_mul, ← sub_mul, abs_mul]
    --> ⊢ |ent z v 12 0 (↑α) p - ent z v 13 0 (↑α) p - Vp z v (↑α) p| * |J.val z s t R.M (↑k) a (↑i) p| ≤ …
    refine mul_le_mul ?_ ?_ (abs_nonneg _) (by positivity)
    --> ⊢ |ent z v 12 0 (↑α) p - ent z v 13 0 (↑α) p - Vp z v (↑α) p| ≤ 0.36 * ↑(dSt (dVq z)) / 2 ^ 106
    · have := abs_le.1 (F_vq z R.hz v hv α α.2 p hp)
      --> this : -(0.36 * ↑(dSt (dVq z))) ≤ Vr z v (↑α) p - cv (Vs z v (↑α) p) ∧ Vr z v (↑α) p - cv (Vs z v (↑α) p) ≤ 0.36 * ↑(dSt (dVq z))
      rw [Vr] at this
      --> this : -(0.36 * ↑(dSt (dVq z))) ≤ (cv (Vq z v (↑α) p) - Vp z v (↑α) p * 4611686018427387904) * 17592186044416 - cv (Vs z v (↑α) p) ∧ (cv (Vq z v (↑α) p) - Vp z v (↑α) p * 4611686018427387904) * 17592186044416 - cv (Vs z v (↑α) p) ≤ 0.36 * ↑(dSt (dVq z))
      simp [ent, code, ulp, ex, abs_le]
      --> ⊢ Vp z v (↑α) p ≤ cv (Vq z v (↑α) p) * (2 ^ 62)⁻¹ - cv (Vs z v (↑α) p) * (2 ^ 106)⁻¹ + 0.36 * ↑(dSt (dVq z)) / 2 ^ 106 ∧ cv (Vq z v (↑α) p) * (2 ^ 62)⁻¹ ≤ 0.36 * ↑(dSt (dVq z)) / 2 ^ 106 + Vp z v (↑α) p + cv (Vs z v (↑α) p) * (2 ^ 106)⁻¹
      constructor <;> linarith only [this]
    --> ⊢ |J.val z s t R.M (↑k) a (↑i) p| ≤ (2 ^ 60 + 1) / 2 ^ eS z s t a ↑i
    rw [← I.2.2] at hp
    --> hp : p < wid z t a
    obtain ⟨x, y⟩ := R.stored k.2 I.1 i.2 hp
    --> x : ↑(R.M (R.adr (↑k) a (↑i) p 2)) ≤ J.val z s t R.M (↑k) a (↑i) p * 2 ^ eS z s t a ↑i + 2 ^ 60
    --> y : J.val z s t R.M (↑k) a (↑i) p * 2 ^ eS z s t a ↑i + 2 ^ 60 ≤ ↑(R.M (R.adr (↑k) a (↑i) p 2)) + 1
    have l := (R.hi_le k.2 I.1 i.2 hp).1
    --> l : R.M (R.adr (↑k) a (↑i) p 2) ≤ 2 ^ 61
    generalize R.M _ = m at x y l
    --> m : ℕ;  x : ↑m ≤ J.val z s t R.M (↑k) a (↑i) p * 2 ^ eS z s t a ↑i + 2 ^ 60
    --> y : J.val z s t R.M (↑k) a (↑i) p * 2 ^ eS z s t a ↑i + 2 ^ 60 ≤ ↑m + 1;  l : m ≤ 2 ^ 61
    rify at l
    --> l : ↑m ≤ 2 ^ 61
    rw [le_div_iff₀ (by positivity), ← abs_of_pos (a := 2 ^ eS ..) (by positivity), ← abs_mul, abs_le]
    --> ⊢ -(2 ^ 60 + 1) ≤ J.val z s t R.M (↑k) a (↑i) p * 2 ^ eS z s t a ↑i ∧ J.val z s t R.M (↑k) a (↑i) p * 2 ^ eS z s t a ↑i ≤ 2 ^ 60 + 1
    constructor <;> linarith only [x, y, l, m.cast_nonneg (α := ℝ)]
  --> a3 : (n2 fun α => J.val z s t R.M (↑k) n ↑i ↑α - ∑ p ∈ range (Tr (nA z)), Vp z v (↑α) p * J.val z s t R.M (↑k) a (↑i) p) ≤ √↑(Fintype.card (AA z)) * (2 * eps z s t n ↑i + 123 * ↑(dSt (dVq z)) / 2 ^ (eA z s t n ↑i + 44))
  refine (n2_tri a3 (((Vm_op R.hz hv).T.2 _).trans (mul_le_mul_of_nonneg_left a2 (by norm_num))) fun α => ?_).trans ?_
  swap; /-> ⊢ √↑(Fintype.card (AA z)) * (2 * eps z s t n ↑i + 123 * ↑(dSt (dVq z)) / 2 ^ (eA z s t n ↑i + 44)) + 1.38 * (√↑(Fintype.card (AA z × AA z)) * eps z s t a ↑i + J.flow z t R.rad a (↑i) o 0 c) ≤ if True then R.rad n ↑i else 0 -/ simp [R.eR, J.rad, rnd, nU, I, U, N, V, J.prev, F]
  --> α : AA z
  --> ⊢ J.val z s t R.M (↑k) n ↑i ↑α - (MD.thin (Rm z o) (Vm z v) * X) (i, α) k = J.val z s t R.M (↑k) n ↑i ↑α - ∑ p ∈ range (Tr (nA z)), Vp z v (↑α) p * J.val z s t R.M (↑k) a (↑i) p + ((stack (Vm z v))ᵀ *ᵥ ((fun p => P ↑p.1 ↑p.2 - (Y ↑p.1 ↑p.2 + Y ↑p.2 ↑p.1) / 2) + fun b => ∑ j, ent z o 0 ↑i ↑b.2 ↑j * (J.val z s t R.M (↑k) c ↑j ↑b.1 - X (j, b.1) k))) α
  have sy (m b : AA z) : VV z v α (max m.1 b) (min m.1 b) = Vm z v α m b ∧ Vm z v b m α = Vm z v α m b ∧ Vm z v b α m = Vm z v α m b := by
    have := Vm_sym z v
    --> this : Sym3 (Vm z v)
    refine ⟨?_, by clear * - this; /-> ⊢ Vm z v b m α = Vm z v α m b ∧ Vm z v b α m = Vm z v α m b -/ grind [Sym3]⟩
    --> ⊢ VV z v (↑α) (max ↑m ↑b) (min ↑m ↑b) = Vm z v α m b
    obtain l | l := le_total m.1 b <;> simp only [l, sup_of_le_left, sup_of_le_right, inf_of_le_left, inf_of_le_right]
    --> l : ↑m ≤ ↑b  ⊢ VV z v ↑α ↑b ↑m = Vm z v α m b
    exacts [(this ..).2, rfl]
  have e := sum_pairs R.hz fun p => VV z v α (pM p) (pB p) * (val k a i p / 2)
  --> e : ∑ p ∈ range (Tr (nA z)), tri (pM p) (pB p) * (VV z v (↑α) (pM p) (pB p) * (J.val z s t R.M (↑k) a (↑i) p / 2)) = ∑ m ∈ range (nA z), ∑ b ∈ range (nA z), VV z v (↑α) (pM (pI m b)) (pB (pI m b)) * (J.val z s t R.M (↑k) a (↑i) (pI m b) / 2)
  rw [sum_congr rfl (g := fun p => Vp z v α p * val k a i p) fun p _ => by rw [Vp]; ring] at e
  --> e : ∑ p ∈ range (Tr (nA z)), Vp z v (↑α) p * J.val z s t R.M (↑k) a (↑i) p = …
  simp only [sum_range (n := nA z), F_pair z R.hz, Fin.is_lt] at e
  --> e : … = ∑ x, ∑ x_1, VV z v (↑α) (max ↑x ↑x_1) (min ↑x ↑x_1) * (J.val z s t R.M (↑k) a (↑i) (pI ↑x ↑x_1) / 2)
  have T : ∑ m : AA z, ∑ b : AA z, Vm z v α m b * Y m b = ∑ m : AA z, ∑ b : AA z, Vm z v α m b * Y b m :=
    sum_comm.trans (sum_congr rfl fun _ _ => sum_congr rfl fun _ _ => by rw [(Vm_sym z v ..).2])
  generalize Vm z v α = S at sy T
  --> S : Matrix (Fin (nA z)) (Fin (nA z)) ℝ
  --> sy : ∀ (m b : AA z), VV z v (↑α) (max ↑m ↑b) (min ↑m ↑b) = S m b ∧ Vm z v b m α = S m b ∧ Vm z v b α m = S m b
  --> T : ∑ m, ∑ b, S m b * Y ↑m ↑b = ∑ m, ∑ b, S m b * Y ↑b ↑m
  have eX : (MD.thin (Rm z o) (Vm z v) * X) (i, α) k = ∑ m, ∑ b, S m b * ∑ j : XX z, ent z o 0 i b j * X (j, m) k := by
    simp only [mul_apply, thin_apply, Fintype.sum_prod_type_right, sy, sum_mul, mul_sum, sum_comm (γ := XX z), mul_comm _ (S ..), mul_assoc]
    --> ⊢ ∑ x, ∑ y, ∑ x_1, S x y * (Rm z o y i x_1 * X (x_1, x) k) = ∑ x, ∑ x_1, ∑ i_1, S x x_1 * (ent z o 0 ↑i ↑x_1 ↑i_1 * X (i_1, x) k)
    rfl
  simp only [e, eX, P, mulVec, dotProduct, Fintype.sum_prod_type, transpose_apply, stack, of_apply, Y, sum_range, sy, Pi.add_apply, mul_add, mul_sub,
    ← mul_div_assoc, ← sum_div, sum_add_distrib, sum_sub_distrib] at T ⊢
  --> T : ∑ x, ∑ x_1, S x x_1 * ∑ i_1, ent z o 0 ↑i ↑x ↑i_1 * J.val z s t R.M (↑k) c ↑i_1 ↑x_1 = ∑ x, ∑ x_1, S x x_1 * ∑ i_1, ent z o 0 ↑i ↑x_1 ↑i_1 * J.val z s t R.M (↑k) c ↑i_1 ↑x
  --> ⊢ (long)
  linarith only [T]

#yield
omit [HF] in
lemma hs_rows {D : Matrix (XX z × Fin w) (Fin K) ℝ} {r : ℕ → ℝ} (h : ∀ k i, (n2 fun b => D (i, b) k) ≤ r i) :
    MD.hs D ≤ √K * √(∑ i ∈ range (nX z), r i ^ 2) := by
  rw [← hs_transpose, sum_range]
  --> ⊢ MD.hs Dᵀ ≤ √↑K * √(∑ i, r ↑i ^ 2)
  refine (n2_le_card (n2_nonneg fun i : XX z => r i) fun k => ?_).trans (by simp [n2])
  --> k : Fin K  ⊢ |n2 fun j => Dᵀ k j| ≤ n2 fun i => r ↑i
  rw [abs_n2, n2_prod]
  --> ⊢ (n2 fun i => n2 fun j => Dᵀ k (i, j)) ≤ n2 fun i => r ↑i
  exact n2_mono (by simpa using h k)

#yield
lemma Holds.del {a} (h : R.Holds 0 a X) (ha : a < nAr t := by decide) : MD.hs (R.arr w a - X) ≤ dDel z s t a :=
  (hs_rows (r := R.rad a) (D := R.arr w a - X) h).trans (by simpa [J.nrm, R.eK] using ((OK).2.2.2.2.1 a ha).1)

#yield
lemma gram [NeZero w] {o a} (O : R.Obs o a c w) (e : ∀ (k : Fin K) (i : XX z) (b : Fin w), (if c = 2 then R.sol k i else wt z s c i b * val k a i b) = Y (i, b) k)
    (h : MD.hs (Y - X) ≤ J.nrm z t R.rad R.solR a c) : Sees z s t o 0 X ∧ ∀ k : Fin K, k.1 = 0 → dThr z s t o 2 ≤ X 0 k := by
  simp only [Obs, Prod.mk.injEq, decide_eq_true_eq] at O
  --> O : o < nOb t ∧ obs t o % 100 = a ∧ obs t o / 100 = c ∧ wid z t a = w
  have ok := (OK).2.2.2.2.2 o O.1
  --> ok : J.see z s t R.M R.rad R.sol R.solR o (obs t o % 100) (obs t o / 100) ≠ 0
  rw [O.2.1, O.2.2.1] at ok
  --> ok : J.see z s t R.M R.rad R.sol R.solR o a c ≠ 0
  unfold J.see at ok
  rw [R.eK, O.2.2.2] at ok
  extract_lets K' w' y g0 g g2 g4 g8 g16 at ok
  --> K' w' : ℕ;  y : ℕ → ℕ → ℕ → ℝ;  g0 g g2 g4 g8 g16 : ℕ → ℕ → ℝ
  --> ok : (if √√√√√√(∑ k ∈ range K', ∑ l ∈ range K', g16 l k ^ 2) + J.nrm z t R.rad R.solR a c ≤ dThr z s t o 0 ∧ √(∑ k ∈ range K', g k k) + J.nrm z t R.rad R.solR a c ≤ dThr z s t o 1 ∧ dThr z s t o 2 + J.nrm z t R.rad R.solR a c ≤ y 0 0 0 then 1 else 0) ≠ 0
  obtain ⟨h1, h2, h3⟩ := (ite_ne_right_iff.1 ok).1
  --> h1 : √√√√√√(∑ k ∈ range K', ∑ l ∈ range K', g16 l k ^ 2) + J.nrm z t R.rad R.solR a c ≤ dThr z s t o 0
  --> h2 : √(∑ k ∈ range K', g k k) + J.nrm z t R.rad R.solR a c ≤ dThr z s t o 1
  --> h3 : dThr z s t o 2 + J.nrm z t R.rad R.solR a c ≤ y 0 0 0
  replace e (k : Fin K) (i : XX z) (b : Fin w) : y k i b = _ := e k i b
  --> e : ∀ (k : Fin K) (i : XX z) (b : Fin w), y ↑k ↑i ↑b = Y (i, b) k
  have eg (k l : Fin K) : g k l = ∑ i, Y i k * Y i l := by
    by_cases h : k < l <;> simp [g, g0, w', h, e, sum_range, Fintype.sum_prod_type, mul_comm, le_of_lt, not_lt_of_ge]
  have := (((((OpLe.of_hs (M := sqM K g16) le_rfl).root (M := sqM K g8) fun _ _ => sum_range _).root (M := sqM K g4) fun _ _ => sum_range _).root
    (M := sqM K g2) fun _ _ => sum_range _).root (M := sqM K g) fun _ _ => sum_range _).root eg
  --> this : OpLe Y √√√√√(MD.hs (sqM K g16))
  simp only [sum_range, K', eg, ← sq, ← le_sub_iff_add_le] at h1 h2
  --> h1 : √√√√√√(∑ i, ∑ i_1, g16 ↑i_1 ↑i ^ 2) ≤ dThr z s t o 0 - J.nrm z t R.rad R.solR a c
  --> h2 : √(∑ x, ∑ x_1, Y x_1 x ^ 2) ≤ dThr z s t o 1 - J.nrm z t R.rad R.solR a c
  simp only [Sees, add_zero]
  --> ⊢ Small X (dThr z s t o 0) (dThr z s t o 1) ∧ ∀ (k : Fin K), ↑k = 0 → dThr z s t o 2 ≤ X 0 k
  refine ⟨.near ⟨this.mono (by rwa [hs_sqrt]), by rwa [hs_sqrt]⟩ h, fun k hk => ?_⟩
  --> k : Fin K;  hk : ↑k = 0
  rw [show y 0 0 0 = Y 0 k by simpa [hk, Prod.mk_zero_zero] using e k 0 0] at h3
  --> h3 : dThr z s t o 2 + J.nrm z t R.rad R.solR a c ≤ Y 0 k
  have : Y 0 k - X 0 k ≤ _ := le_of_abs_le ((abs_le_n2 _ (0, k)).trans ((hs_eq _).ge.trans h))
  --> this : Y 0 k - X 0 k ≤ J.nrm z t R.rad R.solR a c
  linarith only [this, h3]

#yield
lemma Holds.see [NeZero w] {a} (h : R.Holds 0 a X) (o c) (O : R.Obs o a c w) (hc : c ≠ 2 ∧ (c = 1 → w = nA z) := by simp) :
    let Y := diagonal (fun p : XX z × Fin w => wt z s c p.1 p.2) * X
    Sees z s t o 0 Y ∧ ∀ k : Fin K, k.1 = 0 → dThr z s t o 2 ≤ Y 0 k := by
  refine gram (Y := diagonal (fun p : XX z × Fin w => wt z s c p.1 p.2) * R.arr w a) O (by simp [hc.1, arr]) ?_
  --> ⊢ MD.hs (… * R.arr w a - (diagonal fun p => wt z s c ↑p.1 ↑p.2) * X) ≤ J.nrm z t R.rad R.solR a c
  simp only [← Matrix.mul_sub, J.nrm, hc.1, if_false, R.eK, mul_comm _ (ite ..)]
  --> ⊢ MD.hs (… * (R.arr w a - X)) ≤ (if c = 1 then 1.38 else 1) * (√↑K * √(∑ x ∈ range (nX z), R.rad a x ^ 2))
  refine (OpLe.diagonal (by positivity) fun p => ?_).hsL' (hs_rows h)
  --> p : XX z × Fin w  ⊢ |wt z s c ↑p.1 ↑p.2| ≤ if c = 1 then 1.38 else 1
  have := F_gam z R.hz s R.hs p.2
  --> this : ↑p.2 < nA z → 0 < dGam z s ↑p.2 ∧ dGam z s ↑p.2 ≤ 1.38
  clear * - this hc
  grind [wt, dlt]

#yield
lemma Holds.solve {X} (h : R.Holds (w := 1) 0 (nAr t - 1) X) (o) (O : R.Obs o (nAr t - 1) 2 1) :
    Sees z s t o 0 (up (A := Fin 1) (Fm z s 1)⁻¹ * X) := by
  rw [← Matrix.one_mul X, ← one_kronecker_one, ← Sm_inv R.hz R.hs, ← up, up_mul, Matrix.mul_assoc] at h
  --> h : R.Holds 0 (nAr t - 1) (up (Fm z s 1) * (up (Fm z s 1)⁻¹ * X))
  generalize up (A := Fin 1) (Fm z s 1)⁻¹ * X = N at *
  --> N : Matrix (Fin (nX z) × Fin 1) (Fin K) ℝ;  h : R.Holds 0 (nAr t - 1) (up (Fm z s 1) * N)
  --> ⊢ Sees z s t o 0 N
  refine (gram (Y := .of fun p k => R.sol k p.1) O (by simp) ((hs_rows (r := R.solR) fun k i => ?_).trans (by simp [J.nrm, R.eK]))).1
  --> k : Fin K;  i : XX z  ⊢ (n2 fun b => ((of fun p k => R.sol ↑k ↑p.1) - N) (i, b) k) ≤ R.solR ↑i
  specialize h k
  --> h : ∀ (i : XX z), (n2 fun b => J.val z s t R.M (↑k) (nAr t - 1) ↑i ↑b - (up (Fm z s 1) * N) (i, b) k) ≤ if 0 = 0 then R.rad (nAr t - 1) ↑i else 0
  simp [n2, Real.sqrt_sq_eq_abs, up, mul_apply, Fintype.sum_prod_type, Fm, sqM] at h ⊢
  --> h : ∀ (i : XX z), |J.val z s t R.M (↑k) (nAr t - 1) (↑i) 0 - ∑ x, ent z s 1 (↑i) 0 ↑x * N (x, 0) k| ≤ R.rad (nAr t - 1) ↑i
  --> ⊢ |R.sol ↑k ↑i - N (i, 0) k| ≤ R.solR ↑i
  induction i using WellFoundedLT.induction with | _ i ih
  --> ih : ∀ y < i, |R.sol ↑k ↑y - N (y, 0) k| ≤ R.solR ↑y
  have d := (F_diag z R.hz s R.hs i i.2).1
  --> R : Run d✝ z s t K;  d : ent z s 1 (↑i) 0 ↑i ≠ 0
  have e (F : ℕ → ℝ) : ∑ j ∈ range i, F j = ∑ j ∈ Iio i, F j := by rw [← Nat.Iio_eq_range, ← Fin.map_valEmbedding_Iio, sum_map]; /-> ⊢ ∑ x < i, F (Fin.valEmbedding x) = ∑ j < i, F ↑j -/ rfl
  rw [R.eSol, R.eSolR, J.sol, J.solR, div_sub' d, abs_div, e, e]
  --> ⊢ |J.val z s t R.M (↑k) (nAr t - 1) (↑i) 0 - ∑ j < i, ent z s 1 (↑i) 0 ↑j * R.sol ↑k ↑j - ent z s 1 (↑i) 0 ↑i * N (i, 0) k| / |ent z s 1 (↑i) 0 ↑i| ≤ (R.rad (nAr t - 1) ↑i + ∑ j < i, |ent z s 1 (↑i) 0 ↑j| * R.solR ↑j) / |ent z s 1 (↑i) 0 ↑i|
  gcongr
  --> ⊢ … ≤ R.rad (nAr t - 1) ↑i + …
  grw [← h, ← sum_le_sum fun j hj => mul_le_mul_of_nonneg_left (ih j (mem_Iio.1 hj)) (abs_nonneg _)]
  --> ⊢ … ≤ |J.val z s t R.M (↑k) (nAr t - 1) (↑i) 0 - ∑ x, ent z s 1 (↑i) 0 ↑x * N (x, 0) k| + ∑ i_1 < i, |ent z s 1 (↑i) 0 ↑i_1| * |R.sol ↑k ↑i_1 - N (i_1, 0) k|
  simp only [← abs_mul]
  --> ⊢ … ≤ … + ∑ x < i, |ent z s 1 (↑i) 0 ↑x * (R.sol ↑k ↑x - N (x, 0) k)|
  grw [← abs_sum_le_sum_abs, ← abs_sub, ← sum_subset (subset_univ (Iic i)) (by simp +contextual [ent, code, cv]), Iic_eq_cons_Iio, sum_cons]
  --> ⊢ … ≤ |… - (ent z s 1 (↑i) 0 ↑i * N (i, 0) k + ∑ x < i, ent z s 1 (↑i) 0 ↑x * N (x, 0) k) - ∑ i_1 < i, ent z s 1 (↑i) 0 ↑i_1 * (R.sol ↑k ↑i_1 - N (i_1, 0) k)|
  simp only [mul_sub, sum_sub_distrib]
  --> ⊢ … ≤ |… - (∑ x < i, ent z s 1 (↑i) 0 ↑x * R.sol ↑k ↑x - ∑ x < i, ent z s 1 (↑i) 0 ↑x * N (x, 0) k)|
  exact (congrArg _ (by ring)).le

end Run
end
end MD

end

section -- M.Prog


-- Written by gen/gen.py: the effect of each program.
namespace MD

end MD

end

section -- M.Glue


-- What each job says.
settings
set_option autoImplicit false
namespace MD
open Finset Matrix Kronecker Numerics
noncomputable section

variable {z s t o v K : ℕ} {d : Chance.Draw} {I : Type} [Fintype I] {e : ℝ}

#yield
lemma ρ_mul (X : Matrix (XX z × Fin 1) I ℝ) : ρ z * X = X.submatrix (·, 0) id := by ext; /-> i✝ : XX z;  j✝ : I  ⊢ (ρ z * X) i✝ j✝ = X.submatrix (fun x => (x, 0)) id i✝ j✝ -/ simp [ρ, cat, mul_apply, Fintype.sum_prod_type, one_apply]
#yield
lemma ρρ (X : Matrix (XX z) I ℝ) : ρ z * ((ρ z)ᵀ * X) = X := by simp [← Matrix.mul_assoc, ρ, cat_T, cat_stack]
#yield
lemma ρ_op : OpLe (ρ z) 1 := by simpa [← ρ_mul] using OpLe.one.rows (Prod.mk_left_injective (α := XX z) (0 : Fin 1))
#yield
lemma up_slim (F : Matrix (XX z) (XX z) ℝ) : up (A := Fin 1) F = (ρ z)ᵀ * F * ρ z := by
  ext; /-> i✝ j✝ : XX z × Fin 1  ⊢ up F i✝ j✝ = ((ρ z)ᵀ * F * ρ z) i✝ j✝ -/ simp [ρ, cat, up, mul_apply, one_apply, eq_iff_true_of_subsingleton]
#yield
lemma up_one : up (A := AA z) (1 : Matrix (XX z) (XX z) ℝ) = 1 := one_kronecker_one
#yield
lemma up_smul (M : Matrix (XX z) (XX z) ℝ) : up (A := AA z) (e • M) = e • up M := smul_kronecker ..
#yield
lemma up_sub (M N : Matrix (XX z) (XX z) ℝ) : up (A := AA z) (M - N) = up M - up N := Matrix.ext fun _ _ => sub_mul ..
#yield
lemma thinT [HF] : (thin (Rm z s) (Vm z o))ᵀ = thin (Rm z s) (Vm z o) := by simp [thin_T, Rm_T, (Vm_sym z o).T]
#yield
lemma stack_RT : (stack (Rm z s))ᵀ = cat (Rm z s) ∧ (cat (Rm z s))ᵀ = stack (Rm z s) := by simp [stack_T, cat_T, Rm_T]

#yield
lemma Sees.cast {M N : Matrix I (Fin K) ℝ} (h : Sees z s t o e M) (H : M = N) : Sees z s t o e N := H ▸ h
#yield
lemma Sees.slim {M : Matrix (XX z × Fin 1) (Fin K) ℝ} (h : Sees z s t o e M) : Sees z s t o e (ρ z * M) :=
  ⟨by simpa using ρ_op.mul h.1, by simpa using ρ_op.hsL' h.2⟩
#yield
lemma Sees.near {M N D : Matrix I (Fin K) ℝ} (h : Sees z s t o 0 M) (l : hs D ≤ e) (H : M - N = D) : Sees z s t o e N :=
  Small.near (by simpa [Sees] using h) (H ▸ l)

variable [HF]

#yield
lemma jobs : ∑ z : Fin nI, ∑ s : Fin 2, ∑ t : Fin 5, lv z s t < 100 ∧
    ∀ (z : Fin nI) (s : Fin 2) (t : Fin 5), ∀ v ≥ lv z s t, Likely (lev v) (task · z s t ≠ 0) := by
  have J (p : Fin nI × Fin 2 × Fin 5) := F_jobs _ p.1.2 _ p.2.1.2 _ p.2.2.2
  --> J : ∀ (p : Fin nI × Fin 2 × Fin 5), dPos ↑p.1 ↑p.2.1 ↑p.2.2 < dNj ∧ dJob (dPos ↑p.1 ↑p.2.1 ↑p.2.2) 0 = ↑p.1 ∧ dJob (dPos ↑p.1 ↑p.2.1 ↑p.2.2) 1 = ↑p.2.1 ∧ dJob (dPos ↑p.1 ↑p.2.1 ↑p.2.2) 2 = ↑p.2.2
  simpa [Fintype.sum_prod_type, lv, lev] using levels (n := fun p : Fin nI × Fin 2 × Fin 5 => dPos p.1 p.2.1 p.2.2)
    (fun p q (e : dPos .. = dPos ..) => by have := e ▸ J p; have := J q; ext <;> omega) (fun p d => task d p.1 p.2.1 p.2.2 ≠ 0) F_pass
    fun d h p => by simpa only [J] using (h.1 _ (J p).1).1

variable (hz : z < nI) (hs : s < 2)
include hz hs

#yield
lemma likely (hv : lv z s t ≤ v) (ht : t < 5 ∧ ¬(s = 1 ∧ (t = 2 ∨ t = 4))) : Likely (lev v) (job · z s t ≠ 0) :=
  (jobs.2 ⟨z, hz⟩ ⟨s, hs⟩ ⟨t, ht.1⟩ v hv).mono fun d h => by rwa [task, if_neg ht.2] at h

#yield
lemma probeF {w} {M : Matrix I (XX z × Fin w) ℝ} (hv : lv z s t ≤ v ∧ v < 100) (h : ∀ {d} (R : Run d z s t (hK z t)), Sees z s t o e (M * R.arr w 0))
    (ht : t < 3 ∧ (t = 2 → s = 0) := by simp) (hI : (decide (0 < nAr t), mode t 0, wid z t 0) = (true, 0, w) := by rfl) : MD.hs M ≤ tt z s t o v e := by
  have eK : nK z t = hK z t := if_pos ht.1
  refine Factor.rounded (I := XX z × Fin w) (h := hK z t) (by simpa only [Factor, ballC, Nat.cast_ofNat] using F_fac z hz t ht.1 v hv.2) (by unfold lev; /-> ⊢ 0 ≤ 0.2073 * (↑v + 1) -/ positivity)
    (e := fun p => (p.1.1 * w + p.1.2) * (hK z t) + p.2) (fun p q e => ?_) ((likely hz hs hv.1 (by omega)).mono fun d j => ?_) (F_round z hz s hs t ht.1 v hv.2)
  --> h : ∀ {d : Chance.Draw} (R : Run d z s t (hK z t)), Sees z s t o e✝ (M * R.arr w 0)
  --> p q : (XX z × Fin w) × Fin (hK z t)
  --> e : (fun p => (↑p.1.1 * w + ↑p.1.2) * hK z t + ↑p.2) p = (fun p => (↑p.1.1 * w + ↑p.1.2) * hK z t + ↑p.2) q
  --> ⊢ p = q
  · refine ((finProdFinEquiv.prodCongr (.refl _)).trans finProdFinEquiv).injective (Fin.ext ?_)
    --> ⊢ ↑(((finProdFinEquiv.prodCongr (Equiv.refl (Fin (hK z t)))).trans finProdFinEquiv) p) = ↑(((finProdFinEquiv.prodCongr (Equiv.refl (Fin (hK z t)))).trans finProdFinEquiv) q)
    simpa [add_comm, mul_comm] using e
  --> d : Chance.Draw;  j : job d z s t ≠ 0
  --> ⊢ ∃ G, MD.hs (G - of fun i k => gauss (Chance.part d ((↑(i, k).1.1 * w + ↑(i, k).1.2) * hK z t + ↑(i, k).2))) ≤ dDel z s t 0 ∧ Small (M * G) (dThr z s t o 0 + e) (dThr z s t o 1 + e)
  have R := run hz hs eK j
  --> R : Run d z s t (hK z t)
  have := R.input 0 w hI
  --> this : R.Holds 0 0 (of fun p k => inp d z t (↑k) 0 ↑p.1 ↑p.2)
  simp only [Prod.mk.injEq, decide_eq_true_eq] at hI
  --> hI : 0 < nAr t ∧ mode t 0 = 0 ∧ wid z t 0 = w
  exact ⟨_, by simpa [inp, ht.1, normal, gauss, cell, hI, eK] using this.del hI.1, h R⟩

#yield
lemma probeS {M : Matrix I (XX z) ℝ} (hv : lv z s t ≤ v ∧ v < 100) (h : ∀ {d} (R : Run d z s t (hK z t)), Sees z s t o e (M * ρ z * R.arr 1 0))
    (ht : t = 1 ∨ t = 2 ∧ s = 0 := by simp) : MD.hs M ≤ tt z s t o v e := by
  have := ρ_op.T.hsR' (probeF hz hs hv h (by omega) (by obtain rfl | ⟨rfl, -⟩ := ht <;> rfl))
  --> this : MD.hs (M * ρ z * (ρ z)ᵀ) ≤ 1 * tt z s t o v e
  rwa [Matrix.mul_assoc, ← Matrix.mul_one _ᵀ, ρρ, Matrix.mul_one, one_mul] at this

#yield
omit hz hs in
lemma stack_Ue (E) : stack (Ue z s E) = up (A := AA z) (Fm z s 7 * Fm z s 3) * stack (Rm z (1 - s)) * E := by rw [up_stack]; /-> ⊢ stack (Ue z s E) = (stack fun x => Fm z s 7 * Fm z s 3 * Rm z (1 - s) x) * E -/ rfl
#yield
lemma side_σ : (side hz hs).σ = Fm z s 7 := (Fm_diag 7 (by decide)).symm
#yield
lemma side_T : cat (side hz hs).T = Fm z s 7 * cat (Rm z s) := side_σ hz hs ▸ rfl
#yield
lemma side_Θ : (side hz hs).Θ = thin (Rm z s) (Vm z (1 - s)) := rfl
#yield
lemma side_K (E) : (side hz hs).K (Ue z s E) = up (A := AA z) (Fm z s 3) * thin (Rm z (1 - s)) (Vm z s) * up (A := AA z) E := by
  simp only [up_thin, thin_up, Side.K, Ue, mul_assoc, ← side_σ hz hs, Side.σσ']; /-> ⊢ thin (fun x => Fm z s 3 * (Rm z (1 - s) x * E)) (side hz hs).V = thin (fun x => Fm z s 3 * (Rm z (1 - s) x * E)) (Vm z s) -/ rfl

#yield
noncomputable def ZS := (side hz hs).Z (Um z s) * up (A := AA z) (Fm z s 1)
#yield
noncomputable def KS := (side hz hs).K (Um z s) * up (A := AA z) (Fm z s 1)
#yield
noncomputable def TS' := (Fm z s 1)⁻¹ * (cat (side hz hs).T * up (A := AA z) (Fm z s 1))

#yield
omit hz hs in
lemma Θ_op (s : Side (AA z) (XX z)) : OpLe s.Θ 1.52 := ((opR s.hat).thin (by simpa only [s.sV'.T] using s.oV')).mono (by norm_num)

#yield
lemma jobA (R : Run d z s 0 K) : Sees z s 0 0 (1.52 * dDel z s 0 6) (ZS hz hs * R.arr (nA z) 0) ∧
    Sees z s 0 1 (1.38 * (1.52 * dDel z s 0 6)) (((1 : Matrix (XX z) (XX z) ℝ) ⊗ₖ Gam z s) * ZS hz hs * R.arr (nA z) 0) ∧
    (MD.hs (ZS hz hs) ≤ e → OpLe (TS' hz hs) 1.01 → Sees z s 0 2 (e * dDel z s 0 6) ((ZS hz hs)ᵀ * KS hz hs * R.arr (nA z) 0) ∧
    Sees z s 0 3 (1.01 * (dDel z s 0 28 + e * dDel z s 0 6)) (TS' hz hs * ((ZS hz hs)ᵀ * KS hz hs) * R.arr (nA z) 0)) := by
  run0
  --> a0 : R.Holds 0 0 (of fun p k => inp d z 0 (↑k) 0 ↑p.1 ↑p.2)
  --> a1 : R.Holds 0 1 (up (Fm z s 1) * R.arr (nA z) 0)
  --> a2 : R.Holds 0 2 (up (Fm z s 4) * (up (Fm z s 1) * R.arr (nA z) 0))
  --> a3 : R.Holds 0 3 (up (Fm z s 6) * (up (Fm z s 4) * (up (Fm z s 1) * R.arr (nA z) 0)))
  --> a5 : R.Holds 0 5 (thin (Rm z (1 - s)) (Vm z s) * (up (Fm z s 6) * (up (Fm z s 4) * (up (Fm z s 1) * R.arr (nA z) 0))))
  --> a6 : R.Holds 0 6 (up (Fm z s 3) * (thin (Rm z (1 - s)) (Vm z s) * (up (Fm z s 6) * (up (Fm z s 4) * (up (Fm z s 1) * R.arr (nA z) 0)))))
  --> a8 : R.Holds 0 8 (thin (Rm z s) (Vm z (1 - s)) * R.arr (nA z) 6)
  --> a9 : R.Holds 0 9 ((ρ z)ᵀ * (cat (Rm z s) * (up (Fm z s 1) * R.arr (nA z) 0)))
  --> a10 : R.Holds 0 10 (up (Fm z s 7) * ((ρ z)ᵀ * (cat (Rm z s) * (up (Fm z s 1) * R.arr (nA z) 0))))
  --> a11 : R.Holds 0 11 (up (Fm z s 4) * (up (Fm z s 7) * ((ρ z)ᵀ * (cat (Rm z s) * (up (Fm z s 1) * R.arr (nA z) 0)))))
  --> a12 : R.Holds 0 12 (up (Fm z s 6) * (up (Fm z s 4) * (up (Fm z s 7) * ((ρ z)ᵀ * (cat (Rm z s) * (up (Fm z s 1) * R.arr (nA z) 0))))))
  --> a13 : R.Holds 0 13 (stack (Rm z (1 - s)) * (ρ z * (up (Fm z s 6) * (up (Fm z s 4) * (up (Fm z s 7) * ((ρ z)ᵀ * (cat (Rm z s) * (up (Fm z s 1) * R.arr (nA z) 0))))))))
  --> a14 : R.Holds 0 14 (up (Fm z s 3) * (stack (Rm z (1 - s)) * (ρ z * (up (Fm z s 6) * (up (Fm z s 4) * (up (Fm z s 7) * ((ρ z)ᵀ * (cat (Rm z s) * (up (Fm z s 1) * R.arr (nA z) 0)))))))))
  --> a15 : R.Holds 0 15 (up (Fm z s 8) * (thin (Rm z s) (Vm z (1 - s)) * R.arr (nA z) 6) - up (Fm z s 7) * (up (Fm z s 3) * (stack (Rm z (1 - s)) * (ρ z * (up (Fm z s 6) * (up (Fm z s 4) * (up (Fm z s 7) * ((ρ z)ᵀ * (cat (Rm z s) * (up (Fm z s 1) * R.arr (nA z) 0))))))))))
  --> a16 : R.Holds 0 16 (up (Fm z (1 - s) 3) * (thin (Rm z s) (Vm z (1 - s)) * R.arr (nA z) 6))
  --> a18 : R.Holds 0 18 (thin (Rm z (1 - s)) (Vm z s) * (up (Fm z (1 - s) 3) * (thin (Rm z s) (Vm z (1 - s)) * R.arr (nA z) 6)))
  --> a19 : R.Holds 0 19 (up (Fm z s 6) * (thin (Rm z (1 - s)) (Vm z s) * (up (Fm z (1 - s) 3) * (thin (Rm z s) (Vm z (1 - s)) * R.arr (nA z) 6))))
  --> a20 : R.Holds 0 20 (up (Fm z s 7) * R.arr (nA z) 6)
  --> a21 : R.Holds 0 21 (up (Fm z (1 - s) 3) * (up (Fm z s 7) * R.arr (nA z) 6))
  --> a22 : R.Holds 0 22 ((ρ z)ᵀ * (cat (Rm z (1 - s)) * (up (Fm z (1 - s) 3) * (up (Fm z s 7) * R.arr (nA z) 6))))
  --> a23 : R.Holds 0 23 (up (Fm z s 6) * ((ρ z)ᵀ * (cat (Rm z (1 - s)) * (up (Fm z (1 - s) 3) * (up (Fm z s 7) * R.arr (nA z) 6)))))
  --> a24 : R.Holds 0 24 (up (Fm z (1 - s) 4) * (up (Fm z s 6) * ((ρ z)ᵀ * (cat (Rm z (1 - s)) * (up (Fm z (1 - s) 3) * (up (Fm z s 7) * R.arr (nA z) 6))))))
  --> a25 : R.Holds 0 25 (up (Fm z s 7) * (up (Fm z (1 - s) 4) * (up (Fm z s 6) * ((ρ z)ᵀ * (cat (Rm z (1 - s)) * (up (Fm z (1 - s) 3) * (up (Fm z s 7) * R.arr (nA z) 6)))))))
  --> a26 : R.Holds 0 26 (stack (Rm z s) * (ρ z * (up (Fm z s 7) * (up (Fm z (1 - s) 4) * (up (Fm z s 6) * ((ρ z)ᵀ * (cat (Rm z (1 - s)) * (up (Fm z (1 - s) 3) * (up (Fm z s 7) * R.arr (nA z) 6)))))))))
  --> a27 : R.Holds 0 27 (up (Fm z (1 - s) 4) * (up (Fm z s 6) * (thin (Rm z (1 - s)) (Vm z s) * (up (Fm z (1 - s) 3) * (thin (Rm z s) (Vm z (1 - s)) * R.arr (nA z) 6)))) - up (Fm z s 8) * (stack (Rm z s) * (ρ z * (up (Fm z s 7) * (up (Fm z (1 - s) 4) * (up (Fm z s 6) * ((ρ z)ᵀ * (cat (Rm z (1 - s)) * (up (Fm z (1 - s) 3) * (up (Fm z s 7) * R.arr (nA z) 6))))))))))
  --> a28 : R.Holds 0 28 (up (Fm z s 2) * (up (Fm z (1 - s) 4) * (up (Fm z s 6) * (thin (Rm z (1 - s)) (Vm z s) * (up (Fm z (1 - s) 3) * (thin (Rm z s) (Vm z (1 - s)) * R.arr (nA z) 6)))) - up (Fm z s 8) * (stack (Rm z s) * (ρ z * (up (Fm z s 7) * (up (Fm z (1 - s) 4) * (up (Fm z s 6) * ((ρ z)ᵀ * (cat (Rm z (1 - s)) * (up (Fm z (1 - s) 3) * (up (Fm z s 7) * R.arr (nA z) 6)))))))))))
  --> a29 : R.Holds 0 29 (up (Fm z s 1) * R.arr (nA z) 28)
  --> a30 : R.Holds 0 30 ((ρ z)ᵀ * (cat (Rm z s) * (up (Fm z s 1) * R.arr (nA z) 28)))
  --> a31 : R.Holds 0 31 (up (Fm z s 7) * ((ρ z)ᵀ * (cat (Rm z s) * (up (Fm z s 1) * R.arr (nA z) 28))))
  --> o0 : R.Holds 0 15 (up (Fm z s 8) * (thin (Rm z s) (Vm z (1 - s)) * R.arr (nA z) 6) - up (Fm z s 7) * (up (Fm z s 3) * (stack (Rm z (1 - s)) * (ρ z * (up (Fm z s 6) * (up (Fm z s 4) * (up (Fm z s 7) * ((ρ z)ᵀ * (cat (Rm z s) * (up (Fm z s 1) * R.arr (nA z) 0))))))))))
  --> g0 : have Y := (diagonal fun p => wt z s 0 ↑p.1 ↑p.2) * (up (Fm z s 8) * (thin (Rm z s) (Vm z (1 - s)) * R.arr (nA z) 6) - up (Fm z s 7) * (up (Fm z s 3) * (stack (Rm z (1 - s)) * (ρ z * (up (Fm z s 6) * (up (Fm z s 4) * (up (Fm z s 7) * ((ρ z)ᵀ * (cat (Rm z s) * (up (Fm z s 1) * R.arr (nA z) 0)))))))))); Sees z s 0 0 0 Y ∧ ∀ (k : Fin K), ↑k = 0 → dThr z s 0 0 2 ≤ Y 0 k
  --> o1 : R.Holds 0 15 (up (Fm z s 8) * (thin (Rm z s) (Vm z (1 - s)) * R.arr (nA z) 6) - up (Fm z s 7) * (up (Fm z s 3) * (stack (Rm z (1 - s)) * (ρ z * (up (Fm z s 6) * (up (Fm z s 4) * (up (Fm z s 7) * ((ρ z)ᵀ * (cat (Rm z s) * (up (Fm z s 1) * R.arr (nA z) 0))))))))))
  --> g1 : have Y := (diagonal fun p => wt z s 1 ↑p.1 ↑p.2) * (up (Fm z s 8) * (thin (Rm z s) (Vm z (1 - s)) * R.arr (nA z) 6) - up (Fm z s 7) * (up (Fm z s 3) * (stack (Rm z (1 - s)) * (ρ z * (up (Fm z s 6) * (up (Fm z s 4) * (up (Fm z s 7) * ((ρ z)ᵀ * (cat (Rm z s) * (up (Fm z s 1) * R.arr (nA z) 0)))))))))); Sees z s 0 1 0 Y ∧ ∀ (k : Fin K), ↑k = 0 → dThr z s 0 1 2 ≤ Y 0 k
  --> o2 : R.Holds 0 28 (up (Fm z s 2) * (up (Fm z (1 - s) 4) * (up (Fm z s 6) * (thin (Rm z (1 - s)) (Vm z s) * (up (Fm z (1 - s) 3) * (thin (Rm z s) (Vm z (1 - s)) * R.arr (nA z) 6)))) - up (Fm z s 8) * (stack (Rm z s) * (ρ z * (up (Fm z s 7) * (up (Fm z (1 - s) 4) * (up (Fm z s 6) * ((ρ z)ᵀ * (cat (Rm z (1 - s)) * (up (Fm z (1 - s) 3) * (up (Fm z s 7) * R.arr (nA z) 6)))))))))))
  --> o3 : R.Holds 0 31 (up (Fm z s 7) * ((ρ z)ᵀ * (cat (Rm z s) * (up (Fm z s 1) * R.arr (nA z) 28))))
  --> g3 : Sees z s 0 3 0 (up (Fm z s 1)⁻¹ * (up (Fm z s 7) * ((ρ z)ᵀ * (cat (Rm z s) * (up (Fm z s 1) * R.arr (nA z) 28)))))
  have x := (Θ_op (side hz hs)).hsL' (a6.del (by decide))
  --> x : MD.hs ((side hz hs).Θ * (R.arr (nA z) 6 - up (Fm z s 3) * (thin (Rm z (1 - s)) (Vm z s) * (up (Fm z s 6) * (up (Fm z s 4) * (up (Fm z s 1) * R.arr (nA z) 0)))))) ≤ 1.52 * dDel z s 0 6
  have y (h : MD.hs (ZS hz hs) ≤ e) := (OpLe.of_hs h).T.hsL' (a6.del (by decide))
  --> y : MD.hs (ZS hz hs) ≤ e → MD.hs ((ZS hz hs)ᵀ * (R.arr (nA z) 6 - up (Fm z s 3) * (thin (Rm z (1 - s)) (Vm z s) * (up (Fm z s 6) * (up (Fm z s 4) * (up (Fm z s 1) * R.arr (nA z) 0)))))) ≤ e * dDel z s 0 6
  have w (h) := (hs_add (R.arr (nA z) 28 - (ZS hz hs)ᵀ * R.arr (nA z) 6) _).trans (add_le_add (le_of_eq_of_le (by expand hs) (a28.del (by decide))) (y h))
  --> w : MD.hs (ZS hz hs) ≤ e → MD.hs (R.arr (nA z) 28 - (ZS hz hs)ᵀ * R.arr (nA z) 6 + (ZS hz hs)ᵀ * (R.arr (nA z) 6 - up (Fm z s 3) * (thin (Rm z (1 - s)) (Vm z s) * (up (Fm z s 6) * (up (Fm z s 4) * (up (Fm z s 1) * R.arr (nA z) 0)))))) ≤ dDel z s 0 28 + e * dDel z s 0 6
  rw [Matrix.mul_sub, sub_add_sub_cancel] at w
  --> w : MD.hs (ZS hz hs) ≤ e → MD.hs (R.arr (nA z) 28 - (ZS hz hs)ᵀ * (up (Fm z s 3) * …)) ≤ dDel z s 0 28 + e * dDel z s 0 6
  rw [show diagonal _ = (1 : Matrix (XX z) (XX z) ℝ) ⊗ₖ Gam z s by rw [← diagonal_one, Gam, diagonal_kronecker_diagonal]; simp [wt]] at g1
  --> g1 : have Y := kroneckerMap (fun x1 x2 => x1 * x2) 1 (Gam z s) * …; …
  simp only [wt, ↓reduceIte, diagonal_one] at g0 g2
  --> g0 : Sees z s 0 0 0 (1 * …) ∧ ∀ (k : Fin K), ↑k = 0 → dThr z s 0 0 2 ≤ (1 * (up (Fm z s 8) * (thin (Rm z s) (Vm z (1 - s)) * R.arr (nA z) 6) - up (Fm z s 7) * (up (Fm z s 3) * (stack (Rm z (1 - s)) * (ρ z * (up (Fm z s 6) * (up (Fm z s 4) * (up (Fm z s 7) * ((ρ z)ᵀ * (cat (Rm z s) * (up (Fm z s 1) * R.arr (nA z) 0))))))))))) 0 k
  refine ⟨g0.1.near x ?_, g1.1.near ((Gam_op hz hs).kronL.hsL' x) ?_, fun h o => ⟨g2.1.near (y h) ?_,
    g3.slim.near (o.hsL' (w h)) ?_⟩⟩ <;> expand hs
  all_goals simp only [sub_sub_sub_cancel_right]

#yield
lemma jobB (R : Run d z s 1 K) : Sees z s 1 0 0 (stack (Um z s) * ρ z * R.arr 1 0) ∧
    Sees z s 1 1 0 ((side hz hs).res (Fm z s 1) (sca z s 10) (sca z s 9) * ρ z * R.arr 1 0) := by
  run1
  --> a0 : R.Holds 0 0 (of fun p k => inp d z 1 (↑k) 0 ↑p.1 ↑p.2)
  --> a1 : R.Holds 0 1 (up (Fm z s 4) * R.arr 1 0)
  --> a2 : R.Holds 0 2 (up (Fm z s 6) * (up (Fm z s 4) * R.arr 1 0))
  --> a3 : R.Holds 0 3 (stack (Rm z (1 - s)) * (ρ z * (up (Fm z s 6) * (up (Fm z s 4) * R.arr 1 0))))
  --> a4 : R.Holds 0 4 (up (Fm z s 3) * (stack (Rm z (1 - s)) * (ρ z * (up (Fm z s 6) * (up (Fm z s 4) * R.arr 1 0)))))
  --> a5 : R.Holds 0 5 (up (Fm z s 7) * (up (Fm z s 3) * (stack (Rm z (1 - s)) * (ρ z * (up (Fm z s 6) * (up (Fm z s 4) * R.arr 1 0))))))
  --> a6 : R.Holds 0 6 (up (Fm z s 7) * R.arr 1 0)
  --> a7 : R.Holds 0 7 (stack (Rm z s) * (ρ z * (up (Fm z s 7) * R.arr 1 0)))
  --> a8 : R.Holds 0 8 (up (Fm z s 2) * (stack (Rm z s) * (ρ z * (up (Fm z s 7) * R.arr 1 0))))
  --> a9 : R.Holds 0 9 (up (Fm z s 1) * (up (Fm z s 2) * (stack (Rm z s) * (ρ z * (up (Fm z s 7) * R.arr 1 0)))) - up (Fm z s 9) * (stack (Rm z s) * (ρ z * (up (Fm z s 7) * R.arr 1 0))))
  --> a10 : R.Holds 0 10 (up (Fm z s 2) * R.arr 1 0)
  --> a11 : R.Holds 0 11 (up (Fm z s 1) * (up (Fm z s 2) * R.arr 1 0) - up (Fm z s 9) * R.arr 1 0)
  --> a12 : R.Holds 0 12 ((ρ z)ᵀ * (cat (Rm z s) * (up (Fm z s 1) * (up (Fm z s 2) * (stack (Rm z s) * (ρ z * (up (Fm z s 7) * R.arr 1 0)))) - up (Fm z s 9) * (stack (Rm z s) * (ρ z * (up (Fm z s 7) * R.arr 1 0))))))
  --> a13 : R.Holds 0 13 (up (Fm z s 7) * ((ρ z)ᵀ * (cat (Rm z s) * (up (Fm z s 1) * (up (Fm z s 2) * (stack (Rm z s) * (ρ z * (up (Fm z s 7) * R.arr 1 0)))) - up (Fm z s 9) * (stack (Rm z s) * (ρ z * (up (Fm z s 7) * R.arr 1 0)))))) - up (Fm z s 10) * (up (Fm z s 1) * (up (Fm z s 2) * R.arr 1 0) - up (Fm z s 9) * R.arr 1 0))
  --> o0 : R.Holds 0 5 (up (Fm z s 7) * (up (Fm z s 3) * (stack (Rm z (1 - s)) * (ρ z * (up (Fm z s 6) * (up (Fm z s 4) * R.arr 1 0))))))
  --> g0 : have Y := (diagonal fun p => wt z s 0 ↑p.1 ↑p.2) * (up (Fm z s 7) * (up (Fm z s 3) * (stack (Rm z (1 - s)) * (ρ z * (up (Fm z s 6) * (up (Fm z s 4) * R.arr 1 0)))))); Sees z s 1 0 0 Y ∧ ∀ (k : Fin K), ↑k = 0 → dThr z s 1 0 2 ≤ Y 0 k
  --> o1 : R.Holds 0 13 (up (Fm z s 7) * ((ρ z)ᵀ * (cat (Rm z s) * (up (Fm z s 1) * (up (Fm z s 2) * (stack (Rm z s) * (ρ z * (up (Fm z s 7) * R.arr 1 0)))) - up (Fm z s 9) * (stack (Rm z s) * (ρ z * (up (Fm z s 7) * R.arr 1 0)))))) - up (Fm z s 10) * (up (Fm z s 1) * (up (Fm z s 2) * R.arr 1 0) - up (Fm z s 9) * R.arr 1 0))
  --> g1 : have Y := (diagonal fun p => wt z s 0 ↑p.1 ↑p.2) * (up (Fm z s 7) * ((ρ z)ᵀ * (cat (Rm z s) * (up (Fm z s 1) * (up (Fm z s 2) * (stack (Rm z s) * (ρ z * (up (Fm z s 7) * R.arr 1 0)))) - up (Fm z s 9) * (stack (Rm z s) * (ρ z * (up (Fm z s 7) * R.arr 1 0)))))) - up (Fm z s 10) * (up (Fm z s 1) * (up (Fm z s 2) * R.arr 1 0) - up (Fm z s 9) * R.arr 1 0)); Sees z s 1 1 0 Y ∧ ∀ (k : Fin K), ↑k = 0 → dThr z s 1 1 2 ≤ Y 0 k
  simp only [wt, ↓reduceIte, diagonal_one] at g0 g1
  --> g0 : Sees z s 1 0 0 (1 * …) ∧ ∀ (k : Fin K), ↑k = 0 → dThr z s 1 0 2 ≤ (1 * (up (Fm z s 7) * (up (Fm z s 3) * (stack (Rm z (1 - s)) * (ρ z * (up (Fm z s 6) * (up (Fm z s 4) * R.arr 1 0))))))) 0 k
  --> g1 : Sees z s 1 1 0 (1 * …) ∧ ∀ (k : Fin K), ↑k = 0 → dThr z s 1 1 2 ≤ (1 * (up (Fm z s 7) * ((ρ z)ᵀ * (cat (Rm z s) * (up (Fm z s 1) * (up (Fm z s 2) * (stack (Rm z s) * (ρ z * (up (Fm z s 7) * R.arr 1 0)))) - up (Fm z s 9) * (stack (Rm z s) * (ρ z * (up (Fm z s 7) * R.arr 1 0)))))) - up (Fm z s 10) * (up (Fm z s 1) * (up (Fm z s 2) * R.arr 1 0) - up (Fm z s 9) * R.arr 1 0))) 0 k
  refine ⟨g0.1.cast ?_, g1.1.slim.cast ?_⟩ <;> expand hs
  rw [smul_comm (sca z s 9)]

#yield
omit hz hs in
lemma n2_col (M : Matrix I (Fin 1) ℝ) : n2 (M · 0) = MD.hs M := by simp [hs_sqrt, n2]

#yield
omit hz hs in
lemma name_arg {α : Type} (P : α → Prop) {a} (_ : P a) : ∃ b, a = b := ⟨_, rfl⟩

#yield
lemma jobV : ∃ φ ω ν, (side hz hs).Vacuum (Um z s) (Fm z s 1) φ ω ν := by
  obtain ⟨d, j⟩ := (likely (t := 3) hz hs le_rfl (by simp)).exists
  --> d : Chance.Draw;  j : job d z s 3 ≠ 0
  have R := run (K := 1) hz hs (t := 3) rfl j
  --> R : Run d z s 3 1
  run3
  --> a0 : R.Holds 0 0 (of fun p k => inp d z 3 (↑k) 0 ↑p.1 ↑p.2)
  --> a1 : R.Holds 0 1 (up (Fm z s 1) * of fun p k => inp d z 3 (↑k) 0 ↑p.1 ↑p.2)
  --> a2 : R.Holds 0 2 (up (Fm z s 4) * (up (Fm z s 1) * of fun p k => inp d z 3 (↑k) 0 ↑p.1 ↑p.2))
  --> a3 : R.Holds 0 3 (up (Fm z s 6) * (up (Fm z s 4) * (up (Fm z s 1) * of fun p k => inp d z 3 (↑k) 0 ↑p.1 ↑p.2)))
  --> a5 : R.Holds 0 5 (thin (Rm z (1 - s)) (Vm z s) * (up (Fm z s 6) * (up (Fm z s 4) * (up (Fm z s 1) * of fun p k => inp d z 3 (↑k) 0 ↑p.1 ↑p.2))))
  --> a6 : R.Holds 0 6 (up (Fm z s 3) * (thin (Rm z (1 - s)) (Vm z s) * (up (Fm z s 6) * (up (Fm z s 4) * (up (Fm z s 1) * of fun p k => inp d z 3 (↑k) 0 ↑p.1 ↑p.2)))))
  --> a7 : R.Holds 0 7 (up (Fm z s 7) * (up (Fm z s 3) * (thin (Rm z (1 - s)) (Vm z s) * (up (Fm z s 6) * (up (Fm z s 4) * (up (Fm z s 1) * of fun p k => inp d z 3 (↑k) 0 ↑p.1 ↑p.2))))))
  --> a8 : R.Holds 0 8 (up (Fm z (1 - s) 3) * (up (Fm z s 7) * (up (Fm z s 3) * (thin (Rm z (1 - s)) (Vm z s) * (up (Fm z s 6) * (up (Fm z s 4) * (up (Fm z s 1) * of fun p k => inp d z 3 (↑k) 0 ↑p.1 ↑p.2)))))))
  --> a9 : R.Holds 0 9 ((ρ z)ᵀ * (cat (Rm z (1 - s)) * (up (Fm z (1 - s) 3) * (up (Fm z s 7) * (up (Fm z s 3) * (thin (Rm z (1 - s)) (Vm z s) * (up (Fm z s 6) * (up (Fm z s 4) * (up (Fm z s 1) * of fun p k => inp d z 3 (↑k) 0 ↑p.1 ↑p.2)))))))))
  --> a10 : R.Holds 0 10 (up (Fm z s 6) * ((ρ z)ᵀ * (cat (Rm z (1 - s)) * (up (Fm z (1 - s) 3) * (up (Fm z s 7) * (up (Fm z s 3) * (thin (Rm z (1 - s)) (Vm z s) * (up (Fm z s 6) * (up (Fm z s 4) * (up (Fm z s 1) * of fun p k => inp d z 3 (↑k) 0 ↑p.1 ↑p.2))))))))))
  --> a11 : R.Holds 0 11 (up (Fm z (1 - s) 4) * (up (Fm z s 6) * ((ρ z)ᵀ * (cat (Rm z (1 - s)) * (up (Fm z (1 - s) 3) * (up (Fm z s 7) * (up (Fm z s 3) * (thin (Rm z (1 - s)) (Vm z s) * (up (Fm z s 6) * (up (Fm z s 4) * (up (Fm z s 1) * of fun p k => inp d z 3 (↑k) 0 ↑p.1 ↑p.2)))))))))))
  --> a12 : R.Holds 0 12 (up (Fm z s 2) * (up (Fm z (1 - s) 4) * (up (Fm z s 6) * ((ρ z)ᵀ * (cat (Rm z (1 - s)) * (up (Fm z (1 - s) 3) * (up (Fm z s 7) * (up (Fm z s 3) * (thin (Rm z (1 - s)) (Vm z s) * (up (Fm z s 6) * (up (Fm z s 4) * (up (Fm z s 1) * of fun p k => inp d z 3 (↑k) 0 ↑p.1 ↑p.2))))))))))))
  --> a13 : R.Holds 0 13 (up (Fm z s 1) * (up (Fm z s 2) * (up (Fm z (1 - s) 4) * (up (Fm z s 6) * ((ρ z)ᵀ * (cat (Rm z (1 - s)) * (up (Fm z (1 - s) 3) * (up (Fm z s 7) * (up (Fm z s 3) * (thin (Rm z (1 - s)) (Vm z s) * (up (Fm z s 6) * (up (Fm z s 4) * (up (Fm z s 1) * of fun p k => inp d z 3 (↑k) 0 ↑p.1 ↑p.2)))))))))))))
  --> a14 : R.Holds 0 14 (up (Fm z s 4) * (up (Fm z s 1) * (up (Fm z s 2) * (up (Fm z (1 - s) 4) * (up (Fm z s 6) * ((ρ z)ᵀ * (cat (Rm z (1 - s)) * (up (Fm z (1 - s) 3) * (up (Fm z s 7) * (up (Fm z s 3) * (thin (Rm z (1 - s)) (Vm z s) * (up (Fm z s 6) * (up (Fm z s 4) * (up (Fm z s 1) * of fun p k => inp d z 3 (↑k) 0 ↑p.1 ↑p.2))))))))))))))
  --> a15 : R.Holds 0 15 (up (Fm z s 6) * (up (Fm z s 4) * (up (Fm z s 1) * (up (Fm z s 2) * (up (Fm z (1 - s) 4) * (up (Fm z s 6) * ((ρ z)ᵀ * (cat (Rm z (1 - s)) * (up (Fm z (1 - s) 3) * (up (Fm z s 7) * (up (Fm z s 3) * (thin (Rm z (1 - s)) (Vm z s) * (up (Fm z s 6) * (up (Fm z s 4) * (up (Fm z s 1) * of fun p k => inp d z 3 (↑k) 0 ↑p.1 ↑p.2)))))))))))))))
  --> a16 : R.Holds 0 16 (stack (Rm z (1 - s)) * (ρ z * (up (Fm z s 6) * (up (Fm z s 4) * (up (Fm z s 1) * (up (Fm z s 2) * (up (Fm z (1 - s) 4) * (up (Fm z s 6) * ((ρ z)ᵀ * (cat (Rm z (1 - s)) * (up (Fm z (1 - s) 3) * (up (Fm z s 7) * (up (Fm z s 3) * (thin (Rm z (1 - s)) (Vm z s) * (up (Fm z s 6) * (up (Fm z s 4) * (up (Fm z s 1) * of fun p k => inp d z 3 (↑k) 0 ↑p.1 ↑p.2)))))))))))))))))
  --> a17 : R.Holds 0 17 (up (Fm z s 3) * (stack (Rm z (1 - s)) * (ρ z * (up (Fm z s 6) * (up (Fm z s 4) * (up (Fm z s 1) * (up (Fm z s 2) * (up (Fm z (1 - s) 4) * (up (Fm z s 6) * ((ρ z)ᵀ * (cat (Rm z (1 - s)) * (up (Fm z (1 - s) 3) * (up (Fm z s 7) * (up (Fm z s 3) * (thin (Rm z (1 - s)) (Vm z s) * (up (Fm z s 6) * (up (Fm z s 4) * (up (Fm z s 1) * of fun p k => inp d z 3 (↑k) 0 ↑p.1 ↑p.2))))))))))))))))))
  --> a18 : R.Holds 0 18 (up (Fm z s 7) * (up (Fm z s 3) * (stack (Rm z (1 - s)) * (ρ z * (up (Fm z s 6) * (up (Fm z s 4) * (up (Fm z s 1) * (up (Fm z s 2) * (up (Fm z (1 - s) 4) * (up (Fm z s 6) * ((ρ z)ᵀ * (cat (Rm z (1 - s)) * (up (Fm z (1 - s) 3) * (up (Fm z s 7) * (up (Fm z s 3) * (thin (Rm z (1 - s)) (Vm z s) * (up (Fm z s 6) * (up (Fm z s 4) * (up (Fm z s 1) * of fun p k => inp d z 3 (↑k) 0 ↑p.1 ↑p.2)))))))))))))))))))
  --> o0 : R.Holds 0 6 (up (Fm z s 3) * (thin (Rm z (1 - s)) (Vm z s) * (up (Fm z s 6) * (up (Fm z s 4) * (up (Fm z s 1) * of fun p k => inp d z 3 (↑k) 0 ↑p.1 ↑p.2)))))
  --> g0 : have Y := (diagonal fun p => wt z s 4 ↑p.1 ↑p.2) * (up (Fm z s 3) * (thin (Rm z (1 - s)) (Vm z s) * (up (Fm z s 6) * (up (Fm z s 4) * (up (Fm z s 1) * of fun p k => inp d z 3 (↑k) 0 ↑p.1 ↑p.2))))); Sees z s 3 0 0 Y ∧ ∀ (k : Fin 1), ↑k = 0 → dThr z s 3 0 2 ≤ Y 0 k
  --> o1 : R.Holds 0 6 (up (Fm z s 3) * (thin (Rm z (1 - s)) (Vm z s) * (up (Fm z s 6) * (up (Fm z s 4) * (up (Fm z s 1) * of fun p k => inp d z 3 (↑k) 0 ↑p.1 ↑p.2)))))
  --> g1 : have Y := (diagonal fun p => wt z s 5 ↑p.1 ↑p.2) * (up (Fm z s 3) * (thin (Rm z (1 - s)) (Vm z s) * (up (Fm z s 6) * (up (Fm z s 4) * (up (Fm z s 1) * of fun p k => inp d z 3 (↑k) 0 ↑p.1 ↑p.2))))); Sees z s 3 1 0 Y ∧ ∀ (k : Fin 1), ↑k = 0 → dThr z s 3 1 2 ≤ Y 0 k
  --> o2 : R.Holds 0 6 (up (Fm z s 3) * (thin (Rm z (1 - s)) (Vm z s) * (up (Fm z s 6) * (up (Fm z s 4) * (up (Fm z s 1) * of fun p k => inp d z 3 (↑k) 0 ↑p.1 ↑p.2)))))
  --> g2 : have Y := (diagonal fun p => wt z s 6 ↑p.1 ↑p.2) * (up (Fm z s 3) * (thin (Rm z (1 - s)) (Vm z s) * (up (Fm z s 6) * (up (Fm z s 4) * (up (Fm z s 1) * of fun p k => inp d z 3 (↑k) 0 ↑p.1 ↑p.2))))); Sees z s 3 2 0 Y ∧ ∀ (k : Fin 1), ↑k = 0 → dThr z s 3 2 2 ≤ Y 0 k
  --> o3 : R.Holds 0 6 (up (Fm z s 3) * (thin (Rm z (1 - s)) (Vm z s) * (up (Fm z s 6) * (up (Fm z s 4) * (up (Fm z s 1) * of fun p k => inp d z 3 (↑k) 0 ↑p.1 ↑p.2)))))
  --> g3 : have Y := (diagonal fun p => wt z s 7 ↑p.1 ↑p.2) * (up (Fm z s 3) * (thin (Rm z (1 - s)) (Vm z s) * (up (Fm z s 6) * (up (Fm z s 4) * (up (Fm z s 1) * of fun p k => inp d z 3 (↑k) 0 ↑p.1 ↑p.2))))); Sees z s 3 3 0 Y ∧ ∀ (k : Fin 1), ↑k = 0 → dThr z s 3 3 2 ≤ Y 0 k
  --> o4 : R.Holds 0 11 (up (Fm z (1 - s) 4) * (up (Fm z s 6) * ((ρ z)ᵀ * (cat (Rm z (1 - s)) * (up (Fm z (1 - s) 3) * (up (Fm z s 7) * (up (Fm z s 3) * (thin (Rm z (1 - s)) (Vm z s) * (up (Fm z s 6) * (up (Fm z s 4) * (up (Fm z s 1) * of fun p k => inp d z 3 (↑k) 0 ↑p.1 ↑p.2)))))))))))
  --> g4 : have Y := (diagonal fun p => wt z s 4 ↑p.1 ↑p.2) * (up (Fm z (1 - s) 4) * (up (Fm z s 6) * ((ρ z)ᵀ * (cat (Rm z (1 - s)) * (up (Fm z (1 - s) 3) * (up (Fm z s 7) * (up (Fm z s 3) * (thin (Rm z (1 - s)) (Vm z s) * (up (Fm z s 6) * (up (Fm z s 4) * (up (Fm z s 1) * of fun p k => inp d z 3 (↑k) 0 ↑p.1 ↑p.2))))))))))); Sees z s 3 4 0 Y ∧ ∀ (k : Fin 1), ↑k = 0 → dThr z s 3 4 2 ≤ Y 0 k
  --> o5 : R.Holds 0 11 (up (Fm z (1 - s) 4) * (up (Fm z s 6) * ((ρ z)ᵀ * (cat (Rm z (1 - s)) * (up (Fm z (1 - s) 3) * (up (Fm z s 7) * (up (Fm z s 3) * (thin (Rm z (1 - s)) (Vm z s) * (up (Fm z s 6) * (up (Fm z s 4) * (up (Fm z s 1) * of fun p k => inp d z 3 (↑k) 0 ↑p.1 ↑p.2)))))))))))
  --> g5 : have Y := (diagonal fun p => wt z s 6 ↑p.1 ↑p.2) * (up (Fm z (1 - s) 4) * (up (Fm z s 6) * ((ρ z)ᵀ * (cat (Rm z (1 - s)) * (up (Fm z (1 - s) 3) * (up (Fm z s 7) * (up (Fm z s 3) * (thin (Rm z (1 - s)) (Vm z s) * (up (Fm z s 6) * (up (Fm z s 4) * (up (Fm z s 1) * of fun p k => inp d z 3 (↑k) 0 ↑p.1 ↑p.2))))))))))); Sees z s 3 5 0 Y ∧ ∀ (k : Fin 1), ↑k = 0 → dThr z s 3 5 2 ≤ Y 0 k
  --> o6 : R.Holds 0 12 (up (Fm z s 2) * (up (Fm z (1 - s) 4) * (up (Fm z s 6) * ((ρ z)ᵀ * (cat (Rm z (1 - s)) * (up (Fm z (1 - s) 3) * (up (Fm z s 7) * (up (Fm z s 3) * (thin (Rm z (1 - s)) (Vm z s) * (up (Fm z s 6) * (up (Fm z s 4) * (up (Fm z s 1) * of fun p k => inp d z 3 (↑k) 0 ↑p.1 ↑p.2))))))))))))
  --> g6 : have Y := (diagonal fun p => wt z s 0 ↑p.1 ↑p.2) * (up (Fm z s 2) * (up (Fm z (1 - s) 4) * (up (Fm z s 6) * ((ρ z)ᵀ * (cat (Rm z (1 - s)) * (up (Fm z (1 - s) 3) * (up (Fm z s 7) * (up (Fm z s 3) * (thin (Rm z (1 - s)) (Vm z s) * (up (Fm z s 6) * (up (Fm z s 4) * (up (Fm z s 1) * of fun p k => inp d z 3 (↑k) 0 ↑p.1 ↑p.2)))))))))))); Sees z s 3 6 0 Y ∧ ∀ (k : Fin 1), ↑k = 0 → dThr z s 3 6 2 ≤ Y 0 k
  --> o7 : R.Holds 0 13 (up (Fm z s 1) * (up (Fm z s 2) * (up (Fm z (1 - s) 4) * (up (Fm z s 6) * ((ρ z)ᵀ * (cat (Rm z (1 - s)) * (up (Fm z (1 - s) 3) * (up (Fm z s 7) * (up (Fm z s 3) * (thin (Rm z (1 - s)) (Vm z s) * (up (Fm z s 6) * (up (Fm z s 4) * (up (Fm z s 1) * of fun p k => inp d z 3 (↑k) 0 ↑p.1 ↑p.2)))))))))))))
  --> g7 : have Y := (diagonal fun p => wt z s 4 ↑p.1 ↑p.2) * (up (Fm z s 1) * (up (Fm z s 2) * (up (Fm z (1 - s) 4) * (up (Fm z s 6) * ((ρ z)ᵀ * (cat (Rm z (1 - s)) * (up (Fm z (1 - s) 3) * (up (Fm z s 7) * (up (Fm z s 3) * (thin (Rm z (1 - s)) (Vm z s) * (up (Fm z s 6) * (up (Fm z s 4) * (up (Fm z s 1) * of fun p k => inp d z 3 (↑k) 0 ↑p.1 ↑p.2))))))))))))); Sees z s 3 7 0 Y ∧ ∀ (k : Fin 1), ↑k = 0 → dThr z s 3 7 2 ≤ Y 0 k
  --> o8 : R.Holds 0 13 (up (Fm z s 1) * (up (Fm z s 2) * (up (Fm z (1 - s) 4) * (up (Fm z s 6) * ((ρ z)ᵀ * (cat (Rm z (1 - s)) * (up (Fm z (1 - s) 3) * (up (Fm z s 7) * (up (Fm z s 3) * (thin (Rm z (1 - s)) (Vm z s) * (up (Fm z s 6) * (up (Fm z s 4) * (up (Fm z s 1) * of fun p k => inp d z 3 (↑k) 0 ↑p.1 ↑p.2)))))))))))))
  --> g8 : have Y := (diagonal fun p => wt z s 6 ↑p.1 ↑p.2) * (up (Fm z s 1) * (up (Fm z s 2) * (up (Fm z (1 - s) 4) * (up (Fm z s 6) * ((ρ z)ᵀ * (cat (Rm z (1 - s)) * (up (Fm z (1 - s) 3) * (up (Fm z s 7) * (up (Fm z s 3) * (thin (Rm z (1 - s)) (Vm z s) * (up (Fm z s 6) * (up (Fm z s 4) * (up (Fm z s 1) * of fun p k => inp d z 3 (↑k) 0 ↑p.1 ↑p.2))))))))))))); Sees z s 3 8 0 Y ∧ ∀ (k : Fin 1), ↑k = 0 → dThr z s 3 8 2 ≤ Y 0 k
  --> o9 o10 o11 o12 : R.Holds 0 18 (up (Fm z s 7) * (up (Fm z s 3) * (stack (Rm z (1 - s)) * (ρ z * (up (Fm z s 6) * (up (Fm z s 4) * (up (Fm z s 1) * (up (Fm z s 2) * (up (Fm z (1 - s) 4) * (up (Fm z s 6) * ((ρ z)ᵀ * (cat (Rm z (1 - s)) * (up (Fm z (1 - s) 3) * (up (Fm z s 7) * (up (Fm z s 3) * (thin (Rm z (1 - s)) (Vm z s) * (up (Fm z s 6) * (up (Fm z s 4) * (up (Fm z s 1) * of fun p k => inp d z 3 (↑k) 0 ↑p.1 ↑p.2)))))))))))))))))))
  obtain ⟨φ, hφ⟩ := name_arg (R.Holds _ _) o0
  --> φ : Matrix (XX z × Fin (nA z)) (Fin 1) ℝ
  --> hφ : up (Fm z s 3) * (thin (Rm z (1 - s)) (Vm z s) * (up (Fm z s 6) * (up (Fm z s 4) * (up (Fm z s 1) * of fun p k => inp d z 3 (↑k) 0 ↑p.1 ↑p.2)))) = φ
  rw [hφ] at o4 o6 o7 o9 g0 g1 g2 g3 g4 g5 g6 g7 g8 g9 g10 g11 g12
  --> g12 : have Y := (diagonal fun p => wt z s 7 ↑p.1 ↑p.2) * (up (Fm z s 7) * (up (Fm z s 3) * (stack (Rm z (1 - s)) * (ρ z * (up (Fm z s 6) * (up (Fm z s 4) * (up (Fm z s 1) * (up (Fm z s 2) * (up (Fm z (1 - s) 4) * (up (Fm z s 6) * ((ρ z)ᵀ * (cat (Rm z (1 - s)) * (up (Fm z (1 - s) 3) * (up (Fm z s 7) * φ)))))))))))))); Sees z s 3 12 0 Y ∧ ∀ (k : Fin 1), ↑k = 0 → dThr z s 3 12 2 ≤ Y 0 k
  --> g11 : have Y := (diagonal fun p => wt z s 6 ↑p.1 ↑p.2) * (up (Fm z s 7) * (up (Fm z s 3) * (stack (Rm z (1 - s)) * (ρ z * (up (Fm z s 6) * (up (Fm z s 4) * (up (Fm z s 1) * (up (Fm z s 2) * (up (Fm z (1 - s) 4) * (up (Fm z s 6) * ((ρ z)ᵀ * (cat (Rm z (1 - s)) * (up (Fm z (1 - s) 3) * (up (Fm z s 7) * φ)))))))))))))); Sees z s 3 11 0 Y ∧ ∀ (k : Fin 1), ↑k = 0 → dThr z s 3 11 2 ≤ Y 0 k
  --> g10 : have Y := (diagonal fun p => wt z s 5 ↑p.1 ↑p.2) * (up (Fm z s 7) * (up (Fm z s 3) * (stack (Rm z (1 - s)) * (ρ z * (up (Fm z s 6) * (up (Fm z s 4) * (up (Fm z s 1) * (up (Fm z s 2) * (up (Fm z (1 - s) 4) * (up (Fm z s 6) * ((ρ z)ᵀ * (cat (Rm z (1 - s)) * (up (Fm z (1 - s) 3) * (up (Fm z s 7) * φ)))))))))))))); Sees z s 3 10 0 Y ∧ ∀ (k : Fin 1), ↑k = 0 → dThr z s 3 10 2 ≤ Y 0 k
  --> g9 : have Y := (diagonal fun p => wt z s 4 ↑p.1 ↑p.2) * (up (Fm z s 7) * (up (Fm z s 3) * (stack (Rm z (1 - s)) * (ρ z * (up (Fm z s 6) * (up (Fm z s 4) * (up (Fm z s 1) * (up (Fm z s 2) * (up (Fm z (1 - s) 4) * (up (Fm z s 6) * ((ρ z)ᵀ * (cat (Rm z (1 - s)) * (up (Fm z (1 - s) 3) * (up (Fm z s 7) * φ)))))))))))))); Sees z s 3 9 0 Y ∧ ∀ (k : Fin 1), ↑k = 0 → dThr z s 3 9 2 ≤ Y 0 k
  --> g8 : have Y := … * (up (Fm z s 1) * (up (Fm z s 2) * (up (Fm z (1 - s) 4) * (up (Fm z s 6) * ((ρ z)ᵀ * (cat (Rm z (1 - s)) * (up (Fm z (1 - s) 3) * (up (Fm z s 7) * φ)))))))); …
  --> g7 : have Y := … * (up (Fm z s 1) * (up (Fm z s 2) * (up (Fm z (1 - s) 4) * (up (Fm z s 6) * ((ρ z)ᵀ * (cat (Rm z (1 - s)) * (up (Fm z (1 - s) 3) * (up (Fm z s 7) * φ)))))))); …
  --> g6 : have Y := … * (up (Fm z s 2) * (up (Fm z (1 - s) 4) * (up (Fm z s 6) * ((ρ z)ᵀ * (cat (Rm z (1 - s)) * (up (Fm z (1 - s) 3) * (up (Fm z s 7) * φ))))))); …
  --> g5 : have Y := … * (up (Fm z (1 - s) 4) * (up (Fm z s 6) * ((ρ z)ᵀ * (cat (Rm z (1 - s)) * (up (Fm z (1 - s) 3) * (up (Fm z s 7) * φ)))))); …
  --> g4 : have Y := … * (up (Fm z (1 - s) 4) * (up (Fm z s 6) * ((ρ z)ᵀ * (cat (Rm z (1 - s)) * (up (Fm z (1 - s) 3) * (up (Fm z s 7) * φ)))))); …
  --> g3 : have Y := … * φ; …;  g2 : have Y := … * φ; …;  g1 : have Y := … * φ; …;  g0 : have Y := … * φ; …
  --> o9 : R.Holds 0 18 (up (Fm z s 7) * (up (Fm z s 3) * (stack (Rm z (1 - s)) * (ρ z * (up (Fm z s 6) * (up (Fm z s 4) * (up (Fm z s 1) * (up (Fm z s 2) * (up (Fm z (1 - s) 4) * (up (Fm z s 6) * ((ρ z)ᵀ * (cat (Rm z (1 - s)) * (up (Fm z (1 - s) 3) * (up (Fm z s 7) * φ))))))))))))))
  --> o7 : R.Holds 0 13 (up (Fm z s 1) * (up (Fm z s 2) * (up (Fm z (1 - s) 4) * (up (Fm z s 6) * ((ρ z)ᵀ * (cat (Rm z (1 - s)) * (up (Fm z (1 - s) 3) * (up (Fm z s 7) * φ))))))))
  --> o6 : R.Holds 0 12 (up (Fm z s 2) * (up (Fm z (1 - s) 4) * (up (Fm z s 6) * ((ρ z)ᵀ * (cat (Rm z (1 - s)) * (up (Fm z (1 - s) 3) * (up (Fm z s 7) * φ)))))))
  --> o4 : R.Holds 0 11 (up (Fm z (1 - s) 4) * (up (Fm z s 6) * ((ρ z)ᵀ * (cat (Rm z (1 - s)) * (up (Fm z (1 - s) 3) * (up (Fm z s 7) * φ))))))
  obtain ⟨ω, hω⟩ := name_arg (R.Holds _ _) o4
  --> ω : Matrix (XX z × Fin 1) (Fin 1) ℝ
  --> hω : up (Fm z (1 - s) 4) * (up (Fm z s 6) * ((ρ z)ᵀ * (cat (Rm z (1 - s)) * (up (Fm z (1 - s) 3) * (up (Fm z s 7) * φ))))) = ω
  rw [hω] at o6 o7 o9 g4 g5 g6 g7 g8 g9 g10 g11 g12
  --> g12 : have Y := … * (up (Fm z s 7) * (up (Fm z s 3) * (stack (Rm z (1 - s)) * (ρ z * (up (Fm z s 6) * (up (Fm z s 4) * (up (Fm z s 1) * (up (Fm z s 2) * ω)))))))); …
  --> g11 : have Y := … * (up (Fm z s 7) * (up (Fm z s 3) * (stack (Rm z (1 - s)) * (ρ z * (up (Fm z s 6) * (up (Fm z s 4) * (up (Fm z s 1) * (up (Fm z s 2) * ω)))))))); …
  --> g10 : have Y := … * (up (Fm z s 7) * (up (Fm z s 3) * (stack (Rm z (1 - s)) * (ρ z * (up (Fm z s 6) * (up (Fm z s 4) * (up (Fm z s 1) * (up (Fm z s 2) * ω)))))))); …
  --> g9 : have Y := … * (up (Fm z s 7) * (up (Fm z s 3) * (stack (Rm z (1 - s)) * (ρ z * (up (Fm z s 6) * (up (Fm z s 4) * (up (Fm z s 1) * (up (Fm z s 2) * ω)))))))); …
  --> g8 : have Y := … * (up (Fm z s 1) * (up (Fm z s 2) * ω)); …
  --> g7 : have Y := … * (up (Fm z s 1) * (up (Fm z s 2) * ω)); …
  --> g6 : have Y := … * (up (Fm z s 2) * ω); …;  g5 : have Y := … * ω; …;  g4 : have Y := … * ω; …
  --> o9 : R.Holds 0 18 (up (Fm z s 7) * (up (Fm z s 3) * (stack (Rm z (1 - s)) * (ρ z * (up (Fm z s 6) * (up (Fm z s 4) * (up (Fm z s 1) * (up (Fm z s 2) * ω))))))))
  --> o7 : R.Holds 0 13 (up (Fm z s 1) * (up (Fm z s 2) * ω));  o6 : R.Holds 0 12 (up (Fm z s 2) * ω)
  obtain ⟨ν, hν⟩ := name_arg (R.Holds _ _) o6
  --> ν : Matrix (XX z × Fin 1) (Fin 1) ℝ;  hν : up (Fm z s 2) * ω = ν
  rw [hν] at o7 o9 g6 g7 g8 g9 g10 g11 g12
  --> g12 : have Y := … * (up (Fm z s 7) * (up (Fm z s 3) * (stack (Rm z (1 - s)) * (ρ z * (up (Fm z s 6) * (up (Fm z s 4) * (up (Fm z s 1) * ν))))))); …
  --> g11 : have Y := … * (up (Fm z s 7) * (up (Fm z s 3) * (stack (Rm z (1 - s)) * (ρ z * (up (Fm z s 6) * (up (Fm z s 4) * (up (Fm z s 1) * ν))))))); …
  --> g10 : have Y := … * (up (Fm z s 7) * (up (Fm z s 3) * (stack (Rm z (1 - s)) * (ρ z * (up (Fm z s 6) * (up (Fm z s 4) * (up (Fm z s 1) * ν))))))); …
  --> g9 : have Y := … * (up (Fm z s 7) * (up (Fm z s 3) * (stack (Rm z (1 - s)) * (ρ z * (up (Fm z s 6) * (up (Fm z s 4) * (up (Fm z s 1) * ν))))))); …
  --> g8 : have Y := … * (up (Fm z s 1) * ν); …;  g7 : have Y := … * (up (Fm z s 1) * ν); …
  --> g6 : have Y := … * ν; …
  --> o9 : R.Holds 0 18 (up (Fm z s 7) * (up (Fm z s 3) * (stack (Rm z (1 - s)) * (ρ z * (up (Fm z s 6) * (up (Fm z s 4) * (up (Fm z s 1) * ν)))))))
  --> o7 : R.Holds 0 13 (up (Fm z s 1) * ν)
  obtain ⟨a, ha⟩ := name_arg (R.Holds _ _) o9
  --> a : Matrix (XX z × Fin (nA z)) (Fin 1) ℝ
  --> ha : up (Fm z s 7) * (up (Fm z s 3) * (stack (Rm z (1 - s)) * (ρ z * (up (Fm z s 6) * (up (Fm z s 4) * (up (Fm z s 1) * ν)))))) = a
  rw [ha] at g9 g10 g11 g12
  --> g12 : have Y := … * a; …;  g11 : have Y := … * a; …;  g10 : have Y := … * a; …
  --> g9 : have Y := … * a; …
  have f (o) (h : o < 13 := by decide) := (F_vac z hz s hs o h).1
  --> f : ∀ (o : ℕ), autoParam (o < 13) jobV._auto_1_1 → dThr z s 3 o 1 ≤ (if o < 7 then 1 else dThr z s 3 6 2 ^ 2) * vac o
  obtain ⟨-, f0, f4, f6⟩ := F_vac z hz s hs 0 (by simp)
  --> f0 : 1 ≤ dThr z s 3 0 2;  f4 : 1 ≤ dThr z s 3 4 2;  f6 : 1 ≤ dThr z s 3 6 2
  simp only [wt, ↓reduceIte, diagonal_one, Matrix.one_mul] at g6
  --> g6 : Sees z s 3 6 0 ν ∧ ∀ (k : Fin 1), ↑k = 0 → dThr z s 3 6 2 ≤ ν 0 k
  have n : dThr z s 3 6 2 ≤ n2 ((ρ z * ν) · 0) := ρ_mul ν ▸ (g6.2 0 rfl).trans (le_of_abs_le (abs_le_n2 (fun i => ν (i, 0) 0) 0))
  have p := one_pos.trans_le (f6.trans n)
  --> p : 0 < n2 fun x => (ρ z * ν) x 0
  have S {w} [NeZero w] {X : Matrix (XX z × Fin w) (Fin 1) ℝ} {o} (p q : Fin 2)
      (h : Sees z s 3 o 0 (diagonal (fun x : XX z × Fin w => wt z s (4 + 2 * p + q) x.1 x.2) * X)) (ho : o < 13 := by decide) :
      sn sec2 (X · 0) (p, q) ≤ (if o < 7 then 1 else n2 ((ρ z * ν) · 0) ^ 2) * vac o := by
    refine le_of_eq_of_le ?_ ((h.2.trans_eq (add_zero _)).trans ((f o ho).trans (mul_le_mul_of_nonneg_right ?_ (by unfold vac; /-> ⊢ 0 ≤ if o < 6 then if o < 3 then if o < 1 then 1.005 else if o < 2 then 1e-3 else 1e-3 else if o < 4 then 4e-2 else if o < 5 then 1.003 else 3e-3 else if o < 9 then if o < 7 then 1.01 else if o < 8 then 1.003 else 3e-3 else if o < 11 then if o < 10 then 1.001 else 2e-3 else if o < 12 then 1e-3 else 0.126 -/ positivity))))
    swap; split_ifs; rfl; /-> h✝ : ¬o < 7  ⊢ dThr z s 3 6 2 ^ 2 ≤ (n2 fun x => (ρ z * ν) x 0) ^ 2 -/ exact pow_le_pow_left₀ (zero_le_one.trans f6) n 2
    --> ⊢ sn sec2 (fun x => X x 0) (p, q) = MD.hs ((diagonal fun x => wt z s (4 + 2 * ↑p + ↑q) ↑x.1 ↑x.2) * X)
    refine .trans (congrArg n2 (funext fun ⟨i, b⟩ => ?_)) (n2_col _)
    --> x✝ : XX z × Fin w;  i : XX z;  b : Fin w
    --> ⊢ (if sec2 (i, b) = (p, q) then (fun x => X x 0) (i, b) else 0) = … (i, b) 0
    have sc {n} [NeZero n] (i : Fin n) : secN i = sec i := by simp [secN, sec, apply_ite Fin.val]
    rw [diagonal_mul, wt, if_neg (c := _ + _ = 0) (by omega), if_neg (c := _ + _ = 1) (by omega), dlt, sc, sc]
    --> ⊢ … = (if 4 + 2 * ↑p + ↑q = 4 + 2 * ↑(sec (i, b).1) + ↑(sec (i, b).2) then 1 else 0) * X (i, b) 0
    simp only [Nat.cast_one, boole_mul, Prod.map, Prod.mk.injEq]
    --> ⊢ (if sec i = p ∧ sec b = q then X (i, b) 0 else 0) = if 4 + 2 * ↑p + ↑q = 4 + 2 * ↑(sec i) + ↑(sec b) then X (i, b) 0 else 0
    exact if_congr (by omega) rfl rfl
  have sl (X : Matrix (XX z × Fin 1) (Fin 1) ℝ) (p) : sn sec ((ρ z * X) · 0) p = sn sec2 (X · 0) (p, 0) := by simp [sn, n2, ρ_mul, Fintype.sum_prod_type]
  have sm {I P : Type} [Fintype I] [DecidableEq P] (s : I → P) (c : ℝ) (x p) : sn s (c • x) p = |c| * sn s x p := by
    simp [sn, ← n2_smul, Pi.smul_def]
  have mv {I J : Type} [Fintype J] (M : Matrix I J ℝ) (X : Matrix J (Fin 1) ℝ) : M *ᵥ (X · 0) = ((M * X) · 0) := rfl
  refine ⟨(φ · 0), ((ρ z * ω) · 0), ((ρ z * ν) · 0), ?_, ?_, ?_, f0.trans (by simpa [wt, dlt, secN] using g0.2),
    f4.trans (by simpa [wt, dlt, secN, ρ_mul, Prod.mk_zero_zero] using g4.2), f6.trans n,
    (n2_col _).trans_le (g6.1.slim.2.trans (by simpa [vac] using f 6 (by decide))), ?_, ?_, ?_, ?_⟩
  --> ⊢ (fun x => φ x 0) = ((side hz hs).K (Um z s) * up (Fm z s 1))ᵀ 0
  · rw [show φ = KS hz hs * of fun (p : XX z × AA z) (k : Fin 1) => inp d z 3 k 0 p.1 p.2 by rw [← hφ]; /-> ⊢ up (Fm z s 3) * (thin (Rm z (1 - s)) (Vm z s) * (up (Fm z s 6) * (up (Fm z s 4) * (up (Fm z s 1) * …)))) = KS hz hs * of fun p k => inp d z 3 (↑k) 0 ↑p.1 ↑p.2 -/ expand hs]
    --> ⊢ (fun x => (KS hz hs * of fun p k => inp d z 3 (↑k) 0 ↑p.1 ↑p.2) x 0) = …
    simp [mul_apply (M := KS hz hs), inp, dlt, Fintype.sum_prod_type, -transpose_mul]
    --> ⊢ (fun x => KS hz hs x (0, 0)) = ((side hz hs).K (Um z s) * up (Fm z s 1))ᵀ 0
    rfl
  --> ⊢ (fun x => (ρ z * ω) x 0) = (stack (Um z s))ᵀ *ᵥ fun x => φ x 0
  · rw [mv, ← hω]; /-> ⊢ (fun x => (ρ z * (up (Fm z (1 - s) 4) * (up (Fm z s 6) * ((ρ z)ᵀ * (cat (Rm z (1 - s)) * (up (Fm z (1 - s) 3) * (up (Fm z s 7) * φ))))))) x 0) = fun x => ((stack (Um z s))ᵀ * φ) x 0 -/ expand hs
  --> ⊢ (fun x => (ρ z * ν) x 0) = (Fm z s 1)ᵀ *ᵥ fun x => (ρ z * ω) x 0
  · rw [mv, ← hν]; /-> ⊢ (fun x => (ρ z * (up (Fm z s 2) * ω)) x 0) = fun x => ((Fm z s 1)ᵀ * (ρ z * ω)) x 0 -/ expand hs
  --> ⊢ ∀ (p : Fin 2 × Fin 2), sn sec2 (fun x => φ x 0) p ≤ ↑(hatφ p)
  · simpa [hatφ, vac] using And.intro (And.intro (S 0 0 g0.1 (by decide)) (S 0 1 g1.1 (by decide))) (And.intro (S 1 0 g2.1 (by decide)) (S 1 1 g3.1 (by decide)))
  --> ⊢ ∀ (p : Fin 2), sn sec (fun x => (ρ z * ω) x 0) p ≤ ↑(hatω p)
  · simpa [hatω, vac, sl] using And.intro (S 0 0 g4.1 (by decide)) (S 1 0 g5.1 (by decide))
  --> ⊢ ∀ (p : Fin 2), sn sec (Fm z s 1 *ᵥ ((n2 fun x => (ρ z * ν) x 0) ^ 2)⁻¹ • fun x => (ρ z * ν) x 0) p ≤ ↑(hatω p)
  all_goals simp only [mulVec_smul, sm, mv, abs_inv, abs_sq, inv_mul_le_iff₀ (pow_pos p 2)]
  --> ⊢ ∀ (p : Fin 2), sn sec (fun x => (Fm z s 1 * (ρ z * ν)) x 0) p ≤ (n2 fun x => (ρ z * ν) x 0) ^ 2 * ↑(hatω p)
  · rw [show Fm z s 1 * (ρ z * ν) = ρ z * (up (A := Fin 1) (Fm z s 1) * ν) by expand hs]
    --> ⊢ ∀ (p : Fin 2), sn sec (fun x => (ρ z * (up (Fm z s 1) * ν)) x 0) p ≤ …
    simpa [hatω, vac, sl] using And.intro (S 0 0 g7.1 (by decide)) (S 1 0 g8.1 (by decide))
  --> ⊢ ∀ (p : Fin 2 × Fin 2), sn sec2 (fun x => (stack (Um z s) * (Fm z s 1 * (ρ z * ν))) x 0) p ≤ (n2 fun x => (ρ z * ν) x 0) ^ 2 * ↑(hata p)
  · rw [show stack (Um z s) * (Fm z s 1 * (ρ z * ν)) = a by rw [← ha]; /-> ⊢ … = up (Fm z s 7) * (up (Fm z s 3) * (stack (Rm z (1 - s)) * (ρ z * (up (Fm z s 6) * (up (Fm z s 4) * (up (Fm z s 1) * ν)))))) -/ expand hs]
    --> ⊢ ∀ (p : Fin 2 × Fin 2), sn sec2 (fun x => a x 0) p ≤ (n2 fun x => (ρ z * ν) x 0) ^ 2 * ↑(hata p)
    simpa [hata, vac] using And.intro (And.intro (S 0 0 g9.1 (by decide)) (S 0 1 g10.1 (by decide))) (And.intro (S 1 0 g11.1 (by decide)) (S 1 1 g12.1 (by decide)))

omit hs
open scoped Syntax1161
open scoped Syntax1162
#yield
noncomputable def Nm := ((S0).P S1 (Fm z 0 3))ᵀ * (S0).res3 S1 (Fm z 0 3) - ((S0).σ * (S0).g S1 (Fm z 0 3))ᵀ * (S0).res2 S1 (Fm z 0 3)

#yield
lemma jobC (R : Run d z 0 2 K) : Sees z 0 2 0 0 ((S0).res3 S1 (Fm z 0 3) * ρ z * R.arr 1 0) ∧
    Sees z 0 2 1 0 (((S0).half S1 (Fm z 0 3) - (S0).P S1 (Fm z 0 3)) * ρ z * R.arr 1 0) ∧
    Sees z 0 2 2 0 ((S0).res2 S1 (Fm z 0 3) * ρ z * R.arr 1 0) ∧ Sees z 0 2 3 0 ((Nm hz - Fm z 0 5) * ρ z * R.arr 1 0) := by
  run2
  --> a0 : R.Holds 0 0 (of fun p k => inp d z 2 (↑k) 0 ↑p.1 ↑p.2)
  --> a1 : R.Holds 0 1 (up (Fm z (1 - 0) 7) * R.arr 1 0)
  --> a2 : R.Holds 0 2 (stack (Rm z (1 - 0)) * (ρ z * (up (Fm z (1 - 0) 7) * R.arr 1 0)))
  --> a3 : R.Holds 0 3 (up (Fm z 0 3) * (stack (Rm z (1 - 0)) * (ρ z * (up (Fm z (1 - 0) 7) * R.arr 1 0))))
  --> a4 : R.Holds 0 4 (up (Fm z 0 7) * (up (Fm z 0 3) * (stack (Rm z (1 - 0)) * (ρ z * (up (Fm z (1 - 0) 7) * R.arr 1 0)))))
  --> a5 : R.Holds 0 5 (up (Fm z (1 - 0) 3) * (up (Fm z 0 7) * (up (Fm z 0 3) * (stack (Rm z (1 - 0)) * (ρ z * (up (Fm z (1 - 0) 7) * R.arr 1 0))))))
  --> a7 : R.Holds 0 7 (thin (Rm z (1 - 0)) (Vm z 0) * (up (Fm z (1 - 0) 3) * (up (Fm z 0 7) * (up (Fm z 0 3) * (stack (Rm z (1 - 0)) * (ρ z * (up (Fm z (1 - 0) 7) * R.arr 1 0)))))))
  --> a8 : R.Holds 0 8 (up (Fm z 0 3) * (thin (Rm z (1 - 0)) (Vm z 0) * (up (Fm z (1 - 0) 3) * (up (Fm z 0 7) * (up (Fm z 0 3) * (stack (Rm z (1 - 0)) * (ρ z * (up (Fm z (1 - 0) 7) * R.arr 1 0))))))))
  --> a9 : R.Holds 0 9 (up (Fm z 0 3) * R.arr 1 0)
  --> a10 : R.Holds 0 10 (up (Fm z 0 7) * (up (Fm z 0 3) * R.arr 1 0))
  --> a11 : R.Holds 0 11 (up (Fm z (1 - 0) 3) * (up (Fm z 0 7) * (up (Fm z 0 3) * R.arr 1 0)))
  --> a13 : R.Holds 0 13 (thin (Rm z 0) (Vm z (1 - 0)) * (up (Fm z 0 3) * (thin (Rm z (1 - 0)) (Vm z 0) * (up (Fm z (1 - 0) 3) * (up (Fm z 0 7) * (up (Fm z 0 3) * (stack (Rm z (1 - 0)) * (ρ z * (up (Fm z (1 - 0) 7) * R.arr 1 0)))))))))
  --> a14 : R.Holds 0 14 (stack (Rm z (1 - 0)) * (ρ z * (up (Fm z (1 - 0) 3) * (up (Fm z 0 7) * (up (Fm z 0 3) * R.arr 1 0)))))
  --> a15 : R.Holds 0 15 (up (Fm z 0 3) * (stack (Rm z (1 - 0)) * (ρ z * (up (Fm z (1 - 0) 3) * (up (Fm z 0 7) * (up (Fm z 0 3) * R.arr 1 0))))))
  --> a16 : R.Holds 0 16 (up (Fm z 0 8) * (thin (Rm z 0) (Vm z (1 - 0)) * (up (Fm z 0 3) * (thin (Rm z (1 - 0)) (Vm z 0) * (up (Fm z (1 - 0) 3) * (up (Fm z 0 7) * (up (Fm z 0 3) * (stack (Rm z (1 - 0)) * (ρ z * (up (Fm z (1 - 0) 7) * R.arr 1 0))))))))) - up (Fm z 0 7) * (up (Fm z 0 3) * (stack (Rm z (1 - 0)) * (ρ z * (up (Fm z (1 - 0) 3) * (up (Fm z 0 7) * (up (Fm z 0 3) * R.arr 1 0)))))))
  --> a17 : R.Holds 0 17 (stack (Rm z 0) * (ρ z * (up (Fm z 0 3) * R.arr 1 0)))
  --> a18 : R.Holds 0 18 (up (Fm z (1 - 0) 3) * (stack (Rm z 0) * (ρ z * (up (Fm z 0 3) * R.arr 1 0))))
  --> a19 : R.Holds 0 19 (up (Fm z (1 - 0) 7) * (up (Fm z (1 - 0) 3) * (stack (Rm z 0) * (ρ z * (up (Fm z 0 3) * R.arr 1 0)))))
  --> a20 : R.Holds 0 20 (up (Fm z 0 8) * (up (Fm z 0 3) * (thin (Rm z (1 - 0)) (Vm z 0) * (up (Fm z (1 - 0) 3) * (up (Fm z 0 7) * (up (Fm z 0 3) * (stack (Rm z (1 - 0)) * (ρ z * (up (Fm z (1 - 0) 7) * R.arr 1 0)))))))) - up (Fm z 0 3) * (up (Fm z (1 - 0) 7) * (up (Fm z (1 - 0) 3) * (stack (Rm z 0) * (ρ z * (up (Fm z 0 3) * R.arr 1 0))))))
  --> a21 : R.Holds 0 21 (up (Fm z (1 - 0) 7) * (up (Fm z (1 - 0) 3) * (up (Fm z 0 7) * (up (Fm z 0 3) * (stack (Rm z (1 - 0)) * (ρ z * (up (Fm z (1 - 0) 7) * R.arr 1 0)))))))
  --> a22 : R.Holds 0 22 (up (Fm z 0 3) * (up (Fm z (1 - 0) 7) * (up (Fm z (1 - 0) 3) * (up (Fm z 0 7) * (up (Fm z 0 3) * (stack (Rm z (1 - 0)) * (ρ z * (up (Fm z (1 - 0) 7) * R.arr 1 0))))))))
  --> a23 : R.Holds 0 23 ((ρ z)ᵀ * (cat (Rm z 0) * (up (Fm z 0 3) * (up (Fm z (1 - 0) 7) * (up (Fm z (1 - 0) 3) * (up (Fm z 0 7) * (up (Fm z 0 3) * (stack (Rm z (1 - 0)) * (ρ z * (up (Fm z (1 - 0) 7) * R.arr 1 0))))))))))
  --> a24 : R.Holds 0 24 (up (Fm z (1 - 0) 7) * (up (Fm z (1 - 0) 3) * (up (Fm z 0 7) * (up (Fm z 0 3) * R.arr 1 0))))
  --> a25 : R.Holds 0 25 (up (Fm z 0 7) * ((ρ z)ᵀ * (cat (Rm z 0) * (up (Fm z 0 3) * (up (Fm z (1 - 0) 7) * (up (Fm z (1 - 0) 3) * (up (Fm z 0 7) * (up (Fm z 0 3) * (stack (Rm z (1 - 0)) * (ρ z * (up (Fm z (1 - 0) 7) * R.arr 1 0)))))))))) - up (Fm z 0 3) * (up (Fm z (1 - 0) 7) * (up (Fm z (1 - 0) 3) * (up (Fm z 0 7) * (up (Fm z 0 3) * R.arr 1 0)))))
  --> a26 : R.Holds 0 26 (up (Fm z (1 - 0) 3) * (up (Fm z 0 8) * (thin (Rm z 0) (Vm z (1 - 0)) * (up (Fm z 0 3) * (thin (Rm z (1 - 0)) (Vm z 0) * (up (Fm z (1 - 0) 3) * (up (Fm z 0 7) * (up (Fm z 0 3) * (stack (Rm z (1 - 0)) * (ρ z * (up (Fm z (1 - 0) 7) * R.arr 1 0))))))))) - up (Fm z 0 7) * (up (Fm z 0 3) * (stack (Rm z (1 - 0)) * (ρ z * (up (Fm z (1 - 0) 3) * (up (Fm z 0 7) * (up (Fm z 0 3) * R.arr 1 0))))))))
  --> a30 : R.Holds 0 30 (up (Fm z 0 7) * (up (Fm z 0 7) * ((ρ z)ᵀ * (cat (Rm z 0) * (up (Fm z 0 3) * (up (Fm z (1 - 0) 7) * (up (Fm z (1 - 0) 3) * (up (Fm z 0 7) * (up (Fm z 0 3) * (stack (Rm z (1 - 0)) * (ρ z * (up (Fm z (1 - 0) 7) * R.arr 1 0)))))))))) - up (Fm z 0 3) * (up (Fm z (1 - 0) 7) * (up (Fm z (1 - 0) 3) * (up (Fm z 0 7) * (up (Fm z 0 3) * R.arr 1 0))))))
  --> a31 : R.Holds 0 31 (up (Fm z (1 - 0) 3) * (up (Fm z 0 7) * (up (Fm z 0 7) * ((ρ z)ᵀ * (cat (Rm z 0) * (up (Fm z 0 3) * (up (Fm z (1 - 0) 7) * (up (Fm z (1 - 0) 3) * (up (Fm z 0 7) * (up (Fm z 0 3) * (stack (Rm z (1 - 0)) * (ρ z * (up (Fm z (1 - 0) 7) * R.arr 1 0)))))))))) - up (Fm z 0 3) * (up (Fm z (1 - 0) 7) * (up (Fm z (1 - 0) 3) * (up (Fm z 0 7) * (up (Fm z 0 3) * R.arr 1 0)))))))
  --> a32 : R.Holds 0 32 (up (Fm z (1 - 0) 7) * (up (Fm z (1 - 0) 3) * (up (Fm z 0 7) * (up (Fm z 0 7) * ((ρ z)ᵀ * (cat (Rm z 0) * (up (Fm z 0 3) * (up (Fm z (1 - 0) 7) * (up (Fm z (1 - 0) 3) * (up (Fm z 0 7) * (up (Fm z 0 3) * (stack (Rm z (1 - 0)) * (ρ z * (up (Fm z (1 - 0) 7) * R.arr 1 0)))))))))) - up (Fm z 0 3) * (up (Fm z (1 - 0) 7) * (up (Fm z (1 - 0) 3) * (up (Fm z 0 7) * (up (Fm z 0 3) * R.arr 1 0))))))))
  --> o0 : R.Holds 0 16 (up (Fm z 0 8) * (thin (Rm z 0) (Vm z (1 - 0)) * (up (Fm z 0 3) * (thin (Rm z (1 - 0)) (Vm z 0) * (up (Fm z (1 - 0) 3) * (up (Fm z 0 7) * (up (Fm z 0 3) * (stack (Rm z (1 - 0)) * (ρ z * (up (Fm z (1 - 0) 7) * R.arr 1 0))))))))) - up (Fm z 0 7) * (up (Fm z 0 3) * (stack (Rm z (1 - 0)) * (ρ z * (up (Fm z (1 - 0) 3) * (up (Fm z 0 7) * (up (Fm z 0 3) * R.arr 1 0)))))))
  --> o1 : R.Holds 0 20 (up (Fm z 0 8) * (up (Fm z 0 3) * (thin (Rm z (1 - 0)) (Vm z 0) * (up (Fm z (1 - 0) 3) * (up (Fm z 0 7) * (up (Fm z 0 3) * (stack (Rm z (1 - 0)) * (ρ z * (up (Fm z (1 - 0) 7) * R.arr 1 0)))))))) - up (Fm z 0 3) * (up (Fm z (1 - 0) 7) * (up (Fm z (1 - 0) 3) * (stack (Rm z 0) * (ρ z * (up (Fm z 0 3) * R.arr 1 0))))))
  --> o2 : R.Holds 0 25 (up (Fm z 0 7) * ((ρ z)ᵀ * (cat (Rm z 0) * (up (Fm z 0 3) * (up (Fm z (1 - 0) 7) * (up (Fm z (1 - 0) 3) * (up (Fm z 0 7) * (up (Fm z 0 3) * (stack (Rm z (1 - 0)) * (ρ z * (up (Fm z (1 - 0) 7) * R.arr 1 0)))))))))) - up (Fm z 0 3) * (up (Fm z (1 - 0) 7) * (up (Fm z (1 - 0) 3) * (up (Fm z 0 7) * (up (Fm z 0 3) * R.arr 1 0)))))
  simp only [wt, ↓reduceIte, diagonal_one] at g0 g1 g2 g3
  have eM : (S0).M S1 (Fm z 0 3) = Ue z 0 ((Fm z 0 3)ᵀ * Fm z 0 7 * Fm z 0 3) := funext fun _ => by simp only [Side.M, Ue, Nat.sub_zero, side_σ]; /-> x✝ : AA z  ⊢ Fm z 0 7 * Fm z 0 3 * (side hz ⋯).R x✝ * ((Fm z 0 3)ᵀ * Fm z 0 7 * Fm z 0 3) = Fm z 0 7 * Fm z 0 3 * Rm z 1 x✝ * ((Fm z 0 3)ᵀ * Fm z 0 7 * Fm z 0 3) -/ rfl
  have eP (C) : (S0).P S1 C = up (A := AA z) (C * (S1).σ * Cᵀ) * stack (Rm z 0) * C := by rw [up_stack]; /-> ⊢ (side hz ⋯).P (side hz ⋯) C = (stack fun x => C * (side hz ⋯).σ * Cᵀ * Rm z 0 x) * C -/ rfl
  refine ⟨g0.1.cast ?_, g1.1.cast ?_, g2.1.slim.cast ?_, g3.1.slim.cast ?_⟩ <;>
    simp only [Nm, Side.res3, Side.res2, Side.half, Side.g, eM, eP] <;> expand two_pos

#yield
lemma jobR : n2 (thin (Rm z 0) (Vm z 0) *ᵥ ((S0).σ ⊗ₖ Vm z 1 0) *ᵥ (fun p => dU z p.1 p.2) -
    sca z 0 11 • fun p : XX z × AA z => dU z p.1 p.2) ≤ dThr z 0 4 0 1 := by
  obtain ⟨d, j⟩ := (likely (t := 4) hz two_pos le_rfl (by simp)).exists
  --> d : Chance.Draw;  j : job d z 0 4 ≠ 0
  have R := run (K := 1) hz two_pos (t := 4) rfl j
  --> R : Run d z 0 4 1
  run4
  --> a0 : R.Holds 0 0 (of fun p k => inp d z 4 (↑k) 0 ↑p.1 ↑p.2)
  --> a1 : R.Holds 0 1 (of fun p k => inp d z 4 (↑k) 1 ↑p.1 ↑p.2)
  --> a3 : R.Holds 0 3 (thin (Rm z 0) (Vm z 0) * of fun p k => inp d z 4 (↑k) 1 ↑p.1 ↑p.2)
  --> a4 o0 : R.Holds 0 4 (up (Fm z 0 8) * (thin (Rm z 0) (Vm z 0) * of fun p k => inp d z 4 (↑k) 1 ↑p.1 ↑p.2) - up (Fm z 0 11) * of fun p k => inp d z 4 (↑k) 0 ↑p.1 ↑p.2)
  --> g0 : have Y := (diagonal fun p => wt z 0 0 ↑p.1 ↑p.2) * (up (Fm z 0 8) * (thin (Rm z 0) (Vm z 0) * of fun p k => inp d z 4 (↑k) 1 ↑p.1 ↑p.2) - up (Fm z 0 11) * of fun p k => inp d z 4 (↑k) 0 ↑p.1 ↑p.2); Sees z 0 4 0 0 Y ∧ ∀ (k : Fin 1), ↑k = 0 → dThr z 0 4 0 2 ≤ Y 0 k
  refine le_of_eq_of_le (.trans (congrArg n2 ?_) (n2_col _)) (g0.1.2.trans (by simp))
  --> ⊢ … = fun x => ((diagonal fun p => wt z 0 0 ↑p.1 ↑p.2) * (up (Fm z 0 8) * (thin (Rm z 0) (Vm z 0) * of fun p k => inp d z 4 (↑k) 1 ↑p.1 ↑p.2) - up (Fm z 0 11) * of fun p k => inp d z 4 (↑k) 0 ↑p.1 ↑p.2)) x 0
  simp only [wt, ↓reduceIte, diagonal_one]
  --> ⊢ … = fun x => (1 * …) x 0
  expand two_pos
  --> ⊢ ((thin (Rm z 0) (Vm z 0) *ᵥ kroneckerMap (fun x1 x2 => x1 * x2) (Fm z 0 7) (Vm z 1 0) *ᵥ fun p => dU z ↑p.1 ↑p.2) - …) = fun x => (… - sca z 0 11 • …) x 0
  rw [show (_ ⊗ₖ _) *ᵥ _ = fun p : XX z × AA z => inp d z 4 0 1 p.1 p.2 from funext fun p => by
    --> p : XX z × AA z  ⊢ (… *ᵥ fun p => dU z ↑p.1 ↑p.2) p = inp d z 4 0 1 ↑p.1 ↑p.2
    simp [mulVec, dotProduct, Fintype.sum_prod_type_right, Fm_diag 7 (by decide), sg, diagonal_apply, inp, sum_range, mul_sum, mul_assoc, Vm, ten]]
  --> ⊢ ((thin (Rm z 0) (Vm z 0) *ᵥ fun p => inp d z 4 0 1 ↑p.1 ↑p.2) - …) = …
  rfl

end
end MD

end

section -- M.Decay


-- Correlation decay: monomer probabilities on ℤ³ and on a torus are close.
settings
namespace MD
open Finset Problem

#yield
lemma close_base {e p q : ℝ} (he : 2 ≤ e) (hp : 1 / 9 ≤ p) (hp1 : p ≤ 1) (hq : 1 / 9 ≤ q) (hq1 : q ≤ 1) :
    Close e p q := by
  intro t ht
  --> t : ℝ;  ht : t > 0  ⊢ 2 * |p - q| ≤ e * (t * (p * (2 - p)) + q * (2 - q) / t)
  have key {p q : ℝ} (a : 1 / 9 ≤ p) (b : p ≤ q) (c : q ≤ 1) : (p - q) ^ 2 ≤ 4 * (p * (2 - p)) * (q * (2 - q)) := by
    have h : (p - q) ^ 2 ≤ 64 / 81 * (q * (2 - q)) := by nlinarith only [a, b, c]
    have l : 17 / 81 ≤ p * (2 - p) := by nlinarith only [a, b.trans c]
    have := (sq_nonneg _).trans h
    --> this : 0 ≤ 64 / 81 * (q * (2 - q))
    linarith only [h, this, mul_le_mul_of_nonneg_left l this]
  have h3 := (le_total p q).elim (key hp · hq1) fun h => by linarith only [key hq h hp1]
  --> h3 : (p - q) ^ 2 ≤ 4 * (p * (2 - p)) * (q * (2 - q))
  have h1 : 0 ≤ p * (2 - p) := by nlinarith only [hp, hp1]
  have h2 : 0 ≤ q * (2 - q) := by nlinarith only [hq, hq1]
  generalize p * (2 - p) = a at *
  --> a : ℝ;  h3 : (p - q) ^ 2 ≤ 4 * a * (q * (2 - q));  h1 : 0 ≤ a
  --> ⊢ 2 * |p - q| ≤ e * (t * a + q * (2 - q) / t)
  generalize q * (2 - q) = b at *
  --> b : ℝ;  h2 : 0 ≤ b;  h3 : (p - q) ^ 2 ≤ 4 * a * b  ⊢ 2 * |p - q| ≤ e * (t * a + b / t)
  have h4 : 0 ≤ t * a + b / t := by positivity
  have h5 : t * a * (b / t) = a * b := by field_simp
  have := abs_le_of_sq_le_sq (a := p - q) (b := t * a + b / t) (by linarith only [h3, h5, sq_nonneg (t * a - b / t)]) h4
  --> this : |p - q| ≤ t * a + b / t
  nlinarith only [this, he, h4]

#yield
lemma close_step {w q q' : Dir → ℝ} {e p p' : ℝ} (hw : Adm w e) (hq : ∀ δ, 0 ≤ q δ) (hq' : ∀ δ, 0 ≤ q' δ)
    (hp : p * (1 + ∑ δ, q δ) = 1) (hp' : p' * (1 + ∑ δ, q' δ) = 1) (h : ∀ δ, Close (w δ) (q δ) (q' δ)) :
    Close e p p' := by
  intro t ht
  --> t : ℝ;  ht : t > 0  ⊢ 2 * |p - p'| ≤ e * (t * (p * (2 - p)) + p' * (2 - p') / t)
  have h1 : 0 < p := by nlinarith [sum_nonneg fun δ (_ : δ ∈ univ) => hq δ]
  have h2 : 0 < p' := by nlinarith [sum_nonneg fun δ (_ : δ ∈ univ) => hq' δ]
  have h3 : p' - p = p * p' * ∑ δ, (q δ - q' δ) := by rw [sum_sub_distrib]; /-> ⊢ p' - p = p * p' * (∑ x, q x - ∑ x, q' x) -/ grind
  calc 2 * |p - p'| ≤ p * p' * ∑ δ, 2 * |q δ - q' δ| := by
        rw [abs_sub_comm, h3, abs_mul, abs_of_pos (mul_pos h1 h2), ← mul_sum, mul_left_comm]
        --> ⊢ p * p' * (2 * |∑ δ, (q δ - q' δ)|) ≤ p * p' * (2 * ∑ i, |q i - q' i|)
        gcongr
        --> ⊢ |∑ δ, (q δ - q' δ)| ≤ ∑ i, |q i - q' i|
        exact abs_sum_le_sum_abs _ _
    _ ≤ t * p ^ 2 * ∑ δ, w δ * (q δ * (2 - q δ)) + p' ^ 2 / t * ∑ δ, w δ * (q' δ * (2 - q' δ)) := by
        simp only [mul_sum, ← sum_add_distrib]
        --> ⊢ ∑ i, p * p' * (2 * |q i - q' i|) ≤ ∑ x, (t * p ^ 2 * (w x * (q x * (2 - q x))) + p' ^ 2 / t * (w x * (q' x * (2 - q' x))))
        refine sum_le_sum fun δ _ => ?_
        --> δ : Dir;  x✝ : δ ∈ univ
        --> ⊢ p * p' * (2 * |q δ - q' δ|) ≤ t * p ^ 2 * (w δ * (q δ * (2 - q δ))) + p' ^ 2 / t * (w δ * (q' δ * (2 - q' δ)))
        grw [h δ (t * p / p') (by positivity)]
        --> ⊢ p * p' * (w δ * (t * p / p' * (q δ * (2 - q δ)) + q' δ * (2 - q' δ) / (t * p / p'))) ≤ …
        apply le_of_eq
        --> ⊢ p * p' * (w δ * (t * p / p' * (q δ * (2 - q δ)) + q' δ * (2 - q' δ) / (t * p / p'))) = t * p ^ 2 * (w δ * (q δ * (2 - q δ))) + p' ^ 2 / t * (w δ * (q' δ * (2 - q' δ)))
        field_simp
    _ ≤ _ := by
        grw [hw q hq, hw q' hq']
        --> ⊢ t * p ^ 2 * (e * (1 + 2 * ∑ δ, q δ)) + p' ^ 2 / t * (e * (1 + 2 * ∑ δ, q' δ)) ≤ …
        apply le_of_eq
        --> ⊢ t * p ^ 2 * (e * (1 + 2 * ∑ δ, q δ)) + p' ^ 2 / t * (e * (1 + 2 * ∑ δ, q' δ)) = e * (t * (p * (2 - p)) + p' * (2 - p') / t)
        linear_combination 2 * t * e * p * hp + 2 * e * p' / t * hp'

#yield
lemma le_sinh {x : ℝ} (h : 0 ≤ x) : x ≤ x.sinh := by
  have := pow_le_pow_left₀ (by positivity) (show 1 + x ^ 2 / 2 ≤ x.exp - x by linarith [Real.quadratic_le_exp_of_nonneg h]) 2
  rw [Real.sinh_eq, Real.exp_neg]
  field_simp
  linarith [pow_nonneg h 4]

#yield
lemma abs_le_sinh (x : ℝ) : |x| ≤ |x.sinh| := (le_sinh (abs_nonneg x)).trans <| by cases abs_choice x <;> simp only [*, Real.sinh_neg, le_abs_self, neg_le_abs]

#yield
lemma close_log {e p q : ℝ} (he : 0 ≤ e) (hp : 0 < p) (hq : 0 < q) (h : Close e p q) :
    |Real.log p - Real.log q| ≤ 2 * e := by
  obtain ⟨a, ha, rfl⟩ : ∃ a > 0, a ^ 2 = p := ⟨√p, by positivity, Real.sq_sqrt hp.le⟩
  --> ⊢ |Real.log (a ^ 2) - Real.log q| ≤ 2 * e
  obtain ⟨b, hb, rfl⟩ : ∃ a > 0, a ^ 2 = q := ⟨√q, by positivity, Real.sq_sqrt hq.le⟩
  --> ⊢ |Real.log (a ^ 2) - Real.log (b ^ 2)| ≤ 2 * e
  have h1 := h (b / a) (by positivity)
  --> h1 : 2 * |a ^ 2 - b ^ 2| ≤ e * (b / a * (a ^ 2 * (2 - a ^ 2)) + b ^ 2 * (2 - b ^ 2) / (b / a))
  rw [show b / a * (a ^ 2 * (2 - a ^ 2)) + b ^ 2 * (2 - b ^ 2) / (b / a) = a * b * (4 - (a ^ 2 + b ^ 2)) by
    field_simp; ring] at h1
  --> h1 : 2 * |a ^ 2 - b ^ 2| ≤ e * (a * b * (4 - (a ^ 2 + b ^ 2)))
  have h2 := abs_le_sinh (Real.log (a / b))
  --> h2 : |Real.log (a / b)| ≤ |Real.sinh (Real.log (a / b))|
  rw [Real.sinh_log (by positivity), Real.log_div ha.ne' hb.ne',
    show (a / b - (a / b)⁻¹) / 2 = (a ^ 2 - b ^ 2) / (2 * a * b) by field_simp, abs_div,
    abs_of_pos (a := 2 * a * b) (by positivity)] at h2
  --> h2 : |Real.log a - Real.log b| ≤ |a ^ 2 - b ^ 2| / (2 * a * b)
  rw [Real.log_pow, Real.log_pow, ← mul_sub, abs_mul, Nat.cast_ofNat, abs_two]
  --> ⊢ 2 * |Real.log a - Real.log b| ≤ 2 * e
  grw [h2]
  --> ⊢ 2 * (|a ^ 2 - b ^ 2| / (2 * a * b)) ≤ 2 * e
  gcongr
  --> ⊢ |a ^ 2 - b ^ 2| / (2 * a * b) ≤ e
  rw [div_le_iff₀ (by positivity)]
  --> ⊢ |a ^ 2 - b ^ 2| ≤ e * (2 * a * b)
  have : 0 ≤ e * a * b * (a ^ 2 + b ^ 2) := by positivity
  linarith

#yield
lemma tilt_pos (w : Site) : 0 < tilt w := by unfold tilt; /-> ⊢ 0 < 1.492 ^ (2 * w.1 - w.2.1) -/ positivity

#yield
lemma tilt_add (v w : Site) : tilt (v + w) = tilt v * tilt w := by
  rw [tilt, tilt, tilt, ← zpow_add₀ (by norm_num)]
  --> ⊢ 1.492 ^ (2 * (v + w).1 - (v + w).2.1) = 1.492 ^ (2 * v.1 - v.2.1 + (2 * w.1 - w.2.1))
  congr 1
  --> ⊢ 2 * (v + w).1 - (v + w).2.1 = 2 * v.1 - v.2.1 + (2 * w.1 - w.2.1)
  simp only [Prod.fst_add, Prod.snd_add]
  --> ⊢ 2 * (v.1 + w.1) - (v.2.1 + w.2.1) = 2 * v.1 - v.2.1 + (2 * w.1 - w.2.1)
  ring

#yield
lemma adm_of {w : Dir → ℝ} (h0 : ∀ δ, 0 < w δ) (h : ∑ δ, (if w δ ≤ 1 then 0 else (w δ - 1) ^ 2 / w δ) ≤ 1) :
    Adm w 1 := by
  intro q hq
  --> q : Dir → ℝ;  hq : ∀ (δ : Dir), 0 ≤ q δ  ⊢ ∑ δ, w δ * (q δ * (2 - q δ)) ≤ 1 * (1 + 2 * ∑ δ, q δ)
  rw [one_mul]
  --> ⊢ ∑ δ, w δ * (q δ * (2 - q δ)) ≤ 1 + 2 * ∑ δ, q δ
  grw [← h]
  --> ⊢ ∑ δ, w δ * (q δ * (2 - q δ)) ≤ (∑ δ, if w δ ≤ 1 then 0 else (w δ - 1) ^ 2 / w δ) + 2 * ∑ δ, q δ
  rw [mul_sum, ← sum_add_distrib]
  --> ⊢ ∑ δ, w δ * (q δ * (2 - q δ)) ≤ ∑ x, ((if w x ≤ 1 then 0 else (w x - 1) ^ 2 / w x) + 2 * q x)
  refine sum_le_sum fun δ _ => ?_
  --> δ : Dir;  x✝ : δ ∈ univ
  --> ⊢ w δ * (q δ * (2 - q δ)) ≤ (if w δ ≤ 1 then 0 else (w δ - 1) ^ 2 / w δ) + 2 * q δ
  have := h0 δ
  --> this : 0 < w δ
  have := hq δ
  --> this : 0 ≤ q δ
  split_ifs with h1
  --> h1 : w δ ≤ 1  ⊢ w δ * (q δ * (2 - q δ)) ≤ 0 + 2 * q δ
  · nlinarith [mul_nonneg (h0 δ).le (sq_nonneg (q δ))]
  --> h1 : ¬w δ ≤ 1  ⊢ w δ * (q δ * (2 - q δ)) ≤ (w δ - 1) ^ 2 / w δ + 2 * q δ
  · rw [← sub_le_iff_le_add, le_div_iff₀ (h0 δ)]
    --> ⊢ (w δ * (q δ * (2 - q δ)) - 2 * q δ) * w δ ≤ (w δ - 1) ^ 2
    nlinarith [sq_nonneg (w δ * q δ - (w δ - 1))]

#yield
lemma adm_mix {a b c e : ℝ} (ha : 0 ≤ a) (hb : 0 ≤ b) (hc : 0 ≤ c) (he : a + b + c / 1.4 = e) :
    Adm (fun δ => a * tilt (dir gen δ) + b * tilt (-dir gen δ) + c) e := by
  intro q hq
  --> q : Dir → ℝ;  hq : ∀ (δ : Dir), 0 ≤ q δ  ⊢ ∑ δ, … δ * (q δ * (2 - q δ)) ≤ e * (1 + 2 * ∑ δ, q δ)
  have h1 := adm_of (fun δ => tilt_pos (dir gen δ))
    (by simp [Fintype.sum_prod_type, Fin.sum_univ_four, dir, gen, tilt]; norm_num) q hq
  --> h1 : ∑ δ, (fun δ => tilt (dir gen δ)) δ * (q δ * (2 - q δ)) ≤ 1 * (1 + 2 * ∑ δ, q δ)
  have h2 := adm_of (fun δ => tilt_pos (-dir gen δ))
    (by simp [Fintype.sum_prod_type, Fin.sum_univ_four, dir, gen, tilt]; norm_num) q hq
  --> h2 : ∑ δ, (fun δ => tilt (-dir gen δ)) δ * (q δ * (2 - q δ)) ≤ 1 * (1 + 2 * ∑ δ, q δ)
  have h3 := adm_of (w := fun _ => 1.4) (by norm_num) (by norm_num) q hq
  --> h3 : ∑ δ, (fun x => 1.4) δ * (q δ * (2 - q δ)) ≤ 1 * (1 + 2 * ∑ δ, q δ)
  simp only [add_mul, sum_add_distrib, mul_assoc, ← mul_sum, ← he] at h3 ⊢
  --> h3 : 1.4 * ∑ i, q i * (2 - q i) ≤ 1 * (1 + 2 * ∑ δ, q δ)
  --> ⊢ a * ∑ i, tilt (dir gen i) * (q i * (2 - q i)) + b * ∑ i, tilt (-dir gen i) * (q i * (2 - q i)) + c * ∑ i, q i * (2 - q i) ≤ a * (1 + 2 * ∑ δ, q δ) + b * (1 + 2 * ∑ δ, q δ) + c / 1.4 * (1 + 2 * ∑ δ, q δ)
  linear_combination a * h1 + b * h2 + c / 1.4 * h3

#yield
lemma near_dir : ∀ δ, Near 1 (dir gen δ) := by unfold Near; /-> ⊢ ∀ (δ : Dir), (dir gen δ).1.natAbs ≤ 1 ∧ (dir gen δ).2.1.natAbs ≤ 1 ∧ (dir gen δ).2.2.natAbs ≤ 1 -/ decide

variable {G : Type} [AddCommGroup G] [DecidableEq G] (pr : Site →+ G) {W : ℕ}

#yield
lemma corr_decay (hper : ∀ w, Near 200 w → pr w = 0 → (W : ℤ) ∣ w.1 ∧ w.2 = 0) {β : ℝ} (hβ : 0 ≤ β) (lo hi : ℤ)
    (R : ℕ) (hR : R ≤ 200) (S : Finset Site) (S' : Finset G) (v : Site) (a b : ℝ) (ha : 0 ≤ a) (hb : 0 ≤ b)
    (hv : v ∈ S) (hv' : pr v ∈ S')
    (hw : (1 ≤ β * 1.492 ^ (2 * W) ∧ lo + R ≤ v.1 ∧ v.1 + R ≤ hi) ∨
      (hi = lo + W ∧ lo < v.1 ∧ v.1 < hi ∧ ∀ u, pr u ∈ S' → u.1 ≠ lo ∧ u.1 ≠ hi))
    (hag : ∀ w, Near R w → lo ≤ v.1 + w.1 → v.1 + w.1 ≤ hi → a * tilt w + b * tilt (-w) < 1 →
      pr w ≠ 0 → (v + w ∈ S ↔ pr (v + w) ∈ S')) :
    Close (4.5 * (a + b + 7 * β) + 2 / 1.4 ^ R) (Pm gen S v) (Pm (pr ∘ gen) S' (pr v)) := by
  induction R generalizing S S' v a b with
  --> hR : 0 ≤ 200;  hw : 1 ≤ β * 1.492 ^ (2 * W) ∧ lo + ↑0 ≤ v.1 ∧ v.1 + ↑0 ≤ hi ∨ …
  --> hag : ∀ (w : Site), Near 0 w → …
  --> ⊢ Close (4.5 * (a + b + 7 * β) + 2 / 1.4 ^ 0) (Pm gen S v) (Pm (⇑pr ∘ gen) S' (pr v))
  | zero => exact close_base (by norm_num; positivity) (Pm_ge _ hv) (Pm_le _ _ _) (Pm_ge _ hv') (Pm_le _ _ _)
  | succ R ih =>
  --> hR : R + 1 ≤ 200;  hw : 1 ≤ β * 1.492 ^ (2 * W) ∧ lo + ↑(R + 1) ≤ v.1 ∧ v.1 + ↑(R + 1) ≤ hi ∨ …
  --> hag : ∀ (w : Site), Near (R + 1) w → …
  --> ⊢ Close (4.5 * (a + b + 7 * β) + 2 / 1.4 ^ (R + 1)) (Pm gen S v) (Pm (⇑pr ∘ gen) S' (pr v))
  by_cases big : 2 ≤ 4.5 * (a + b + 7 * β)
  --> big : 2 ≤ 4.5 * (a + b + 7 * β)
  · have : (0 : ℝ) ≤ 2 / 1.4 ^ (R + 1) := by positivity
    exact close_base (by linarith) (Pm_ge _ hv) (Pm_le _ _ _) (Pm_ge _ hv') (Pm_le _ _ _)
  --> big : ¬2 ≤ 4.5 * (a + b + 7 * β)
  refine close_step (adm_mix (a := 4.5 * (a + β)) (b := 4.5 * (b + β)) (c := 4.5 * 7 * β + 2 / 1.4 ^ R)
    (by positivity) (by positivity) (by positivity) (by rw [pow_succ, ← div_div]; /-> ⊢ 4.5 * (a + β) + 4.5 * (b + β) + (4.5 * 7 * β + 2 / 1.4 ^ R) / 1.4 = 4.5 * (a + b + 7 * β) + 2 / 1.4 ^ R / 1.4 -/ ring))
    (fun _ => Pm_nonneg _ _ _) (fun _ => Pm_nonneg _ _ _) (Pm_rec _ hv) (Pm_rec _ hv') fun δ => ?_
  --> δ : Dir
  --> ⊢ Close (4.5 * (a + β) * tilt (dir gen δ) + 4.5 * (b + β) * tilt (-dir gen δ) + (4.5 * 7 * β + 2 / 1.4 ^ R)) (Pm gen (S.erase v) (v + dir gen δ)) (Pm (⇑pr ∘ gen) (S'.erase (pr v)) (pr v + dir (⇑pr ∘ gen) δ))
  have e : pr v + dir (pr ∘ gen) δ = pr (v + dir gen δ) := by unfold dir; /-> ⊢ (pr v + if δ.2 = true then (⇑pr ∘ gen) δ.1 else -(⇑pr ∘ gen) δ.1) = pr (v + if δ.2 = true then gen δ.1 else -gen δ.1) -/ split_ifs <;> simp
  have hδ := near_dir δ
  --> hδ : Near 1 (dir gen δ)
  rw [e]
  --> ⊢ Close … … (Pm (⇑pr ∘ gen) (S'.erase (pr v)) (pr (v + dir gen δ)))
  have ht : tilt (dir gen δ) ≤ 2.25 ∧ tilt (-dir gen δ) ≤ 2.25 := by
    obtain ⟨k, _ | _⟩ := δ <;> fin_cases k <;> simp [dir, gen, tilt] <;> norm_num
  generalize dir gen δ = u at *
  --> u : Site;  e : pr v + dir (⇑pr ∘ gen) δ = pr (v + u);  hδ : Near 1 u
  --> ht : tilt u ≤ 2.25 ∧ tilt (-u) ≤ 2.25
  --> ⊢ Close (4.5 * (a + β) * tilt u + 4.5 * (b + β) * tilt (-u) + (4.5 * 7 * β + 2 / 1.4 ^ R)) (Pm gen (S.erase v) (v + u)) (Pm (⇑pr ∘ gen) (S'.erase (pr v)) (pr (v + u)))
  have key (w) (h1 : Near (R + 1) w) (h2 : lo ≤ v.1 + w.1) (h3 : v.1 + w.1 ≤ hi)
      (h4 : (a + β) * tilt w + (b + β) * tilt (-w) < 1) : v + w ∈ S.erase v ↔ pr (v + w) ∈ S'.erase (pr v) := by
    have p1 := tilt_pos w
    --> p1 : 0 < tilt w
    have p2 := tilt_pos (-w)
    --> p2 : 0 < tilt (-w)
    have : 0 ≤ a * tilt w ∧ 0 ≤ β * tilt w ∧ 0 ≤ b * tilt (-w) ∧ 0 ≤ β * tilt (-w) := by
      split_ands <;> positivity
    obtain ⟨q1, q2, q3, q4⟩ := this
    --> q1 : 0 ≤ a * tilt w;  q2 : 0 ≤ β * tilt w;  q3 : 0 ≤ b * tilt (-w);  q4 : 0 ≤ β * tilt (-w)
    by_cases h0 : pr w = 0
    --> h0 : pr w = 0
    · suffices w = 0 by simp [this]
      obtain ⟨⟨k, hk⟩, h5⟩ := hper w (by unfold Near at *; omega) h0
      --> h5 : w.2 = 0;  k : ℤ;  hk : w.1 = ↑W * k
      suffices k = 0 from Prod.ext (by simp [hk, this]) h5
      rcases hw with ⟨hw, -⟩ | ⟨rfl, h6, h7, -⟩
      --> hw : 1 ≤ β * 1.492 ^ (2 * W)
      · have f (x : Site) (hx : β * tilt x < 1) : 2 * x.1 - x.2.1 < (2 * W : ℕ) :=
          (zpow_lt_zpow_iff_right₀ (a := (1.492 : ℝ)) (by norm_num)).1
            (lt_of_mul_lt_mul_left (hx.trans_le hw) hβ)
        have f1 := f w (by linarith)
        --> f1 : 2 * w.1 - w.2.1 < ↑(2 * W)
        have f2 := f (-w) (by linarith)
        --> f2 : 2 * (-w).1 - (-w).2.1 < ↑(2 * W)
        simp [h5] at f1 f2
        --> f1 : w.1 < ↑W;  f2 : -(2 * w.1) < 2 * ↑W
        apply le_antisymm <;> nlinarith only [f1, f2, hk]
      --> hag : ∀ (w : Site), Near (R + 1) w → lo ≤ v.1 + w.1 → v.1 + w.1 ≤ lo + ↑W → …
      --> h3 : v.1 + w.1 ≤ lo + ↑W;  h6 : lo < v.1;  h7 : v.1 < lo + ↑W
      · apply le_antisymm <;> nlinarith only [h2, h3, h6, h7, hk]
    --> h0 : ¬pr w = 0
    · have : w ≠ 0 := fun h => h0 (by simp [h])
      simpa [h0, this] using hag w h1 h2 h3 (by linarith) h0
  have hr : lo ≤ v.1 + u.1 ∧ v.1 + u.1 ≤ hi := by unfold Near at hδ; /-> hδ : u.1.natAbs ≤ 1 ∧ u.2.1.natAbs ≤ 1 ∧ u.2.2.natAbs ≤ 1 -/ omega
  have hu := key u (by unfold Near at *; omega) hr.1 hr.2 (by grw [ht.1, ht.2]; /-> ⊢ (a + β) * 2.25 + (b + β) * 2.25 < 1 -/ linarith)
  --> hu : v + u ∈ S.erase v ↔ pr (v + u) ∈ S'.erase (pr v)
  have p1 := tilt_pos u
  --> p1 : 0 < tilt u
  have p2 := tilt_pos (-u)
  --> p2 : 0 < tilt (-u)
  by_cases hm : v + u ∈ S.erase v
  --> hm : v + u ∈ S.erase v
  · convert ih (by omega) _ _ _ ((a + β) * tilt u) ((b + β) * tilt (-u)) (by positivity) (by positivity)
      hm (hu.1 hm) ?_ ?_ using 1
    --> ⊢ … + (4.5 * 7 * β + 2 / 1.4 ^ R) = 4.5 * ((a + β) * tilt u + (b + β) * tilt (-u) + 7 * β) + 2 / 1.4 ^ R
    · ring
    --> ⊢ 1 ≤ β * 1.492 ^ (2 * W) ∧ lo + ↑R ≤ (v + u).1 ∧ (v + u).1 + ↑R ≤ hi ∨ hi = lo + ↑W ∧ lo < (v + u).1 ∧ (v + u).1 < hi ∧ ∀ (u : Site), pr u ∈ S'.erase (pr v) → u.1 ≠ lo ∧ u.1 ≠ hi
    · unfold Near at hδ
      --> hδ : u.1.natAbs ≤ 1 ∧ u.2.1.natAbs ≤ 1 ∧ u.2.2.natAbs ≤ 1
      rw [Prod.fst_add]
      --> ⊢ 1 ≤ β * 1.492 ^ (2 * W) ∧ lo + ↑R ≤ v.1 + u.1 ∧ v.1 + u.1 + ↑R ≤ hi ∨ hi = lo + ↑W ∧ lo < v.1 + u.1 ∧ v.1 + u.1 < hi ∧ …
      refine hw.imp (fun h => ⟨h.1, by omega⟩) fun h => ?_
      --> h : hi = lo + ↑W ∧ lo < v.1 ∧ v.1 < hi ∧ ∀ (u : Site), pr u ∈ S' → u.1 ≠ lo ∧ u.1 ≠ hi
      --> ⊢ hi = lo + ↑W ∧ lo < v.1 + u.1 ∧ v.1 + u.1 < hi ∧ ∀ (u : Site), pr u ∈ S'.erase (pr v) → u.1 ≠ lo ∧ u.1 ≠ hi
      have := h.2.2.2 _ (mem_of_mem_erase (hu.1 hm))
      --> this : (v + u).1 ≠ lo ∧ (v + u).1 ≠ hi
      rw [Prod.fst_add] at this
      --> this : v.1 + u.1 ≠ lo ∧ v.1 + u.1 ≠ hi
      exact ⟨h.1, by omega, by omega, fun u hu => h.2.2.2 u (mem_of_mem_erase hu)⟩
    --> ⊢ ∀ (w : Site), Near R w → lo ≤ (v + u).1 + w.1 → (v + u).1 + w.1 ≤ hi → (a + β) * tilt u * tilt w + (b + β) * tilt (-u) * tilt (-w) < 1 → pr w ≠ 0 → (v + u + w ∈ S.erase v ↔ pr (v + u + w) ∈ S'.erase (pr v))
    · intro w h1 h2 h3 h4 _
      --> w : Site;  h1 : Near R w;  h2 : lo ≤ (v + u).1 + w.1;  h3 : (v + u).1 + w.1 ≤ hi
      --> h4 : (a + β) * tilt u * tilt w + (b + β) * tilt (-u) * tilt (-w) < 1;  a✝ : pr w ≠ 0
      --> ⊢ v + u + w ∈ S.erase v ↔ pr (v + u + w) ∈ S'.erase (pr v)
      rw [Prod.fst_add, add_assoc] at h2 h3
      --> h2 : lo ≤ v.1 + (u.1 + w.1);  h3 : v.1 + (u.1 + w.1) ≤ hi
      rw [add_assoc]
      --> ⊢ v + (u + w) ∈ S.erase v ↔ pr (v + (u + w)) ∈ S'.erase (pr v)
      refine key _ ?_ h2 h3 (by rw [neg_add, tilt_add, tilt_add]; /-> ⊢ (a + β) * (tilt u * tilt w) + (b + β) * (tilt (-u) * tilt (-w)) < 1 -/ linarith)
      --> ⊢ Near (R + 1) (u + w)
      simp only [Near, Prod.fst_add, Prod.snd_add] at h1 hδ ⊢
      --> hδ : u.1.natAbs ≤ 1 ∧ u.2.1.natAbs ≤ 1 ∧ u.2.2.natAbs ≤ 1
      --> h1 : w.1.natAbs ≤ R ∧ w.2.1.natAbs ≤ R ∧ w.2.2.natAbs ≤ R
      --> ⊢ (u.1 + w.1).natAbs ≤ R + 1 ∧ (u.2.1 + w.2.1).natAbs ≤ R + 1 ∧ (u.2.2 + w.2.2).natAbs ≤ R + 1
      omega
  --> hm : v + u ∉ S.erase v
  · rw [Pm, if_neg hm, Pm, if_neg (mt hu.2 hm)]
    --> ⊢ Close (4.5 * (a + β) * tilt u + 4.5 * (b + β) * tilt (-u) + (4.5 * 7 * β + 2 / 1.4 ^ R)) 0 0
    simp [Close]

end MD

end

section -- M.GapZ



-- The transfer matrix between layers has a spectral gap.
settings
namespace MD
open Finset Matrix

variable {Γ : Type} [Fintype Γ] [DecidableEq Γ] [AddCommGroup Γ] (e₁ e₂ : Γ)

#yield
lemma height {l : ℕ} (v : Γ × Fin (l + 3)) (h0 : 0 < v.2.1) (h : v.2 < l + 2) (δ : Dir) :
    (v + dir (gens e₁ e₂ _) δ).2.1 + (if δ = (3, false) then 1 else 0) = v.2.1 + if δ = (3, true) then 1 else 0 := by
  obtain ⟨k, _ | _⟩ := δ <;> fin_cases k <;> simp [dir, gens, ← sub_eq_add_neg, Fin.val_sub_one_of_ne_zero (Fin.pos_iff_ne_zero.1 h0),
    Fin.val_add_one_of_lt (Fin.lt_def.2 h), Nat.sub_add_cancel h0]

variable (inj : ∀ l, (dir (gens e₁ e₂ (l + 3))).Injective)

include inj

#yield
lemma Fresh.step {l h k V} (H : Fresh e₁ e₂ l h (k + 2) V) (hl : h + k < l) (U) (c : 0 ≤ V ∧ V ≤ 1 ∧ 0 ≤ U ∧ 1 ≤ U * (1 + (7 - k) * (2 + 6 * V)⁻¹)) :
    Fresh e₁ e₂ l h k U := fun S M f m v a b => by
  --> ⊢ Pm (gens e₁ e₂ (l + 3)) S v ≤ U
  obtain ⟨V0, V1, U0, c⟩ := c
  --> V0 : 0 ≤ V;  V1 : V ≤ 1;  U0 : 0 ≤ U;  c : 1 ≤ U * (1 + (7 - ↑k) * (2 + 6 * V)⁻¹)
  have ht := height e₁ e₂ (l := l)
  --> ht : ∀ (v : Γ × Fin (l + 3)), 0 < ↑v.2 → ↑v.2 < l + 2 → ∀ (δ : Dir), (↑(v + dir (gens e₁ e₂ (l + 3)) δ).2 + if δ = (3, false) then 1 else 0) = ↑v.2 + if δ = (3, true) then 1 else 0
  specialize inj l
  --> inj : Function.Injective (dir (gens e₁ e₂ (l + 3)))
  unfold Fresh at H
  --> H : ∀ (S M : Finset (Γ × Fin (l + 3))), (∀ (u : Γ × Fin (l + 3)), h < ↑u.2 → ↑u.2 < l + 2 → u ∉ M → u ∈ S) → #M ≤ k + 2 → ∀ (v : Γ × Fin (l + 3)), h < ↑v.2 → ↑v.2 ≤ h + 1 + (k + 2) → Pm (gens e₁ e₂ (l + 3)) S v ≤ V
  generalize gens e₁ e₂ (l + 3) = g at *
  --> g : Fin 4 → Γ × Fin (l + 3);  inj : Function.Injective (dir g)
  --> H : ∀ (S M : Finset (Γ × Fin (l + 3))), … → #M ≤ k + 2 → ∀ (v : Γ × Fin (l + 3)), h < ↑v.2 → ↑v.2 ≤ h + 1 + (k + 2) → Pm g S v ≤ V
  --> ht : ∀ (v : Γ × Fin (l + 3)), 0 < ↑v.2 → ↑v.2 < l + 2 → ∀ (δ : Dir), (↑(v + dir g δ).2 + if δ = (3, false) then 1 else 0) = …
  --> ⊢ Pm g S v ≤ U
  have back (δ : Dir) : dir g (δ.1, !δ.2) = -dir g δ := by obtain ⟨k, _ | _⟩ := δ <;> simp [dir]
  by_cases hv : v ∈ S
  swap; /-> hv : v ∉ S -/ rwa [Pm, if_neg hv]
  --> hv : v ∈ S
  have low (δ) (d : δ ≠ (3, false)) (n : v + dir g δ ∉ M) : (2 + 6 * V)⁻¹ ≤ Pm g (S.erase v) (v + dir g δ) := by
    have up (v : Γ × Fin (l + 3)) (x : h < v.2) (y : v.2 < l + 2) {δ} (d : δ ≠ (3, false)) : h < (v + dir g δ).2 ∧ (v + dir g δ).2.1 ≤ v.2.1 + 1 := by
      have := ht v (by omega) y δ
      --> this : (↑(v + dir g δ).2 + if δ = (3, false) then 1 else 0) = ↑v.2 + if δ = (3, true) then 1 else 0
      rw [if_neg d] at this
      --> this : ↑(v + dir g δ).2 + 0 = ↑v.2 + if δ = (3, true) then 1 else 0
      split_ifs at this <;> omega
    have p := up v a (by omega) d
    --> p : h < ↑(v + dir g δ).2 ∧ ↑(v + dir g δ).2 ≤ ↑v.2 + 1
    have hu : v + dir g δ ∈ S.erase v := mem_erase.2 ⟨fun e => by
      --> e : v + dir g δ = v  ⊢ False
      simpa [Prod.ext_iff] using @inj (δ.1, !δ.2) δ (by rw [back, add_eq_left.1 e, neg_zero]), f _ p.1 (by omega) n⟩
    have e : v + dir g δ + dir g (δ.1, !δ.2) = v := by simp [back]
    generalize v + dir g δ = u, (δ.1, !δ.2) = ε at *
    --> u : Γ × Fin (l + 3);  ε : Fin 4 × Bool;  n : u ∉ M;  p : h < ↑u.2 ∧ ↑u.2 ≤ ↑v.2 + 1
    --> hu : u ∈ S.erase v;  e : u + dir g ε = v  ⊢ (2 + 6 * V)⁻¹ ≤ Pm g (S.erase v) u
    have this (δ) : Pm g ((S.erase v).erase u) (u + dir g δ) + (if δ = ε then V else 0) ≤ V + if δ = (3, false) then 1 - V else 0 := by
      by_cases x : δ = ε
      --> x : δ = ε
      · simp [x, e, Pm]; /-> ⊢ 0 ≤ if ε = (3, false) then 1 - V else 0 -/ split_ifs <;> linarith only [V1]
      --> x : ¬δ = ε
      rw [if_neg x, add_zero]
      --> ⊢ Pm g ((S.erase v).erase u) (u + dir g δ) ≤ V + if δ = (3, false) then 1 - V else 0
      split_ifs with d
      --> d : δ = (3, false)  ⊢ Pm g ((S.erase v).erase u) (u + dir g δ) ≤ V + (1 - V)
      · simpa using Pm_le ..
      --> d : ¬δ = (3, false)  ⊢ Pm g ((S.erase v).erase u) (u + dir g δ) ≤ V + 0
      have := up u p.1 (by omega) d
      --> this : h < ↑(u + dir g δ).2 ∧ ↑(u + dir g δ).2 ≤ ↑u.2 + 1
      exact (H _ (insert u (insert v M)) (by simp +contextual [f, -Prod.forall]) (by grw [card_insert_le, card_insert_le, m]) _ this.1 (by omega)).trans (by simp)
    replace := sum_le_sum (s := univ) fun δ _ => this δ
    --> this : ∑ i, (Pm g ((S.erase v).erase u) (u + dir g i) + if i = ε then V else 0) ≤ ∑ i, (V + if i = (3, false) then 1 - V else 0)
    simp only [sum_add_distrib, Fintype.sum_ite_eq', sum_const, show #(univ : Finset Dir) = 8 from rfl, nsmul_eq_mul, Nat.cast_ofNat] at this
    --> this : ∑ x, Pm g ((S.erase v).erase u) (u + dir g x) + V ≤ 8 * V + (1 - V)
    rw [inv_le_iff_one_le_mul₀ (by positivity), ← Pm_rec g hu]
    --> ⊢ Pm g (S.erase v) u * (1 + ∑ δ, Pm g ((S.erase v).erase u) (u + dir g δ)) ≤ Pm g (S.erase v) u * (2 + 6 * V)
    exact mul_le_mul_of_nonneg_left (by linarith only [this]) (Pm_nonneg ..)
  have L0 : 0 ≤ (2 + 6 * V)⁻¹ := by positivity
  generalize (2 + 6 * V)⁻¹ = L at *
  --> L : ℝ;  c : 1 ≤ U * (1 + (7 - ↑k) * L)
  --> low : ∀ (δ : Fin 4 × Bool), δ ≠ (3, false) → v + dir g δ ∉ M → L ≤ Pm g (S.erase v) (v + dir g δ)
  --> L0 : 0 ≤ L
  have n : #(insert (3, false) ({δ | v + dir g δ ∈ M} : Finset Dir)) ≤ k + 1 := by
    grw [card_insert_le, ← m]
    --> ⊢ #{δ | v + dir g δ ∈ M} + 1 ≤ #M + 1
    exact Nat.succ_le_succ <| card_le_card_of_injOn (v + dir g ·) (fun _ h => (mem_filter.1 h).2) ((add_right_injective v).comp inj).injOn
  replace low (δ) (x : δ ∈ (insert (3, false) ({δ | v + dir g δ ∈ M} : Finset Dir))ᶜ) := And.elim (low δ) (by simpa using x)
  --> low : ∀ δ ∈ (insert (3, false) {δ | v + dir g δ ∈ M})ᶜ, L ≤ Pm g (S.erase v) (v + dir g δ)
  generalize (insert _ _ : Finset Dir) = B at n low
  --> B : Finset Dir;  n : #B ≤ k + 1;  low : ∀ δ ∈ Bᶜ, L ≤ Pm g (S.erase v) (v + dir g δ)
  have s := (card_nsmul_le_sum _ _ _ low).trans (sum_le_univ_sum_of_nonneg fun _ => Pm_nonneg ..)
  --> s : #Bᶜ • L ≤ ∑ x, Pm g (S.erase v) (v + dir g x)
  have : 7 ≤ #Bᶜ + k := by have : #B + #Bᶜ = 8 := card_add_card_compl B; omega
  rify at this
  --> this : 7 ≤ ↑(#Bᶜ) + ↑k
  grw [sub_le_iff_le_add.2 this, ← nsmul_eq_mul, s] at c
  --> c : 1 ≤ U * (1 + ∑ x, Pm g (S.erase v) (v + dir g x))
  exact le_of_mul_le_mul_right ((Pm_rec g hv).trans_le c) (pos_of_mul_pos_right (one_pos.trans_le c) U0)

#yield
lemma decayZ (l R : ℕ) (S S' : Finset (Γ × Fin (l + 3))) (v) (h H : ℕ) (h0 : ∀ u ∈ S, 0 < u.2.1) (hv : v.2 ≤ h) (hH : h + H < l + 2 ∧ H ≤ l - (h + 6))
    (hag : ∀ u : Γ × Fin (l + 3), u.2 < l + 2 → (u ∈ S ↔ u ∈ S') ∧ (h < u.2 → u ∈ S)) :
    Pm (gens e₁ e₂ _) S v ≤ (1 + (8 / 3.305 ^ H + 8 / 1.125 ^ R)) * Pm (gens e₁ e₂ _) S' v := by
  induction R using Nat.strong_induction_on generalizing S S' v h H with | _ R ih
  --> ih : ∀ m < R, ∀ (S S' : Finset (Γ × Fin (l + 3))) (v : Γ × Fin (l + 3)) (h H : ℕ), (∀ u ∈ S, 0 < ↑u.2) → ↑v.2 ≤ h → h + H < l + 2 ∧ H ≤ l - (h + 6) → (∀ (u : Γ × Fin (l + 3)), ↑u.2 < l + 2 → (u ∈ S ↔ u ∈ S') ∧ (h < ↑u.2 → u ∈ S)) → Pm (gens e₁ e₂ (l + 3)) S v ≤ (1 + (8 / 3.305 ^ H + 8 / 1.125 ^ m)) * Pm (gens e₁ e₂ (l + 3)) S' v
  by_cases m : v ∈ S
  swap; /-> m : v ∉ S -/ exact (if_neg m).trans_le (mul_nonneg (by positivity) (Pm_nonneg ..))
  --> m : v ∈ S
  have m' := (hag v (by omega)).1.1 m
  --> m' : v ∈ S'
  by_cases! z : H = 0 ∨ R = 0
  --> z : H = 0 ∨ R = 0
  · grw [Pm_le, ← Pm_ge _ m', mul_one_div, one_le_div (by simp), ← sub_le_iff_le_add']
    --> ⊢ 9 - 1 ≤ 8 / 3.305 ^ H + 8 / 1.125 ^ R
    obtain rfl | rfl := z <;> norm_num <;> positivity
  --> z : H ≠ 0 ∧ R ≠ 0
  obtain ⟨⟨H, rfl⟩, R, rfl⟩ := z.imp Nat.exists_eq_add_one_of_ne_zero Nat.exists_eq_add_one_of_ne_zero
  --> hH : h + (H + 1) < l + 2 ∧ H + 1 ≤ l - (h + 6);  ih : ∀ m < R + 1, …;  z : H + 1 ≠ 0 ∧ R + 1 ≠ 0
  --> ⊢ Pm (gens e₁ e₂ (l + 3)) S v ≤ (1 + (8 / 3.305 ^ (H + 1) + 8 / 1.125 ^ (R + 1))) * Pm (gens e₁ e₂ (l + 3)) S' v
  have F : Fresh e₁ e₂ l h 6 1 := fun _ _ _ _ _ _ _ => Pm_le ..
  replace F := ((F.step _ _ inj (by omega) 0.7273 (by norm_num)).step _ _ inj (by omega) 0.5601 (by norm_num)).step _ _ inj (by omega) 2.305⁻¹ (by norm_num)
    (S.erase v) ∅ (fun u a b _ => mem_erase.2 ⟨by rintro rfl; omega, (hag u b).2 a⟩) le_rfl
  --> F : ∀ (v_1 : Γ × Fin (l + 3)), h < ↑v_1.2 → ↑v_1.2 ≤ h + 1 + 0 → Pm (gens e₁ e₂ (l + 3)) (S.erase v) v_1 ≤ 2.305⁻¹
  have ht := height e₁ e₂ v (h0 v m) (by omega)
  --> ht : ∀ (δ : Dir), (↑(v + dir (gens e₁ e₂ (l + 3)) δ).2 + if δ = (3, false) then 1 else 0) = ↑v.2 + if δ = (3, true) then 1 else 0
  generalize gens e₁ e₂ (l + 3) = g at *
  --> g : Fin 4 → Γ × Fin (l + 3)
  --> ih : ∀ m < R + 1, ∀ (S S' : Finset (Γ × Fin (l + 3))) (v : Γ × Fin (l + 3)) (h H : ℕ), (∀ u ∈ S, 0 < ↑u.2) → ↑v.2 ≤ h → h + H < l + 2 ∧ H ≤ l - (h + 6) → … → Pm g S v ≤ … * Pm g S' v
  --> F : ∀ (v_1 : Γ × Fin (l + 3)), h < ↑v_1.2 → ↑v_1.2 ≤ h + 1 + 0 → Pm g (S.erase v) v_1 ≤ 2.305⁻¹
  --> ht : ∀ (δ : Dir), (↑(v + dir g δ).2 + if δ = (3, false) then 1 else 0) = ↑v.2 + if δ = (3, true) then 1 else 0
  --> ⊢ Pm g S v ≤ (1 + (8 / 3.305 ^ (H + 1) + 8 / 1.125 ^ (R + 1))) * Pm g S' v
  replace ih (u h' H) (a : h ≤ h') (b c) := ih R (by omega) (S'.erase v) (S.erase v) u h' H
    (fun u m => Nat.pos_of_ne_zero fun e => (h0 u ((hag u (by omega)).1.2 (mem_of_mem_erase m))).ne' e) b c fun u x => by
      --> hH : h + (H✝ + 1) < l + 2 ∧ H✝ + 1 ≤ l - (h + 6);  z : H✝ + 1 ≠ 0 ∧ R + 1 ≠ 0;  h' : ℕ;  a : h ≤ h'
      --> b : ↑u✝.2 ≤ h';  c : h' + H < l + 2 ∧ H ≤ l - (h' + 6);  u : Γ × Fin (l + 3);  x : ↑u.2 < l + 2
      --> ⊢ (u ∈ S'.erase v ↔ u ∈ S.erase v) ∧ (h' < ↑u.2 → u ∈ S'.erase v)
      simp only [mem_erase, ← (hag u x).1, true_and]
      --> ⊢ h' < ↑u.2 → u ≠ v ∧ u ∈ S
      exact fun y => ⟨by rintro rfl; omega, (hag u x).2 (by omega)⟩
  --> ih : ∀ (u : Γ × Fin (l + 3)) (h' H : ℕ), h ≤ h' → ↑u.2 ≤ h' → h' + H < l + 2 ∧ H ≤ l - (h' + 6) → Pm g (S'.erase v) u ≤ (1 + (8 / 3.305 ^ H + 8 / 1.125 ^ R)) * Pm g (S.erase v) u
  have this (δ) : Pm g (S'.erase v) (v + dir g δ) ≤ (1 + (8 / 3.305 ^ (H + 1) + 8 / 1.125 ^ R)) * Pm g (S.erase v) (v + dir g δ) +
      if δ = (3, true) then 8 / 3.305 ^ (H + 1) else 0 := by
    replace ht := (Nat.le_add_right ..).trans (ht δ).le
    --> ht : ↑(v + dir g δ).2 ≤ ↑v.2 + if δ = (3, true) then 1 else 0
    generalize v + dir g δ = u at *
    --> u : Γ × Fin (l + 3);  ht : ↑u.2 ≤ ↑v.2 + if δ = (3, true) then 1 else 0
    --> ⊢ Pm g (S'.erase v) u ≤ … * Pm g (S.erase v) u + …
    by_cases! c : u.2 ≤ h
    --> c : ↑u.2 ≤ h
    · exact le_add_of_le_of_nonneg (ih u h _ le_rfl c hH) (by positivity)
    --> c : h < ↑u.2
    split_ifs at ht ⊢
    swap; /-> h✝ : ¬δ = (3, true);  ht : ↑u.2 ≤ ↑v.2 + 0  ⊢ Pm g (S'.erase v) u ≤ (1 + (8 / 3.305 ^ (H + 1) + 8 / 1.125 ^ R)) * Pm g (S.erase v) u + 0 -/ omega
    --> h✝ : δ = (3, true);  ht : ↑u.2 ≤ ↑v.2 + 1
    --> ⊢ Pm g (S'.erase v) u ≤ (1 + (8 / 3.305 ^ (H + 1) + 8 / 1.125 ^ R)) * Pm g (S.erase v) u + 8 / 3.305 ^ (H + 1)
    rw [pow_succ, ← div_div]
    --> ⊢ Pm g (S'.erase v) u ≤ (1 + (8 / 3.305 ^ H / 3.305 + 8 / 1.125 ^ R)) * Pm g (S.erase v) u + 8 / 3.305 ^ H / 3.305
    linear_combination ih u (h + 1) H (by omega) (by omega) (by omega) + 8 / 3.305 ^ H / 3.305 * 2.305 * F u c (by omega)
  replace := sum_le_sum (s := univ) fun δ _ => this δ
  --> this : ∑ i, Pm g (S'.erase v) (v + dir g i) ≤ ∑ i, (… * Pm g (S.erase v) (v + dir g i) + if i = (3, true) then 8 / 3.305 ^ (H + 1) else 0)
  simp only [sum_add_distrib, Fintype.sum_ite_eq', ← mul_sum, pow_succ, ← div_div] at this ⊢
  --> this : … ≤ (1 + (8 / 3.305 ^ H / 3.305 + 8 / 1.125 ^ R)) * ∑ i, Pm g (S.erase v) (v + dir g i) + 8 / 3.305 ^ H / 3.305
  --> ⊢ Pm g S v ≤ (1 + (8 / 3.305 ^ H / 3.305 + 8 / 1.125 ^ R / 1.125)) * Pm g S' v
  have s : ∑ δ, Pm g (S.erase v) (v + dir g δ) ≤ 8 := (sum_le_sum fun δ _ => Pm_le ..).trans (by simp)
  have p := Pm_nonneg g S v
  --> p : 0 ≤ Pm g S v
  have p' := Pm_nonneg g S' v
  --> p' : 0 ≤ Pm g S' v
  linear_combination Pm g S v * Pm g S' v * (this + 8 / 1.125 ^ R / 9 * s) - Pm g S v * Pm_rec g m' +
    (1 + (8 / 3.305 ^ H / 3.305 + 8 / 1.125 ^ R / 1.125)) * Pm g S' v * Pm_rec g m

#yield
lemma slab_close (l : ℕ) (A B B' : Finset Γ) :
    |Real.log (Zm (gens e₁ e₂ _) (slab l A B)) - Real.log (Zm (gens e₁ e₂ _) (slab l A B')) -
      (Real.log (Zm (gens e₁ e₂ _) (slab l ∅ B)) - Real.log (Zm (gens e₁ e₂ _) (slab l ∅ B')))| ≤
      #A * (40000 / 3.305 ^ l) := by
  induction A using Finset.induction with
  --> ⊢ |… - … - (Real.log (Zm (gens e₁ e₂ (l + 3)) (slab l ∅ B)) - Real.log (Zm (gens e₁ e₂ (l + 3)) (slab l ∅ B')))| ≤ ↑(#∅) * (40000 / 3.305 ^ l)
  | empty => simp
  | insert x A hx ih =>
    --> x : Γ;  hx : x ∉ A
    --> ih : |Real.log (Zm (gens e₁ e₂ (l + 3)) (slab l A B)) - Real.log (Zm (gens e₁ e₂ (l + 3)) (slab l A B')) - (Real.log (Zm (gens e₁ e₂ (l + 3)) (slab l ∅ B)) - Real.log (Zm (gens e₁ e₂ (l + 3)) (slab l ∅ B')))| ≤ ↑(#A) * (40000 / 3.305 ^ l)
    --> ⊢ |Real.log (Zm (gens e₁ e₂ (l + 3)) (slab l (insert x A) B)) - Real.log (Zm (gens e₁ e₂ (l + 3)) (slab l (insert x A) B')) - …| ≤ ↑(#(insert x A)) * (40000 / 3.305 ^ l)
    let v : Γ × Fin (l + 3) := (x, ⟨1, by omega⟩)
    have h1 (B) : v ∈ slab l A B := by simp [slab, v, hx]
    have h2 (B) : (slab l A B).erase v = slab l (insert x A) B := by
      ext ⟨y, z⟩
      --> y : Γ;  z : Fin (l + 3)  ⊢ (y, z) ∈ (slab l A B).erase v ↔ (y, z) ∈ slab l (insert x A) B
      simp only [slab, mem_erase, mem_filter_univ, mem_insert, v, ne_eq, Prod.mk.injEq, Fin.ext_iff]
      --> ⊢ ¬(y = x ∧ ↑z = 1) ∧ ¬↑z = 0 ∧ (↑z = 1 → y ∉ A) ∧ (↑z = l + 2 → y ∉ B) ↔ ¬↑z = 0 ∧ (↑z = 1 → ¬(y = x ∨ y ∈ A)) ∧ (↑z = l + 2 → y ∉ B)
      tauto
    have h3 (B B') : Real.log (Pm (gens e₁ e₂ _) (slab l A B) v) - Real.log (Pm (gens e₁ e₂ _) (slab l A B') v) ≤ 40000 / 3.305 ^ l := by
      have p (B) := lt_of_lt_of_le (a := 0) (by norm_num) (Pm_ge (gens e₁ e₂ _) (h1 B))
      --> p : ∀ (B : Finset Γ), 0 < Pm (gens e₁ e₂ (l + 3)) (slab l A B) v
      rw [← Real.log_div (p B).ne' (p B').ne']
      --> ⊢ Real.log (Pm (gens e₁ e₂ (l + 3)) (slab l A B) v / Pm (gens e₁ e₂ (l + 3)) (slab l A B') v) ≤ 40000 / 3.305 ^ l
      grw [Real.log_le_sub_one_of_pos (div_pos (p B) (p B')), (div_le_iff₀ (p B')).2 (decayZ e₁ e₂ inj l (11 * l) (slab l A B) _ v 1 (l - 7)
        (fun u h => Nat.pos_of_ne_zero (mem_filter.1 h).2.1) le_rfl (by omega) fun u h => by
          --> u : Γ × Fin (l + 3);  h : ↑u.2 < l + 2
          --> ⊢ (u ∈ slab l A B ↔ u ∈ slab l A B') ∧ (1 < ↑u.2 → u ∈ slab l A B)
          simp only [slab, mem_filter_univ, h.ne, false_imp_iff, and_true, true_and]; /-> ⊢ 1 < ↑u.2 → ↑u.2 ≠ 0 ∧ (↑u.2 = 1 → u.1 ∉ A) -/ exact fun h => ⟨by omega, by omega⟩),
        pow_mul, ← show (3.305 : ℝ) ≤ 1.125 ^ 11 by norm_num]
      --> ⊢ 1 + (8 / 3.305 ^ (l - 7) + 8 / 3.305 ^ l) - 1 ≤ 40000 / 3.305 ^ l
      have : (3.305 : ℝ) ^ l ≤ 3.305 ^ (l - 7) * 4999 := by grw [← show (3.305 : ℝ) ^ 7 ≤ 4999 by norm_num, ← pow_add]; /-> ⊢ 3.305 ^ l ≤ 3.305 ^ (l - 7 + 7) -/ exact pow_le_pow_right₀ (by norm_num) (by omega)
      linear_combination 39992 * inv_anti₀ (by positivity) this
    --> h3 : ∀ (B B' : Finset Γ), Real.log (Pm (gens e₁ e₂ (l + 3)) (slab l A B) v) - Real.log (Pm (gens e₁ e₂ (l + 3)) (slab l A B') v) ≤ 40000 / 3.305 ^ l
    simp only [Pm, h1, if_true, h2, Real.log_div (Zm_pos _ _).ne' (Zm_pos _ _).ne'] at h3
    --> h3 : ∀ (B B' : Finset Γ), Real.log (Zm (gens e₁ e₂ (l + 3)) (slab l (insert x A) B)) - Real.log (Zm (gens e₁ e₂ (l + 3)) (slab l A B)) - (Real.log (Zm (gens e₁ e₂ (l + 3)) (slab l (insert x A) B')) - Real.log (Zm (gens e₁ e₂ (l + 3)) (slab l A B'))) ≤ 40000 / 3.305 ^ l
    rw [card_insert_of_notMem hx, Nat.cast_succ]
    --> ⊢ … ≤ (↑(#A) + 1) * (40000 / 3.305 ^ l)
    rw [abs_le] at *
    --> ih : -(↑(#A) * (40000 / 3.305 ^ l)) ≤ … ∧ Real.log (Zm (gens e₁ e₂ (l + 3)) (slab l A B)) - Real.log (Zm (gens e₁ e₂ (l + 3)) (slab l A B')) - (Real.log (Zm (gens e₁ e₂ (l + 3)) (slab l ∅ B)) - Real.log (Zm (gens e₁ e₂ (l + 3)) (slab l ∅ B'))) ≤ ↑(#A) * (40000 / 3.305 ^ l)
    --> ⊢ -((↑(#A) + 1) * (40000 / 3.305 ^ l)) ≤ … ∧ Real.log (Zm (gens e₁ e₂ (l + 3)) (slab l (insert x A) B)) - Real.log (Zm (gens e₁ e₂ (l + 3)) (slab l (insert x A) B')) - (Real.log (Zm (gens e₁ e₂ (l + 3)) (slab l ∅ B)) - Real.log (Zm (gens e₁ e₂ (l + 3)) (slab l ∅ B'))) ≤ (↑(#A) + 1) * (40000 / 3.305 ^ l)
    exact ⟨by linear_combination ih.1 + h3 B' B, by linear_combination ih.2 + h3 B B'⟩

#yield
omit inj in
lemma slab_eq (l : ℕ) (u v : Γ → Fin 2) : Zm (gens e₁ e₂ _) (slab l {x | u x ≠ 0} {x | v x ≠ 0}) =
    layerC e₁ e₂ 1 0 0 * (layer e₁ e₂ ^ (l + 2)) u v := by
  let c : Fin (l + 3) → Γ → Fin 2 := Fin.cons 1 (Fin.cons u (Fin.snoc (fun _ => 0) v))
  have h1 : slab l {x | u x ≠ 0} {x | v x ≠ 0} = ({p | c p.2 p.1 = 0} : Finset _) := by
    ext ⟨x, z⟩
    --> x : Γ;  z : Fin (l + 3)  ⊢ (x, z) ∈ slab l {x | u x ≠ 0} {x | v x ≠ 0} ↔ (x, z) ∈ {p | c p.2 p.1 = 0}
    refine Fin.cases ?_ (Fin.cases ?_ (Fin.lastCases ?_ fun z => ?_)) z <;>
      simp only [slab, c, mem_filter_univ, Fin.cons_succ, Fin.cons_zero, Fin.snoc_last, Fin.snoc_castSucc] <;> simp
    --> z : Fin l  ⊢ ↑z = l → v x = 0
    omega
  --> h1 : slab l {x | u x ≠ 0} {x | v x ≠ 0} = {p | c p.2 p.1 = 0}
  have h2 : layerC e₁ e₂ 1 = single 0 0 (layerC e₁ e₂ 1 0 0) := by
    ext a b
    --> a b : Γ → Fin 2  ⊢ layerC e₁ e₂ 1 a b = single 0 0 (layerC e₁ e₂ 1 0 0) a b
    rw [single_apply]
    --> ⊢ layerC e₁ e₂ 1 a b = if 0 = a ∧ 0 = b then layerC e₁ e₂ 1 0 0 else 0
    split_ifs with h
    --> h : 0 = a ∧ 0 = b  ⊢ layerC e₁ e₂ 1 a b = layerC e₁ e₂ 1 0 0
    · rw [← h.1, ← h.2]
    --> h : ¬(0 = a ∧ 0 = b)  ⊢ layerC e₁ e₂ 1 a b = 0
    simp only [funext_iff, ← forall_and, not_forall, Pi.zero_apply] at h
    --> h : ∃ x, ¬(0 = a x ∧ 0 = b x)
    obtain ⟨g, hg⟩ := h
    --> g : Γ;  hg : ¬(0 = a g ∧ 0 = b g)
    exact sum_eq_zero fun f _ => prod_eq_zero (mem_univ g) (mul_eq_zero_of_left (if_neg (by simp; omega)) _)
  have h3 (w) : layerC e₁ e₂ u 0 w = layer e₁ e₂ u w := by simp [layerC, layer]
  have h4 (w) : layerC e₁ e₂ v w 0 = layer e₁ e₂ w v := rfl
  have h5 : layerC e₁ e₂ 0 = layer e₁ e₂ := rfl
  rw [h1, gens, ← trace_layer, cyc_eq_trace, List.ofFn_succ, List.ofFn_succ, List.ofFn_succ']
  --> ⊢ (layerC e₁ e₂ (c 0) :: layerC e₁ e₂ (c (Fin.succ 0)) :: (List.ofFn fun i => layerC e₁ e₂ (c i.castSucc.succ.succ)).concat (layerC e₁ e₂ (c (Fin.last l).succ.succ))).prod.trace = …
  simp only [c, Fin.cons_succ, Fin.cons_zero, Fin.snoc_last, Fin.snoc_castSucc, List.prod_cons, List.prod_concat]
  --> ⊢ (layerC e₁ e₂ 1 * (layerC e₁ e₂ u * ((List.ofFn fun i => layerC e₁ e₂ 0).prod * layerC e₁ e₂ v))).trace = …
  nth_rw 1 [h2, trace_single_mul, pow_succ', pow_succ]
  --> ⊢ layerC e₁ e₂ 1 0 0 • … 0 0 = layerC e₁ e₂ 1 0 0 * (layer e₁ e₂ * (layer e₁ e₂ ^ l * layer e₁ e₂)) u v
  simp [mul_apply, h3, h4, h5]

#yield
lemma trace_gap (l : ℕ) : (1 - 80000 * Fintype.card Γ / 3.305 ^ l) * (layer e₁ e₂ ^ (l + 2)).trace ^ 2 ≤
    (layer e₁ e₂ ^ (l + 2) * layer e₁ e₂ ^ (l + 2)).trace := by
  rw [sq, trace, sum_mul_sum]
  --> ⊢ … * ∑ i, ∑ j, (layer e₁ e₂ ^ (l + 2)).diag i * (layer e₁ e₂ ^ (l + 2)).diag j ≤ …
  simp only [trace, diag_apply, mul_apply, mul_sum]
  --> ⊢ ∑ x, ∑ i, … * ((layer e₁ e₂ ^ (l + 2)) x x * (layer e₁ e₂ ^ (l + 2)) i i) ≤ ∑ i, ∑ j, (layer e₁ e₂ ^ (l + 2)) i j * (layer e₁ e₂ ^ (l + 2)) j i
  refine sum_le_sum fun u _ => sum_le_sum fun v _ => ?_
  --> u : Γ → Fin 2;  x✝¹ : u ∈ univ;  v : Γ → Fin 2;  x✝ : v ∈ univ
  --> ⊢ … * ((layer e₁ e₂ ^ (l + 2)) u u * (layer e₁ e₂ ^ (l + 2)) v v) ≤ (layer e₁ e₂ ^ (l + 2)) u v * (layer e₁ e₂ ^ (l + 2)) v u
  let Z (u v : Γ → Fin 2) := Real.log (Zm (gens e₁ e₂ _) (slab l {x | u x ≠ 0} {x | v x ≠ 0}))
  have h1 (w : Γ → Fin 2) := abs_le.1 ((slab_close e₁ e₂ inj l {x | w x ≠ 0} {x | u x ≠ 0} {x | v x ≠ 0}).trans
    (mul_le_mul_of_nonneg_right (Nat.cast_le.2 (card_le_univ _)) (by positivity)))
  have h2 : -(80000 * Fintype.card Γ / 3.305 ^ l) + Z u u + Z v v ≤ Z u v + Z v u := by
    unfold Z
    --> ⊢ … + Real.log (Zm (gens e₁ e₂ (l + 3)) (slab l {x | u x ≠ 0} {x | u x ≠ 0})) + Real.log (Zm (gens e₁ e₂ (l + 3)) (slab l {x | v x ≠ 0} {x | v x ≠ 0})) ≤ Real.log (Zm (gens e₁ e₂ (l + 3)) (slab l {x | u x ≠ 0} {x | v x ≠ 0})) + Real.log (Zm (gens e₁ e₂ (l + 3)) (slab l {x | v x ≠ 0} {x | u x ≠ 0}))
    linear_combination (h1 u).2 + (h1 v).1
  rw [← Real.exp_le_exp, Real.exp_add, Real.exp_add, Real.exp_add] at h2
  --> h2 : Real.exp (-…) * Real.exp (Z u u) * Real.exp (Z v v) ≤ Real.exp (Z u v) * Real.exp (Z v u)
  grw [← Real.add_one_le_exp (-_)] at h2
  --> h2 : (-… + 1) * Real.exp (Z u u) * Real.exp (Z v v) ≤ Real.exp (Z u v) * Real.exp (Z v u)
  simp only [Z, Real.exp_log (Zm_pos _ _)] at h2
  --> h2 : … * Zm (gens e₁ e₂ (l + 3)) (slab l {x | u x ≠ 0} {x | u x ≠ 0}) * Zm (gens e₁ e₂ (l + 3)) (slab l {x | v x ≠ 0} {x | v x ≠ 0}) ≤ Zm (gens e₁ e₂ (l + 3)) (slab l {x | u x ≠ 0} {x | v x ≠ 0}) * Zm (gens e₁ e₂ (l + 3)) (slab l {x | v x ≠ 0} {x | u x ≠ 0})
  simp only [slab_eq] at h2
  --> h2 : … * (layerC e₁ e₂ 1 0 0 * (layer e₁ e₂ ^ (l + 2)) u u) * (layerC e₁ e₂ 1 0 0 * (layer e₁ e₂ ^ (l + 2)) v v) ≤ layerC e₁ e₂ 1 0 0 * (layer e₁ e₂ ^ (l + 2)) u v * (layerC e₁ e₂ 1 0 0 * (layer e₁ e₂ ^ (l + 2)) v u)
  have := left_ne_zero_of_mul ((slab_eq e₁ e₂ l u v).symm.trans_ne (Zm_pos _ _).ne')
  --> this : layerC e₁ e₂ 1 0 0 ≠ 0
  exact le_of_mul_le_mul_left (a := layerC e₁ e₂ 1 0 0 ^ 2) (by linear_combination h2) (by positivity)

#yield
theorem layer_gap (x : (Γ → Fin 2) → ℝ) (hx : ∀ j : ℕ, (layer e₁ e₂ ^ j).trace = ∑ i, x i ^ j) :
    ∃ o, ∀ i ≠ o, |x i| ≤ 0.3026 * |x o| := by
  obtain ⟨o, ho⟩ := Finite.exists_max fun i => |x i|
  --> o : Γ → Fin 2;  ho : ∀ (x_1 : Γ → Fin 2), |x x_1| ≤ |x o|
  refine ⟨o, fun i hi => ?_⟩
  --> i : Γ → Fin 2;  hi : i ≠ o
  by_contra! h
  --> h : 0.3026 * |x o| < |x i|  ⊢ False
  have h0 : 0 < |x o| := by linarith [ho i]
  obtain ⟨k, hk⟩ := pow_unbounded_of_one_lt (80000 * Fintype.card Γ * 2 / 0.3026 ^ 2 : ℝ)
    (y := (0.3026 * 3.305) ^ 2) (by norm_num)
  --> k : ℕ;  hk : 80000 * ↑(Fintype.card Γ) * 2 / 0.3026 ^ 2 < ((0.3026 * 3.305) ^ 2) ^ k
  have h1 := trace_gap e₁ e₂ inj (2 * k)
  --> h1 : (1 - 80000 * ↑(Fintype.card Γ) / 3.305 ^ (2 * k)) * (layer e₁ e₂ ^ (2 * k + 2)).trace ^ 2 ≤ (layer e₁ e₂ ^ (2 * k + 2) * layer e₁ e₂ ^ (2 * k + 2)).trace
  have ev : Even (2 * k + 2) := by grind
  rw [← pow_add, hx, hx] at h1
  --> h1 : … * (∑ i, x i ^ (2 * k + 2)) ^ 2 ≤ ∑ i, x i ^ (2 * k + 2 + (2 * k + 2))
  simp only [pow_add _ (2 * k + 2), ← ev.pow_abs (x _)] at h1
  --> h1 : … * (∑ x_1, |x x_1| ^ (2 * k + 2)) ^ 2 ≤ ∑ x_1, |x x_1| ^ (2 * k + 2) * |x x_1| ^ (2 * k + 2)
  rw [← pow_mul, div_lt_iff₀ (by norm_num), mul_pow, mul_right_comm (_ ^ _), ← pow_add,
    ← div_lt_iff₀ (by positivity), mul_div_right_comm] at hk
  --> hk : 80000 * ↑(Fintype.card Γ) / 3.305 ^ (2 * k) * 2 < 0.3026 ^ (2 * k + 2)
  generalize 2 * k + 2 = L at *
  --> L : ℕ;  hk : 80000 * ↑(Fintype.card Γ) / 3.305 ^ (2 * k) * 2 < 0.3026 ^ L;  ev : Even L
  --> h1 : … * (∑ x_1, |x x_1| ^ L) ^ 2 ≤ ∑ x_1, |x x_1| ^ L * |x x_1| ^ L
  have η0 : 0 ≤ (80000 * Fintype.card Γ / 3.305 ^ (2 * k) : ℝ) := by positivity
  generalize (80000 * Fintype.card Γ / 3.305 ^ (2 * k) : ℝ) = η at *
  --> η : ℝ;  hk : η * 2 < 0.3026 ^ L
  --> h1 : (1 - η) * (∑ x_1, |x x_1| ^ L) ^ 2 ≤ ∑ x_1, |x x_1| ^ L * |x x_1| ^ L;  η0 : 0 ≤ η
  have h2 : ∑ i, |x i| ^ L * |x i| ^ L ≤ |x o| ^ L * ∑ i, |x i| ^ L := by
    rw [mul_sum]; gcongr ∑ _, ?_ ^ L * _; /-> a✝ : x✝ ∈ univ  ⊢ |x x✝| ≤ |x o| -/ apply ho
  have h3 : |x i| ^ L + |x o| ^ L ≤ ∑ i, |x i| ^ L :=
    add_le_sum (f := fun i => |x i| ^ L) (fun _ _ => by positivity) (mem_univ _) (mem_univ _) hi
  grw [← h.le, mul_pow] at h3
  --> h3 : 0.3026 ^ L * |x o| ^ L + |x o| ^ L ≤ ∑ i, |x i| ^ L
  have h4 : (1 - η) * ∑ i, |x i| ^ L ≤ |x o| ^ L :=
    le_of_mul_le_mul_right (by linarith) (lt_of_lt_of_le (by positivity) h3)
  have h5 : (0.3026 : ℝ) ^ L ≤ 1 := pow_le_one₀ (by norm_num) (by norm_num)
  have h6 : 0 ≤ 1 - η := by linarith
  grw [← h3] at h4
  --> h4 : (1 - η) * (0.3026 ^ L * |x o| ^ L + |x o| ^ L) ≤ |x o| ^ L
  have : (1 - η) * (0.3026 ^ L + 1) ≤ 1 := le_of_mul_le_mul_right (by linarith) (pow_pos h0 L)
  nlinarith only [this, hk, h5, η0]

end MD

end

section -- M.Apriori


-- The entropy per site of a torus is close to `value`.
settings
namespace MD
open Finset Problem Filter Topology

#yield
lemma dens_of {p : ℤ → Prop} [DecidablePred p] {c : ℝ} (C : ℝ)
    (h : ∀ L : ℕ, |#{x ∈ Ico (0 : ℤ) L | p x} - c * L| ≤ C) : Dens p c := by
  refine tendsto_sub_nhds_zero_iff.1 (squeeze_zero_norm' ?_ (tendsto_const_div_atTop_nhds_zero_nat C))
  --> ⊢ ∀ᶠ (n : ℕ) in atTop, ‖↑(#({x ∈ Ico 0 ↑n | p x})) / ↑n - c‖ ≤ C / ↑n
  filter_upwards [eventually_gt_atTop 0] with L hL
  --> L : ℕ;  hL : 0 < L  ⊢ ‖↑(#({x ∈ Ico 0 ↑L | p x})) / ↑L - c‖ ≤ C / ↑L
  rw [div_sub' (by positivity), norm_div, Real.norm_natCast, mul_comm]
  --> ⊢ ‖↑(#({x ∈ Ico 0 ↑L | p x})) - c * ↑L‖ / ↑L ≤ C / ↑L
  gcongr
  --> ⊢ ‖↑(#({x ∈ Ico 0 ↑L | p x})) - c * ↑L‖ ≤ C
  exact h L

#yield
lemma dens_true : Dens (fun _ => True) 1 := dens_of 0 (by simp)

#yield
lemma dens_dvd {r : ℕ} (hr : 0 < r) (c : ℤ) : Dens (fun x => (r : ℤ) ∣ c - x) (1 / r) := by
  refine dens_of 1 fun L => ?_
  --> L : ℕ  ⊢ |↑(#({x ∈ Ico 0 ↑L | ↑r ∣ c - x})) - 1 / ↑r * ↑L| ≤ 1
  have h := Int.Ico_filter_modEq_card 0 L (Int.natCast_pos.2 hr) c
  --> h : ↑(#({x ∈ Ico 0 ↑L | x ≡ c [ZMOD ↑r]})) = max (⌈(↑↑L - ↑c) / ↑↑r⌉ - ⌈(↑0 - ↑c) / ↑↑r⌉) 0
  simp only [Int.modEq_iff_dvd, Int.cast_natCast, Int.cast_zero] at h
  --> h : ↑(#({x ∈ Ico 0 ↑L | ↑r ∣ c - x})) = max (⌈(↑L - ↑c) / ↑r⌉ - ⌈(0 - ↑c) / ↑r⌉) 0
  rw [max_eq_left (sub_nonneg.2 (by gcongr; positivity))] at h
  --> h : ↑(#({x ∈ Ico 0 ↑L | ↑r ∣ c - x})) = ⌈(↑L - ↑c) / ↑r⌉ - ⌈(0 - ↑c) / ↑r⌉
  suffices |#{x ∈ Ico (0 : ℤ) L | (r : ℤ) ∣ c - x} - 1 / (r : ℚ) * L| ≤ 1 by
    --> this : |↑(#({x ∈ Ico 0 ↑L | ↑r ∣ c - x})) - 1 / ↑r * ↑L| ≤ 1
    simpa using (Rat.cast_le (K := ℝ)).2 this
  have h := congrArg (Int.cast (R := ℚ)) h
  --> h : ↑↑(#({x ∈ Ico 0 ↑L | ↑r ∣ c - x})) = ↑(⌈(↑L - ↑c) / ↑r⌉ - ⌈(0 - ↑c) / ↑r⌉)
  push_cast at h
  --> h : ↑(#({x ∈ Ico 0 ↑L | ↑r ∣ c - x})) = ↑⌈(↑L - ↑c) / ↑r⌉ - ↑⌈(0 - ↑c) / ↑r⌉
  rw [h, abs_le]
  --> ⊢ -1 ≤ ↑⌈(↑L - ↑c) / ↑r⌉ - ↑⌈(0 - ↑c) / ↑r⌉ - 1 / ↑r * ↑L ∧ ↑⌈(↑L - ↑c) / ↑r⌉ - ↑⌈(0 - ↑c) / ↑r⌉ - 1 / ↑r * ↑L ≤ 1
  constructor
  --> ⊢ -1 ≤ ↑⌈(↑L - ↑c) / ↑r⌉ - ↑⌈(0 - ↑c) / ↑r⌉ - 1 / ↑r * ↑L
  · linear_combination Int.le_ceil ((L - c : ℚ) / r) + Int.ceil_lt_add_one ((0 - c : ℚ) / r)
  --> ⊢ ↑⌈(↑L - ↑c) / ↑r⌉ - ↑⌈(0 - ↑c) / ↑r⌉ - 1 / ↑r * ↑L ≤ 1
  · linear_combination Int.le_ceil ((0 - c : ℚ) / r) + Int.ceil_lt_add_one ((L - c : ℚ) / r)

#yield
lemma dens_cube {p q r : ℤ → Prop} [DecidablePred p] [DecidablePred q] [DecidablePred r] {a b c : ℝ}
    (hp : Dens p a) (hq : Dens q b) (hr : Dens r c) (P : Site → Prop) [DecidablePred P]
    (h : ∀ v, P v ↔ p v.1 ∧ q v.2.1 ∧ r v.2.2) :
    Tendsto (fun L : ℕ => (#{v ∈ cube L | P v} : ℝ) / L ^ 3) atTop (𝓝 (a * (b * c))) := by
  refine (Tendsto.mul hp (Tendsto.mul hq hr)).congr fun L => ?_
  --> L : ℕ
  --> ⊢ ↑(#({x ∈ Ico 0 ↑L | p x})) / ↑L * (↑(#({x ∈ Ico 0 ↑L | q x})) / ↑L * (↑(#({x ∈ Ico 0 ↑L | r x})) / ↑L)) = ↑(#({v ∈ cube L | P v})) / ↑L ^ 3
  simp only [h, cube]
  --> ⊢ … = ↑(#({x ∈ Ico 0 ↑L ×ˢ Ico 0 ↑L ×ˢ Ico 0 ↑L | p x.1 ∧ q x.2.1 ∧ r x.2.2})) / ↑L ^ 3
  rw [filter_product p fun v : ℤ × ℤ => q v.1 ∧ r v.2, filter_product, card_product, card_product]
  --> ⊢ … = ↑(#(filter p (Ico 0 ↑L)) * (#(filter q (Ico 0 ↑L)) * #(filter r (Ico 0 ↑L)))) / ↑L ^ 3
  push_cast
  --> ⊢ … = ↑(#(filter p (Ico 0 ↑L))) * (↑(#(filter q (Ico 0 ↑L))) * ↑(#(filter r (Ico 0 ↑L)))) / ↑L ^ 3
  ring

#yield
lemma dens_core : Tendsto (fun L : ℕ => (#{v ∈ cube L | v ∈ core L} : ℝ) / L ^ 3) atTop (𝓝 1) := by
  have := ((tendsto_const_div_atTop_nhds_zero_nat (400 : ℝ)).const_sub 1).pow 3
  --> this : Tendsto (fun x => (1 - 400 / ↑x) ^ 3) atTop (𝓝 ((1 - 0) ^ 3))
  rw [sub_zero, one_pow] at this
  --> this : Tendsto (fun x => (1 - 400 / ↑x) ^ 3) atTop (𝓝 1)
  refine this.congr' ?_
  --> ⊢ (fun x => (1 - 400 / ↑x) ^ 3) =ᶠ[atTop] fun L => ↑(#({v ∈ cube L | v ∈ core L})) / ↑L ^ 3
  filter_upwards [eventually_ge_atTop 400] with L hL
  --> L : ℕ;  hL : 400 ≤ L  ⊢ (1 - 400 / ↑L) ^ 3 = ↑(#({v ∈ cube L | v ∈ core L})) / ↑L ^ 3
  rw [filter_mem_eq_inter, inter_eq_right.2 fun v => by simp only [core, cube, mem_product, mem_Ico]; /-> v : Site  ⊢ (200 ≤ v.1 ∧ v.1 < ↑L - 200) ∧ (200 ≤ v.2.1 ∧ v.2.1 < ↑L - 200) ∧ 200 ≤ v.2.2 ∧ v.2.2 < ↑L - 200 → (0 ≤ v.1 ∧ v.1 < ↑L) ∧ (0 ≤ v.2.1 ∧ v.2.1 < ↑L) ∧ 0 ≤ v.2.2 ∧ v.2.2 < ↑L -/ omega]
  --> ⊢ (1 - 400 / ↑L) ^ 3 = ↑(#(core L)) / ↑L ^ 3
  simp only [core, card_product, Int.card_Ico]
  --> ⊢ (1 - 400 / ↑L) ^ 3 = ↑((↑L - 200 - 200).toNat * ((↑L - 200 - 200).toNat * (↑L - 200 - 200).toNat)) / ↑L ^ 3
  rw [show ((L : ℤ) - 200 - 200).toNat = L - 400 by omega]
  --> ⊢ (1 - 400 / ↑L) ^ 3 = ↑((L - 400) * ((L - 400) * (L - 400))) / ↑L ^ 3
  push_cast [hL]
  --> ⊢ (1 - 400 / ↑L) ^ 3 = (↑L - 400) * ((↑L - 400) * (↑L - 400)) / ↑L ^ 3
  field_simp

variable {G : Type} [AddCommGroup G] [DecidableEq G] (pr : Site →+ G) {W n l : ℕ}

variable (hW : 0 < W) (hn : 200 < n) (hl : 200 < l)
  (hker : ∀ w, pr w = 0 ↔ (W : ℤ) ∣ w.1 ∧ (n : ℤ) ∣ w.2.1 ∧ (l : ℤ) ∣ w.2.2)
include hW hn hl hker

#yield
lemma site_close {L : ℕ} {S : Finset Site} {S' : Finset G} {v : Site} (hv : v ∈ S) (hv' : pr v ∈ S')
    (hS : ∀ u ∈ cube L, pr u ≠ pr v → (u ∈ S ↔ pr u ∈ S'))
    (hw : ∀ u, pr u ∈ S' → (W : ℤ) ∣ u.1 → (W : ℤ) ∣ v.1) :
    |Real.log (Pm gen S v) - Real.log (Pm (pr ∘ gen) S' (pr v))| ≤ siteErr W L v := by
  unfold siteErr
  --> ⊢ … ≤ (63 * if ↑W ∣ v.1 then 1 / 1.492 ^ (2 * W) else 0) + 1e-28 + (4 - if v ∈ core L then 4 else 0)
  set β : ℝ := if (W : ℤ) ∣ v.1 then 1 / 1.492 ^ (2 * W) else 0 with eβ
  --> ⊢ … ≤ 63 * β + 1e-28 + (4 - if v ∈ core L then 4 else 0)
  have hβ : 0 ≤ β := by positivity
  have p1 := lt_of_lt_of_le (a := 0) (by norm_num) (Pm_ge gen hv)
  --> p1 : 0 < Pm gen S v
  have p2 := lt_of_lt_of_le (a := 0) (by norm_num) (Pm_ge (pr ∘ gen) hv')
  --> p2 : 0 < Pm (⇑pr ∘ gen) S' (pr v)
  split_ifs with hc
  swap
  --> hc : v ∉ core L
  --> ⊢ |Real.log (Pm gen S v) - Real.log (Pm (⇑pr ∘ gen) S' (pr v))| ≤ 63 * β + 1e-28 + (4 - 0)
  · linarith [close_log zero_le_two p1 p2 (close_base le_rfl (Pm_ge _ hv) (Pm_le _ _ _) (Pm_ge _ hv') (Pm_le _ _ _))]
  --> hc : v ∈ core L
  --> ⊢ |Real.log (Pm gen S v) - Real.log (Pm (⇑pr ∘ gen) S' (pr v))| ≤ 63 * β + 1e-28 + (4 - 4)
  have key (lo hi hw) := corr_decay pr (W := W) (fun w hw h => by
    --> lo hi : ℤ
    --> hw✝ : 1 ≤ β * 1.492 ^ (2 * W) ∧ lo + ↑200 ≤ v.1 ∧ v.1 + ↑200 ≤ hi ∨ hi = lo + ↑W ∧ lo < v.1 ∧ v.1 < hi ∧ ∀ (u : Site), pr u ∈ S' → u.1 ≠ lo ∧ u.1 ≠ hi
    --> w : Site;  hw : Near 200 w;  h : pr w = 0  ⊢ ↑W ∣ w.1 ∧ w.2 = 0
    obtain ⟨h1, h2, h3⟩ := (hker w).1 h
    --> h1 : ↑W ∣ w.1;  h2 : ↑n ∣ w.2.1;  h3 : ↑l ∣ w.2.2
    unfold Near at hw
    --> hw : w.1.natAbs ≤ 200 ∧ w.2.1.natAbs ≤ 200 ∧ w.2.2.natAbs ≤ 200
    exact ⟨h1, Prod.ext (Int.eq_zero_of_dvd_of_natAbs_lt_natAbs h2 (by omega))
      (Int.eq_zero_of_dvd_of_natAbs_lt_natAbs h3 (by omega))⟩)
    hβ lo hi 200 le_rfl S S' v 0 0 le_rfl le_rfl hv hv' hw fun w hw _ _ _ h0 => hS _ (by
      --> lo hi : ℤ
      --> hw✝ : 1 ≤ β * 1.492 ^ (2 * W) ∧ lo + ↑200 ≤ v.1 ∧ v.1 + ↑200 ≤ hi ∨ hi = lo + ↑W ∧ lo < v.1 ∧ v.1 < hi ∧ ∀ (u : Site), pr u ∈ S' → u.1 ≠ lo ∧ u.1 ≠ hi
      --> w : Site;  hw : Near 200 w;  x✝² : lo ≤ v.1 + w.1;  x✝¹ : v.1 + w.1 ≤ hi
      --> x✝ : 0 * tilt w + 0 * tilt (-w) < 1;  h0 : pr w ≠ 0  ⊢ v + w ∈ cube L
      simp only [core, cube, mem_product, mem_Ico, Near, Prod.fst_add, Prod.snd_add] at hc hw ⊢
      --> hw : w.1.natAbs ≤ 200 ∧ w.2.1.natAbs ≤ 200 ∧ w.2.2.natAbs ≤ 200
      --> hc : (200 ≤ v.1 ∧ v.1 < ↑L - 200) ∧ (200 ≤ v.2.1 ∧ v.2.1 < ↑L - 200) ∧ 200 ≤ v.2.2 ∧ v.2.2 < ↑L - 200
      --> ⊢ (0 ≤ v.1 + w.1 ∧ v.1 + w.1 < ↑L) ∧ (0 ≤ v.2.1 + w.2.1 ∧ v.2.1 + w.2.1 < ↑L) ∧ 0 ≤ v.2.2 + w.2.2 ∧ v.2.2 + w.2.2 < ↑L
      omega) (by simpa using h0)
  --> key : ∀ (lo hi : ℤ), (1 ≤ β * 1.492 ^ (2 * W) ∧ lo + ↑200 ≤ v.1 ∧ v.1 + ↑200 ≤ hi ∨ hi = lo + ↑W ∧ lo < v.1 ∧ v.1 < hi ∧ ∀ (u : Site), pr u ∈ S' → u.1 ≠ lo ∧ u.1 ≠ hi) → Close (4.5 * (0 + 0 + 7 * β) + 2 / 1.4 ^ 200) (Pm gen S v) (Pm (⇑pr ∘ gen) S' (pr v))
  refine (close_log (e := 4.5 * (0 + 0 + 7 * β) + 2 / 1.4 ^ 200) (by positivity) p1 p2 ?_).trans
    (by norm_num; linarith)
  --> ⊢ Close (4.5 * (0 + 0 + 7 * β) + 2 / 1.4 ^ 200) (Pm gen S v) (Pm (⇑pr ∘ gen) S' (pr v))
  by_cases hd : (W : ℤ) ∣ v.1
  --> hd : ↑W ∣ v.1
  · exact key (v.1 - 200) (v.1 + 200) (.inl ⟨by rw [eβ, if_pos hd, one_div_mul_cancel (by positivity)], by omega⟩)
  --> hd : ¬↑W ∣ v.1
  · have h1 := Int.emod_lt_of_pos v.1 (Int.natCast_pos.2 hW)
    --> h1 : v.1 % ↑W < ↑W
    have h2 := (Int.emod_pos_of_not_dvd hd).resolve_left (by omega)
    --> h2 : 0 < v.1 % ↑W
    have h3 : (W : ℤ) ∣ v.1 - v.1 % W := Int.dvd_self_sub_emod
    refine key (v.1 - v.1 % W) _ (.inr ⟨rfl, by omega, by omega, fun u hu => ?_⟩)
    --> u : Site;  hu : pr u ∈ S'  ⊢ u.1 ≠ v.1 - v.1 % ↑W ∧ u.1 ≠ v.1 - v.1 % ↑W + ↑W
    constructor <;> intro e <;> exact hd (hw u hu (by simp [e, h3]))

#yield
lemma fibre_close {L : ℕ} {S' : Finset G} {g : G} (hg : g ∈ S')
    (hw : ∀ v, pr v = g → ∀ u, pr u ∈ S' → (W : ℤ) ∣ u.1 → (W : ℤ) ∣ v.1) (F : Finset Site)
    (hF : ∀ v ∈ F, pr v = g) :
    |Real.log (Zm gen (F ∪ lift pr L (S'.erase g))) - Real.log (Zm gen (lift pr L (S'.erase g))) +
      #F * Real.log (Pm (pr ∘ gen) S' g)| ≤ ∑ v ∈ F, siteErr W L v := by
  induction F using Finset.induction with
  --> hF : ∀ v ∈ ∅, pr v = g
  --> ⊢ |Real.log (Zm gen (∅ ∪ lift pr L (S'.erase g))) - … + ↑(#∅) * Real.log (Pm (⇑pr ∘ gen) S' g)| ≤ ∑ v ∈ ∅, siteErr W L v
  | empty => simp
  | insert v F hv ih =>
    --> v : Site;  hv : v ∉ F
    --> ih : (∀ v ∈ F, pr v = g) → |Real.log (Zm gen (F ∪ lift pr L (S'.erase g))) - Real.log (Zm gen (lift pr L (S'.erase g))) + ↑(#F) * Real.log (Pm (⇑pr ∘ gen) S' g)| ≤ ∑ v ∈ F, siteErr W L v
    --> hF : ∀ v_1 ∈ insert v F, pr v_1 = g
    --> ⊢ |Real.log (Zm gen (insert v F ∪ lift pr L (S'.erase g))) - … + ↑(#(insert v F)) * Real.log (Pm (⇑pr ∘ gen) S' g)| ≤ ∑ v ∈ insert v F, siteErr W L v
    obtain ⟨rfl, hF⟩ := forall_mem_insert _ _ _ |>.1 hF
    --> hg : pr v ∈ S';  hw : ∀ (v_1 : Site), pr v_1 = pr v → ∀ (u : Site), pr u ∈ S' → ↑W ∣ u.1 → ↑W ∣ v_1.1
    --> ih : (∀ v_1 ∈ F, pr v_1 = pr v) → |Real.log (Zm gen (F ∪ lift pr L (S'.erase (pr v)))) - Real.log (Zm gen (lift pr L (S'.erase (pr v)))) + ↑(#F) * Real.log (Pm (⇑pr ∘ gen) S' (pr v))| ≤ ∑ v ∈ F, siteErr W L v
    --> hF✝ : ∀ v_1 ∈ insert v F, pr v_1 = pr v;  hF : ∀ x ∈ F, pr x = pr v
    --> ⊢ |Real.log (Zm gen (insert v F ∪ lift pr L (S'.erase (pr v)))) - Real.log (Zm gen (lift pr L (S'.erase (pr v)))) + ↑(#(insert v F)) * Real.log (Pm (⇑pr ∘ gen) S' (pr v))| ≤ ∑ v ∈ insert v F, siteErr W L v
    have h1 := site_close pr hW hn hl hker (L := L) (mem_insert_self v (F ∪ lift pr L (S'.erase (pr v)))) hg
      (fun u h1 h2 => by simp [lift, h1, h2, mt (hF u) h2, ne_of_apply_ne _ h2]) (hw v rfl)
    --> h1 : |Real.log (Pm gen (insert v (F ∪ lift pr L (S'.erase (pr v)))) v) - Real.log (Pm (⇑pr ∘ gen) S' (pr v))| ≤ siteErr W L v
    rw [Pm, if_pos (mem_insert_self _ _), erase_insert (by simp [lift, hv]),
      Real.log_div (Zm_pos _ _).ne' (Zm_pos _ _).ne'] at h1
    --> h1 : |Real.log (Zm gen (F ∪ lift pr L (S'.erase (pr v)))) - Real.log (Zm gen …) - Real.log (Pm (⇑pr ∘ gen) S' (pr v))| ≤ siteErr W L v
    have h2 := ih hF
    --> h2 : |Real.log (Zm gen (F ∪ lift pr L (S'.erase (pr v)))) - Real.log (Zm gen (lift pr L (S'.erase (pr v)))) + ↑(#F) * Real.log (Pm (⇑pr ∘ gen) S' (pr v))| ≤ ∑ v ∈ F, siteErr W L v
    rw [sum_insert hv, card_insert_of_notMem hv, insert_union, Nat.cast_succ]
    --> ⊢ |Real.log (Zm gen (insert v (F ∪ lift pr L (S'.erase (pr v))))) - … + (↑(#F) + 1) * Real.log (Pm (⇑pr ∘ gen) S' (pr v))| ≤ siteErr W L v + ∑ x ∈ F, siteErr W L x
    rw [abs_le] at *
    --> ih : (∀ v_1 ∈ F, pr v_1 = pr v) → -∑ v ∈ F, siteErr W L v ≤ … ∧ Real.log (Zm gen (F ∪ lift pr L (S'.erase (pr v)))) - Real.log (Zm gen (lift pr L (S'.erase (pr v)))) + ↑(#F) * Real.log (Pm (⇑pr ∘ gen) S' (pr v)) ≤ ∑ v ∈ F, siteErr W L v
    --> h1 : -siteErr W L v ≤ … ∧ Real.log (Zm gen (F ∪ lift pr L (S'.erase (pr v)))) - Real.log (Zm gen (insert v (F ∪ lift pr L (S'.erase (pr v))))) - Real.log (Pm (⇑pr ∘ gen) S' (pr v)) ≤ siteErr W L v
    --> h2 : -∑ v ∈ F, siteErr W L v ≤ … ∧ Real.log (Zm gen (F ∪ lift pr L (S'.erase (pr v)))) - Real.log (Zm gen (lift pr L (S'.erase (pr v)))) + ↑(#F) * Real.log (Pm (⇑pr ∘ gen) S' (pr v)) ≤ ∑ v ∈ F, siteErr W L v
    --> ⊢ -(siteErr W L v + ∑ x ∈ F, siteErr W L x) ≤ … ∧ Real.log (Zm gen (insert v (F ∪ lift pr L (S'.erase (pr v))))) - Real.log (Zm gen (lift pr L (S'.erase (pr v)))) + (↑(#F) + 1) * Real.log (Pm (⇑pr ∘ gen) S' (pr v)) ≤ …
    constructor <;> linarith [h1.1, h1.2, h2.1, h2.2]

#yield
lemma lift_close (L : ℕ) (k : ℝ) (S' : Finset G) :
    |Real.log (Zm gen (lift pr L S')) - k * Real.log (Zm (pr ∘ gen) S')| ≤
      ∑ g ∈ S', (∑ v ∈ cube L with pr v = g, siteErr W L v + |#{v ∈ cube L | pr v = g} - k| * 8) := by
  induction S' using Finset.strongInduction with
  | H S' ih =>
  --> ih : ∀ t ⊂ S', |Real.log (Zm gen (lift pr L t)) - k * Real.log (Zm (⇑pr ∘ gen) t)| ≤ ∑ g ∈ t, (∑ v ∈ cube L with pr v = g, siteErr W L v + |↑(#({v ∈ cube L | pr v = g})) - k| * 8)
  rcases S'.eq_empty_or_nonempty with rfl | ⟨g0, h0⟩
  --> ih : ∀ t ⊂ ∅, |Real.log (Zm gen (lift pr L t)) - k * Real.log (Zm (⇑pr ∘ gen) t)| ≤ ∑ g ∈ t, (∑ v ∈ cube L with pr v = g, siteErr W L v + |↑(#({v ∈ cube L | pr v = g})) - k| * 8)
  --> ⊢ |Real.log (Zm gen (lift pr L ∅)) - k * Real.log (Zm (⇑pr ∘ gen) ∅)| ≤ ∑ g ∈ ∅, …
  · simp [lift, Zm_empty]
  --> g0 : G;  h0 : g0 ∈ S'
  obtain ⟨g, hg, hw⟩ : ∃ g ∈ S', ∀ v, pr v = g → ∀ u, pr u ∈ S' → (W : ℤ) ∣ u.1 → (W : ℤ) ∣ v.1 := by
    by_cases h : ∃ u, pr u ∈ S' ∧ (W : ℤ) ∣ u.1
    --> h : ∃ u, pr u ∈ S' ∧ ↑W ∣ u.1
    · obtain ⟨u, h1, h2⟩ := h
      --> u : Site;  h1 : pr u ∈ S';  h2 : ↑W ∣ u.1
      exact ⟨_, h1, fun v hv _ _ _ => (dvd_sub_left h2).1 ((hker (v - u)).1 (by simp [hv])).1⟩
    --> h : ¬∃ u, pr u ∈ S' ∧ ↑W ∣ u.1
    · exact ⟨g0, h0, fun v _ u h1 h2 => (h ⟨u, h1, h2⟩).elim⟩
  have h1 := ih _ (erase_ssubset hg)
  --> h1 : |Real.log (Zm gen (lift pr L (S'.erase g))) - k * Real.log (Zm (⇑pr ∘ gen) (S'.erase g))| ≤ ∑ g ∈ S'.erase g, (∑ v ∈ cube L with pr v = g, siteErr W L v + |↑(#({v ∈ cube L | pr v = g})) - k| * 8)
  have h2 := fibre_close pr hW hn hl hker (L := L) hg hw {v ∈ cube L | pr v = g} fun v h => (mem_filter.1 h).2
  --> h2 : |Real.log (Zm gen ({v ∈ cube L | pr v = g} ∪ lift pr L (S'.erase g))) - Real.log (Zm gen (lift pr L (S'.erase g))) + ↑(#({v ∈ cube L | pr v = g})) * Real.log (Pm (⇑pr ∘ gen) S' g)| ≤ ∑ v ∈ cube L with pr v = g, siteErr W L v
  rw [show {v ∈ cube L | pr v = g} ∪ lift pr L (S'.erase g) = lift pr L S' by
    ext v; by_cases h : pr v = g <;> simp [lift, h, hg]] at h2
  --> h2 : |Real.log (Zm gen (lift pr L S')) - … + …| ≤ …
  have h3 : |(#{v ∈ cube L | pr v = g} - k) * Real.log (Pm (pr ∘ gen) S' g)| ≤
      |#{v ∈ cube L | pr v = g} - k| * 8 := by
    rw [abs_mul, abs_of_nonpos (Real.log_nonpos (Pm_nonneg _ _ _) (Pm_le _ _ _))]
    --> ⊢ |↑(#({v ∈ cube L | pr v = g})) - k| * -Real.log (Pm (⇑pr ∘ gen) S' g) ≤ …
    grw [← Pm_ge _ hg, ← Real.one_sub_inv_le_log_of_pos] <;> norm_num
  rw [Pm, if_pos hg, Real.log_div (Zm_pos _ _).ne' (Zm_pos _ _).ne'] at h2 h3
  --> h2 : |… + ↑(#({v ∈ cube L | pr v = g})) * (Real.log (Zm (⇑pr ∘ gen) (S'.erase g)) - Real.log (Zm (⇑pr ∘ gen) S'))| ≤ …
  --> h3 : |(↑(#({v ∈ cube L | pr v = g})) - k) * (Real.log (Zm (⇑pr ∘ gen) (S'.erase g)) - Real.log (Zm (⇑pr ∘ gen) S'))| ≤ …
  rw [← add_sum_erase _ _ hg]
  --> ⊢ … ≤ … + … + ∑ x ∈ S'.erase g, (∑ v ∈ cube L with pr v = x, siteErr W L v + |↑(#({v ∈ cube L | pr v = x})) - k| * 8)
  rw [abs_le] at *
  --> h1 : -… ≤ Real.log (Zm gen (lift pr L (S'.erase g))) - k * Real.log (Zm (⇑pr ∘ gen) (S'.erase g)) ∧ Real.log (Zm gen (lift pr L (S'.erase g))) - k * Real.log (Zm (⇑pr ∘ gen) (S'.erase g)) ≤ ∑ g ∈ S'.erase g, (∑ v ∈ cube L with pr v = g, siteErr W L v + |↑(#({v ∈ cube L | pr v = g})) - k| * 8)
  --> h2 : -… ≤ Real.log (Zm gen (lift pr L S')) - Real.log (Zm gen (lift pr L (S'.erase g))) + ↑(#({v ∈ cube L | pr v = g})) * (Real.log (Zm (⇑pr ∘ gen) (S'.erase g)) - Real.log (Zm (⇑pr ∘ gen) S')) ∧ Real.log (Zm gen (lift pr L S')) - Real.log (Zm gen (lift pr L (S'.erase g))) + ↑(#({v ∈ cube L | pr v = g})) * (Real.log (Zm (⇑pr ∘ gen) (S'.erase g)) - Real.log (Zm (⇑pr ∘ gen) S')) ≤ ∑ v ∈ cube L with pr v = g, siteErr W L v
  --> h3 : -(|↑(#({v ∈ cube L | pr v = g})) - k| * 8) ≤ … ∧ (↑(#({v ∈ cube L | pr v = g})) - k) * (Real.log (Zm (⇑pr ∘ gen) (S'.erase g)) - Real.log (Zm (⇑pr ∘ gen) S')) ≤ …
  --> ⊢ -(… + …) ≤ Real.log (Zm gen (lift pr L S')) - k * Real.log (Zm (⇑pr ∘ gen) S') ∧ Real.log (Zm gen (lift pr L S')) - k * Real.log (Zm (⇑pr ∘ gen) S') ≤ ∑ v ∈ cube L with pr v = g, siteErr W L v + |↑(#({v ∈ cube L | pr v = g})) - k| * 8 + ∑ x ∈ S'.erase g, (∑ v ∈ cube L with pr v = x, siteErr W L v + |↑(#({v ∈ cube L | pr v = x})) - k| * 8)
  constructor <;> linarith [h1.1, h1.2, h2.1, h2.2, h3.1, h3.2]

#yield
theorem apriori [Fintype G] (hs : Function.Surjective pr) :
    |value - Real.log (Zm (pr ∘ gen) univ) / (W * n * l)| ≤ 63 / (W * 1.492 ^ (2 * W)) + 1e-28 := by
  set x := Real.log (Zm (pr ∘ gen) univ) / (W * n * l)
  --> ⊢ |value - x| ≤ 63 / (↑W * 1.492 ^ (2 * W)) + 1e-28
  let e (L : ℕ) : ℝ := (∑ v ∈ cube L, siteErr W L v) / L ^ 3 +
    ∑ g, |(#{v ∈ cube L | pr v = g} : ℝ) / L ^ 3 - 1 / W * (1 / n * (1 / l))| * 8
  have h1 : ∀ᶠ L : ℕ in atTop, |Real.log (count L) / (L : ℝ) ^ 3 - x| ≤ e L := by
    filter_upwards [eventually_gt_atTop 0] with L hL
    --> L : ℕ;  hL : 0 < L
    have h := lift_close pr hW hn hl hker L (L ^ 3 * (1 / W * (1 / n * (1 / l)))) univ
    --> h : |Real.log (Zm gen (lift pr L univ)) - ↑L ^ 3 * (1 / ↑W * (1 / ↑n * (1 / ↑l))) * Real.log (Zm (⇑pr ∘ gen) univ)| ≤ ∑ g, (∑ v ∈ cube L with pr v = g, siteErr W L v + |↑(#({v ∈ cube L | pr v = g})) - ↑L ^ 3 * (1 / ↑W * (1 / ↑n * (1 / ↑l)))| * 8)
    have hp : (0 : ℝ) < L ^ 3 := by positivity
    rw [sum_add_distrib, sum_fiberwise, lift, filter_true_of_mem (by simp), ← count_eq] at h
    --> h : |Real.log ↑(count L) - …| ≤ ∑ i ∈ cube L, siteErr W L i + ∑ x, |↑(#({v ∈ cube L | pr v = x})) - …| * 8
    simp only [e, div_sub' hp.ne', abs_div, abs_of_pos hp, div_mul_eq_mul_div _ _ (8 : ℝ), ← sum_div, ← add_div]
    --> ⊢ |Real.log ↑(count L) - ↑L ^ 3 * x| / ↑L ^ 3 ≤ (∑ v ∈ cube L, siteErr W L v + ∑ i, |↑(#({v ∈ cube L | pr v = i})) - ↑L ^ 3 * (1 / ↑W * (1 / ↑n * (1 / ↑l)))| * 8) / ↑L ^ 3
    grw [← h]
    --> ⊢ … ≤ |Real.log ↑(count L) - … * Real.log (Zm (⇑pr ∘ gen) univ)| / ↑L ^ 3
    apply le_of_eq
    --> ⊢ |Real.log ↑(count L) - ↑L ^ 3 * x| / ↑L ^ 3 = |Real.log ↑(count L) - ↑L ^ 3 * (1 / ↑W * (1 / ↑n * (1 / ↑l))) * Real.log (Zm (⇑pr ∘ gen) univ)| / ↑L ^ 3
    congr 3
    --> ⊢ ↑L ^ 3 * x = ↑L ^ 3 * (1 / ↑W * (1 / ↑n * (1 / ↑l))) * Real.log (Zm (⇑pr ∘ gen) univ)
    ring
  have h2 : Tendsto e atTop (𝓝 (63 / (W * 1.492 ^ (2 * W)) + 1e-28)) := by
    have a (g : G) : Tendsto (fun L : ℕ => (#{v ∈ cube L | pr v = g} : ℝ) / L ^ 3) atTop
        (𝓝 (1 / W * (1 / n * (1 / l)))) := by
      obtain ⟨u, rfl⟩ := hs g
      --> u : Site
      --> ⊢ Tendsto (fun L => ↑(#({v ∈ cube L | pr v = pr u})) / ↑L ^ 3) atTop (𝓝 (1 / ↑W * (1 / ↑n * (1 / ↑l))))
      refine dens_cube (dens_dvd hW u.1) (dens_dvd (by omega) u.2.1) (dens_dvd (by omega) u.2.2) _ fun v => ?_
      --> v : Site  ⊢ pr v = pr u ↔ ↑W ∣ u.1 - v.1 ∧ ↑n ∣ u.2.1 - v.2.1 ∧ ↑l ∣ u.2.2 - v.2.2
      rw [eq_comm, ← sub_eq_zero, ← map_sub, hker]
      --> ⊢ ↑W ∣ (u - v).1 ∧ ↑n ∣ (u - v).2.1 ∧ ↑l ∣ (u - v).2.2 ↔ …
      rfl
    have b := dens_cube (dens_dvd hW 0) dens_true dens_true (fun v => (W : ℤ) ∣ v.1) (by simp)
    --> b : Tendsto (fun L => ↑(#({v ∈ cube L | ↑W ∣ v.1})) / ↑L ^ 3) atTop (𝓝 (1 / ↑W * (1 * 1)))
    have c := dens_cube dens_true dens_true dens_true (fun _ => True) (by simp)
    --> c : Tendsto (fun L => ↑(#({v ∈ cube L | True})) / ↑L ^ 3) atTop (𝓝 (1 * (1 * 1)))
    convert (((b.const_mul (63 / 1.492 ^ (2 * W))).add (c.const_mul (4 + 1e-28))).sub (dens_core.const_mul 4)).add
      (tendsto_finset_sum univ fun g _ => ((a g).sub_const (1 / W * (1 / n * (1 / l)) : ℝ)).abs.mul_const 8) using 2
    --> ⊢ e x✝ = 63 / 1.492 ^ (2 * W) * (↑(#({v ∈ cube x✝ | ↑W ∣ v.1})) / ↑x✝ ^ 3) + (4 + 1e-28) * (↑(#({v ∈ cube x✝ | True})) / ↑x✝ ^ 3) - 4 * (↑(#({v ∈ cube x✝ | v ∈ core x✝})) / ↑x✝ ^ 3) + ∑ c, |↑(#({v ∈ cube x✝ | pr v = c})) / ↑x✝ ^ 3 - 1 / ↑W * (1 / ↑n * (1 / ↑l))| * 8
    · simp only [e, siteErr, sum_add_distrib, sum_sub_distrib, ← mul_sum, ← sum_filter, sum_const, nsmul_eq_mul,
        filter_true]
      --> ⊢ (63 * (↑(#({a ∈ cube x✝ | ↑W ∣ a.1})) * (1 / 1.492 ^ (2 * W))) + ↑(#(cube x✝)) * 1e-28 + (↑(#(cube x✝)) * 4 - ↑(#({a ∈ cube x✝ | a ∈ core x✝})) * 4)) / ↑x✝ ^ 3 + ∑ g, |↑(#({v ∈ cube x✝ | pr v = g})) / ↑x✝ ^ 3 - 1 / ↑W * (1 / ↑n * (1 / ↑l))| * 8 = 63 / 1.492 ^ (2 * W) * (↑(#({a ∈ cube x✝ | ↑W ∣ a.1})) / ↑x✝ ^ 3) + (4 + 1e-28) * (↑(#(cube x✝)) / ↑x✝ ^ 3) - 4 * (↑(#({a ∈ cube x✝ | a ∈ core x✝})) / ↑x✝ ^ 3) + …
      congr 1
      --> ⊢ (63 * (↑(#({a ∈ cube x✝ | ↑W ∣ a.1})) * (1 / 1.492 ^ (2 * W))) + ↑(#(cube x✝)) * 1e-28 + (↑(#(cube x✝)) * 4 - ↑(#({a ∈ cube x✝ | a ∈ core x✝})) * 4)) / ↑x✝ ^ 3 = 63 / 1.492 ^ (2 * W) * (↑(#({a ∈ cube x✝ | ↑W ∣ a.1})) / ↑x✝ ^ 3) + (4 + 1e-28) * (↑(#(cube x✝)) / ↑x✝ ^ 3) - 4 * (↑(#({a ∈ cube x✝ | a ∈ core x✝})) / ↑x✝ ^ 3)
      ring
    --> ⊢ 63 / (↑W * 1.492 ^ (2 * W)) + 1e-28 = 63 / 1.492 ^ (2 * W) * (1 / ↑W * (1 * 1)) + (4 + 1e-28) * (1 * (1 * 1)) - 4 * 1 + ∑ c, |1 / ↑W * (1 / ↑n * (1 / ↑l)) - 1 / ↑W * (1 / ↑n * (1 / ↑l))| * 8
    · simp only [sub_self, abs_zero, zero_mul, sum_const_zero]
      --> ⊢ 63 / (↑W * 1.492 ^ (2 * W)) + 1e-28 = … + 0
      generalize (1.492 : ℝ) ^ (2 * W) = y
      --> y : ℝ
      --> ⊢ 63 / (↑W * y) + 1e-28 = 63 / y * (1 / ↑W * (1 * 1)) + (4 + 1e-28) * (1 * (1 * 1)) - 4 * 1 + 0
      ring
  have up := h2.const_add x
  --> up : Tendsto (fun x_1 => x + e x_1) atTop (𝓝 (x + (63 / (↑W * 1.492 ^ (2 * W)) + 1e-28)))
  have dn := h2.const_sub x
  --> dn : Tendsto (fun x_1 => x - e x_1) atTop (𝓝 (x - (63 / (↑W * 1.492 ^ (2 * W)) + 1e-28)))
  have u1 : ∀ᶠ L : ℕ in atTop, Real.log (count L) / (L : ℝ) ^ 3 ≤ x + e L :=
    h1.mono fun L h => by linarith [(abs_le.1 h).2]
  have d1 : ∀ᶠ L : ℕ in atTop, x - e L ≤ Real.log (count L) / (L : ℝ) ^ 3 :=
    h1.mono fun L h => by linarith [(abs_le.1 h).1]
  have u2 : value ≤ _ := (limsup_le_limsup u1 (dn.isBoundedUnder_ge.mono_ge d1).isCoboundedUnder_le
    up.isBoundedUnder_le).trans_eq up.limsup_eq
  --> u2 : value ≤ x + (63 / (↑W * 1.492 ^ (2 * W)) + 1e-28)
  have d2 : _ ≤ value := dn.limsup_eq.ge.trans
    (limsup_le_limsup d1 dn.isCoboundedUnder_le (up.isBoundedUnder_le.mono_le u1))
  --> d2 : x - (63 / (↑W * 1.492 ^ (2 * W)) + 1e-28) ≤ value
  exact abs_le.2 ⟨by linarith, by linarith⟩

end MD

end

section -- M.Temple




-- Temple's inequality, and the bounds on `value` that it gives.
settings
namespace MD
open Finset Matrix Problem

#yield
lemma fin_hom (n : ℕ) [NeZero n] : ∃ f : ℤ →+ Fin n, f 1 = 1 ∧ (∀ a, ∃ x, f x = a) ∧ ∀ x, f x = 0 ↔ (n : ℤ) ∣ x := by
  obtain ⟨n, rfl⟩ := Nat.exists_eq_add_one_of_ne_zero (NeZero.ne n)
  --> ⊢ ∃ f, f 1 = 1 ∧ (∀ (a : Fin (n + 1)), ∃ x, f x = a) ∧ ∀ (x : ℤ), f x = 0 ↔ ↑(n + 1) ∣ x
  exact ⟨Int.castAddHom (ZMod (n + 1)), Int.cast_one (R := ZMod (n + 1)), ZMod.intCast_surjective (n := n + 1),
    fun x => ZMod.intCast_zmod_eq_zero_iff_dvd x (n + 1)⟩

variable (W n : ℕ) [NeZero W] [NeZero n]

#yield
lemma value_trace (l : ℕ) (hn : 200 < n) (hl : 200 < l) :
    |value - Real.log (layerT W n ^ l).trace / (W * n * l)| ≤ 63 / (W * 1.492 ^ (2 * W)) + 1e-28 := by
  have : NeZero l := ⟨by omega⟩
  obtain ⟨f, f1, f2, f3⟩ := fin_hom W
  --> f : ℤ →+ Fin W;  f1 : f 1 = 1;  f2 : ∀ (a : Fin W), ∃ x, f x = a;  f3 : ∀ (x : ℤ), f x = 0 ↔ ↑W ∣ x
  obtain ⟨g, g1, g2, g3⟩ := fin_hom n
  --> g : ℤ →+ Fin n;  g1 : g 1 = 1;  g2 : ∀ (a : Fin n), ∃ x, g x = a;  g3 : ∀ (x : ℤ), g x = 0 ↔ ↑n ∣ x
  obtain ⟨h, h1, h2, h3⟩ := fin_hom l
  --> h : ℤ →+ Fin l;  h1 : h 1 = 1;  h2 : ∀ (a : Fin l), ∃ x, h x = a;  h3 : ∀ (x : ℤ), h x = 0 ↔ ↑l ∣ x
  let pr : Site →+ (Fin n × Fin W) × Fin l := .mk' (fun v => ((-g v.2.1, f v.1), h v.2.2)) (by simp [add_comm])
  have e : pr ∘ gen = gens (0, 1) (1, 0) l := by
    funext k
    --> k : Fin 4  ⊢ (⇑pr ∘ gen) k = gens (0, 1) (1, 0) l k
    fin_cases k <;> simp [pr, gen, gens, f1, g1, h1]
  have t := trace_layer (Γ := Fin n × Fin W) (0, 1) (1, 0) l 0
  --> t : (cyc fun z => layerC (0, 1) (1, 0) (0 z)) = Zm ![((0, 1), 0), (-(1, 0), 0), ((0, 1) - (1, 0), 0), (0, 1)] {p | 0 p.2 p.1 = 0}
  simp only [Pi.zero_apply, cyc_const, filter_true] at t
  --> t : (layerC (0, 1) (1, 0) 0 ^ l).trace = Zm ![((0, 1), 0), (-(1, 0), 0), ((0, 1) - (1, 0), 0), (0, 1)] univ
  have := apriori pr (NeZero.pos W) hn hl (fun w => by simp [pr, f3, g3, h3]; tauto) fun ⟨⟨b, a⟩, c⟩ => by
    --> x✝ : (Fin n × Fin W) × Fin l;  b : Fin n;  a : Fin W;  c : Fin l  ⊢ ∃ a_1, pr a_1 = ((b, a), c)
    obtain ⟨x, rfl⟩ := f2 a
    --> x : ℤ  ⊢ ∃ a, pr a = ((b, f x), c)
    obtain ⟨y, hy⟩ := g2 (-b)
    --> y : ℤ;  hy : g y = -b
    obtain ⟨z, rfl⟩ := h2 c
    --> z : ℤ  ⊢ ∃ a, pr a = ((b, f x), h z)
    exact ⟨(x, y, z), by simp [pr, hy]⟩
  --> this : |value - Real.log (Zm (⇑pr ∘ gen) univ) / (↑W * ↑n * ↑l)| ≤ 63 / (↑W * 1.492 ^ (2 * W)) + 1e-28
  rwa [e, gens, ← t] at this

#yield
lemma gens_inj (hW : 3 ≤ W) (hn : 3 ≤ n) (l) : (dir (gens (Γ := Fin n × Fin W) (0, 1) (1, 0) (l + 3))).Injective := by
  have this (n) [NeZero n] (h : 3 ≤ n) : ∃ f : Fin n → ℤ, f 0 = 0 ∧ f 1 = 1 ∧ f (-1) = -1 := by
    obtain ⟨n, rfl⟩ := Nat.exists_eq_add_of_le' h
    --> h : 3 ≤ n + 3
    exact ⟨fun x => if x.1 < 2 then x else -1, rfl, by simp, by simp⟩
  obtain ⟨⟨f, a⟩, ⟨g, b⟩, h, c⟩ := And.intro (this W hW) (And.intro (this n hn) (this (l + 3) (by omega)))
  --> f : Fin W → ℤ;  a : f 0 = 0 ∧ f 1 = 1 ∧ f (-1) = -1;  g : Fin n → ℤ
  --> b : g 0 = 0 ∧ g 1 = 1 ∧ g (-1) = -1;  h : Fin (l + 3) → ℤ;  c : h 0 = 0 ∧ h 1 = 1 ∧ h (-1) = -1
  refine .of_comp (f := fun p => (f p.1.2, -g p.1.1, h p.2)) ?_
  --> ⊢ Function.Injective ((fun p => (f p.1.2, -g p.1.1, h p.2)) ∘ dir (gens (0, 1) (1, 0) (l + 3)))
  convert show (dir gen).Injective by decide
  --> ⊢ (fun p => (f p.1.2, -g p.1.1, h p.2)) ∘ dir (gens (0, 1) (1, 0) (l + 3)) = dir gen
  funext ⟨k, s⟩
  --> k : Fin 4;  s : Bool
  --> ⊢ ((fun p => (f p.1.2, -g p.1.1, h p.2)) ∘ dir (gens (0, 1) (1, 0) (l + 3))) (k, s) = dir gen (k, s)
  cases s <;> fin_cases k <;> simp [dir, gens, gen, a, b, c]

#yield
/-- What the moments say about the top eigenvalue `x`. -/
theorem temple (hW : 3 ≤ W) (hn : 200 < n) {ψ : (Fin n × Fin W → Fin 2) → ℝ} {m : ℕ → ℝ}
    (hm : ∀ j : ℕ, ψ ⬝ᵥ layerT W n ^ j *ᵥ ψ = m j) : ∃ x : ℝ, 0 ≤ x ∧
    (0 < x → |value - Real.log x / (W * n)| ≤ 63 / (W * 1.492 ^ (2 * W)) + 1e-27) ∧
    x ^ 6 ≤ (layerT W n ^ 6).trace ∧ 0 ≤ m 0 ∧ m 1 ≤ x * m 0 ∧ (0.3026 * x * m 0 < m 1 →
      1.3026 * x * m 1 ≤ m 2 + 0.3026 * x ^ 2 * m 0 ∧ m 2 ≤ 0.6974 * x * m 1 + 0.3026 * x ^ 2 * m 0) := by
  obtain ⟨x, u, -, ht, hw⟩ := spectral (layer_symm (Γ := Fin n × Fin W) (0, 1) (1, 0))
  --> x : (Fin n × Fin W → Fin 2) → ℝ;  u : (Fin n × Fin W → Fin 2) → (Fin n × Fin W → Fin 2) → ℝ
  --> ht : ∀ (j : ℕ), (layer (0, 1) (1, 0) ^ j).trace = ∑ i, x i ^ j
  --> hw : ∀ (ψ : (Fin n × Fin W → Fin 2) → ℝ) (j : ℕ), ψ ⬝ᵥ layer (0, 1) (1, 0) ^ j *ᵥ ψ = ∑ i, (u i ⬝ᵥ ψ) ^ 2 * x i ^ j
  obtain ⟨o, ho⟩ := layer_gap _ _ (gens_inj W n hW (by omega)) x ht
  --> o : Fin n × Fin W → Fin 2;  ho : ∀ (i : Fin n × Fin W → Fin 2), i ≠ o → |x i| ≤ 0.3026 * |x o|
  have key (a b c) (h : ∀ i, 0 ≤ a * x i ^ 2 + b * x i + c) : 0 ≤ a * m 2 + b * m 1 + c * m 0 := by
    simp only [← hm, hw, mul_sum, ← sum_add_distrib]
    --> ⊢ 0 ≤ ∑ x_1, (a * ((u x_1 ⬝ᵥ ψ) ^ 2 * x x_1 ^ 2) + b * ((u x_1 ⬝ᵥ ψ) ^ 2 * x x_1 ^ 1) + c * ((u x_1 ⬝ᵥ ψ) ^ 2 * x x_1 ^ 0))
    exact sum_nonneg fun i _ => by linear_combination (u i ⬝ᵥ ψ) ^ 2 * h i
  have x0 := abs_nonneg (x o)
  --> x0 : 0 ≤ |x o|
  have hle (i) : |x i| ≤ |x o| := by
    by_cases e : i = o
    --> e : i = o
    · rw [e]
    --> e : ¬i = o
    · linarith [ho i e]
  have dn {l} (h : Even l) : |x o| ^ l ≤ (layerT W n ^ l).trace := by
    rw [ht, h.pow_abs]
    --> ⊢ x o ^ l ≤ ∑ i, x i ^ l
    exact single_le_sum (f := (x · ^ l)) (fun _ _ => h.pow_nonneg _) (mem_univ o)
  refine ⟨|x o|, x0, fun hp => ?_, dn (by decide), by simpa using key 0 0 1, ?_, fun h => ?_⟩
  --> hp : 0 < |x o|  ⊢ |value - Real.log |x o| / (↑W * ↑n)| ≤ 63 / (↑W * 1.492 ^ (2 * W)) + 1e-27
  · have W0 := NeZero.pos W
    --> W0 : 0 < W
    obtain ⟨k, hk⟩ := exists_nat_ge (Real.log (Fintype.card (Fin n × Fin W → Fin 2)) / (1e-28 * (W * n)))
    --> k : ℕ;  hk : Real.log ↑(Fintype.card (Fin n × Fin W → Fin 2)) / (1e-28 * (↑W * ↑n)) ≤ ↑k
    obtain ⟨l, ev, h1, h2⟩ : ∃ l, Even l ∧ 200 < l ∧ k ≤ l := ⟨2 * (k + 200), by simp, by omega⟩
    grw [h2, div_le_iff₀ (by positivity)] at hk
    --> hk : Real.log ↑(Fintype.card (Fin n × Fin W → Fin 2)) ≤ ↑l * (1e-28 * (↑W * ↑n))
    have up : (layerT W n ^ l).trace ≤ Fintype.card (Fin n × Fin W → Fin 2) * |x o| ^ l := by
      rw [ht, ← nsmul_eq_mul]
      --> ⊢ ∑ i, x i ^ l ≤ Fintype.card (Fin n × Fin W → Fin 2) • |x o| ^ l
      exact sum_le_card_nsmul _ _ _ fun i _ => by grw [← hle i, ev.pow_abs]
    have a := Real.log_le_log (by positivity) (dn ev)
    --> a : Real.log (|x o| ^ l) ≤ Real.log (layerT W n ^ l).trace
    have b := Real.log_le_log ((pow_pos hp l).trans_le (dn ev)) up
    --> b : Real.log (layerT W n ^ l).trace ≤ Real.log (↑(Fintype.card (Fin n × Fin W → Fin 2)) * |x o| ^ l)
    rw [Real.log_mul (by positivity) (by positivity)] at b
    --> b : Real.log (layerT W n ^ l).trace ≤ Real.log ↑(Fintype.card (Fin n × Fin W → Fin 2)) + Real.log (|x o| ^ l)
    rw [Real.log_pow] at a b
    --> a : ↑l * Real.log |x o| ≤ Real.log (layerT W n ^ l).trace
    --> b : Real.log (layerT W n ^ l).trace ≤ Real.log ↑(Fintype.card (Fin n × Fin W → Fin 2)) + ↑l * Real.log |x o|
    have c : |Real.log (layerT W n ^ l).trace / (W * n * l) - Real.log |x o| / (W * n)| ≤ 1e-28 := by
      rw [← mul_div_mul_right (Real.log |x o|) _ (c := (l : ℝ)) (by positivity), ← sub_div,
        abs_of_nonneg (div_nonneg (by linarith) (by positivity)), div_le_iff₀ (by positivity)]
      --> ⊢ Real.log (layerT W n ^ l).trace - Real.log |x o| * ↑l ≤ 1e-28 * (↑W * ↑n * ↑l)
      linarith
    exact (abs_sub_le _ _ _).trans ((add_le_add (value_trace W n l hn h1) c).trans (by linarith))
  --> ⊢ m 1 ≤ |x o| * m 0
  · linarith [key 0 (-1) |x o| fun i => by linarith [le_of_abs_le (hle i)]]
  --> h : 0.3026 * |x o| * m 0 < m 1
  --> ⊢ 1.3026 * |x o| * m 1 ≤ m 2 + 0.3026 * |x o| ^ 2 * m 0 ∧ m 2 ≤ 0.6974 * |x o| * m 1 + 0.3026 * |x o| ^ 2 * m 0
  have pos : 0 ≤ x o := by
    contrapose! h
    --> h : x o < 0  ⊢ m 1 ≤ 0.3026 * |x o| * m 0
    refine sub_nonneg.1 ((key 0 (-1) (0.3026 * |x o|) fun i => ?_).trans_eq (by ring))
    --> i : Fin n × Fin W → Fin 2  ⊢ 0 ≤ 0 * x i ^ 2 + -1 * x i + 0.3026 * |x o|
    by_cases e : i = o
    --> e : i = o
    · subst e; /-> ho : ∀ (i_1 : Fin n × Fin W → Fin 2), i_1 ≠ i → |x i_1| ≤ 0.3026 * |x i|;  x0 : 0 ≤ |x i|;  hle : ∀ (i_1 : Fin n × Fin W → Fin 2), |x i_1| ≤ |x i|;  dn : ∀ {l : ℕ}, Even l → |x i| ^ l ≤ (layerT W n ^ l).trace;  h : x i < 0  ⊢ 0 ≤ 0 * x i ^ 2 + -1 * x i + 0.3026 * |x i| -/ linarith
    --> e : ¬i = o
    · linarith [le_of_abs_le (ho i e)]
  rw [abs_of_nonneg pos] at *
  --> ho : ∀ (i : Fin n × Fin W → Fin 2), i ≠ o → |x i| ≤ 0.3026 * x o;  x0 : 0 ≤ x o
  --> hle : ∀ (i : Fin n × Fin W → Fin 2), |x i| ≤ x o
  --> dn : ∀ {l : ℕ}, Even l → x o ^ l ≤ (layerT W n ^ l).trace;  h : 0.3026 * x o * m 0 < m 1
  --> ⊢ 1.3026 * x o * m 1 ≤ m 2 + 0.3026 * x o ^ 2 * m 0 ∧ m 2 ≤ 0.6974 * x o * m 1 + 0.3026 * x o ^ 2 * m 0
  have this (i) : 0 ≤ (x o - x i) * (0.3026 * x o - x i) ∧ 0 ≤ (x o - x i) * (0.3026 * x o + x i) := by
    by_cases e : i = o
    --> e : i = o
    · simp [e]
    --> e : ¬i = o
    · obtain ⟨a, b⟩ := abs_le.1 (ho i e)
      --> a : -(0.3026 * x o) ≤ x i;  b : x i ≤ 0.3026 * x o
      constructor <;> apply mul_nonneg <;> linarith
  constructor
  --> ⊢ 1.3026 * x o * m 1 ≤ m 2 + 0.3026 * x o ^ 2 * m 0
  · linarith [key 1 (-1.3026 * x o) (0.3026 * x o ^ 2) fun i => by linarith [(this i).1]]
  --> ⊢ m 2 ≤ 0.6974 * x o * m 1 + 0.3026 * x o ^ 2 * m 0
  · linarith [key (-1) (0.6974 * x o) (0.3026 * x o ^ 2) fun i => by linarith [(this i).2]]

end MD

end

section -- M.Final



-- The two bounds.
settings
set_option autoImplicit false
namespace MD
open Finset Matrix Numerics

#yield
lemma growN_eq (a b l h) : growN l a b h = (grow a b)^[l] h := by
  induction l generalizing h <;> rw [growN] <;> simp [*, grow]
#yield
lemma decayN_eq (f a b i) : decayN i f a b = decay f a b i := by
  induction i <;> rw [decayN] <;> simp [*, decay, K33, P33]

variable {z s v : ℕ} [HF]

#yield
lemma spent_lt (h : z ≤ nI) : ∑ z ∈ range z, spent z < 100 := (sum_le_sum_of_subset (range_mono h)).trans_lt ((sum_range _).trans_lt jobs.1)

#yield
lemma le_spent (z) : lv z 0 0 + lv z 1 0 + lv z 0 1 + lv z 1 1 + lv z 0 2 ≤ spent z := by simp [spent, Fin.sum_univ_five]; /-> ⊢ … ≤ lv z 0 0 + lv z 0 1 + lv z 0 2 + lv z 0 3 + lv z 0 4 + (lv z 1 0 + lv z 1 1 + lv z 1 2 + lv z 1 3 + lv z 1 4) -/ omega

section
variable (hz : z < nI)
include hz

#yield
theorem side_ok (hs : s < 2) (hv : lv z s 0 ≤ v ∧ v < 100) (hB : lv z s 1 ≤ 99 ∧ 99 < 100) : n2 (mps nW (side hz hs).T) ^ 2 ≤ normSq z s ∧ normSq z s ≤ 4 ∧
    n2 (mps nW (side hz hs).T ᵥ* rowOp nW (side hz hs).V' (side hz hs).V - mps nW (side hz hs).T) ≤ resid z s v := by
  obtain ⟨φ, ω, ν, u⟩ := jobV hz hs
  --> φ : XX z × AA z → ℝ;  ω ν : XX z → ℝ;  u : (side hz hs).Vacuum (Um z s) (Fm z s 1) φ ω ν
  obtain ⟨f1, f2, f3, f4, r, f9, f10⟩ := F_side z hz s hs
  --> f1 : 1 ≤ sca z s 10;  f2 : sca z s 9 ≤ 1e-5;  f3 : nT z s ≤ 1.01;  f4 : t0 z s ≤ 45
  --> r : tt z s 1 1 99 0 ≤ 0.84 * sca z s 9;  f9 : normSq z s ≤ 4
  --> f10 : ∑ k ∈ range (dNb z s), dL z s k = nW
  obtain ⟨f5, f6, f7, f8, f⟩ := F_level z hz s hs v hv.2
  --> f5 : t1 z s v ≤ 1e-3;  f6 : 0 < shrink z s v;  f7 : shrink z s v ≤ 1
  --> f8 : shrink z s v * nT z s ≤ 1 - 1.7 * tau z s v
  --> f : ∀ k < dNb z s, dP z s k + dL z s k ≤ nW ∧ 0 ≤ bM z s v k ∧ blockM z s v k (bM z s v k) ≤ bM z s v k
  replace r := (probeS hz hs hB (ht := by simp) fun R => (jobB hz hs R).2).trans r
  --> r : MD.hs ((side hz hs).res (Fm z s 1) (sca z s 10) (sca z s 9)) ≤ 0.84 * sca z s 9
  have A {d} (R : Run d z s 0 (hK z 0)) := jobA (e := t1 z s 99) hz hs R
  have h1 {v} (hv : lv z s 0 ≤ v ∧ v < 100) := probeF hz hs hv (ht := by simp) (hI := by rfl) fun R => (A R).1
  --> h1 : ∀ {v : ℕ}, lv z s 0 ≤ v ∧ v < 100 → MD.hs (ZS hz hs) ≤ tt z s 0 0 v (1.52 * dDel z s 0 6)
  have A' {d} (R) := (@A d R).2.2 (h1 (by omega)) ((u.opT r f1 (Sm_inv hz hs)).T.mono f3)
  --> A' : ∀ {d : Chance.Draw} (R : Run d z s 0 (hK z 0)), Sees z s 0 2 (t1 z s 99 * dDel z s 0 6) ((ZS hz hs)ᵀ * KS hz hs * R.arr (nA z) 0) ∧ Sees z s 0 3 (1.01 * (dDel z s 0 28 + t1 z s 99 * dDel z s 0 6)) (TS' hz hs * ((ZS hz hs)ᵀ * KS hz hs) * R.arr (nA z) 0)
  obtain ⟨V, v1, v2⟩ := gam_op hz hs
  --> V : AA z → Matrix (AA z) (AA z) ℝ;  v1 : OpLe (stack V) 1
  --> v2 : ∀ (y : Fin (nA z)), Vm z s y = V y * Gam z s
  refine ⟨u.norm hW r f1 f2, f9, (u.ring hW r f1 (Sm_inv hz hs) v1 v2 (t0 := t0 z s) (t1 := t1 z s v) (τ := tau z s v)
    (probeS hz hs hB (ht := by simp) fun R => (jobB hz hs R).1) (h1 hv) (probeF hz hs hv (ht := by simp) (hI := by rfl) fun R => (A R).2.1) (probeF hz hs hv (ht := by simp) (hI := by rfl) fun R => (A' R).1)
    (probeF hz hs hv (ht := by simp) (hI := by rfl) fun R => (A' R).2) f4 f5 f6 f7 f8 (p := dP z s) (m := bM z s v) (fun k hk => ?_) f10).trans_eq ?_⟩
  --> k : ℕ;  hk : k < dNb z s
  --> ⊢ Zip.BlockOK nW (dP z s k) (dL z s k) (t1 z s v) (tt z s 0 2 v (t1 z s 99 * dDel z s 0 6) + 1.7 * tau z s v * t1 z s v) (tt z s 0 3 v (1.01 * (dDel z s 0 28 + t1 z s 99 * dDel z s 0 6)) + 1.7 * tau z s v * t1 z s v) (tau z s v) (bM z s v k)
  · simpa only [blockM, growN_eq, Zip.BlockOK, e2, e6] using f k hk
  --> ⊢ (∑ k ∈ range (dNb z s), (Zip.blockErr nW (dP z s k) (dL z s k) (2.2 * t0 z s) (t1 z s v) (bM z s v k) + 3e-13) + 2e-15) / shrink z s v ^ nW = resid z s v
  · simp only [resid, blockErrN, decayN_eq, Zip.blockErr]

open scoped Syntax1265
open scoped Syntax1266
#yield
lemma corner_ok : |(S0).g S1 (Fm z 0 3) 0 0 - 1| ≤ 0.01 ∧ |stack ((S0).M S1 (Fm z 0 3)) 0 0 - 1| ≤ 0.01 ∧
    |(S0).P S1 (Fm z 0 3) 0 0 - 1| ≤ 0.01 := by
  have row (s) (hs : s < 2) (i : XX z) : Fm z s 3 0 i = if i = 0 then ent z 0 3 0 0 0 else 0 :=
    (F_diag z hz s hs i i.2).2.trans (by simp [dlt, eq_comm (b := i.1)])
  have col (i) : Fm z 0 3 i 0 = _ := (congrFun₂ (Fm_T two_pos 3 (by decide)) 0 i).symm.trans (row 1 one_lt_two i)
  --> col : ∀ (i : Fin (nX z)), Fm z 0 3 i 0 = if i = 0 then ent z 0 3 0 0 0 else 0
  have σ (s) (hs : s < 2) (i) : (side hz hs).σ 0 i = (if i = 0 then 1 else 0) ∧ (side hz hs).σ i 0 = if i = 0 then 1 else 0 := by
    by_cases h : i = 0 <;> simp [Side.σ, side, h, sg_zero, Ne.symm]
  refine ⟨le_of_eq_of_le ?_ (F_one z hz 0 two_pos).1, le_of_eq_of_le ?_ (F_one z hz 1 one_lt_two).2, le_of_eq_of_le ?_ (F_one z hz 0 two_pos).2⟩ <;>
    simp [Side.g, Side.M, Side.P, stack, mul_apply, row, col, σ] <;> simp [side, Rm, sqM, pow_succ, mul_assoc, mul_comm, mul_left_comm]

#yield
lemma trace_ok (hv : lv z 0 2 ≤ v ∧ v < 100) : |((S1).σ * Nm hz).trace| ≤ eN z v := by
  grw [← add_sub_cancel (Fm z 0 5) (Nm hz), mul_add, trace_add, abs_add_le, abs_trace_le _ (_ - _),
    probeS hz two_pos hv (ht := by simp) fun R => (jobC hz R).2.2.2, (S1).oσ.hs_le]
  --> ⊢ |((side hz ⋯).σ * Fm z 0 5).trace| + 1 * √↑(Fintype.card (XX z)) * tt z 0 2 3 v 0 ≤ eN z v
  simp [trace, Side.σ, side, sum_range, sqM, Fm, eN, trN, rr]
  --> ⊢ 0 ≤ tt z 0 2 3 v 0
  unfold tt cert; /-> ⊢ 0 ≤ 1.002 * √((lev v * (dThr z 0 2 3 0 + 0) ^ 2 + dF z 2 v 3 * (dThr z 0 2 3 1 + 0) ^ 2) / (↑(hK z 2) * dF z 2 v 2)) -/ positivity

#yield
lemma bb_ok : hs (∑ a, Vm z (1 - 0) 0 * Vm z 0 a * sqM _ (dBB z) * (Vm z (1 - 0) 0 * Vm z 0 a) - dQ z 2 • sqM _ (dBB z)) ≤ dQ z 3 := by
  refine le_of_eq_of_le ?_ (F_bb z hz)
  --> ⊢ hs (∑ a, Vm z (1 - 0) 0 * Vm z 0 a * sqM (nA z) (dBB z) * (Vm z (1 - 0) 0 * Vm z 0 a) - dQ z 2 • sqM (nA z) (dBB z)) = bb z
  have hs : 0 < 2 := two_pos
  --> ⊢ MD.hs … = bb z
  have e (y i k : AA z) := psum hz y i k (g := Cb z 0 k y)
    (f := fun k => ∑ t ∈ range (Cn z y i k 0), Cb z 0 (Ci z y i t) y i * dBB z (Ci z y i t) k)
    (fun c hc => or_iff_not_imp_left.2 fun h => by simp [Cn, (F_listed z hz c hc).1, h]) (gr3 k y)
  --> e : ∀ (y i k : AA z), ∑ t ∈ range (Cn z ↑y ↑i ↑k ↑y), (∑ t_1 ∈ range (Cn z (↑y) (↑i) (Ci z (↑y) (↑i) t) 0), Cb z 0 (Ci z (↑y) (↑i) t_1) ↑y ↑i * dBB z (Ci z (↑y) (↑i) t_1) (Ci z (↑y) (↑i) t)) * Cb z 0 (↑k) (↑y) (Ci z (↑y) (↑i) t) = ∑ i_1 ∈ range (nA z), (∑ t ∈ range (Cn z (↑y) (↑i) i_1 0), Cb z 0 (Ci z (↑y) (↑i) t) ↑y ↑i * dBB z (Ci z (↑y) (↑i) t) i_1) * Cb z 0 (↑k) (↑y) i_1
  simp only [bb, sum_range (n := nA z), e]
  --> ⊢ … = √(∑ x, ∑ x_1, (∑ x_2, ∑ i, (∑ t ∈ range (Cn z (↑x_2) (↑x) (↑i) 0), Cb z 0 (Ci z (↑x_2) (↑x) t) ↑x_2 ↑x * dBB z (Ci z (↑x_2) (↑x) t) ↑i) * Cb z 0 ↑x_1 ↑x_2 ↑i - dQ z 2 * dBB z ↑x ↑x_1) ^ 2)
  simp only [MD.hs, n2_sq, n2.eq_1 fun _ => n2 _, sum_range (n := nA z), Vb_eq hz hs, fun y i k : AA z =>
    psum hz y i k (f := fun c => Cb z 0 c y i) (g := (dBB z · k)) (gr3 y i) (gr2 k), Matrix.sub_apply, Matrix.sum_apply]
  --> ⊢ √(∑ x, ∑ i, (∑ c, (Vm z (1 - 0) 0 * Vm z 0 c * sqM (nA z) (dBB z) * (Vm z (1 - 0) 0 * Vm z 0 c)) x i - (dQ z 2 • sqM (nA z) (dBB z)) x i) ^ 2) = √(∑ x, ∑ x_1, (∑ x_2, ∑ x_3, (∑ x_4, (Vm z (1 - 0) 0 * Vm z 0 x_2) x x_4 * dBB z ↑x_4 ↑x_3) * (Vm z (1 - 0) 0 * Vm z 0 x_2) x_3 x_1 - dQ z 2 * dBB z ↑x ↑x_1) ^ 2)
  rfl

#yield
theorem inst_ok (hv : spent z ≤ v ∧ v < 100) : |(rowOp nW (Vm z 1) (Vm z 0) ^ nN).trace - 1| ≤ err z v := by
  have l := le_spent z
  --> l : lv z 0 0 + lv z 1 0 + lv z 0 1 + lv z 1 1 + lv z 0 2 ≤ spent z
  obtain ⟨w, e⟩ := Nat.exists_eq_add_of_le (show lv z 0 0 + lv z 1 0 ≤ v by omega)
  --> w : ℕ;  e : v = lv z 0 0 + lv z 1 0 + w
  have hw : lv z 0 2 ≤ w ∧ w < 100 := by omega
  have f0 := e ▸ F_worst z hz (lv z 0 0) (by omega) (lv z 1 0) (by omega) w (by omega)
  --> f0 : first z w + second z (lv z 0 0) (lv z 1 0) w ≤ dEr z v
  have f1 := (F_small z hz (lv z 0 0) (by omega)).2.1
  --> f1 : theta z (lv z 0 0) ≤ 0.95
  obtain ⟨a1, a2, a3⟩ := side_ok hz two_pos ⟨le_rfl, by omega⟩ (by omega)
  --> a1 : n2 (mps nW (side hz ⋯).T) ^ 2 ≤ normSq z 0;  a2 : normSq z 0 ≤ 4
  --> a3 : n2 (mps nW (side hz ⋯).T ᵥ* rowOp nW (side hz ⋯).V' (side hz ⋯).V - mps nW (side hz ⋯).T) ≤ resid z 0 (lv z 0 0)
  obtain ⟨b1, b2, b3⟩ := side_ok hz one_lt_two ⟨le_rfl, by omega⟩ (by omega)
  --> b1 : n2 (mps nW (side hz ⋯).T) ^ 2 ≤ normSq z 1;  b2 : normSq z 1 ≤ 4
  --> b3 : n2 (mps nW (side hz ⋯).T ᵥ* rowOp nW (side hz ⋯).V' (side hz ⋯).V - mps nW (side hz ⋯).T) ≤ resid z 1 (lv z 1 0)
  obtain ⟨f2, f3, f4, f5, f6, f7, f8⟩ := F_inst z hz
  --> f2 : 0.999 ≤ sca z 0 11;  f3 : 0.999 ≤ dQ z 2;  f4 : 0.99 ≤ dU z 0 0;  f5 : 0.99 ≤ dBB z 0 0
  --> f6 : dQ z 3 ≤ 1e-5;  f7 : 0 ≤ dQ z 4;  f8 : dThr z 0 4 0 1 ≤ dQ z 3
  obtain ⟨o1, o2, o3⟩ := corner_ok hz
  --> o1 : |(side hz ⋯).g (side hz ⋯) (Fm z 0 3) 0 0 - 1| ≤ 1e-2
  --> o2 : |stack ((side hz ⋯).M (side hz ⋯) (Fm z 0 3)) 0 0 - 1| ≤ 1e-2
  --> o3 : |(side hz ⋯).P (side hz ⋯) (Fm z 0 3) 0 0 - 1| ≤ 1e-2
  have o := Side.overlap S0 hW S1 _ (probeS hz two_pos hw (ht := by simp) fun R => (jobC hz R).1) (probeS hz two_pos hw (ht := by simp) fun R => (jobC hz R).2.1)
    (probeS hz two_pos hw (ht := by simp) fun R => (jobC hz R).2.2.1) (trace_ok hz hw) (F_small z hz w hw.2).1 sg_zero sg_zero o1 o2 o3
  --> o : 0.999 ≤ mps nW (side hz ⋯).T ⬝ᵥ mps nW (side hz ⋯).T ∧ |mps nW (side hz ⋯).B ⬝ᵥ mps nW (side hz ⋯).T - mps nW (side hz ⋯).T ⬝ᵥ mps nW (side hz ⋯).T| ≤ pairErr nW (eN z w) (tt z 0 2 0 w 0) (1.52 * tt z 0 2 0 w 0 + 3.31 * tt z 0 2 1 w 0) (tt z 0 2 2 w 0)
  have r := Vm_gap hz (Side.row0 (s := S0) hW ((Vm_hat hz two_pos).mono (bh_le hz two_pos)) (u := fun p => dU z p.1 p.2) (w := sqM _ (dBB z))
    f2 f3 f4 f5 ((jobR hz).trans f8) (bb_ok hz) f6 a1 f7)
  --> r : Gap (rowOp nW (Vm z 1) (Vm z 0)) (mps nW (side hz ⋯).T) 1.415 (dQ z 0 + 1e-6 + √(dQ z 2 ^ nW - 2 * dQ z 4 * sca z 0 11 ^ nW + dQ z 4 ^ 2 * normSq z 0 + (80 * dQ z 3 + 1e-12) * (dQ z 2 ^ nW + 2 * dQ z 4 * sca z 0 11 ^ nW)))
  have : 0 ≤ theta z (lv z 0 0) := add_nonneg r.2.1 (mul_nonneg three_pos.le ((n2_nonneg _).trans a3))
  refine (Side.power (s := S0) (o := S1) (n := nN) hW rfl rfl (theta z (lv z 0 0)) (second z (lv z 0 0) (lv z 1 0) w) (e1 := first z w) a3 b3 o r (a1.trans a2)
    (b1.trans b2) (theta.eq_1 ..).ge (by linarith only [f1]) (div_mul_cancel₀ _ (by linarith only [f1])).ge
    (by grw [f0]; exact (F_small z hz v hv.2).2.2) (by unfold nN; omega)).trans ?_
  --> ⊢ 1.005 * ↑nN * (first z w + second z (lv z 0 0) (lv z 1 0) w) + 1e200 * theta z (lv z 0 0) ^ (nN - 2) ≤ err z v
  grw [f0, f1, err, show (10 : ℝ) ^ 200 = 1e200 by norm_num]

#yield
theorem net_ok (hv : spent z ≤ v ∧ v < 100) :
    net (Γ := Fin nN × Fin nW) (0, 1) (1, 0) (if z < 3 then dD * 2 ^ z * dD else 64) (fun _ => raw z 1) (raw z 0) ∈ Set.Icc (mLo z v) (mHi z v) := by
  have := abs_le.1 (inst_ok hz hv)
  --> this : -err z v ≤ (rowOp nW (Vm z 1) (Vm z 0) ^ nN).trace - 1 ∧ (rowOp nW (Vm z 1) (Vm z 0) ^ nN).trace - 1 ≤ err z v
  rw [net_eq hz, (F_size z hz).1] at this
  --> this : -err z v ≤ (scl z 1 * scl z 0) ^ (nN * nW) * net (0, 1) (1, 0) (if z < 3 then dD * 2 ^ z * dD else 64) (fun x => raw z 1) (raw z 0) - 1 ∧ (scl z 1 * scl z 0) ^ (nN * nW) * net (0, 1) (1, 0) (if z < 3 then dD * 2 ^ z * dD else 64) (fun x => raw z 1) (raw z 0) - 1 ≤ err z v
  have p : 0 < (scl z 1 * scl z 0) ^ (nN * nW) := by unfold scl; /-> ⊢ 0 < (Real.exp (-(dLk z 1 0 + dLk z 1 1)) * Real.exp (-(dLk z 0 0 + dLk z 0 1))) ^ (nN * nW) -/ positivity
  exact ⟨(div_le_iff₀' p).2 (by linarith), (le_div_iff₀' p).2 (by linarith)⟩

end

#yield
theorem bounds : ∃ u v, u + v < 100 ∧ lower u v ≤ value ∧ (4 ≤ nI → value ≤ upper u v) := by
  obtain ⟨ψ, e⟩ := sandwich (Γ := Fin nN × Fin nW) (0, 1) (1, 0) dD pT (pT 2)
  --> ψ : (Fin nN × Fin nW → Fin 2) → ℝ
  --> e : ∀ (j : ℕ), ψ ⬝ᵥ layer (0, 1) (1, 0) ^ j *ᵥ ψ = net (0, 1) (1, 0) (dD * 2 ^ j * dD) (fun x => sandS dD pT j) (sandD dD (pT 2) j)
  obtain ⟨m, hm⟩ : ∃ m : ℕ → ℝ, ∀ j : ℕ, ψ ⬝ᵥ layerT nW nN ^ j *ᵥ ψ = m j := ⟨_, fun _ => rfl⟩
  obtain ⟨x, x0, t1, t2, t3, t4, t5⟩ := temple nW nN (le_trans (by simp) hW.1) (by unfold nN; omega) hm
  --> x : ℝ;  x0 : 0 ≤ x
  --> t1 : 0 < x → |value - Real.log x / (↑nW * ↑nN)| ≤ 63 / (↑nW * 1.492 ^ (2 * nW)) + 1e-27
  --> t2 : x ^ 6 ≤ (layerT nW nN ^ 6).trace;  t3 : 0 ≤ m 0;  t4 : m 1 ≤ x * m 0
  --> t5 : 0.3026 * x * m 0 < m 1 → 1.3026 * x * m 1 ≤ m 2 + 0.3026 * x ^ 2 * m 0 ∧ m 2 ≤ 0.6974 * x * m 1 + 0.3026 * x ^ 2 * m 0
  have ok (z v) (hz : z < nI) (hv : spent z ≤ v ∧ v < 100) (h : z < 3 := by simp) : mLo z v ≤ m z ∧ m z ≤ mHi z v := by
    simpa [raw_eq, h, ← e, hm] using net_ok hz hv
  have n := (F_lower 0 (by simp)).1
  --> n : 2 ≤ nI
  obtain ⟨u, v, eu, ev, l⟩ : ∃ u v, spent 0 = u ∧ spent 1 = v ∧ u + v < 100 := by simpa [sum_range_succ] using spent_lt n
  use u, v, l
  --> ⊢ lower u v ≤ value ∧ (4 ≤ nI → value ≤ upper u v)
  have p0 := (F_lower u (by omega)).2.2
  --> p0 : 0 < mHi 0 u
  have h0 := (ok 0 u nI_pos (by omega) (by simp)).2
  --> h0 : m 0 ≤ mHi 0 u
  have h1 := (ok 1 v n (by omega) (by simp)).1
  --> h1 : mLo 1 v ≤ m 1
  have lo : xLo u v ≤ x := (div_le_iff₀ p0).2 (by grw [h1, t4, h0])
  have p1 := (F_lower v (by omega)).2.1
  --> p1 : 0 < mLo 1 v
  have pl : 0 < xLo u v := div_pos p1 p0
  have px := pl.trans_le lo
  --> px : 0 < x
  obtain ⟨v1, v2⟩ := abs_le.1 (t1 px)
  --> v1 : -(63 / (↑nW * 1.492 ^ (2 * nW)) + 1e-27) ≤ value - Real.log x / (↑nW * ↑nN)
  --> v2 : value - Real.log x / (↑nW * ↑nN) ≤ 63 / (↑nW * 1.492 ^ (2 * nW)) + 1e-27
  refine ⟨by grw [lower, lo, Numerics.finite]; linarith, fun n => ?_⟩
  --> n : 4 ≤ nI  ⊢ value ≤ upper u v
  have l4 := spent_lt n
  --> l4 : ∑ z ∈ range 4, spent z < 100
  simp only [sum_range_succ] at l4
  --> l4 : ∑ z ∈ range 0, spent z + spent 0 + spent 1 + spent 2 + spent 3 < 100
  obtain ⟨u1, u2, u3⟩ := (F_upper u (by omega) v (by omega)).resolve_left n.not_gt
  --> u1 : mHi 3 (99 - u - v) ≤ (2.5 * xLo u v) ^ 6;  u2 : quad u v (xHi u v) < 0
  --> u3 : quad u v (2.5 * xLo u v) < 0
  have hi : x ≤ 2.5 * xLo u v := le_of_pow_le_pow_left₀ (by simp) (by positivity)
    (t2.trans (le_trans (by simpa [raw_eq, trace_layer_pow] using (net_ok (v := 99 - u - v) n (by omega)).2) u1))
  have q := (t5 (by grw [h0, hi, ← h1]; linarith [show xLo u v * mHi 0 u = _ from div_mul_cancel₀ _ p0.ne'])).1
  --> q : 1.3026 * x * m 1 ≤ m 2 + 0.3026 * x ^ 2 * m 0
  grw [← h1, h0, (ok 2 (99 - u - v) (by omega) (by omega) (by simp)).2] at q
  --> q : 1.3026 * x * mLo 1 v ≤ mHi 2 (99 - u - v) + 0.3026 * x ^ 2 * mHi 0 u
  suffices x ≤ xHi u v by grw [upper, ← this, Numerics.finite]; /-> this : x ≤ xHi u v  ⊢ value ≤ Real.log x / (↑nW * ↑nN) + (63 / (↑nW * 1.492 ^ (2 * nW)) + 1e-27) -/ linarith
  by_contra! c
  --> c : xHi u v < x  ⊢ False
  unfold quad at u2 u3
  --> u2 : mHi 2 (99 - u - v) + 0.3026 * xHi u v ^ 2 * mHi 0 u - 1.3026 * xHi u v * mLo 1 v < 0
  --> u3 : mHi 2 (99 - u - v) + 0.3026 * (2.5 * xLo u v) ^ 2 * mHi 0 u - 1.3026 * (2.5 * xLo u v) * mLo 1 v < 0
  have a := sub_pos.2 c
  --> a : 0 < x - xHi u v
  have b := sub_nonneg.2 hi
  --> b : 0 ≤ 2.5 * xLo u v - x
  linarith [mul_nonneg (mul_nonneg a.le b) (mul_nonneg (add_nonneg a.le b) p0.le), mul_neg_of_pos_of_neg a u3, mul_nonpos_of_nonneg_of_nonpos b u2.le,
    mul_le_mul_of_nonneg_left q (add_nonneg a.le b)]

end MD

end

theorem main : Facts → Lower (0.878653781431031456744) := fun h => by
  --> ⊢ Lower 0.878653781431031456744
  obtain ⟨u, v, l, b⟩ := @MD.bounds ⟨h⟩
  --> u v : ℕ;  l : u + v < 100
  --> b : Numerics.lower u v ≤ value ∧ (4 ≤ Numerics.nI → value ≤ Numerics.upper u v)
  have f := h.2.1 u (by omega) v (by omega)
  --> f : 0.878653781431031456744 ≤ Numerics.lower u v
  exact f.trans b.1
```

## Numerical facts for the upper bound

The proof assumes some finite numerical facts, as the proposition `Facts`, with their definitions in the namespace `Numerics`. They were checked in ball arithmetic by a generated program, which isn't shown.

Some assertions are random. `Passes d` says that those hold for a draw `d` of independent uniform numbers, whose law is `Chance.law`. Of them, `Facts` says only that they hold with probability above 10⁻⁹.

## Proof for the upper bound

What is the same as in the lower bound's proof, or nearly so, is left out.

```lean
-- Left out here: 938 repetitive declarations («_aux_Proof___elabRules_command#yield_1», instR1, instR2, …, bounds).

theorem main : Facts → Upper (0.878653781431031457701) := fun h => by
  --> ⊢ Upper 0.878653781431031457701
  obtain ⟨u, v, l, b⟩ := @MD.bounds ⟨h⟩
  --> u v : ℕ;  l : u + v < 100
  --> b : Numerics.lower u v ≤ value ∧ (4 ≤ Numerics.nI → value ≤ Numerics.upper u v)
  have f := h.2.1 u (by omega) v (by omega)
  --> f : 4 ≤ Numerics.nI ∧ Numerics.upper u v ≤ 0.878653781431031457701
  exact (b.2 f.1).trans f.2
```
